# Three anyons in a harmonic trap: bounds proved in Lean

## Problem

I want a rigorous lower bound on the ground-state energy of three ideal anyons in a two-dimensional harmonic trap, with the exchange phase exp(iπα) and α = 0.8. They are written as bosons that each carry a thin tube of flux 2πα, so that H = ∑ ((-i∇ + A)² + r²)/2 in units of the trap's ħω, and the wavefunction vanishes where two of them meet. Bosons (α = 0) have the energy 3, and fermions (α = 1) have 5. Near the bosons, the ground state is exactly solvable and has 3 + 3α, but at this α another level has crossed below it, for which no closed form is known. The known value, from my own variational calculation, is 5.051193569.

## Result

The exact value is 5.051193568940676723084155473404748396309416728438296247368097847367674248451381… The proved lower and upper bounds agree to 84998 decimal places. The bounds differ by 9.9e-85001 of the upper one. The known value quoted above is only approximate.

## The claim in Lean 4

```lean
import Mathlib

open MeasureTheory

abbrev Space := EuclideanSpace ℝ (Fin 2)

/-- Exchanging two anyons gives a phase of `π * statistics`: 0 is for bosons, and 1 for fermions. -/
noncomputable def statistics : ℝ := 0.8

/-- The number of anyons. -/
abbrev anyons : ℕ := 3

/-- The vector potential that anyon `i` feels, from a thin tube of flux on each of the others. -/
noncomputable def vectorPotential {N : ℕ} (x : Fin N → Space) (i : Fin N) : Space :=
  ∑ j ∈ {i}ᶜ, (statistics / ‖x i - x j‖ ^ 2) • !₂[x j 1 - x i 1, x i 0 - x j 0]

/-- The density of the kinetic energy, which is `(-i∇ + A)² / 2` for each anyon. -/
noncomputable def kinetic {N : ℕ} (ψ : (Fin N → Space) → ℂ) (x : Fin N → Space) : ℝ :=
  ∑ i, ∑ k, ‖-Complex.I * fderiv ℝ ψ x (Pi.single i (EuclideanSpace.single k 1)) +
    vectorPotential x i k * ψ x‖ ^ 2 / 2

/-- `ψ` is smooth and symmetric, and vanishes near every arrangement in which two anyons meet. -/
def IsWavefunction {N : ℕ} (ψ : (Fin N → Space) → ℂ) : Prop :=
  ContDiff ℝ (⊤ : ℕ∞) ψ ∧ HasCompactSupport ψ ∧
    (∀ i j : Fin N, ∀ x, ψ (x ∘ Equiv.swap i j) = ψ x) ∧ ∀ x ∈ tsupport ψ, Function.Injective x

/-- Every state of the anyons in the trap has energy at least `bound`. -/
def Claim (bound : ℝ) : Prop :=
  ∀ ψ : (Fin anyons → Space) → ℂ, IsWavefunction ψ →
    bound * ∫ x, ‖ψ x‖ ^ 2 ≤ ∫ x, (kinetic ψ x + (∑ i, ‖x i‖ ^ 2 / 2) * ‖ψ x‖ ^ 2)
```

No numerical facts are assumed, so `Facts` below is just `True`.

## Proof

Comments that start with `-->` or `/->` are Lean's own output: what is new in the first goal and its hypotheses before the next tactic, apart from very long entries. In them, … is a subterm that hasn't changed since that goal or hypothesis was last shown.

```lean
/-! ## A calculus of smooth functions together with their derivatives -/
noncomputable section
namespace Anyon
open Complex ComplexConjugate Filter Topology Set
open scoped ContDiff

section calculus
variable {E F G : Type*} [NormedAddCommGroup E] [NormedSpace ℝ E] [NormedAddCommGroup F] [NormedSpace ℝ F]
  [NormedAddCommGroup G] [NormedSpace ℝ G] {x : E}

/-- `f` is smooth at `x`, with derivative `d v` along `v`. -/
structure SD (f : E → F) (x : E) (d : E → F) : Prop where
  sm : ContDiffAt ℝ ∞ f x
  eq : ∀ v, fderiv ℝ f x v = d v

lemma diffAt {f : E → F} (h : ContDiffAt ℝ ∞ f x) : DifferentiableAt ℝ f x := h.differentiableAt (by simp)
lemma SD.has {f d : E → F} (h : SD f x d) : HasFDerivAt f (fderiv ℝ f x) x := (diffAt h.sm).hasFDerivAt
lemma SD.of {f : E → F} (h : ContDiffAt ℝ ∞ f x) : SD f x (fun v => fderiv ℝ f x v) := ⟨h, fun _ => rfl⟩
lemma SD.to {f d d' : E → F} (h : SD f x d) (e : ∀ v, d v = d' v) : SD f x d' := ⟨h.1, fun v => (h.2 v).trans (e v)⟩
lemma SD.congr {f g d : E → F} (h : SD f x d) (e : g =ᶠ[𝓝 x] f) : SD g x d :=
  ⟨h.1.congr_of_eventuallyEq e, fun v => by rw [e.fderiv_eq, h.2]⟩
lemma SD.const (c : F) : SD (fun _ : E => c) x (fun _ => 0) := ⟨contDiffAt_const, by simp⟩
lemma SD.lin (T : E →L[ℝ] F) : SD (fun x => T x) x (fun v => T v) := ⟨T.contDiff.contDiffAt, fun v => by rw [T.fderiv]⟩
lemma SD.comp {g e : F → G} {f d : E → F} (hg : SD g (f x) e) (hf : SD f x d) :
    SD (fun x => g (f x)) x (fun v => e (d v)) :=
  ⟨hg.1.comp x hf.1, fun v => by
    --> ⊢ (fderiv ℝ (fun x => g (f x)) x) v = e (d v)
    rw [show (fun x => g (f x)) = g ∘ f from rfl, (hg.has.comp x hf.has).fderiv]; /-> ⊢ (fderiv ℝ g (f x) ∘SL fderiv ℝ f x) v = e (d v) -/ simp [hg.2, hf.2]⟩
lemma SD.map {f d : E → F} (hf : SD f x d) (T : F →L[ℝ] G) : SD (fun x => T (f x)) x (fun v => T (d v)) :=
  (SD.lin T).comp hf
lemma SD.fst {x : E × F} : SD (fun x : E × F => x.1) x (fun v => v.1) := SD.lin (.fst ℝ E F)
lemma SD.snd {x : E × F} : SD (fun x : E × F => x.2) x (fun v => v.2) := SD.lin (.snd ℝ E F)
lemma SD.add {f d g e : E → F} (hf : SD f x d) (hg : SD g x e) : SD (fun x => f x + g x) x (fun v => d v + e v) :=
  ⟨hf.1.add hg.1, fun v => by rw [(hf.has.fun_add hg.has).fderiv]; /-> ⊢ (fderiv ℝ f x + fderiv ℝ g x) v = d v + e v -/ simp [hf.2, hg.2]⟩
lemma SD.sub {f d g e : E → F} (hf : SD f x d) (hg : SD g x e) : SD (fun x => f x - g x) x (fun v => d v - e v) :=
  ⟨hf.1.sub hg.1, fun v => by rw [(hf.has.fun_sub hg.has).fderiv]; /-> ⊢ (fderiv ℝ f x - fderiv ℝ g x) v = d v - e v -/ simp [hf.2, hg.2]⟩
lemma SD.sum {ι : Type*} {s : Finset ι} {f d : ι → E → F} (h : ∀ i ∈ s, SD (f i) x (d i)) :
    SD (fun x => ∑ i ∈ s, f i x) x (fun v => ∑ i ∈ s, d i v) :=
  ⟨ContDiffAt.sum fun i hi => (h i hi).1, fun v => by
    --> ⊢ (fderiv ℝ (fun x => ∑ i ∈ s, f i x) x) v = ∑ i ∈ s, d i v
    rw [(HasFDerivAt.fun_sum fun i hi => (h i hi).has).fderiv]
    --> ⊢ (∑ i ∈ s, fderiv ℝ (f i) x) v = ∑ i ∈ s, d i v
    simpa using Finset.sum_congr rfl fun i hi => (h i hi).2 v⟩
lemma SD.mul {A : Type*} [NormedCommRing A] [NormedAlgebra ℝ A] {f d g e : E → A} (hf : SD f x d) (hg : SD g x e) :
    SD (fun x => f x * g x) x (fun v => d v * g x + f x * e v) :=
  ⟨hf.1.mul hg.1, fun v => by rw [(hf.has.fun_mul hg.has).fderiv]; simp [hf.2, hg.2]; /-> ⊢ f x * e v + g x * d v = d v * g x + f x * e v -/ ring⟩
lemma SD.cj {f d : E → ℂ} (hf : SD f x d) : SD (fun x => conj (f x)) x (fun v => conj (d v)) :=
  hf.map conjCLE.toContinuousLinearMap
lemma SD.re {f d : E → ℂ} (hf : SD f x d) : SD (fun x => (f x).re) x (fun v => (d v).re) := hf.map reCLM
lemma SD.im {f d : E → ℂ} (hf : SD f x d) : SD (fun x => (f x).im) x (fun v => (d v).im) := hf.map imCLM
lemma SD.coe {f d : E → ℝ} (hf : SD f x d) : SD (fun x => (f x : ℂ)) x (fun v => (d v : ℂ)) := hf.map ofRealCLM
lemma SD.real {f d : E → ℝ} (hf : SD f x d) {g : ℝ → ℝ} {g' : ℝ} (h1 : ContDiffAt ℝ ∞ g (f x))
    (h2 : HasDerivAt g g' (f x)) : SD (fun x => g (f x)) x (fun v => g' * d v) :=
  SD.comp (e := fun t => g' * t) ⟨h1, fun v => by rw [h2.hasFDerivAt.fderiv]; simp [mul_comm]⟩ hf
lemma SD.holo {f d : E → ℂ} (hf : SD f x d) {g : ℂ → ℂ} {g' : ℂ} (h1 : ContDiffAt ℂ ∞ g (f x))
    (h2 : HasDerivAt g g' (f x)) : SD (fun x => g (f x)) x (fun v => g' * d v) :=
  SD.comp (e := fun t => g' * t) ⟨h1.restrict_scalars ℝ, fun v => by
    --> ⊢ (fderiv ℝ g (f x)) v = g' * v
    rw [h2.complexToReal_fderiv.fderiv]; simp⟩ hf
lemma SD.pow {f d : E → ℂ} (hf : SD f x d) (n : ℕ) : SD (fun x => f x ^ n) x (fun v => n * f x ^ (n - 1) * d v) :=
  hf.holo (g := fun z => z ^ n) (by fun_prop) (hasDerivAt_pow _ _)
lemma SD.inv {f d : E → ℂ} (hf : SD f x d) (h : f x ≠ 0) : SD (fun x => (f x)⁻¹) x (fun v => -(f x ^ 2)⁻¹ * d v) :=
  hf.holo (contDiffAt_inv ℂ h) (hasDerivAt_inv h)
lemma SD.div {f d g e : E → ℂ} (hf : SD f x d) (hg : SD g x e) (h : g x ≠ 0) :
    SD (fun x => f x / g x) x (fun v => d v / g x - f x * e v / g x ^ 2) :=
  (hf.mul (hg.inv h)).to fun v => by ring
lemma SD.rdiv {f d g e : E → ℝ} (hf : SD f x d) (hg : SD g x e) (h : g x ≠ 0) :
    SD (fun x => f x / g x) x (fun v => d v / g x - f x * e v / g x ^ 2) :=
  (hf.mul (hg.real (contDiffAt_inv ℝ h) (hasDerivAt_inv h))).to fun v => by ring
lemma SD.exp {f d : E → ℂ} (hf : SD f x d) : SD (fun x => cexp (f x)) x (fun v => cexp (f x) * d v) :=
  hf.holo (by fun_prop) (Complex.hasDerivAt_exp _)
lemma SD.clog {f d : E → ℂ} (hf : SD f x d) (h : f x ∈ slitPlane) :
    SD (fun x => Complex.log (f x)) x (fun v => (f x)⁻¹ * d v) :=
  hf.holo (Complex.contDiffAt_log h) (Complex.hasDerivAt_log h)
lemma SD.rlog {f d : E → ℝ} (hf : SD f x d) (h : f x ≠ 0) : SD (fun x => Real.log (f x)) x (fun v => (f x)⁻¹ * d v) :=
  hf.real (Real.contDiffAt_log.2 h) (Real.hasDerivAt_log h)

/-- The real inner product. -/
def dot (a b : ℂ) : ℝ := a.re * b.re + a.im * b.im
lemma nsq (a : ℂ) : ‖a‖ ^ 2 = a.re * a.re + a.im * a.im := by rw [Complex.sq_norm, normSq_apply]
lemma dot_self (a : ℂ) : dot a a = ‖a‖ ^ 2 := (nsq a).symm
lemma dot_le (a b : ℂ) : |dot a b| ≤ ‖a‖ * ‖b‖ := by simpa [dot] using abs_re_le_norm (conj a * b)
lemma dot_coe (a b : ℂ) : (dot a b : ℂ) = (conj a * b + a * conj b) / 2 := by
  apply Complex.ext <;> simp [dot] <;> ring
lemma nsq_coe (a : ℂ) : (‖a‖ : ℂ) ^ 2 = a * conj a := (mul_conj' a).symm
lemma im_coe (a : ℂ) : (a.im : ℂ) = -I * (a - conj a) / 2 := by apply Complex.ext <;> simp
lemma SD.nsq {f d : E → ℂ} (hf : SD f x d) : SD (fun x => ‖f x‖ ^ 2) x (fun v => 2 * dot (f x) (d v)) := by
  simp only [Anyon.nsq]; /-> ⊢ SD (fun x => (f x).re * (f x).re + (f x).im * (f x).im) x fun v => 2 * dot (f x) (d v) -/ exact ((hf.re.mul hf.re).add (hf.im.mul hf.im)).to fun v => by unfold dot; /-> v : E  ⊢ (d v).re * (f x).re + (f x).re * (d v).re + ((d v).im * (f x).im + (f x).im * (d v).im) = 2 * ((f x).re * (d v).re + (f x).im * (d v).im) -/ ring
lemma SD.dot {f d g e : E → ℂ} (hf : SD f x d) (hg : SD g x e) :
    SD (fun x => dot (f x) (g x)) x (fun v => dot (d v) (g x) + dot (f x) (e v)) :=
  ((hf.re.mul hg.re).add (hf.im.mul hg.im)).to fun v => by unfold Anyon.dot; /-> ⊢ (d v).re * (g x).re + (f x).re * (e v).re + ((d v).im * (g x).im + (f x).im * (e v).im) = (d v).re * (g x).re + (d v).im * (g x).im + ((f x).re * (e v).re + (f x).im * (e v).im) -/ ring
lemma smooth_fderiv {f : E → F} (h : ContDiffAt ℝ ∞ f x) : ContDiffAt ℝ ∞ (fderiv ℝ f) x :=
  h.fderiv_right (by simp)
lemma zero_near {f : E → F} (h : f =ᶠ[𝓝 x] 0) : ∀ᶠ y in 𝓝 x, f y = 0 ∧ fderiv ℝ f y = 0 := by
  filter_upwards [h, h.fderiv (𝕜 := ℝ)] with y h1 h2
  --> y : E;  h1 : f y = 0 y;  h2 : fderiv ℝ f y = fderiv ℝ 0 y
  exact ⟨h1, by simpa using h2⟩
end calculus

/-- A smooth step. -/
abbrev step := Real.smoothTransition
lemma step_has (t : ℝ) : HasDerivAt step (deriv step t) t :=
  (diffAt Real.smoothTransition.contDiffAt).hasDerivAt
lemma SD.step {E : Type*} [NormedAddCommGroup E] [NormedSpace ℝ E] {x : E} {f d : E → ℝ} (hf : SD f x d) :
    SD (fun x => step (f x)) x (fun v => deriv step (f x) * d v) :=
  hf.real Real.smoothTransition.contDiffAt (step_has _)
lemma step_low {t : ℝ} (h : t ≤ 0) : deriv step t = 0 :=
  IsLocalMin.deriv_eq_zero (Eventually.of_forall fun y => by
    --> ⊢ step t ≤ step y
    simpa [Real.smoothTransition.zero_of_nonpos h] using Real.smoothTransition.nonneg y)
lemma step_high {t : ℝ} (h : 1 ≤ t) : deriv step t = 0 :=
  IsLocalMax.deriv_eq_zero (Eventually.of_forall fun y => by
    --> ⊢ step y ≤ step t
    simpa [Real.smoothTransition.one_of_one_le h] using Real.smoothTransition.le_one y)
lemma step_bound (t : ℝ) : |deriv step t| ≤ 100 := by
  have hd : ∀ x, ∃ d, HasDerivAt expNegInvGlue d x ∧ 0 ≤ d ∧ d ≤ 2 := by
    intro x
    --> x : ℝ
    refine ⟨x⁻¹ ^ 2 * expNegInvGlue x, by simpa using expNegInvGlue.hasDerivAt_polynomial_eval_inv_mul 1 x,
      mul_nonneg (sq_nonneg _) (expNegInvGlue.nonneg _), ?_⟩
    --> ⊢ x⁻¹ ^ 2 * expNegInvGlue x ≤ 2
    unfold expNegInvGlue; split_ifs with h
    --> h : x ≤ 0  ⊢ x⁻¹ ^ 2 * 0 ≤ 2
    · simp
    --> h : ¬x ≤ 0  ⊢ x⁻¹ ^ 2 * Real.exp (-x⁻¹) ≤ 2
    · have h0 : 0 ≤ x⁻¹ := inv_nonneg.2 (le_of_not_ge h)
      rw [Real.exp_neg, mul_inv_le_iff₀ (Real.exp_pos _)]
      --> ⊢ x⁻¹ ^ 2 ≤ 2 * Real.exp x⁻¹
      linarith [Real.quadratic_le_exp_of_nonneg h0]
  have hh : 1 / 9 ≤ expNegInvGlue (1 / 2) := by
    have : Real.exp 2 ≤ 9 := by
      rw [show (2:ℝ) = 1 + 1 by norm_num, Real.exp_add]; /-> ⊢ Real.exp 1 * Real.exp 1 ≤ 9 -/ nlinarith [Real.exp_one_lt_three, Real.exp_pos 1]
    norm_num [expNegInvGlue, Real.exp_neg]
    --> ⊢ 1 / 9 ≤ (Real.exp 2)⁻¹
    rw [one_div]; /-> ⊢ 9⁻¹ ≤ (Real.exp 2)⁻¹ -/ gcongr
  obtain ⟨a, ha, a0, a2⟩ := hd t
  --> a : ℝ;  ha : HasDerivAt expNegInvGlue a t;  a0 : 0 ≤ a;  a2 : a ≤ 2
  obtain ⟨b, hb, b0, b2⟩ := hd (1 - t)
  --> b : ℝ;  hb : HasDerivAt expNegInvGlue b (1 - t);  b0 : 0 ≤ b;  b2 : b ≤ 2
  have h : HasDerivAt step _ t := ha.fun_div (ha.fun_add (hb.comp_const_sub 1 t)) (Real.smoothTransition.pos_denom t).ne'
  --> h : HasDerivAt step ((a * (expNegInvGlue t + expNegInvGlue (1 - t)) - expNegInvGlue t * (a + -b)) / (expNegInvGlue t + expNegInvGlue (1 - t)) ^ 2) t
  have p := expNegInvGlue.nonneg t
  --> p : 0 ≤ expNegInvGlue t
  have q := expNegInvGlue.nonneg (1 - t)
  --> q : 0 ≤ expNegInvGlue (1 - t)
  have r : 1 / 9 ≤ expNegInvGlue t + expNegInvGlue (1 - t) := by
    rcases le_total (1 / 2) t with h | h
    --> h : 1 / 2 ≤ t
    · linarith [expNegInvGlue.monotone h]
    --> h : t ≤ 1 / 2
    · linarith [expNegInvGlue.monotone (show 1 / 2 ≤ 1 - t by linarith)]
  rw [h.deriv, abs_of_nonneg (div_nonneg (by nlinarith [mul_nonneg a0 q, mul_nonneg b0 p]) (sq_nonneg _)),
    div_le_iff₀ (by positivity)]
  --> ⊢ a * (expNegInvGlue t + expNegInvGlue (1 - t)) - expNegInvGlue t * (a + -b) ≤ 100 * (expNegInvGlue t + expNegInvGlue (1 - t)) ^ 2
  nlinarith [mul_le_mul_of_nonneg_right a2 q, mul_le_mul_of_nonneg_right b2 p]

/-! ## The relative coordinates of three anyons -/
abbrev V := ℂ × ℂ
def R2 (x : V) : ℝ := ‖x.1‖ ^ 2 + ‖x.2‖ ^ 2
/-- The Vandermonde determinant. -/
def Del (x : V) : ℂ := x.1 ^ 3 - x.2 ^ 3
def Ag (x v : V) : ℝ := (3 * (x.1 ^ 2 * v.1 - x.2 ^ 2 * v.2) / Del x).im
/-- The covariant derivative. -/
def Dc (α : ℝ) (φ : V → ℂ) (x v : V) : ℂ := fderiv ℝ φ x v + I * (α * Ag x v : ℝ) * φ x
def Yv (l : ℝ) (w : ℂ) (x : V) : V := (I * l * x.1 + w * conj x.2, I * l * x.2 - w * conj x.1)
/-- An orthonormal frame on the 3-sphere. -/
def Y (k : Fin 3) (x : V) : V := Yv (![1, 0, 0] k) (![0, 1, I] k) x
def kinS (α : ℝ) (φ : V → ℂ) (x : V) : ℝ := ∑ k, ‖Dc α φ x (Y k x)‖ ^ 2
def om : ℂ := ⟨-1 / 2, √3 / 2⟩
def rot (x : V) : V := (om * x.1, conj om * x.2)

lemma s3 : √3 * √3 = 3 := Real.mul_self_sqrt (by norm_num)
lemma om_conj : conj om = om ^ 2 := by
  apply Complex.ext <;> simp [om, sq] <;> nlinarith [s3]
lemma om_sum : om ^ 2 + om + 1 = 0 := by rw [← om_conj]; /-> ⊢ (starRingEnd ℂ) om + om + 1 = 0 -/ apply Complex.ext <;> simp [om]
lemma om_cube : om ^ 3 = 1 := by linear_combination (om - 1) * om_sum
lemma om_norm : ‖om‖ = 1 := Complex.norm_eq_one_of_pow_eq_one om_cube (by norm_num)
lemma sd_R2 (x : V) : SD R2 x (fun v => 2 * dot x.1 v.1 + 2 * dot x.2 v.2) := SD.fst.nsq.add SD.snd.nsq
lemma sd_Del (x : V) : SD Del x (fun v => 3 * (x.1 ^ 2 * v.1 - x.2 ^ 2 * v.2)) :=
  ((SD.fst.pow 3).sub (SD.snd.pow 3)).to fun v => by norm_num; /-> ⊢ 3 * x.1 ^ 2 * v.1 - 3 * x.2 ^ 2 * v.2 = 3 * (x.1 ^ 2 * v.1 - x.2 ^ 2 * v.2) -/ ring
@[fun_prop] lemma cont_R2 : Continuous R2 := by unfold R2; /-> ⊢ Continuous fun x => ‖x.1‖ ^ 2 + ‖x.2‖ ^ 2 -/ fun_prop
@[fun_prop] lemma cont_Del : Continuous Del := by unfold Del; /-> ⊢ Continuous fun x => x.1 ^ 3 - x.2 ^ 3 -/ fun_prop
lemma R2_nonneg (x : V) : 0 ≤ R2 x := by unfold R2; /-> ⊢ 0 ≤ ‖x.1‖ ^ 2 + ‖x.2‖ ^ 2 -/ positivity
lemma R2_zero {x : V} (h : R2 x = 0) : x = 0 := by
  have := (add_eq_zero_iff_of_nonneg (sq_nonneg _) (sq_nonneg _)).1 h
  --> this : ‖x.1‖ ^ 2 = 0 ∧ ‖x.2‖ ^ 2 = 0
  simpa [Prod.ext_iff] using this
lemma R2_ne {x : V} (h : Del x ≠ 0) : R2 x ≠ 0 := fun h0 => h (by simp [R2_zero h0, Del])
lemma R2_smul (t : ℝ) (x : V) : R2 (t • x) = t ^ 2 * R2 x := by simp [R2, mul_pow]; /-> ⊢ t ^ 2 * ‖x.1‖ ^ 2 + t ^ 2 * ‖x.2‖ ^ 2 = t ^ 2 * (‖x.1‖ ^ 2 + ‖x.2‖ ^ 2) -/ ring
lemma Del_smul (t : ℝ) (x : V) : Del (t • x) = t ^ 3 * Del x := by simp [Del]; /-> ⊢ (↑t * x.1) ^ 3 - (↑t * x.2) ^ 3 = ↑t ^ 3 * (x.1 ^ 3 - x.2 ^ 3) -/ ring
lemma le_one {x : V} (h : R2 x = 1) : ‖x.1‖ ≤ 1 ∧ ‖x.2‖ ≤ 1 := by
  unfold R2 at h; /-> h : ‖x.1‖ ^ 2 + ‖x.2‖ ^ 2 = 1 -/ constructor <;> nlinarith [sq_nonneg ‖x.1‖, sq_nonneg ‖x.2‖]
@[fun_prop] lemma smooth_conj : ContDiff ℝ ∞ (fun z : ℂ => conj z) := conjCLE.contDiff
@[fun_prop] lemma smooth_coe : ContDiff ℝ ∞ (fun z : ℝ => (z : ℂ)) := ofRealCLM.contDiff
lemma smooth_Yv (l : ℝ) (w : ℂ) : ContDiff ℝ ∞ (Yv l w) := by
  unfold Yv; /-> ⊢ ContDiff ℝ ∞ fun x => (I * ↑l * x.1 + w * (starRingEnd ℂ) x.2, I * ↑l * x.2 - w * (starRingEnd ℂ) x.1) -/ fun_prop
lemma R2_Y (k : Fin 3) (x : V) : R2 (Y k x) = R2 x := by fin_cases k <;> simp [Y, Yv, R2, add_comm]
lemma dot_Y (k : Fin 3) (x : V) : 2 * dot x.1 (Y k x).1 + 2 * dot x.2 (Y k x).2 = 0 := by simp [Y, Yv, dot]; /-> ⊢ 2 * (x.1.re * (-(![1, 0, 0] k * x.1.im) + ((![0, 1, I] k).re * x.2.re + (![0, 1, I] k).im * x.2.im)) + x.1.im * (![1, 0, 0] k * x.1.re + (-((![0, 1, I] k).re * x.2.im) + (![0, 1, I] k).im * x.2.re))) + 2 * (x.2.re * (-(![1, 0, 0] k * x.2.im) - ((![0, 1, I] k).re * x.1.re + (![0, 1, I] k).im * x.1.im)) + x.2.im * (![1, 0, 0] k * x.2.re - (-((![0, 1, I] k).re * x.1.im) + (![0, 1, I] k).im * x.1.re))) = 0 -/ ring
lemma smooth_Dc (α : ℝ) {φ : V → ℂ} {x : V} (h : ContDiffAt ℝ ∞ φ x) (hx : Del x ≠ 0) (k : Fin 3) :
    ContDiffAt ℝ ∞ (fun x => Dc α φ x (Y k x)) x := by
  have hY : ContDiffAt ℝ ∞ (Y k) x := (smooth_Yv _ _).contDiffAt
  have h1 : ContDiffAt ℝ ∞ (fun x : V => 3 * (x.1 ^ 2 * (Y k x).1 - x.2 ^ 2 * (Y k x).2)) x := by fun_prop
  exact ((smooth_fderiv h).clm_apply hY).add
    ((contDiffAt_const.mul ((SD.const α).mul ((SD.of h1).div (sd_Del x) hx).im).coe.sm).mul h)

/-- The wavefunctions on the sphere. -/
structure Test (φ : V → ℂ) : Prop where
  sm : ∀ x, Del x ≠ 0 → ContDiffAt ℝ ∞ φ x
  van : ∀ x, R2 x ≠ 0 → Del x = 0 → φ =ᶠ[𝓝 x] 0
  swap : ∀ x : V, φ (x.2, x.1) = φ x
  rot : ∀ x, φ (rot x) = φ x

lemma Test.smooth {φ : V → ℂ} (h : Test φ) {x : V} (hx : R2 x ≠ 0) : ContDiffAt ℝ ∞ φ x := by
  by_cases hd : Del x = 0
  --> hd : Del x = 0
  · exact contDiffAt_const.congr_of_eventuallyEq (h.van x hx hd)
  --> hd : ¬Del x = 0
  · exact h.sm x hd

end Anyon
end

/-! ## Integration over the 3-sphere -/
noncomputable section
namespace Anyon
open Complex ComplexConjugate Filter Topology Set
open scoped ContDiff Real ENNReal

def cis (s : ℝ) : ℂ := cexp (s * I)
@[fun_prop] lemma cont_cis : Continuous cis := by unfold cis; fun_prop
@[simp] lemma norm_cis (s : ℝ) : ‖cis s‖ = 1 := by simp [cis]
@[simp] lemma cis_re (s : ℝ) : (cis s).re = Real.cos s := by simp [cis]
@[simp] lemma cis_im (s : ℝ) : (cis s).im = Real.sin s := by simp [cis]
lemma cis_add (s t : ℝ) : cis (s + t) = cis s * cis t := by simp [cis, add_mul, Complex.exp_add]
lemma cis_ne (s : ℝ) : cis s ≠ 0 := Complex.exp_ne_zero _
lemma cis_per (s : ℝ) : cis (s + 2 * π) = cis s := by apply Complex.ext <;> simp
lemma cis_pi : cis (-π) = cis π := by apply Complex.ext <;> simp
lemma has_cis (s : ℝ) : HasDerivAt cis (I * cis s) s := by
  unfold cis
  --> ⊢ HasDerivAt (fun s => cexp (↑s * I)) (I * cexp (↑s * I)) s
  simpa [mul_comm] using ((hasDerivAt_id s).ofReal_comp.mul_const I).cexp
def pt (θ s t : ℝ) : V := (Real.cos θ * cis s, Real.sin θ * cis t)
def eθ (θ s t : ℝ) : V := ((-Real.sin θ : ℝ) * cis s, Real.cos θ * cis t)
def es (s : ℝ) : V := (I * cis s, 0)
def et (t : ℝ) : V := (0, I * cis t)
lemma R2_pt (θ s t : ℝ) : R2 (pt θ s t) = 1 := by
  simp only [R2, pt, norm_mul, norm_cis, norm_real]; /-> ⊢ (‖Real.cos θ‖ * 1) ^ 2 + (‖Real.sin θ‖ * 1) ^ 2 = 1 -/ simp
lemma has_θ (θ s t : ℝ) : HasDerivAt (fun θ => pt θ s t) (eθ θ s t) θ :=
  ((Real.hasDerivAt_cos θ).ofReal_comp.mul_const _).prodMk ((Real.hasDerivAt_sin θ).ofReal_comp.mul_const _)
lemma has_s (θ s t : ℝ) : HasDerivAt (fun s => pt θ s t) (Real.cos θ • es s) s :=
  (((has_cis s).const_mul (Real.cos θ : ℂ)).prodMk (hasDerivAt_const s _)).congr_deriv (by simp [es])
lemma has_t (θ s t : ℝ) : HasDerivAt (fun t => pt θ s t) (Real.sin θ • et t) t :=
  ((hasDerivAt_const t _).prodMk ((has_cis t).const_mul (Real.sin θ : ℂ))).congr_deriv (by simp [et])

abbrev P3 := ℝ × ℝ × ℝ
def pt3 (p : P3) : V := pt p.1 p.2.1 p.2.2
@[fun_prop] lemma cont_pt3 : Continuous pt3 := by unfold pt3 pt; /-> ⊢ Continuous fun p => (↑(Real.cos p.1) * cis p.2.1, ↑(Real.sin p.1) * cis p.2.2) -/ fun_prop
def wt (θ : ℝ) : ℝ := Real.sin θ * Real.cos θ
@[fun_prop] lemma cont_wt : Continuous wt := by unfold wt; /-> ⊢ Continuous fun θ => Real.sin θ * Real.cos θ -/ fun_prop
abbrev circ : Measure ℝ := volume.restrict (Ioc (-π) π)
abbrev lat : Measure ℝ := volume.restrict (Ioc 0 (π / 2))
abbrev bx : Measure P3 := lat.prod (circ.prod circ)
/-- The uniform measure on the unit sphere. -/
def sph : Measure V := (bx.withDensity fun p => ENNReal.ofReal (wt p.1)).map pt3

lemma int_bx {f : P3 → ℝ} (h : Continuous f) : Integrable f bx := by
  simp only [bx, lat, circ, Measure.prod_restrict]
  --> ⊢ Integrable f ((volume.prod (volume.prod volume)).restrict (Ioc 0 (π / 2) ×ˢ Ioc (-π) π ×ˢ Ioc (-π) π))
  exact (h.continuousOn.integrableOn_compact (isCompact_Icc.prod (isCompact_Icc.prod isCompact_Icc))).mono_set
    (prod_mono Ioc_subset_Icc_self (prod_mono Ioc_subset_Icc_self Ioc_subset_Icc_self))
lemma int_torus {f : ℝ × ℝ → ℝ} (h : Continuous f) : Integrable f (circ.prod circ) := by
  simp only [circ, Measure.prod_restrict]
  --> ⊢ Integrable f ((volume.prod volume).restrict (Ioc (-π) π ×ˢ Ioc (-π) π))
  exact (h.continuousOn.integrableOn_compact (isCompact_Icc.prod isCompact_Icc)).mono_set
    (prod_mono Ioc_subset_Icc_self Ioc_subset_Icc_self)
instance : IsFiniteMeasure sph := by
  have := isFiniteMeasure_withDensity_ofReal (int_bx (f := fun p => wt p.1) (by fun_prop)).2
  --> this : IsFiniteMeasure (bx.withDensity fun x => ENNReal.ofReal (wt x.1))
  unfold sph; /-> ⊢ IsFiniteMeasure (Measure.map pt3 (bx.withDensity fun p => ENNReal.ofReal (wt p.1))) -/ infer_instance
lemma ae_sph : ∀ᵐ x ∂sph, R2 x = 1 :=
  (ae_map_iff cont_pt3.aemeasurable (isClosed_eq cont_R2 continuous_const).measurableSet).2
    (Eventually.of_forall fun p => R2_pt _ _ _)
lemma compact_sph : IsCompact {x : V | R2 x = 1} :=
  (isCompact_closedBall (0 : V) 1).of_isClosed_subset (isClosed_eq cont_R2 continuous_const)
    fun x hx => by simpa [Prod.norm_def] using le_one hx
lemma int_sph {f : V → ℝ} (h : ∀ x, R2 x = 1 → ContinuousAt f x) : Integrable f sph := by
  have := ContinuousOn.integrableOn_compact (μ := sph) compact_sph fun x hx => (h x hx).continuousWithinAt
  --> this : IntegrableOn f {x | R2 x = 1} sph
  rwa [IntegrableOn, Measure.restrict_eq_self_of_ae_mem (s := {x | R2 x = 1}) ae_sph] at this
lemma cont_on_pt {X : Type*} [TopologicalSpace X] {f : V → X} (h : ∀ x, R2 x = 1 → ContinuousAt f x) :
    Continuous fun p => f (pt3 p) :=
  continuous_iff_continuousAt.2 fun p => (h (pt3 p) (R2_pt _ _ _)).comp cont_pt3.continuousAt
lemma sc_nonneg {θ : ℝ} (h0 : 0 ≤ θ) (h1 : θ ≤ π / 2) : 0 ≤ Real.sin θ ∧ 0 ≤ Real.cos θ :=
  ⟨Real.sin_nonneg_of_nonneg_of_le_pi h0 (by linarith), Real.cos_nonneg_of_mem_Icc ⟨by linarith, h1⟩⟩
lemma sph_bx {f : V → ℝ} (h : AEStronglyMeasurable f sph) : ∫ x, f x ∂sph = ∫ p, wt p.1 * f (pt3 p) ∂bx := by
  unfold sph at h ⊢
  --> h : AEStronglyMeasurable f (Measure.map pt3 (bx.withDensity fun p => ENNReal.ofReal (wt p.1)))
  --> ⊢ ∫ (x : V), f x ∂Measure.map pt3 (bx.withDensity fun p => ENNReal.ofReal (wt p.1)) = ∫ (p : P3), wt p.1 * f (pt3 p) ∂bx
  rw [integral_map cont_pt3.aemeasurable h, integral_withDensity_eq_integral_toReal_smul (by fun_prop) (by simp)]
  --> ⊢ ∫ (x : P3), (ENNReal.ofReal (wt x.1)).toReal • f (pt3 x) ∂bx = ∫ (p : P3), wt p.1 * f (pt3 p) ∂bx
  apply integral_congr_ae
  --> ⊢ (fun a => (ENNReal.ofReal (wt a.1)).toReal • f (pt3 a)) =ᵐ[bx] fun a => wt a.1 * f (pt3 a)
  filter_upwards [Measure.quasiMeasurePreserving_fst.ae (ae_restrict_mem measurableSet_Ioc)] with p hp
  --> p : P3;  hp : p.1 ∈ Ioc 0 (π / 2)
  --> ⊢ (ENNReal.ofReal (wt p.1)).toReal • f (pt3 p) = wt p.1 * f (pt3 p)
  have := sc_nonneg hp.1.le hp.2
  --> this : 0 ≤ Real.sin p.1 ∧ 0 ≤ Real.cos p.1
  rw [wt, ENNReal.toReal_ofReal (mul_nonneg this.1 this.2)]; /-> ⊢ (Real.sin p.1 * Real.cos p.1) • f (pt3 p) = Real.sin p.1 * Real.cos p.1 * f (pt3 p) -/ rfl
lemma npi : -π ≤ π := by linarith [Real.pi_pos]
lemma bx_iter {f : P3 → ℝ} (h : Continuous f) :
    ∫ p, f p ∂bx = ∫ θ in 0..π / 2, ∫ s in -π..π, ∫ t in -π..π, f (θ, s, t) := by
  simp only [intervalIntegral.integral_of_le npi, intervalIntegral.integral_of_le Real.pi_div_two_pos.le]
  --> ⊢ ∫ (p : P3), f p ∂bx = ∫ (θ : ℝ) in Ioc 0 (π / 2), ∫ (s : ℝ) in Ioc (-π) π, ∫ (t : ℝ) in Ioc (-π) π, f (θ, s, t) ∂volume ∂volume ∂volume
  rw [integral_prod _ (int_bx h)]
  --> ⊢ ∫ (x : ℝ), ∫ (y : ℝ × ℝ), f (x, y) ∂circ.prod circ ∂lat = …
  congr 1; ext θ; /-> θ : ℝ  ⊢ ∫ (y : ℝ × ℝ), f (θ, y) ∂circ.prod circ = … -/ exact integral_prod _ (int_torus (by fun_prop))
lemma bx_lat (g : ℝ → ℝ) : ∫ p, g p.1 ∂bx = (2 * π) ^ 2 * ∫ θ, g θ ∂lat := by
  rw [integral_fun_fst, ← univ_prod_univ, measureReal_prod_prod]
  --> ⊢ (circ.real univ * circ.real univ) • ∫ (x : ℝ), g x ∂lat = (2 * π) ^ 2 * ∫ (θ : ℝ), g θ ∂lat
  simp [Real.pi_pos.le]; left; /-> ⊢ (π + π) * (π + π) = (2 * π) ^ 2 -/ ring

/-- The divergence theorem. -/
lemma sph_div {f : V → ℝ} (h : ∀ x, R2 x = 1 → ContDiffAt ℝ ∞ f x) (l : ℝ) (w : ℂ) :
    ∫ x, fderiv ℝ f x (Yv l w x) ∂sph = 0 := by
  rw [sph_bx (int_sph fun x hx => ((smooth_fderiv (h x hx)).clm_apply (smooth_Yv l w).contDiffAt).continuousAt).1]
  --> ⊢ ∫ (p : P3), wt p.1 * (fderiv ℝ f (pt3 p)) (Yv l w (pt3 p)) ∂bx = 0
  obtain ⟨r, a, rfl⟩ : ∃ r a : ℝ, w = r * cis a := ⟨_, _, (norm_mul_exp_arg_mul_I w).symm⟩
  --> ⊢ ∫ (p : P3), wt p.1 * (fderiv ℝ f (pt3 p)) (Yv l (↑r * cis a) (pt3 p)) ∂bx = 0
  obtain ⟨F, cF, eF⟩ : ∃ F : P3 → ℝ, Continuous F ∧ ∀ p, F p = f (pt3 p) :=
    ⟨_, cont_on_pt fun x hx => (h x hx).continuousAt, fun _ => rfl⟩
  obtain ⟨D, cD, eD⟩ : ∃ D : P3 → V →L[ℝ] ℝ, Continuous D ∧ ∀ p, D p = fderiv ℝ f (pt3 p) :=
    ⟨_, cont_on_pt fun x hx => (smooth_fderiv (h x hx)).continuousAt, fun _ => rfl⟩
  have hf (θ s t : ℝ) := (diffAt (h _ (R2_pt θ s t))).hasFDerivAt
  --> hf : ∀ (θ s t : ℝ), HasFDerivAt f (fderiv ℝ f (pt θ s t)) (pt θ s t)
  let A : P3 → ℝ := fun p => -r * Real.cos (p.2.1 + p.2.2 - a) *
    ((Real.cos p.1 ^ 2 - Real.sin p.1 ^ 2) * F p + wt p.1 * D p (eθ p.1 p.2.1 p.2.2))
  let B : P3 → ℝ := fun p => -r * Real.sin p.1 ^ 2 * Real.cos (p.2.1 + p.2.2 - a) * F p +
    (l * wt p.1 + -r * Real.sin p.1 ^ 2 * Real.sin (p.2.1 + p.2.2 - a)) * (Real.cos p.1 * D p (es p.2.1))
  let C : P3 → ℝ := fun p => r * Real.cos p.1 ^ 2 * Real.cos (p.2.1 + p.2.2 - a) * F p +
    (l * wt p.1 + r * Real.cos p.1 ^ 2 * Real.sin (p.2.1 + p.2.2 - a)) * (Real.sin p.1 * D p (et p.2.2))
  have cA : Continuous A := by unfold A eθ; /-> ⊢ Continuous fun p => -r * Real.cos (p.2.1 + p.2.2 - a) * ((Real.cos p.1 ^ 2 - Real.sin p.1 ^ 2) * F p + wt p.1 * (D p) (↑(-Real.sin p.1) * cis p.2.1, ↑(Real.cos p.1) * cis p.2.2)) -/ fun_prop
  have cB : Continuous B := by unfold B es; /-> ⊢ Continuous fun p => -r * Real.sin p.1 ^ 2 * Real.cos (p.2.1 + p.2.2 - a) * F p + (l * wt p.1 + -r * Real.sin p.1 ^ 2 * Real.sin (p.2.1 + p.2.2 - a)) * (Real.cos p.1 * (D p) (I * cis p.2.1, 0)) -/ fun_prop
  have cC : Continuous C := by unfold C et; /-> ⊢ Continuous fun p => r * Real.cos p.1 ^ 2 * Real.cos (p.2.1 + p.2.2 - a) * F p + (l * wt p.1 + r * Real.cos p.1 ^ 2 * Real.sin (p.2.1 + p.2.2 - a)) * (Real.sin p.1 * (D p) (0, I * cis p.2.2)) -/ fun_prop
  have iA : ∫ p, A p ∂bx = 0 := by
    rw [integral_prod_symm _ (int_bx cA)]
    --> ⊢ ∫ (y : ℝ × ℝ), ∫ (x : ℝ), A (x, y) ∂lat ∂circ.prod circ = 0
    refine integral_eq_zero_of_ae (Eventually.of_forall fun ⟨s, t⟩ => ?_)
    --> x✝ : ℝ × ℝ;  s t : ℝ  ⊢ (fun y => ∫ (x : ℝ), A (x, y) ∂lat) (s, t) = 0 (s, t)
    simp only [lat, ← intervalIntegral.integral_of_le Real.pi_div_two_pos.le]
    --> ⊢ ∫ (x : ℝ) in 0..π / 2, A (x, s, t) = 0 (s, t)
    rw [intervalIntegral.integral_eq_sub_of_hasDerivAt (f := fun θ => -r * Real.cos (s + t - a) * (wt θ * f (pt θ s t)))
      (fun θ _ => ?_) (Continuous.intervalIntegrable (by fun_prop) _ _)]
    --> ⊢ -r * Real.cos (s + t - a) * (wt (π / 2) * f (pt (π / 2) s t)) - -r * Real.cos (s + t - a) * (wt 0 * f (pt 0 s t)) = 0 (s, t)
    · simp [wt]
    --> θ : ℝ;  x✝ : θ ∈ uIcc 0 (π / 2)
    --> ⊢ HasDerivAt (fun θ => -r * Real.cos (s + t - a) * (wt θ * f (pt θ s t))) (A (θ, s, t)) θ
    · refine ((((Real.hasDerivAt_sin θ).mul (Real.hasDerivAt_cos θ)).mul
        ((hf θ s t).comp_hasDerivAt θ (has_θ θ s t))).const_mul _).congr_deriv ?_
      --> ⊢ -r * Real.cos (s + t - a) * ((Real.cos θ * Real.cos θ + Real.sin θ * -Real.sin θ) * (f ∘ fun θ => pt θ s t) θ + (Real.sin * Real.cos) θ * (fderiv ℝ f (pt θ s t)) (eθ θ s t)) = A (θ, s, t)
      simp only [A, eF, eD, pt3, wt, Function.comp, Pi.mul_apply]; /-> ⊢ -r * Real.cos (s + t - a) * (… * f (pt θ s t) + Real.sin θ * Real.cos θ * (fderiv ℝ f (pt θ s t)) (eθ θ s t)) = -r * Real.cos (s + t - a) * ((Real.cos θ ^ 2 - Real.sin θ ^ 2) * f (pt θ s t) + Real.sin θ * Real.cos θ * (fderiv ℝ f (pt θ s t)) (eθ θ s t)) -/ ring
  have iB : ∫ p, B p ∂bx = 0 := by
    rw [integral_prod _ (int_bx cB)]
    --> ⊢ ∫ (x : ℝ), ∫ (y : ℝ × ℝ), B (x, y) ∂circ.prod circ ∂lat = 0
    refine integral_eq_zero_of_ae (Eventually.of_forall fun θ => ?_)
    --> θ : ℝ  ⊢ (fun x => ∫ (y : ℝ × ℝ), B (x, y) ∂circ.prod circ) θ = 0 θ
    simp only; rw [integral_prod_symm _ (int_torus (by fun_prop))]
    --> ⊢ ∫ (y : ℝ), ∫ (x : ℝ), B (θ, x, y) ∂circ ∂circ = 0 θ
    refine integral_eq_zero_of_ae (Eventually.of_forall fun t => ?_)
    --> t : ℝ  ⊢ (fun y => ∫ (x : ℝ), B (θ, x, y) ∂circ) t = 0 t
    simp only [circ, ← intervalIntegral.integral_of_le npi]
    --> ⊢ ∫ (x : ℝ) in -π..π, B (θ, x, t) = 0 t
    rw [intervalIntegral.integral_eq_sub_of_hasDerivAt
      (f := fun s => (l * wt θ + -r * Real.sin θ ^ 2 * Real.sin (s + t - a)) * f (pt θ s t))
      (fun s _ => ?_) (Continuous.intervalIntegrable (by fun_prop) _ _)]
    --> ⊢ (l * wt θ + -r * Real.sin θ ^ 2 * Real.sin (π + t - a)) * f (pt θ π t) - (l * wt θ + -r * Real.sin θ ^ 2 * Real.sin (-π + t - a)) * f (pt θ (-π) t) = 0 t
    · simp [pt, cis_pi, add_sub_assoc, Real.sin_add]
    --> s : ℝ;  x✝ : s ∈ uIcc (-π) π
    --> ⊢ HasDerivAt (fun s => (l * wt θ + -r * Real.sin θ ^ 2 * Real.sin (s + t - a)) * f (pt θ s t)) (B (θ, s, t)) s
    · refine (((((((hasDerivAt_id' s).add_const t).sub_const a).sin).const_mul _).const_add _).mul
        ((hf θ s t).comp_hasDerivAt s (has_s θ s t))).congr_deriv ?_
      --> ⊢ -r * Real.sin θ ^ 2 * (Real.cos (s + t - a) * 1) * (f ∘ fun s => pt θ s t) s + … * (fderiv ℝ f (pt θ s t)) (Real.cos θ • es s) = B (θ, s, t)
      simp only [B, eF, eD, pt3, wt, Function.comp, map_smul, smul_eq_mul]; /-> ⊢ … * f (pt θ s t) + (l * (Real.sin θ * Real.cos θ) + …) * (Real.cos θ * (fderiv ℝ f (pt θ s t)) (es s)) = -r * Real.sin θ ^ 2 * Real.cos (s + t - a) * f (pt θ s t) + (l * (Real.sin θ * Real.cos θ) + -r * Real.sin θ ^ 2 * Real.sin (s + t - a)) * (Real.cos θ * (fderiv ℝ f (pt θ s t)) (es s)) -/ ring
  have iC : ∫ p, C p ∂bx = 0 := by
    have (θ s : ℝ) : ∫ t in -π..π, C (θ, s, t) = 0 := by
      rw [intervalIntegral.integral_eq_sub_of_hasDerivAt
        (f := fun t => (l * wt θ + r * Real.cos θ ^ 2 * Real.sin (s + t - a)) * f (pt θ s t))
        (fun t _ => ?_) (Continuous.intervalIntegrable (by fun_prop) _ _)]
      --> ⊢ (l * wt θ + r * Real.cos θ ^ 2 * Real.sin (s + π - a)) * f (pt θ s π) - (l * wt θ + r * Real.cos θ ^ 2 * Real.sin (s + -π - a)) * f (pt θ s (-π)) = 0
      · simp [pt, cis_pi, Real.sin_sub, Real.sin_add, Real.cos_add]
      --> t : ℝ;  x✝ : t ∈ uIcc (-π) π
      --> ⊢ HasDerivAt (fun t => (l * wt θ + r * Real.cos θ ^ 2 * Real.sin (s + t - a)) * f (pt θ s t)) (C (θ, s, t)) t
      · refine (((((((hasDerivAt_id' t).const_add s).sub_const a).sin).const_mul _).const_add _).mul
          ((hf θ s t).comp_hasDerivAt t (has_t θ s t))).congr_deriv ?_
        --> ⊢ r * Real.cos θ ^ 2 * (Real.cos (s + t - a) * 1) * (f ∘ pt θ s) t + … * (fderiv ℝ f (pt θ s t)) (Real.sin θ • et t) = C (θ, s, t)
        simp only [C, eF, eD, pt3, wt, Function.comp, map_smul, smul_eq_mul]; /-> ⊢ … * f (pt θ s t) + (l * (Real.sin θ * Real.cos θ) + …) * (Real.sin θ * (fderiv ℝ f (pt θ s t)) (et t)) = r * Real.cos θ ^ 2 * Real.cos (s + t - a) * f (pt θ s t) + (l * (Real.sin θ * Real.cos θ) + r * Real.cos θ ^ 2 * Real.sin (s + t - a)) * (Real.sin θ * (fderiv ℝ f (pt θ s t)) (et t)) -/ ring
    rw [bx_iter cC]; /-> ⊢ ∫ (θ : ℝ) in 0..π / 2, ∫ (s : ℝ) (t : ℝ) in -π..π, C (θ, s, t) = 0 -/ simp [this]
  have e (p : P3) : wt p.1 * fderiv ℝ f (pt3 p) (Yv l (r * cis a) (pt3 p)) = A p + B p + C p := by
    obtain ⟨θ, s, t⟩ := p
    --> θ s t : ℝ
    --> ⊢ wt (θ, s, t).1 * (fderiv ℝ f (pt3 (θ, s, t))) (Yv l (↑r * cis a) (pt3 (θ, s, t))) = A (θ, s, t) + B (θ, s, t) + C (θ, s, t)
    obtain ⟨b, rfl⟩ : ∃ b, a = s + t - b := ⟨s + t - a, by ring⟩
    --> ⊢ wt (θ, s, t).1 * (fderiv ℝ f (pt3 (θ, s, t))) (Yv l (↑r * cis (s + t - b)) (pt3 (θ, s, t))) = …
    have : Yv l (r * cis (s + t - b)) (pt3 (θ, s, t)) = (-r * Real.cos b) • eθ θ s t +
        (l * Real.cos θ - r * Real.sin θ * Real.sin b) • es s + (l * Real.sin θ + r * Real.cos θ * Real.sin b) • et t := by
      have c1 (s : ℝ) : conj (cis s) = (cis s)⁻¹ := (inv_eq_conj (norm_cis s)).symm
      have c2 : cis (-b) = Real.cos b - Real.sin b * I := by apply Complex.ext <;> simp [-ofReal_cos, -ofReal_sin]
      have := cis_ne s; have := cis_ne t
      --> this✝ : cis s ≠ 0;  this : cis t ≠ 0
      ext <;> simp [-ofReal_cos, -ofReal_sin, Yv, pt3, pt, eθ, es, et, sub_eq_add_neg _ b, cis_add, c1, c2] <;>
        field_simp <;> ring
    rw [this]; simp only [A, B, C, eD, map_add, map_smul, smul_eq_mul, wt, sub_sub_cancel]; ring
  simp only [e]
  --> ⊢ ∫ (p : P3), A p + B p + C p ∂bx = 0
  rw [integral_add (int_bx (by fun_prop)) (int_bx cC), integral_add (int_bx cA) (int_bx cB), iA, iB, iC]; /-> ⊢ 0 + 0 + 0 = 0 -/ simp

lemma wt_le (θ : ℝ) : wt θ ≤ 1 := by unfold wt; /-> ⊢ Real.sin θ * Real.cos θ ≤ 1 -/ nlinarith [Real.sin_sq_add_cos_sq θ, sq_nonneg (Real.sin θ - Real.cos θ)]
lemma ae_bx : ∀ᵐ p ∂bx, p.1 ∈ Ioc 0 (π / 2) := Measure.quasiMeasurePreserving_fst.ae (ae_restrict_mem measurableSet_Ioc)
lemma sph_band {S : Set V} (hS : MeasurableSet S) {a b : ℝ} (hab : a ≤ b)
    (h : ∀ θ s t, θ ∈ Ioc 0 (π / 2) → pt θ s t ∈ S → θ ∈ Icc a b) : sph.real S ≤ 64 * (b - a) := by
  rw [← integral_indicator_one hS, sph_bx (aestronglyMeasurable_one.indicator hS)]
  --> ⊢ ∫ (p : P3), wt p.1 * S.indicator 1 (pt3 p) ∂bx ≤ 64 * (b - a)
  have hi : Integrable ((Icc a b).indicator (1 : ℝ → ℝ)) lat := (integrable_const 1).indicator measurableSet_Icc
  refine (integral_mono_of_nonneg ?_ (hi.comp_fst _) ?_).trans ?_
  --> ⊢ 0 ≤ᵐ[lat.prod (circ.prod circ)] fun p => wt p.1 * S.indicator 1 (pt3 p)
  · filter_upwards [ae_bx] with p hp
    --> p : ℝ × ℝ × ℝ;  hp : p.1 ∈ Ioc 0 (π / 2)  ⊢ 0 p ≤ wt p.1 * S.indicator 1 (pt3 p)
    have := sc_nonneg hp.1.le hp.2
    --> this : 0 ≤ Real.sin p.1 ∧ 0 ≤ Real.cos p.1
    exact mul_nonneg (mul_nonneg this.1 this.2) (indicator_nonneg (by simp) _)
  --> ⊢ (fun p => wt p.1 * S.indicator 1 (pt3 p)) ≤ᵐ[lat.prod (circ.prod circ)] fun x => (Icc a b).indicator 1 x.1
  · filter_upwards [ae_bx] with p hp
    --> p : ℝ × ℝ × ℝ;  hp : p.1 ∈ Ioc 0 (π / 2)
    --> ⊢ wt p.1 * S.indicator 1 (pt3 p) ≤ (Icc a b).indicator 1 p.1
    by_cases hm : pt3 p ∈ S
    --> hm : pt3 p ∈ S
    · rw [indicator_of_mem hm, indicator_of_mem (h _ _ _ hp hm)]; /-> ⊢ wt p.1 * 1 (pt3 p) ≤ 1 p.1 -/ simpa using wt_le _
    --> hm : pt3 p ∉ S
    · rw [indicator_of_notMem hm, mul_zero]; /-> ⊢ 0 ≤ (Icc a b).indicator 1 p.1 -/ exact indicator_nonneg (by simp) _
  --> ⊢ ∫ (a_1 : ℝ × ℝ × ℝ), (Icc a b).indicator 1 a_1.1 ∂lat.prod (circ.prod circ) ≤ 64 * (b - a)
  · rw [bx_lat, integral_indicator_one measurableSet_Icc]
    --> ⊢ (2 * π) ^ 2 * lat.real (Icc a b) ≤ 64 * (b - a)
    gcongr
    --> ⊢ (2 * π) ^ 2 ≤ 64
    · nlinarith [Real.pi_le_four, Real.pi_pos]
    --> ⊢ lat.real (Icc a b) ≤ b - a
    · rw [measureReal_restrict_apply measurableSet_Icc]
      --> ⊢ volume.real (Icc a b ∩ Ioc 0 (π / 2)) ≤ b - a
      exact (measureReal_mono inter_subset_left (by simp)).trans (by simp [hab])
lemma sph_total : sph.real univ ≤ 128 := by
  have := sph_band MeasurableSet.univ (a := 0) (b := 2) (by norm_num)
    fun θ _ _ h _ => ⟨h.1.le, by linarith [h.2, Real.pi_le_four]⟩
  --> this : sph.real univ ≤ 64 * (2 - 0)
  linarith
lemma norm_pt {θ : ℝ} (h0 : 0 ≤ θ) (h1 : θ ≤ π / 2) (s t : ℝ) :
    ‖(pt θ s t).1‖ = Real.cos θ ∧ ‖(pt θ s t).2‖ = Real.sin θ := by
  simp only [pt, norm_mul, norm_cis, norm_real]; /-> ⊢ ‖Real.cos θ‖ * 1 = Real.cos θ ∧ ‖Real.sin θ‖ * 1 = Real.sin θ -/ simp [sc_nonneg h0 h1]
lemma sph_thin {d : ℝ} (hd : 0 ≤ d) : sph.real {x | ‖Del x‖ ≤ d} ≤ 256 * d := by
  refine (sph_band (a := π / 4 - 2 * d) (b := π / 4 + 2 * d) (isClosed_le (by fun_prop) (by fun_prop)).measurableSet
    (by linarith) fun θ s t h hm => ?_).trans (by linarith)
  --> θ s t : ℝ;  h : θ ∈ Ioc 0 (π / 2);  hm : pt θ s t ∈ {b | ‖Del b‖ ≤ d}
  --> ⊢ θ ∈ Icc (π / 4 - 2 * d) (π / 4 + 2 * d)
  have n := norm_pt h.1.le h.2 s t
  --> n : ‖(pt θ s t).1‖ = Real.cos θ ∧ ‖(pt θ s t).2‖ = Real.sin θ
  obtain ⟨s0, c0⟩ := sc_nonneg h.1.le h.2
  --> s0 : 0 ≤ Real.sin θ;  c0 : 0 ≤ Real.cos θ
  have h1 : |Real.cos θ ^ 3 - Real.sin θ ^ 3| ≤ d := by
    rw [← n.1, ← n.2, ← norm_pow, ← norm_pow]; /-> ⊢ |‖(pt θ s t).1 ^ 3‖ - ‖(pt θ s t).2 ^ 3‖| ≤ d -/ exact (abs_norm_sub_norm_le _ _).trans hm
  have e1 : Real.cos θ ^ 3 - Real.sin θ ^ 3 = (Real.cos θ - Real.sin θ) * (1 + Real.sin θ * Real.cos θ) := by
    linear_combination (Real.cos θ - Real.sin θ) * Real.sin_sq_add_cos_sq θ
  rw [e1, abs_mul, abs_of_nonneg (a := 1 + _) (by positivity)] at h1
  --> h1 : |Real.cos θ - Real.sin θ| * (1 + Real.sin θ * Real.cos θ) ≤ d
  have h2 := Real.mul_abs_le_abs_sin (x := π / 4 - θ) (abs_le.2 ⟨by linarith [h.2, h.1], by linarith [h.1, h.2]⟩)
  --> h2 : 2 / π * |π / 4 - θ| ≤ |Real.sin (π / 4 - θ)|
  rw [Real.sin_sub, Real.cos_pi_div_four, ← Real.sin_pi_div_four, ← mul_sub, abs_mul] at h2
  --> h2 : 2 / π * |π / 4 - θ| ≤ |Real.sin (π / 4)| * |Real.cos θ - Real.sin θ|
  have h3 : 1 / 2 ≤ 2 / π := by rw [le_div_iff₀ Real.pi_pos]; /-> ⊢ 1 / 2 * π ≤ 2 -/ linarith [Real.pi_le_four]
  have h4 : |π / 4 - θ| ≤ 2 * d := by
    nlinarith [abs_nonneg (π / 4 - θ), abs_nonneg (Real.cos θ - Real.sin θ), Real.abs_sin_le_one (π / 4), mul_nonneg s0 c0]
  have := abs_le.1 h4
  --> this : -(2 * d) ≤ π / 4 - θ ∧ π / 4 - θ ≤ 2 * d
  constructor <;> linarith
lemma sph_cap {f : V → ℝ} (h : ∀ x, R2 x = 1 → ContinuousAt f x) (h0 : ∀ x, 0 ≤ f x) {d : ℝ} (d0 : 0 ≤ d) (d1 : d ≤ 1)
    (h1 : ∀ x, R2 x = 1 → ‖x.2‖ ≤ d → 1 / 4 ≤ f x) : d ^ 2 ≤ ∫ x, f x ∂sph := by
  rw [sph_bx (int_sph h).1]
  --> ⊢ d ^ 2 ≤ ∫ (p : P3), wt p.1 * f (pt3 p) ∂bx
  have hi : Integrable ((Ioc 0 (Real.arcsin d)).indicator fun θ => wt θ / 4) lat :=
    Integrable.indicator (Continuous.integrableOn_Ioc (by fun_prop)) measurableSet_Ioc
  have := cont_on_pt h
  --> this : Continuous fun p => f (pt3 p)
  refine le_trans ?_ (integral_mono_ae (hi.comp_fst _) (int_bx ((cont_wt.comp continuous_fst).mul this)) ?_)
  --> ⊢ d ^ 2 ≤ ∫ (x : P3), (Ioc 0 (Real.arcsin d)).indicator (fun θ => wt θ / 4) x.1 ∂bx
  · rw [bx_lat, integral_indicator measurableSet_Ioc,
      Measure.restrict_restrict_of_subset (Ioc_subset_Ioc_right (Real.arcsin_le_pi_div_two d)),
      ← intervalIntegral.integral_of_le (Real.arcsin_nonneg.2 d0), intervalIntegral.integral_div]
    --> ⊢ d ^ 2 ≤ (2 * π) ^ 2 * ((∫ (x : ℝ) in 0..Real.arcsin d, wt x) / 4)
    simp only [wt]; rw [integral_sin_mul_cos₁, Real.sin_arcsin (by linarith) d1, Real.sin_zero]
    --> ⊢ d ^ 2 ≤ (2 * π) ^ 2 * ((d ^ 2 - 0 ^ 2) / 2 / 4)
    have : 4 ≤ π ^ 2 := by nlinarith [Real.two_le_pi]
    nlinarith [sq_nonneg d]
  --> ⊢ (fun x => (Ioc 0 (Real.arcsin d)).indicator (fun θ => wt θ / 4) x.1) ≤ᵐ[bx] fun p => wt p.1 * f (pt3 p)
  · filter_upwards [ae_bx] with p hp
    --> p : P3;  hp : p.1 ∈ Ioc 0 (π / 2)
    --> ⊢ (Ioc 0 (Real.arcsin d)).indicator (fun θ => wt θ / 4) p.1 ≤ wt p.1 * f (pt3 p)
    have s := sc_nonneg hp.1.le hp.2
    --> s : 0 ≤ Real.sin p.1 ∧ 0 ≤ Real.cos p.1
    have w : 0 ≤ wt p.1 := mul_nonneg s.1 s.2
    by_cases hm : p.1 ∈ Ioc 0 (Real.arcsin d)
    --> hm : p.1 ∈ Ioc 0 (Real.arcsin d)
    · have := h1 (pt3 p) (R2_pt _ _ _) (by
        --> ⊢ ‖(pt3 p).2‖ ≤ d
        rw [pt3, (norm_pt hp.1.le hp.2 _ _).2]
        --> ⊢ Real.sin p.1 ≤ d
        exact (Real.le_arcsin_iff_sin_le' ⟨by linarith [hp.1, Real.pi_pos], hp.2⟩).1 hm.2)
      --> this : 1 / 4 ≤ f (pt3 p)
      rw [indicator_of_mem hm]; /-> ⊢ wt p.1 / 4 ≤ wt p.1 * f (pt3 p) -/ nlinarith
    --> hm : p.1 ∉ Ioc 0 (Real.arcsin d)
    · rw [indicator_of_notMem hm]; /-> ⊢ 0 ≤ wt p.1 * f (pt3 p) -/ exact mul_nonneg w (h0 _)

lemma polar1 {f : ℂ → ℝ≥0∞} (h : Measurable f) :
    ∫⁻ z, f z = ∫⁻ r : ℝ, ENNReal.ofReal r * ∫⁻ s, f (r * cis s) ∂circ := by
  have e (p : ℝ × ℝ) : Complex.polarCoord.symm p = p.1 * cis p.2 := by simp [cis, exp_mul_I]
  rw [← Complex.lintegral_comp_polarCoord_symm, _root_.polarCoord_target, Measure.volume_eq_prod, ← Measure.prod_restrict]
  --> ⊢ ∫⁻ (p : ℝ × ℝ), ENNReal.ofReal p.1 • f (↑Complex.polarCoord.symm p) ∂(volume.restrict (Ioi 0)).prod (volume.restrict (Ioo (-π) π)) = …
  simp only [e, smul_eq_mul]
  --> ⊢ ∫⁻ (p : ℝ × ℝ), ENNReal.ofReal p.1 * f (↑p.1 * cis p.2) ∂… = …
  rw [lintegral_prod _ (by fun_prop), restrict_Ioo_eq_restrict_Ioc]
  --> ⊢ ∫⁻ (x : ℝ) in Ioi 0, ∫⁻ (y : ℝ) in Ioc (-π) π, ENNReal.ofReal (x, y).1 * f (↑(x, y).1 * cis (x, y).2) = …
  simp only [lintegral_const_mul' _ _ ENNReal.ofReal_ne_top]
  --> ⊢ ∫⁻ (x : ℝ) in Ioi 0, ENNReal.ofReal x * ∫⁻ (a : ℝ) in Ioc (-π) π, f (↑x * cis a) = …
  exact setLIntegral_eq_of_support_subset fun r hr => by simpa using left_ne_zero_of_mul hr

lemma polar4 {f : V → ℝ≥0∞} (h : Measurable f) :
    ∫⁻ x, f x = ∫⁻ r in Ioi (0:ℝ), ENNReal.ofReal r ^ 3 * ∫⁻ x, f (r • x) ∂sph := by
  let G : ℝ × ℝ → ℝ≥0∞ := fun r => ∫⁻ s, ∫⁻ t, f (r.1 * cis s, r.2 * cis t) ∂circ ∂circ
  have mG : Measurable G := by unfold G; /-> ⊢ Measurable fun r => ∫⁻ (s : ℝ), ∫⁻ (t : ℝ), f (↑r.1 * cis s, ↑r.2 * cis t) ∂circ ∂circ -/ fun_prop
  have e1 : ∫⁻ x, f x = ∫⁻ r : ℝ × ℝ, ENNReal.ofReal r.1 * (ENNReal.ofReal r.2 * G r) := by
    rw [Measure.volume_eq_prod, Measure.volume_eq_prod, lintegral_prod _ h.aemeasurable, lintegral_prod _ (by fun_prop),
      polar1 (by fun_prop)]
    --> ⊢ ∫⁻ (r : ℝ), ENNReal.ofReal r * ∫⁻ (s : ℝ), ∫⁻ (y : ℂ), f (↑r * cis s, y) ∂volume ∂circ = ∫⁻ (x : ℝ) (y : ℝ), ENNReal.ofReal (x, y).1 * (ENNReal.ofReal (x, y).2 * G (x, y))
    refine lintegral_congr fun r => ?_
    --> r : ℝ  ⊢ … = ∫⁻ (y : ℝ), ENNReal.ofReal (r, y).1 * (ENNReal.ofReal (r, y).2 * G (r, y))
    simp only [lintegral_const_mul' _ _ ENNReal.ofReal_ne_top]
    --> ⊢ … = ENNReal.ofReal r * ∫⁻ (a : ℝ), ENNReal.ofReal a * G (r, a)
    congr 1
    --> ⊢ ∫⁻ (s : ℝ), ∫⁻ (y : ℂ), f (↑r * cis s, y) ∂volume ∂circ = ∫⁻ (a : ℝ), ENNReal.ofReal a * G (r, a)
    rw [lintegral_congr fun s => polar1 (f := fun y => f (r * cis s, y)) (by fun_prop),
      lintegral_lintegral_swap (Measurable.aemeasurable (by unfold Function.uncurry; /-> ⊢ Measurable fun a => (fun a r_1 => ENNReal.ofReal r_1 * ∫⁻ (s : ℝ), f (↑r * cis a, ↑r_1 * cis s) ∂circ) a.1 a.2 -/ fun_prop))]
    --> ⊢ ∫⁻ (y : ℝ), ∫⁻ (x : ℝ), ENNReal.ofReal y * ∫⁻ (s : ℝ), f (↑r * cis x, ↑y * cis s) ∂circ ∂circ = …
    simp only [lintegral_const_mul' _ _ ENNReal.ofReal_ne_top, G]
  rw [e1, ← _root_.lintegral_comp_polarCoord_symm, _root_.polarCoord_target, Measure.volume_eq_prod, ← Measure.prod_restrict]
  --> ⊢ ∫⁻ (p : ℝ × ℝ), ENNReal.ofReal p.1 • (ENNReal.ofReal (↑polarCoord.symm p).1 * (ENNReal.ofReal (↑polarCoord.symm p).2 * G (↑polarCoord.symm p))) ∂(volume.restrict (Ioi 0)).prod (volume.restrict (Ioo (-π) π)) = …
  simp only [_root_.polarCoord_symm_apply, smul_eq_mul]
  --> ⊢ ∫⁻ (p : ℝ × ℝ), ENNReal.ofReal p.1 * (ENNReal.ofReal (p.1 * Real.cos p.2) * (ENNReal.ofReal (p.1 * Real.sin p.2) * G (p.1 * Real.cos p.2, p.1 * Real.sin p.2))) ∂… = …
  rw [lintegral_prod _ (by fun_prop)]
  --> ⊢ ∫⁻ (x : ℝ) in Ioi 0, ∫⁻ (y : ℝ) in Ioo (-π) π, ENNReal.ofReal (x, y).1 * (ENNReal.ofReal ((x, y).1 * Real.cos (x, y).2) * (ENNReal.ofReal ((x, y).1 * Real.sin (x, y).2) * G ((x, y).1 * Real.cos (x, y).2, (x, y).1 * Real.sin (x, y).2))) = …
  refine setLIntegral_congr_fun measurableSet_Ioi fun r (hr : 0 < r) => ?_
  --> r : ℝ;  hr : 0 < r
  --> ⊢ ∫⁻ (y : ℝ) in Ioo (-π) π, ENNReal.ofReal (r, y).1 * (ENNReal.ofReal ((r, y).1 * Real.cos (r, y).2) * (ENNReal.ofReal ((r, y).1 * Real.sin (r, y).2) * G ((r, y).1 * Real.cos (r, y).2, (r, y).1 * Real.sin (r, y).2))) = …
  rw [sph, lintegral_map (by fun_prop) cont_pt3.measurable,
    lintegral_withDensity_eq_lintegral_mul _ (by fun_prop) (by fun_prop), lintegral_prod _ (by fun_prop),
    ← lintegral_const_mul' _ _ (by simp), lat, ← lintegral_indicator measurableSet_Ioo, ← lintegral_indicator measurableSet_Ioc]
  --> ⊢ ∫⁻ (a : ℝ), (Ioo (-π) π).indicator (fun y => …) a = ∫⁻ (a : ℝ), (Ioc 0 (π / 2)).indicator (fun a => ENNReal.ofReal r ^ 3 * ∫⁻ (y : ℝ × ℝ), ((fun p => ENNReal.ofReal (wt p.1)) * fun a => f (r • pt3 a)) (a, y) ∂circ.prod circ) a ∂volume
  refine lintegral_congr fun θ => ?_
  --> θ : ℝ  ⊢ (Ioo (-π) π).indicator … θ = (Ioc 0 (π / 2)).indicator … θ
  have := Real.pi_pos
  --> this : 0 < π
  by_cases hθ : θ ∈ Ioc 0 (π / 2)
  --> hθ : θ ∈ Ioc 0 (π / 2)
  · rw [indicator_of_mem hθ, indicator_of_mem (show θ ∈ Ioo (-π) π from ⟨by linarith [hθ.1], by linarith [hθ.2]⟩)]
    --> ⊢ ENNReal.ofReal (r, θ).1 * (ENNReal.ofReal ((r, θ).1 * Real.cos (r, θ).2) * (ENNReal.ofReal ((r, θ).1 * Real.sin (r, θ).2) * G ((r, θ).1 * Real.cos (r, θ).2, (r, θ).1 * Real.sin (r, θ).2))) = ENNReal.ofReal r ^ 3 * ∫⁻ (y : ℝ × ℝ), … (θ, y) ∂circ.prod circ
    simp only [Pi.mul_apply, lintegral_const_mul' _ _ ENNReal.ofReal_ne_top]
    --> ⊢ ENNReal.ofReal r * (ENNReal.ofReal (r * Real.cos θ) * (ENNReal.ofReal (r * Real.sin θ) * G (r * Real.cos θ, r * Real.sin θ))) = ENNReal.ofReal r ^ 3 * (ENNReal.ofReal (wt θ) * ∫⁻ (a : ℝ × ℝ), f (r • pt3 (θ, a)) ∂circ.prod circ)
    rw [lintegral_prod _ (by fun_prop)]
    --> ⊢ … = ENNReal.ofReal r ^ 3 * (ENNReal.ofReal (wt θ) * ∫⁻ (x : ℝ), ∫⁻ (y : ℝ), f (r • pt3 (θ, x, y)) ∂circ ∂circ)
    simp only [wt, ENNReal.ofReal_mul hr.le, ENNReal.ofReal_mul (sc_nonneg hθ.1.le hθ.2).1, G, pt3, pt, Prod.smul_mk,
      real_smul, ofReal_mul, mul_assoc]
    --> ⊢ ENNReal.ofReal r * (ENNReal.ofReal r * (ENNReal.ofReal (Real.cos θ) * (ENNReal.ofReal r * (ENNReal.ofReal (Real.sin θ) * ∫⁻ (s : ℝ), ∫⁻ (t : ℝ), f (↑r * (↑(Real.cos θ) * cis s), ↑r * (↑(Real.sin θ) * cis t)) ∂circ ∂circ)))) = ENNReal.ofReal r ^ 3 * (ENNReal.ofReal (Real.sin θ) * (ENNReal.ofReal (Real.cos θ) * ∫⁻ (x : ℝ), ∫⁻ (y : ℝ), f (↑r * (↑(Real.cos θ) * cis x), ↑r * (↑(Real.sin θ) * cis y)) ∂circ ∂circ))
    ring
  --> hθ : θ ∉ Ioc 0 (π / 2)
  · rw [indicator_of_notMem hθ, indicator_apply_eq_zero]
    --> ⊢ θ ∈ Ioo (-π) π → ENNReal.ofReal (r, θ).1 * (ENNReal.ofReal ((r, θ).1 * Real.cos (r, θ).2) * (ENNReal.ofReal ((r, θ).1 * Real.sin (r, θ).2) * G ((r, θ).1 * Real.cos (r, θ).2, (r, θ).1 * Real.sin (r, θ).2))) = 0
    intro h2
    --> h2 : θ ∈ Ioo (-π) π
    simp only [ENNReal.ofReal_mul hr.le]
    --> ⊢ ENNReal.ofReal r * (ENNReal.ofReal r * ENNReal.ofReal (Real.cos θ) * (ENNReal.ofReal r * ENNReal.ofReal (Real.sin θ) * G (r * Real.cos θ, r * Real.sin θ))) = 0
    by_cases h3 : 0 < θ
    --> h3 : 0 < θ
    · have : Real.cos θ ≤ 0 := Real.cos_nonpos_of_pi_div_two_le_of_le (le_of_not_ge fun h => hθ ⟨h3, h⟩) (by linarith [h2.2])
      simp [ENNReal.ofReal_of_nonpos this]
    --> h3 : ¬0 < θ
    · simp [ENNReal.ofReal_of_nonpos (Real.sin_nonpos_of_nonpos_of_neg_pi_le (not_lt.1 h3) h2.1.le)]

/-- A function whose mean on every sphere is nonnegative has a nonnegative integral. -/
lemma polar_nonneg {f : V → ℝ} (h : Continuous f) (h0 : ∀ r : ℝ, 0 < r → 0 ≤ ∫ x, f (r • x) ∂sph) : 0 ≤ ∫ x, f x := by
  by_cases hi : Integrable f
  swap; /-> hi : ¬Integrable f volume -/ · rw [integral_undef hi]
  --> hi : Integrable f volume
  rw [integral_eq_lintegral_pos_part_sub_lintegral_neg_part hi, sub_nonneg]
  --> ⊢ (∫⁻ (a : V), ENNReal.ofReal (-f a)).toReal ≤ (∫⁻ (a : V), ENNReal.ofReal (f a)).toReal
  refine ENNReal.toReal_mono hi.lintegral_lt_top.ne ?_
  --> ⊢ ∫⁻ (a : V), ENNReal.ofReal (-f a) ≤ ∫⁻ (a : V), ENNReal.ofReal (f a)
  rw [polar4 (by fun_prop), polar4 (by fun_prop)]
  --> ⊢ ∫⁻ (r : ℝ) in Ioi 0, ENNReal.ofReal r ^ 3 * ∫⁻ (x : V), ENNReal.ofReal (-f (r • x)) ∂sph ≤ ∫⁻ (r : ℝ) in Ioi 0, ENNReal.ofReal r ^ 3 * ∫⁻ (x : V), ENNReal.ofReal (f (r • x)) ∂sph
  refine setLIntegral_mono' measurableSet_Ioi fun r hr => mul_le_mul_right ?_ _
  --> r : ℝ;  hr : r ∈ Ioi 0
  --> ⊢ ∫⁻ (x : V), ENNReal.ofReal (-f (r • x)) ∂sph ≤ ∫⁻ (x : V), ENNReal.ofReal (f (r • x)) ∂sph
  have i : Integrable (fun x => f (r • x)) sph := int_sph fun x _ => by fun_prop
  have := h0 r hr
  --> this : 0 ≤ ∫ (x : V), f (r • x) ∂sph
  rw [integral_eq_lintegral_pos_part_sub_lintegral_neg_part i, sub_nonneg] at this
  --> this : (∫⁻ (a : V), ENNReal.ofReal (-f (r • a)) ∂sph).toReal ≤ (∫⁻ (a : V), ENNReal.ofReal (f (r • a)) ∂sph).toReal
  exact (ENNReal.toReal_le_toReal i.neg.lintegral_lt_top.ne i.lintegral_lt_top.ne).1 this

end Anyon
end

/-! ## An approximate eigenfunction and a gap enclose the lowest eigenvalue on the sphere -/
noncomputable section
namespace Anyon
open Complex ComplexConjugate Filter Topology Set
open scoped ContDiff Real

def qS (α lam : ℝ) (φ : V → ℂ) : ℝ := ∫ x, (kinS α φ x - lam * ‖φ x‖ ^ 2) ∂sph
def nS (φ : V → ℂ) : ℝ := ∫ x, ‖φ x‖ ^ 2 ∂sph
def bf (α lam : ℝ) (f g : V → ℂ) (x : V) : ℝ := ∑ k, dot (Dc α f x (Y k x)) (Dc α g x (Y k x)) - lam * dot (f x) (g x)
/-- At most one level lies below `Λ`. -/
def Gap (α Λ : ℝ) : Prop := ∀ φ Φ, Test φ → Test Φ → 0 ≤ qS α Λ φ ∨ ∃ a : ℂ, 0 ≤ qS α Λ fun x => a * φ x + Φ x

structure Trial (α lam ε δ : ℝ) (Ψ : V → ℂ) (G : Fin 3 → V → ℂ) : Prop where
  sm : ∀ x, Del x ≠ 0 → ContDiffAt ℝ ∞ Ψ x
  smG : ∀ k x, Del x ≠ 0 → ContDiffAt ℝ ∞ (G k) x
  swap : ∀ x : V, Ψ (x.2, x.1) = Ψ x
  rot : ∀ x, Ψ (rot x) = Ψ x
  hom : ∀ t : ℝ, 0 < t → ∀ x, Del x ≠ 0 → Ψ (t • x) = Ψ x
  grad : ∀ x, R2 x = 1 → Del x ≠ 0 → ∀ k, ‖Dc α Ψ x (Y k x) - G k x‖ ≤ ε
  eqn : ∀ x, R2 x = 1 → Del x ≠ 0 → ‖∑ k, Dc α (G k) x (Y k x) + lam * Ψ x‖ ≤ ε
  decay : ∃ C, ∀ x, R2 x = 1 → Del x ≠ 0 → ∀ t : ℝ, 0 < t → t ≤ 1 / 2 → ‖Del x‖ ≤ t ^ 3 → ‖Ψ x‖ ≤ C * t ^ 2
  big : ∀ x, R2 x = 1 → ‖x.2‖ ≤ δ → 1 / 2 ≤ ‖Ψ x‖

variable {α lam ε δ : ℝ} {φ Φ Ψ : V → ℂ} {G : Fin 3 → V → ℂ}

/-- `f` has the integral `a` over the sphere. -/
def HI (f : V → ℝ) (a : ℝ) : Prop := Integrable f sph ∧ ∫ x, f x ∂sph = a
lemma HI.add {f g a b} (h : HI f a) (k : HI g b) : HI (fun x => f x + g x) (a + b) :=
  ⟨h.1.add k.1, by rw [integral_add h.1 k.1, h.2, k.2]⟩
lemma HI.sub {f g a b} (h : HI f a) (k : HI g b) : HI (fun x => f x - g x) (a - b) :=
  ⟨h.1.sub k.1, by rw [integral_sub h.1 k.1, h.2, k.2]⟩
lemma HI.mul {f a} (h : HI f a) (c : ℝ) : HI (fun x => c * f x) (c * a) :=
  ⟨h.1.const_mul c, by rw [integral_const_mul, h.2]⟩
lemma HI.const (c : ℝ) : HI (fun _ => c) (sph.real univ * c) := ⟨integrable_const c, by simp⟩
lemma HI.le {f g a b} (h : HI f a) (k : HI g b) (e : ∀ x, R2 x = 1 → f x ≤ g x) : a ≤ b := by
  rw [← h.2, ← k.2]; /-> ⊢ ∫ (x : V), f x ∂sph ≤ ∫ (x : V), g x ∂sph -/ exact integral_mono_ae h.1 k.1 (ae_sph.mono e)

lemma Test.int (h : Test φ) {F : V → ℝ} (hc : ∀ x, Del x ≠ 0 → ContinuousAt F x)
    (hz : ∀ x, φ x = 0 → fderiv ℝ φ x = 0 → F x = 0) : Integrable F sph := by
  refine int_sph fun x hx => ?_
  --> x : V;  hx : R2 x = 1  ⊢ ContinuousAt F x
  by_cases hd : Del x = 0
  --> hd : Del x = 0
  · exact Filter.EventuallyEq.continuousAt ((zero_near (h.van x (by simp [hx]) hd)).mono fun y hy => hz y hy.1 hy.2)
  --> hd : ¬Del x = 0
  · exact hc x hd
lemma Test.int_bf (h : Test φ) (k : Test Φ) (α lam : ℝ) : Integrable (bf α lam φ Φ) sph :=
  h.int (fun x hx => ((SD.sum fun j _ => (SD.of (smooth_Dc α (h.sm x hx) hx j)).dot (SD.of (smooth_Dc α (k.sm x hx) hx j))).sub
    ((SD.const lam).mul ((SD.of (h.sm x hx)).dot (SD.of (k.sm x hx))))).sm.continuousAt)
    fun x h0 h1 => by simp [bf, Dc, dot, h0, h1]
lemma Test.hq (h : Test φ) (α lam : ℝ) : HI (fun x => kinS α φ x - lam * ‖φ x‖ ^ 2) (qS α lam φ) :=
  ⟨(h.int_bf h α lam).congr (Eventually.of_forall fun x => by simp [bf, kinS, dot_self]), rfl⟩
lemma Test.hn (h : Test φ) : HI (fun x => ‖φ x‖ ^ 2) (nS φ) :=
  ⟨int_sph fun x hx => (SD.of (h.smooth (by simp [hx]))).nsq.sm.continuousAt, rfl⟩
lemma nS_nonneg (φ : V → ℂ) : 0 ≤ nS φ := integral_nonneg fun _ => sq_nonneg _
lemma Test.shift (h : Test φ) (α lam l : ℝ) : qS α l φ = qS α lam φ + (lam - l) * nS φ := by
  rw [← ((h.hq α lam).add (h.hn.mul (lam - l))).2, qS]; congr 1; ext x; /-> x : V  ⊢ kinS α φ x - l * ‖φ x‖ ^ 2 = (fun x => kinS α φ x - lam * ‖φ x‖ ^ 2 + (lam - l) * ‖φ x‖ ^ 2) x -/ ring
lemma Test.smul (h : Test φ) (a : ℂ) : Test fun x => a * φ x :=
  ⟨fun x hx => contDiffAt_const.mul (h.sm x hx), fun x a b => (h.van x a b).mono fun y hy => by simp [hy],
    by simp only [h.swap, implies_true], by simp [h.rot]⟩
lemma Test.add (h : Test φ) (k : Test Φ) : Test fun x => φ x + Φ x :=
  ⟨fun x hx => (h.sm x hx).add (k.sm x hx), fun x a b => by
    --> ⊢ (fun x => φ x + Φ x) =ᶠ[𝓝 x] 0
    filter_upwards [h.van x a b, k.van x a b] with y h1 h2; /-> y : V;  h1 : φ y = 0 y;  h2 : Φ y = 0 y  ⊢ φ y + Φ y = 0 y -/ simp [h1, h2],
    by simp only [h.swap, k.swap, implies_true], by simp [h.rot, k.rot]⟩
lemma Dc_mul {η d : V → ℂ} {x : V} (hη : SD η x d) (h : ContDiffAt ℝ ∞ Ψ x) (v : V) :
    Dc α (fun x => η x * Ψ x) x v = η x * Dc α Ψ x v + d v * Ψ x := by
  unfold Dc; rw [(hη.mul (SD.of h)).eq]; /-> ⊢ d v * Ψ x + η x * (fderiv ℝ Ψ x) v + I * ↑(α * Ag x v) * (fun x => η x * Ψ x) x = η x * ((fderiv ℝ Ψ x) v + I * ↑(α * Ag x v) * Ψ x) + d v * Ψ x -/ ring
lemma Dc_add {x : V} (h : ContDiffAt ℝ ∞ φ x) (k : ContDiffAt ℝ ∞ Φ x) (v : V) :
    Dc α (fun x => φ x + Φ x) x v = Dc α φ x v + Dc α Φ x v := by
  unfold Dc; rw [((SD.of h).add (SD.of k)).eq]; /-> ⊢ (fderiv ℝ φ x) v + (fderiv ℝ Φ x) v + I * ↑(α * Ag x v) * (fun x => φ x + Φ x) x = (fderiv ℝ φ x) v + I * ↑(α * Ag x v) * φ x + ((fderiv ℝ Φ x) v + I * ↑(α * Ag x v) * Φ x) -/ ring

lemma Trial.weak (T : Trial α lam ε δ Ψ G) (h : Test φ) {F a} (hF : HI F a)
    (e : ∀ x, R2 x = 1 → F x ≤ bf α lam φ Ψ x - ε * (‖φ x‖ + ∑ k, ‖Dc α φ x (Y k x)‖)) : a ≤ 0 := by
  let f (k : Fin 3) (x : V) : ℝ := dot (φ x) (G k x)
  have z (k x) (hx : R2 x = 1) (hd : Del x = 0) : f k =ᶠ[𝓝 x] 0 :=
    (h.van x (by simp [hx]) hd).mono fun y hy => by simp [f, hy, dot]
  have s (k x) (hx : R2 x = 1) : ContDiffAt ℝ ∞ (f k) x := by
    by_cases hd : Del x = 0
    --> hd : Del x = 0
    · exact contDiffAt_const.congr_of_eventuallyEq (z k x hx hd)
    --> hd : ¬Del x = 0
    · exact ((SD.of (h.sm x hd)).dot (SD.of (T.smG k x hd))).sm
  have i (k) : HI (fun x => fderiv ℝ (f k) x (Y k x)) 0 :=
    ⟨int_sph fun x hx => ((smooth_fderiv (s k x hx)).clm_apply (smooth_Yv _ _).contDiffAt).continuousAt, sph_div (s k) _ _⟩
  refine (hF.le (((i 0).add (i 1)).add (i 2)) fun x hx => (e x hx).trans ?_).trans (by simp)
  --> x : V;  hx : R2 x = 1
  --> ⊢ bf α lam φ Ψ x - ε * (‖φ x‖ + ∑ k, ‖Dc α φ x (Y k x)‖) ≤ (fderiv ℝ (f 0) x) (Y 0 x) + (fderiv ℝ (f 1) x) (Y 1 x) + (fderiv ℝ (f 2) x) (Y 2 x)
  by_cases hd : Del x = 0
  --> hd : Del x = 0
  · simp [fun k => (zero_near (z k x hx hd)).self_of_nhds.2, bf, Dc, dot, (zero_near (h.van x (by simp [hx]) hd)).self_of_nhds]
  --> hd : ¬Del x = 0
  have d (k) : fderiv ℝ (f k) x (Y k x) = dot (Dc α φ x (Y k x)) (G k x) + dot (φ x) (Dc α (G k) x (Y k x)) := by
    rw [((SD.of (h.sm x hd)).dot (SD.of (T.smG k x hd))).eq]; simp [Dc, dot]; ring
  have b (u w : ℂ) (hw : ‖w‖ ≤ ε) := abs_le.1 ((dot_le u w).trans (mul_le_mul_of_nonneg_left hw (norm_nonneg _)))
  --> b : ∀ (u w : ℂ), ‖w‖ ≤ ε → -(‖u‖ * ε) ≤ dot u w ∧ dot u w ≤ ‖u‖ * ε
  have b1 (k) := (b (Dc α φ x (Y k x)) _ (T.grad x hx hd k)).2
  --> b1 : ∀ (k : Fin 3), dot (Dc α φ x (Y k x)) (Dc α Ψ x (Y k x) - G k x) ≤ ‖Dc α φ x (Y k x)‖ * ε
  have b2 := (b (φ x) _ (T.eqn x hx hd)).1
  --> b2 : -(‖φ x‖ * ε) ≤ dot (φ x) (∑ k, Dc α (G k) x (Y k x) + ↑lam * Ψ x)
  simp only [d, bf, dot, Fin.sum_univ_three, sub_re, sub_im, add_re, add_im, re_ofReal_mul, im_ofReal_mul] at b1 b2 ⊢
  --> b1 : ∀ (k : Fin 3), (Dc α φ x (Y k x)).re * ((Dc α Ψ x (Y k x)).re - (G k x).re) + (Dc α φ x (Y k x)).im * ((Dc α Ψ x (Y k x)).im - (G k x).im) ≤ ‖Dc α φ x (Y k x)‖ * ε
  --> b2 : -(‖φ x‖ * ε) ≤ (φ x).re * ((Dc α (G 0) x (Y 0 x)).re + (Dc α (G 1) x (Y 1 x)).re + (Dc α (G 2) x (Y 2 x)).re + lam * (Ψ x).re) + (φ x).im * ((Dc α (G 0) x (Y 0 x)).im + (Dc α (G 1) x (Y 1 x)).im + (Dc α (G 2) x (Y 2 x)).im + lam * (Ψ x).im)
  --> ⊢ (long)
  linarith [b1 0, b1 1, b1 2]

def cut (t : ℝ) (x : V) : ℝ := step (2 / t ^ 6 * (‖Del x‖ ^ 2 / (R2 x * R2 x * R2 x)) - 1)
lemma cut_one {t : ℝ} (ht : 0 < t) {x : V} (hx : R2 x = 1) (h : t ^ 3 ≤ ‖Del x‖) :
    1 ≤ 2 / t ^ 6 * (‖Del x‖ ^ 2 / (R2 x * R2 x * R2 x)) - 1 := by
  rw [hx]
  --> ⊢ 1 ≤ 2 / t ^ 6 * (‖Del x‖ ^ 2 / (1 * 1 * 1)) - 1
  calc 1 = 2 / t ^ 6 * ((t ^ 3) ^ 2 / (1 * 1 * 1)) - 1 := by field_simp; /-> ⊢ 1 = 2 - 1 -/ ring
    _ ≤ _ := by gcongr
lemma sd_cut {t : ℝ} (ht : 0 < t) {x : V} (hx : R2 x ≠ 0) : ∃ d, SD (cut t) x d ∧ (Del x = 0 → cut t =ᶠ[𝓝 x] 0) ∧
    (R2 x = 1 → ∀ k, (t ^ 3 ≤ ‖Del x‖ → d (Y k x) = 0) ∧ (‖Del x‖ ≤ t ^ 3 → |d (Y k x)| ≤ 2400 / t ^ 3)) := by
  have s := ((SD.const (2 / t ^ 6)).mul ((sd_Del x).nsq.rdiv (((sd_R2 x).mul (sd_R2 x)).mul (sd_R2 x)) (by simp [hx]))).sub (SD.const 1)
  --> s : SD (fun x => 2 / t ^ 6 * (‖Del x‖ ^ 2 / (R2 x * R2 x * R2 x)) - 1) x fun v => 0 * (‖Del x‖ ^ 2 / (R2 x * R2 x * R2 x)) + 2 / t ^ 6 * (2 * dot (Del x) (3 * (x.1 ^ 2 * v.1 - x.2 ^ 2 * v.2)) / (R2 x * R2 x * R2 x) - ‖Del x‖ ^ 2 * (((2 * dot x.1 v.1 + 2 * dot x.2 v.2) * R2 x + R2 x * (2 * dot x.1 v.1 + 2 * dot x.2 v.2)) * R2 x + R2 x * R2 x * (2 * dot x.1 v.1 + 2 * dot x.2 v.2)) / (R2 x * R2 x * R2 x) ^ 2) - 0
  refine ⟨_, s.step, fun h => ?_, fun h1 k => ⟨fun h => ?_, fun h => ?_⟩⟩
  --> h : Del x = 0  ⊢ cut t =ᶠ[𝓝 x] 0
  · exact (s.sm.continuousAt.eventually (gt_mem_nhds (a := 0) (by simp [h]))).mono
      fun y hy => Real.smoothTransition.zero_of_nonpos hy.le
  --> h1 : R2 x = 1;  k : Fin 3;  h : t ^ 3 ≤ ‖Del x‖  ⊢ (long)
  · rw [step_high (cut_one ht h1 h), zero_mul]
  --> h1 : R2 x = 1;  k : Fin 3;  h : ‖Del x‖ ≤ t ^ 3  ⊢ (long)
  · simp only [dot_Y, h1, mul_zero, mul_one, add_zero, zero_div, div_one, sub_zero, zero_mul, zero_add, abs_mul]
    --> ⊢ |deriv step (2 / t ^ 6 * ‖Del x‖ ^ 2 - 1)| * (|2 / t ^ 6| * (|2| * |dot (Del x) (3 * (x.1 ^ 2 * (Y k x).1 - x.2 ^ 2 * (Y k x).2))|)) ≤ 2400 / t ^ 3
    obtain ⟨a1, a2⟩ := le_one h1
    --> a1 : ‖x.1‖ ≤ 1;  a2 : ‖x.2‖ ≤ 1
    obtain ⟨a3, a4⟩ := le_one ((R2_Y k x).trans h1)
    --> a3 : ‖(Y k x).1‖ ≤ 1;  a4 : ‖(Y k x).2‖ ≤ 1
    have : ‖3 * (x.1 ^ 2 * (Y k x).1 - x.2 ^ 2 * (Y k x).2)‖ ≤ 3 * (1 ^ 2 * 1 + 1 ^ 2 * 1) := by
      rw [norm_mul, Complex.norm_ofNat]; gcongr
      --> ⊢ ‖x.1 ^ 2 * (Y k x).1 - x.2 ^ 2 * (Y k x).2‖ ≤ 1 ^ 2 * 1 + 1 ^ 2 * 1
      refine (norm_sub_le _ _).trans ?_; simp only [norm_mul, norm_pow]; /-> ⊢ ‖x.1‖ ^ 2 * ‖(Y k x).1‖ + ‖x.2‖ ^ 2 * ‖(Y k x).2‖ ≤ 1 ^ 2 * 1 + 1 ^ 2 * 1 -/ gcongr
    rw [abs_of_pos (a := 2 / t ^ 6) (by positivity), abs_two]
    --> ⊢ … * (2 / t ^ 6 * (2 * …)) ≤ 2400 / t ^ 3
    grw [step_bound, dot_le, this, h]
    --> ⊢ 100 * (2 / t ^ 6 * (2 * (t ^ 3 * (3 * (1 ^ 2 * 1 + 1 ^ 2 * 1))))) ≤ 2400 / t ^ 3
    apply le_of_eq; field_simp; /-> ⊢ 100 * 2 ^ 2 * 3 * (1 + 1) = 2400 -/ ring
lemma Del_rot (x : V) : Del (rot x) = Del x := by simp [Del, rot, mul_pow, ← map_pow, om_cube]
lemma R2_rot (x : V) : R2 (rot x) = R2 x := by simp [R2, rot, om_norm]
lemma test_cut {t : ℝ} (ht : 0 < t) (sm : ∀ x, Del x ≠ 0 → ContDiffAt ℝ ∞ Ψ x) (sw : ∀ x : V, Ψ (x.2, x.1) = Ψ x)
    (ro : ∀ x, Ψ (rot x) = Ψ x) : Test fun x => cut t x * Ψ x := by
  refine ⟨fun x hx => ?_, fun x hx hd => ?_, fun x => ?_, fun x => ?_⟩
  --> x : V;  hx : Del x ≠ 0  ⊢ ContDiffAt ℝ ∞ (fun x => ↑(cut t x) * Ψ x) x
  · obtain ⟨d, h, -⟩ := sd_cut ht (R2_ne hx); /-> d : V → ℝ;  h : SD (cut t) x d -/ exact h.coe.sm.mul (sm x hx)
  --> x : V;  hx : R2 x ≠ 0;  hd : Del x = 0  ⊢ (fun x => ↑(cut t x) * Ψ x) =ᶠ[𝓝 x] 0
  · obtain ⟨d, -, h, -⟩ := sd_cut ht hx; /-> d : V → ℝ;  h : Del x = 0 → cut t =ᶠ[𝓝 x] 0 -/ exact (h hd).mono fun y hy => by simp [hy]
  --> x : V  ⊢ ↑(cut t (x.2, x.1)) * Ψ (x.2, x.1) = ↑(cut t x) * Ψ x
  · simp only [sw, cut, Del, R2, norm_sub_rev (x.2 ^ 3), add_comm]
  --> x : V  ⊢ ↑(cut t (rot x)) * Ψ (rot x) = ↑(cut t x) * Ψ x
  · simp only [ro, cut, Del_rot, R2_rot]

lemma Trial.approx (T : Trial α lam ε δ Ψ G) (e0 : 0 < ε) (e1 : ε ≤ 1 / 2) (l1 : lam ≤ 10) (d0 : 0 ≤ δ) (d1 : δ ≤ 1 / 2)
    {r : ℝ} (hr : 0 < r) : ∃ Φ, Test Φ ∧ (∀ t : ℝ, 0 < t → ∀ x, Φ (t • x) = Φ x) ∧ δ ^ 2 ≤ nS Φ ∧
      qS α lam Φ ≤ ε * (514 + 22 * nS Φ) ∧ ∀ x, R2 x = 1 → r ≤ ‖Del x‖ → ∀ φ, bf α lam φ Φ x = bf α lam φ Ψ x := by
  obtain ⟨C, hC⟩ := T.decay
  --> C : ℝ
  --> hC : ∀ (x : V), R2 x = 1 → Del x ≠ 0 → ∀ (t : ℝ), 0 < t → t ≤ 1 / 2 → ‖Del x‖ ≤ t ^ 3 → ‖Ψ x‖ ≤ C * t ^ 2
  obtain ⟨t, t0, t1, t2, t3⟩ : ∃ t : ℝ, 0 < t ∧ t < 1 / 2 ∧ t ^ 3 < r ∧ 6 * (2400 * C) ^ 2 * 256 * t < ε := by
    apply Filter.Eventually.exists_gt
    --> ⊢ ∀ᶠ (x : ℝ) in 𝓝 0, x < 1 / 2 ∧ x ^ 3 < r ∧ 6 * (2400 * C) ^ 2 * 256 * x < ε
    refine (gt_mem_nhds (by norm_num)).and (Eventually.and ?_ ?_) <;>
      exact ContinuousAt.eventually_lt (by fun_prop) (by fun_prop) (by simpa)
  have h1 := test_cut t0 T.sm T.swap T.rot
  --> h1 : Test fun x => ↑(cut t x) * Ψ x
  have h2 := test_cut t0 h1.sm h1.swap h1.rot
  --> h2 : Test fun x => ↑(cut t x) * (↑(cut t x) * Ψ x)
  have one {x : V} (hx : R2 x = 1) (h : t ^ 3 ≤ ‖Del x‖) : cut t x = 1 := Real.smoothTransition.one_of_one_le (cut_one t0 hx h)
  refine ⟨_, h1, fun s hs x => ?_, ?_, ?_, fun x hx h φ => ?_⟩
  --> s : ℝ;  hs : 0 < s;  x : V  ⊢ ↑(cut t (s • x)) * Ψ (s • x) = ↑(cut t x) * Ψ x
  · by_cases hd : Del x = 0
    --> hd : Del x = 0
    · simp [cut, Del_smul, hd, Real.smoothTransition.zero_of_nonpos]
    --> hd : ¬Del x = 0
    rw [T.hom s hs x hd]; unfold cut; congr 5
    --> ⊢ ‖Del (s • x)‖ ^ 2 / (R2 (s • x) * R2 (s • x) * R2 (s • x)) = ‖Del x‖ ^ 2 / (R2 x * R2 x * R2 x)
    simp only [Del_smul, R2_smul, norm_mul, norm_pow, norm_real, Real.norm_of_nonneg hs.le]; /-> ⊢ (s ^ 3 * ‖Del x‖) ^ 2 / (s ^ 2 * R2 x * (s ^ 2 * R2 x) * (s ^ 2 * R2 x)) = ‖Del x‖ ^ 2 / (R2 x * R2 x * R2 x) -/ field_simp
  --> ⊢ δ ^ 2 ≤ nS fun x => ↑(cut t x) * Ψ x
  · refine sph_cap (fun x hx => (SD.of (h1.smooth (by simp [hx]))).nsq.sm.continuousAt) (fun _ => sq_nonneg _) d0 (by linarith)
      fun x hx h => ?_
    --> x : V;  hx : R2 x = 1;  h : ‖x.2‖ ≤ δ  ⊢ 1 / 4 ≤ ‖↑(cut t x) * Ψ x‖ ^ 2
    have a1 : 3 / 4 ≤ ‖x.1‖ := by unfold R2 at hx; /-> hx : ‖x.1‖ ^ 2 + ‖x.2‖ ^ 2 = 1 -/ nlinarith [norm_nonneg x.1, norm_nonneg x.2]
    rw [one hx]
    --> ⊢ 1 / 4 ≤ ‖↑1 * Ψ x‖ ^ 2
    · have := T.big x hx h; simp only [ofReal_one, one_mul]; /-> this : 1 / 2 ≤ ‖Ψ x‖  ⊢ 1 / 4 ≤ ‖Ψ x‖ ^ 2 -/ nlinarith
    --> ⊢ t ^ 3 ≤ ‖Del x‖
    · refine le_trans ?_ (norm_sub_norm_le _ _); simp only [norm_pow]; grw [← a1, h, d1, t1]; /-> ⊢ (1 / 2) ^ 3 ≤ (3 / 4) ^ 3 - (1 / 2) ^ 3 -/ norm_num
  --> ⊢ (qS α lam fun x => ↑(cut t x) * Ψ x) ≤ ε * (514 + 22 * nS fun x => ↑(cut t x) * Ψ x)
  · set Φ := fun x => (cut t x : ℂ) * Ψ x with hΦ
    --> ⊢ qS α lam Φ ≤ ε * (514 + 22 * nS Φ)
    have mS : MeasurableSet {x : V | ‖Del x‖ ≤ t ^ 3} := (isClosed_le (by fun_prop) (by fun_prop)).measurableSet
    set J := {x : V | ‖Del x‖ ≤ t ^ 3}.indicator fun _ => (2400 * C / t) ^ 2
    have hJ : HI J (sph.real {x : V | ‖Del x‖ ≤ t ^ 3} * (2400 * C / t) ^ 2) :=
      ⟨(integrable_const _).indicator mS, integral_indicator_const _ mS⟩
    have w := T.weak h2 (((h1.hq α lam).sub (hJ.mul 6)).sub ((((HI.const 2).add (h1.hq α lam)).add (h1.hn.mul (lam + 1))).mul ε)) ?_
    --> w : qS α lam Φ - 6 * (sph.real {x | ‖Del x‖ ≤ t ^ 3} * (2400 * C / t) ^ 2) - ε * (sph.real univ * 2 + qS α lam Φ + (lam + 1) * nS Φ) ≤ 0
    · have a1 : 6 * (sph.real {x : V | ‖Del x‖ ≤ t ^ 3} * (2400 * C / t) ^ 2) ≤ ε := by
        grw [sph_thin (by positivity), ← t3]; apply le_of_eq; /-> ⊢ 6 * (256 * t ^ 3 * (2400 * C / t) ^ 2) = 6 * (2400 * C) ^ 2 * 256 * t -/ field_simp
      have n0 := nS_nonneg Φ
      --> n0 : 0 ≤ nS Φ
      have a2 := mul_le_mul_of_nonneg_left sph_total e0.le
      --> a2 : ε * sph.real univ ≤ ε * 128
      have a3 := mul_le_mul_of_nonneg_left l1 (mul_nonneg e0.le n0)
      --> a3 : ε * nS Φ * lam ≤ ε * nS Φ * 10
      rcases le_total (qS α lam Φ) 0 with h | h
      --> h : qS α lam Φ ≤ 0
      · exact h.trans (by positivity)
      --> h : 0 ≤ qS α lam Φ
      · nlinarith [mul_le_mul_of_nonneg_left e1 h]
    --> ⊢ ∀ (x : V), R2 x = 1 → kinS α Φ x - lam * ‖Φ x‖ ^ 2 - 6 * J x - ε * (2 + (kinS α Φ x - lam * ‖Φ x‖ ^ 2) + (lam + 1) * ‖Φ x‖ ^ 2) ≤ bf α lam (fun x => ↑(cut t x) * (↑(cut t x) * Ψ x)) Ψ x - ε * (‖↑(cut t x) * (↑(cut t x) * Ψ x)‖ + ∑ k, ‖Dc α (fun x => ↑(cut t x) * (↑(cut t x) * Ψ x)) x (Y k x)‖)
    intro x hx
    --> x : V;  hx : R2 x = 1
    have J0 : 0 ≤ J x := indicator_nonneg (fun _ _ => sq_nonneg _) _
    obtain ⟨d, sd, -, bd⟩ := sd_cut t0 (x := x) (by simp [hx])
    --> d : V → ℝ;  sd : SD (cut t) x d
    --> bd : R2 x = 1 → ∀ (k : Fin 3), (t ^ 3 ≤ ‖Del x‖ → d (Y k x) = 0) ∧ (‖Del x‖ ≤ t ^ 3 → |d (Y k x)| ≤ 2400 / t ^ 3)
    have hs := h1.smooth (x := x) (by simp [hx])
    --> hs : ContDiffAt ℝ ∞ Φ x
    have D2 (v) : Dc α (fun x => cut t x * (cut t x * Ψ x)) x v = _ := Dc_mul sd.coe hs v
    --> D2 : ∀ (v : V), Dc α (fun x => ↑(cut t x) * (↑(cut t x) * Ψ x)) x v = ↑(cut t x) * Dc α Φ x v + ↑(d v) * Φ x
    simp only [bf, D2]
    --> ⊢ … ≤ ∑ x_1, dot (↑(cut t x) * Dc α Φ x (Y x_1 x) + ↑(d (Y x_1 x)) * Φ x) (Dc α Ψ x (Y x_1 x)) - lam * dot (↑(cut t x) * (↑(cut t x) * Ψ x)) (Ψ x) - ε * (‖↑(cut t x) * (↑(cut t x) * Ψ x)‖ + ∑ x_1, ‖↑(cut t x) * Dc α Φ x (Y x_1 x) + ↑(d (Y x_1 x)) * Φ x‖)
    rw [show (cut t x : ℂ) * Ψ x = Φ x from rfl]
    --> ⊢ … ≤ … - lam * dot (↑(cut t x) * Φ x) (Ψ x) - ε * (‖↑(cut t x) * Φ x‖ + …)
    by_cases hd : Del x = 0
    --> hd : Del x = 0
    · have z := (zero_near (h1.van x (by simp [hx]) hd)).self_of_nhds
      --> z : Φ x = 0 ∧ fderiv ℝ Φ x = 0
      simp [kinS, Dc, z, dot]; /-> ⊢ -(6 * J x) ≤ ε * 2 -/ linarith
    --> hd : ¬Del x = 0
    have D1 (v) : Dc α Φ x v = _ := Dc_mul sd.coe (T.sm x hd) v
    --> D1 : ∀ (v : V), Dc α Φ x v = ↑(cut t x) * Dc α Ψ x v + ↑(d v) * Ψ x
    have c1 (z : ℂ) : ‖(cut t x : ℂ) * z‖ ≤ ‖z‖ := by
      rw [norm_mul]; refine mul_le_of_le_one_left (norm_nonneg _) ?_
      --> ⊢ ‖↑(cut t x)‖ ≤ 1
      rw [norm_real, cut, Real.norm_of_nonneg (Real.smoothTransition.nonneg _)]; /-> ⊢ (2 / t ^ 6 * (‖Del x‖ ^ 2 / (R2 x * R2 x * R2 x)) - 1).smoothTransition ≤ 1 -/ exact Real.smoothTransition.le_one _
    have key (k) : ‖Dc α Φ x (Y k x)‖ ^ 2 - 2 * J x - ε * (1 / 2 + ‖Dc α Φ x (Y k x)‖ ^ 2) ≤
        dot (cut t x * Dc α Φ x (Y k x) + d (Y k x) * Φ x) (Dc α Ψ x (Y k x)) -
          ε * ‖cut t x * Dc α Φ x (Y k x) + d (Y k x) * Φ x‖ := by
      have a1 : ‖d (Y k x) * Ψ x‖ ^ 2 ≤ J x := by
        rcases le_total ‖Del x‖ (t ^ 3) with h | h
        --> h : ‖Del x‖ ≤ t ^ 3
        · rw [show J x = (2400 * C / t) ^ 2 from indicator_of_mem (s := {x : V | ‖Del x‖ ≤ t ^ 3}) (a := x) h _]; gcongr
          --> ⊢ ‖↑(d (Y k x)) * Ψ x‖ ≤ 2400 * C / t
          rw [norm_mul, norm_real, Real.norm_eq_abs]; grw [(bd hx k).2 h, hC x hx hd t t0 t1.le h]
          --> ⊢ 2400 / t ^ 3 * (C * t ^ 2) ≤ 2400 * C / t
          apply le_of_eq; /-> ⊢ 2400 / t ^ 3 * (C * t ^ 2) = 2400 * C / t -/ field_simp
        --> h : t ^ 3 ≤ ‖Del x‖
        · simpa [(bd hx k).1 h]
      have a2 : dot (cut t x * Dc α Φ x (Y k x) + d (Y k x) * Φ x) (Dc α Ψ x (Y k x)) =
          ‖Dc α Φ x (Y k x)‖ ^ 2 - ‖d (Y k x) * Ψ x‖ ^ 2 := by
        rw [D1, nsq, nsq]; simp [dot, Φ]; ring
      have a3 : ‖cut t x * Dc α Φ x (Y k x) + d (Y k x) * Φ x‖ ≤ 1 / 2 + ‖Dc α Φ x (Y k x)‖ ^ 2 + J x := by
        rw [show cut t x * Dc α Φ x (Y k x) + d (Y k x) * Φ x = cut t x * (Dc α Φ x (Y k x) + d (Y k x) * Ψ x) by
          simp only [Φ]; /-> ⊢ ↑(cut t x) * Dc α (fun x => ↑(cut t x) * Ψ x) x (Y k x) + ↑(d (Y k x)) * (↑(cut t x) * Ψ x) = ↑(cut t x) * (Dc α (fun x => ↑(cut t x) * Ψ x) x (Y k x) + ↑(d (Y k x)) * Ψ x) -/ ring]
        --> ⊢ ‖↑(cut t x) * (Dc α Φ x (Y k x) + ↑(d (Y k x)) * Ψ x)‖ ≤ 1 / 2 + ‖Dc α Φ x (Y k x)‖ ^ 2 + J x
        grw [c1, norm_add_le]
        --> ⊢ ‖Dc α Φ x (Y k x)‖ + ‖↑(d (Y k x)) * Ψ x‖ ≤ 1 / 2 + ‖Dc α Φ x (Y k x)‖ ^ 2 + J x
        linarith [sq_nonneg (‖Dc α Φ x (Y k x)‖ - 1 / 2), sq_nonneg (‖d (Y k x) * Ψ x‖ - 1 / 2)]
      linarith [mul_le_mul_of_nonneg_left a3 e0.le, mul_le_mul_of_nonneg_left e1 J0]
    have a4 : dot (cut t x * Φ x) (Ψ x) = ‖Φ x‖ ^ 2 := by rw [nsq]; simp [dot, Φ]; /-> ⊢ cut t x * (cut t x * (Ψ x).re) * (Ψ x).re + cut t x * (cut t x * (Ψ x).im) * (Ψ x).im = cut t x * (Ψ x).re * (cut t x * (Ψ x).re) + cut t x * (Ψ x).im * (cut t x * (Ψ x).im) -/ ring
    have a5 : ‖cut t x * Φ x‖ ≤ 1 / 2 + ‖Φ x‖ ^ 2 := by linarith [c1 (Φ x), sq_nonneg (‖Φ x‖ - 1 / 2)]
    simp only [kinS, Fin.sum_univ_three, a4]
    linarith [key 0, key 1, key 2, mul_le_mul_of_nonneg_left a5 e0.le]
  --> x : V;  hx : R2 x = 1;  h : r ≤ ‖Del x‖;  φ : V → ℂ
  --> ⊢ bf α lam φ (fun x => ↑(cut t x) * Ψ x) x = bf α lam φ Ψ x
  · obtain ⟨d, sd, -, bd⟩ := sd_cut t0 (x := x) (by simp [hx])
    --> d : V → ℝ;  sd : SD (cut t) x d
    --> bd : R2 x = 1 → ∀ (k : Fin 3), (t ^ 3 ≤ ‖Del x‖ → d (Y k x) = 0) ∧ (‖Del x‖ ≤ t ^ 3 → |d (Y k x)| ≤ 2400 / t ^ 3)
    have h3 := t2.le.trans h
    --> h3 : t ^ 3 ≤ ‖Del x‖
    simp [bf, Dc_mul sd.coe (T.sm x (norm_pos_iff.1 (hr.trans_le h))), one hx h3, fun k => (bd hx k).1 h3]

theorem Trial.upper (T : Trial α lam ε δ Ψ G) {e : ℝ} (e0 : 0 < e) (e1 : e ≤ 1) (l1 : lam ≤ 10) (d0 : 0 < δ) (d1 : δ ≤ 1 / 2)
    (he : ε = e * δ ^ 2) : ∃ Φ, Test Φ ∧ (∀ t : ℝ, 0 < t → ∀ x, Φ (t • x) = Φ x) ∧ qS α (lam + 2000 * e) Φ < 0 := by
  have e2 : ε ≤ e / 4 := by grw [he, d1]; /-> ⊢ e * (1 / 2) ^ 2 ≤ e / 4 -/ linarith
  obtain ⟨Φ, h, hom, n, q, -⟩ := T.approx (by rw [he]; positivity) (by linarith) l1 d0.le d1 one_pos
  --> Φ : V → ℂ;  h : Test Φ;  hom : ∀ (t : ℝ), 0 < t → ∀ (x : V), Φ (t • x) = Φ x;  n : δ ^ 2 ≤ nS Φ
  --> q : qS α lam Φ ≤ ε * (514 + 22 * nS Φ)
  refine ⟨Φ, h, hom, ?_⟩
  --> ⊢ qS α (lam + 2000 * e) Φ < 0
  have n0 : 0 < nS Φ := lt_of_lt_of_le (by positivity) n
  rw [h.shift α lam]
  --> ⊢ qS α lam Φ + (lam - (lam + 2000 * e)) * nS Φ < 0
  linarith [mul_pos e0 n0, mul_le_mul_of_nonneg_left n e0.le, mul_le_mul_of_nonneg_left e2 n0.le]

theorem Trial.lower (T : Trial α lam ε δ Ψ G) {e Λ : ℝ} (e0 : 0 < e) (e1 : e ≤ 1) (l1 : lam ≤ 10) (d0 : 0 < δ) (d1 : δ ≤ 1 / 2)
    (he : ε = e * δ ^ 2) (gap : Gap α Λ) (hΛ : lam + 2000 * e ≤ Λ) (h : Test φ) : 0 ≤ qS α (lam - 2000 * e) φ := by
  have e2 : ε ≤ e / 4 := by grw [he, d1]; linarith
  have e3 : 0 < ε := by rw [he]; /-> ⊢ 0 < e * δ ^ 2 -/ positivity
  obtain ⟨r, r0, hr⟩ := (compact_sph.inter_right (isClosed_tsupport φ)).exists_forall_le' (f := fun x => ‖Del x‖) (a := 0)
    (by fun_prop) fun x hx => norm_pos_iff.2 fun hd =>
      notMem_tsupport_iff_eventuallyEq.2 (h.van x (by simp [show R2 x = 1 from hx.1]) hd) hx.2
  --> r : ℝ;  r0 : 0 < r;  hr : ∀ b ∈ {x | R2 x = 1} ∩ tsupport φ, r ≤ ‖Del b‖
  obtain ⟨Φ, k, -, n, q, same⟩ := T.approx e3 (by linarith) l1 d0.le d1 r0
  --> Φ : V → ℂ;  k : Test Φ;  n : δ ^ 2 ≤ nS Φ;  q : qS α lam Φ ≤ ε * (514 + 22 * nS Φ)
  --> same : ∀ (x : V), R2 x = 1 → r ≤ ‖Del x‖ → ∀ (φ : V → ℂ), bf α lam φ Φ x = bf α lam φ Ψ x
  have n0 : 0 < nS Φ := lt_of_lt_of_le (by positivity) n
  rcases gap φ Φ h k with g | ⟨a, g⟩
  --> g : 0 ≤ qS α Λ φ
  · rw [h.shift α Λ]; /-> ⊢ 0 ≤ qS α Λ φ + (Λ - (lam - 2000 * e)) * nS φ -/ exact add_nonneg g (mul_nonneg (by linarith) (nS_nonneg _))
  --> a : ℂ;  g : 0 ≤ qS α Λ fun x => a * φ x + Φ x
  by_contra! neg
  --> neg : qS α (lam - 2000 * e) φ < 0  ⊢ False
  have h' := h.smul a
  --> h' : Test fun x => a * φ x
  have h'' := h'.add k
  --> h'' : Test fun x => a * φ x + Φ x
  have a1 : qS α (lam - 2000 * e) (fun x => a * φ x) ≤ 0 := by
    refine ((h'.hq _ _).le ((h.hq α (lam - 2000 * e)).mul (‖a‖ ^ 2)) fun x hx => le_of_eq ?_).trans
      (mul_nonpos_of_nonneg_of_nonpos (sq_nonneg _) neg.le)
    --> x : V;  hx : R2 x = 1
    --> ⊢ kinS α (fun x => a * φ x) x - (lam - 2000 * e) * ‖a * φ x‖ ^ 2 = ‖a‖ ^ 2 * (kinS α φ x - (lam - 2000 * e) * ‖φ x‖ ^ 2)
    simp [kinS, Dc_mul (SD.const a) (h.smooth (x := x) (by simp [hx])), Fin.sum_univ_three]; /-> ⊢ (‖a‖ * ‖Dc α φ x (Y 0 x)‖) ^ 2 + (‖a‖ * ‖Dc α φ x (Y 1 x)‖) ^ 2 + (‖a‖ * ‖Dc α φ x (Y 2 x)‖) ^ 2 - (lam - 2000 * e) * (‖a‖ * ‖φ x‖) ^ 2 = ‖a‖ ^ 2 * (‖Dc α φ x (Y 0 x)‖ ^ 2 + ‖Dc α φ x (Y 1 x)‖ ^ 2 + ‖Dc α φ x (Y 2 x)‖ ^ 2 - (lam - 2000 * e) * ‖φ x‖ ^ 2) -/ ring
  have hb : HI (bf α lam (fun x => a * φ x) Φ) _ := ⟨h'.int_bf k α lam, rfl⟩
  --> hb : HI (bf α lam (fun x => a * φ x) Φ) (∫ (x : V), bf α lam (fun x => a * φ x) Φ x ∂sph)
  have a2 := T.weak h' (hb.sub ((((HI.const 1).add (h'.hq α lam)).add (h'.hn.mul (lam + 1))).mul ε)) fun x hx => by
    --> x : V;  hx : R2 x = 1
    --> ⊢ bf α lam (fun x => a * φ x) Φ x - ε * (1 + (kinS α (fun x => a * φ x) x - lam * ‖a * φ x‖ ^ 2) + (lam + 1) * ‖a * φ x‖ ^ 2) ≤ bf α lam (fun x => a * φ x) Ψ x - ε * (‖a * φ x‖ + ∑ k, ‖Dc α (fun x => a * φ x) x (Y k x)‖)
    have : bf α lam (fun x => a * φ x) Φ x = bf α lam (fun x => a * φ x) Ψ x := by
      by_cases hs : x ∈ tsupport φ
      --> hs : x ∈ tsupport φ
      · exact same x hx (hr x ⟨hx, hs⟩) _
      --> hs : x ∉ tsupport φ
      · simp only [bf, Dc_mul (SD.const a) (h.smooth (x := x) (by simp [hx]))]
        --> ⊢ ∑ x_1, dot (a * Dc α φ x (Y x_1 x) + 0 * φ x) (Dc α Φ x (Y x_1 x)) - lam * dot (a * φ x) (Φ x) = ∑ x_1, dot (a * Dc α φ x (Y x_1 x) + 0 * φ x) (Dc α Ψ x (Y x_1 x)) - lam * dot (a * φ x) (Ψ x)
        simp [Dc, dot, (zero_near (notMem_tsupport_iff_eventuallyEq.1 hs)).self_of_nhds]
    rw [this]; gcongr _ - _ * ?_
    --> ⊢ ‖a * φ x‖ + … ≤ 1 + (kinS α (fun x => a * φ x) x - lam * ‖a * φ x‖ ^ 2) + (lam + 1) * ‖a * φ x‖ ^ 2
    simp only [kinS, Fin.sum_univ_three]
    --> ⊢ ‖a * φ x‖ + (‖Dc α (fun x => a * φ x) x (Y 0 x)‖ + ‖Dc α (fun x => a * φ x) x (Y 1 x)‖ + ‖Dc α (fun x => a * φ x) x (Y 2 x)‖) ≤ 1 + (‖Dc α (fun x => a * φ x) x (Y 0 x)‖ ^ 2 + ‖Dc α (fun x => a * φ x) x (Y 1 x)‖ ^ 2 + ‖Dc α (fun x => a * φ x) x (Y 2 x)‖ ^ 2 - lam * ‖a * φ x‖ ^ 2) + (lam + 1) * ‖a * φ x‖ ^ 2
    have s (k) := sq_nonneg (‖Dc α (fun x => a * φ x) x (Y k x)‖ - 1 / 2)
    --> s : ∀ (k : Fin 3), 0 ≤ (‖Dc α (fun x => a * φ x) x (Y k x)‖ - 1 / 2) ^ 2
    linarith [s 0, s 1, s 2, sq_nonneg (‖a * φ x‖ - 1 / 2)]
  --> a2 : ∫ (x : V), bf α lam (fun x => a * φ x) Φ x ∂sph - ε * ((sph.real univ * 1 + qS α lam fun x => a * φ x) + (lam + 1) * nS fun x => a * φ x) ≤ 0
  have a3 := (h''.hq α lam).le (((h'.hq α lam).add (hb.mul 2)).add (k.hq α lam)) fun x hx => le_of_eq (by
    --> x : V;  hx : R2 x = 1
    --> ⊢ kinS α (fun x => a * φ x + Φ x) x - lam * ‖a * φ x + Φ x‖ ^ 2 = kinS α (fun x => a * φ x) x - lam * ‖a * φ x‖ ^ 2 + 2 * bf α lam (fun x => a * φ x) Φ x + (kinS α Φ x - lam * ‖Φ x‖ ^ 2)
    simp only [kinS, bf, Dc_add (h'.smooth (x := x) (by simp [hx])) (k.smooth (x := x) (by simp [hx])), Fin.sum_univ_three,
      nsq, dot, add_re, add_im]; ring)
  --> a3 : (qS α lam fun x => a * φ x + Φ x) ≤ (qS α lam fun x => a * φ x) + 2 * ∫ (x : V), bf α lam (fun x => a * φ x) Φ x ∂sph + qS α lam Φ
  have a4 := k.hn.le ((h'.hn.add h''.hn).mul 2) fun x hx => by
    --> x : V;  hx : R2 x = 1  ⊢ ‖Φ x‖ ^ 2 ≤ 2 * (‖a * φ x‖ ^ 2 + ‖a * φ x + Φ x‖ ^ 2)
    have := sq_nonneg ‖a * φ x + a * φ x + Φ x‖
    --> this : 0 ≤ ‖a * φ x + a * φ x + Φ x‖ ^ 2
    simp only [nsq, add_re, add_im] at this ⊢; /-> this : 0 ≤ ((a * φ x).re + (a * φ x).re + (Φ x).re) * ((a * φ x).re + (a * φ x).re + (Φ x).re) + ((a * φ x).im + (a * φ x).im + (Φ x).im) * ((a * φ x).im + (a * φ x).im + (Φ x).im)  ⊢ (Φ x).re * (Φ x).re + (Φ x).im * (Φ x).im ≤ 2 * ((a * φ x).re * (a * φ x).re + (a * φ x).im * (a * φ x).im + (((a * φ x).re + (Φ x).re) * ((a * φ x).re + (Φ x).re) + ((a * φ x).im + (Φ x).im) * ((a * φ x).im + (Φ x).im))) -/ linarith
  --> a4 : nS Φ ≤ 2 * ((nS fun x => a * φ x) + nS fun x => a * φ x + Φ x)
  rw [h'.shift α lam] at a1
  --> a1 : ((qS α lam fun x => a * φ x) + (lam - (lam - 2000 * e)) * nS fun x => a * φ x) ≤ 0
  rw [h''.shift α lam] at g
  --> g : 0 ≤ (qS α lam fun x => a * φ x + Φ x) + (lam - Λ) * nS fun x => a * φ x + Φ x
  have n1 := nS_nonneg fun x => a * φ x
  --> n1 : 0 ≤ nS fun x => a * φ x
  have n2 := nS_nonneg fun x => a * φ x + Φ x
  --> n2 : 0 ≤ nS fun x => a * φ x + Φ x
  have p1 := mul_nonneg e0.le n1
  --> p1 : 0 ≤ e * nS fun x => a * φ x
  have a5 : qS α lam (fun x => a * φ x) ≤ 0 := by linarith
  linarith [mul_pos e0 n0, mul_le_mul_of_nonneg_left n e0.le, mul_le_mul_of_nonneg_left e2 n0.le,
    mul_le_mul_of_nonneg_left e2 n1, mul_le_mul_of_nonneg_left hΛ n2, mul_le_mul_of_nonneg_left a4 e0.le,
    mul_le_mul_of_nonneg_left sph_total e3.le, mul_le_mul_of_nonneg_left a5 e3.le,
    mul_le_mul_of_nonneg_left l1 (mul_nonneg e3.le n1), mul_nonneg e0.le n2]

end Anyon
end

/-! ## Fourier modes on a hemisphere -/
noncomputable section
namespace Anyon
open Complex ComplexConjugate Filter Topology Set
open scoped ContDiff Real

def Co (n : ℤ) (f : ℝ → ℂ) : ℂ := ∫ s in -π..π, cis (-n * s) * f s
@[fun_prop] lemma cont_Co {X : Type*} [TopologicalSpace X] {f : X → ℝ → ℂ} (n : ℤ)
    (h : Continuous fun p : X × ℝ => f p.1 p.2) : Continuous fun x => Co n (f x) :=
  intervalIntegral.continuous_parametric_intervalIntegral_of_continuous' (f := fun x s => cis (-n * s) * f x s)
    (Continuous.fun_mul (f := fun p : X × ℝ => cis (-n * p.2)) (by fun_prop) h) _ _
lemma Co_mul (n : ℤ) (c : ℂ) (f : ℝ → ℂ) : Co n (fun s => c * f s) = c * Co n f := by
  simp only [Co, mul_left_comm _ c, intervalIntegral.integral_const_mul]
lemma Co_add (n : ℤ) {f g : ℝ → ℂ} (hf : Continuous f) (hg : Continuous g) : Co n (fun s => f s + g s) = Co n f + Co n g := by
  simp only [Co, mul_add]
  --> ⊢ ∫ (s : ℝ) in -π..π, cis (-↑n * s) * f s + cis (-↑n * s) * g s = (∫ (s : ℝ) in -π..π, cis (-↑n * s) * f s) + ∫ (s : ℝ) in -π..π, cis (-↑n * s) * g s
  apply intervalIntegral.integral_add <;> exact Continuous.intervalIntegrable (by fun_prop) _ _
lemma cis_int (n : ℤ) : Function.Periodic (fun s => cis (-n * s)) (2 * π) := fun s => by
  --> ⊢ (fun s => cis (-↑n * s)) (s + 2 * π) = (fun s => cis (-↑n * s)) s
  have := Function.Periodic.sub_int_mul_eq (f := cis) cis_per (x := -n * s) n
  --> this : cis (-↑n * s - ↑n * (2 * π)) = cis (-↑n * s)
  simp only; rw [← this]; congr 1; /-> ⊢ -↑n * (s + 2 * π) = -↑n * s - ↑n * (2 * π) -/ ring
lemma Co_deriv (n : ℤ) {f g : ℝ → ℂ} (h : ∀ s, HasDerivAt f (g s) s) (hg : Continuous g) (p : Function.Periodic f (2 * π)) :
    Co n g = I * n * Co n f := by
  have hf : Continuous f := continuous_iff_continuousAt.2 fun s => (h s).continuousAt
  have : Co n (fun s => g s + -I * n * f s) = 0 := by
    rw [Co, intervalIntegral.integral_eq_sub_of_hasDerivAt (f := fun s => cis (-n * s) * f s) (fun s _ => ?_)
      (Continuous.intervalIntegrable (by fun_prop) _ _)]
    --> ⊢ cis (-↑n * π) * f π - cis (-↑n * -π) * f (-π) = 0
    · have := (cis_int n).mul p (-π)
      --> this : ((fun s => cis (-↑n * s)) * f) (-π + 2 * π) = ((fun s => cis (-↑n * s)) * f) (-π)
      rw [show -π + 2 * π = π by ring] at this; /-> this : ((fun s => cis (-↑n * s)) * f) π = ((fun s => cis (-↑n * s)) * f) (-π) -/ exact sub_eq_zero.2 this
    --> s : ℝ;  x✝ : s ∈ uIcc (-π) π
    --> ⊢ HasDerivAt (fun s => cis (-↑n * s) * f s) (cis (-↑n * s) * (g s + -I * ↑n * f s)) s
    · refine (((has_cis _).scomp s ((hasDerivAt_id' s).const_mul (-n : ℝ))).mul (h s)).congr_deriv ?_
      --> ⊢ (-↑n * 1) • (I * cis (-↑n * s)) * f s + (cis ∘ fun y => -↑n * y) s * g s = cis (-↑n * s) * (g s + -I * ↑n * f s)
      simp; /-> ⊢ -(↑n * (I * cis (-(↑n * s))) * f s) + cis (-(↑n * s)) * g s = cis (-(↑n * s)) * (g s + -(I * ↑n * f s)) -/ ring
  rw [Co_add n hg (by fun_prop), Co_mul] at this; /-> this : Co n g + -I * ↑n * Co n f = 0 -/ linear_combination this
lemma Co_shift (n : ℤ) {f : ℝ → ℂ} (p : Function.Periodic f (2 * π)) (c : ℝ) : Co n (fun s => f (s + c)) = cis (n * c) * Co n f := by
  have := ((cis_int n).mul p).intervalIntegral_add_eq (-π) (-π + c)
  --> this : ∫ (x : ℝ) in -π..-π + 2 * π, ((fun s => cis (-↑n * s)) * f) x = ∫ (x : ℝ) in -π + c..-π + c + 2 * π, ((fun s => cis (-↑n * s)) * f) x
  rw [show -π + 2 * π = π by ring, show -π + c + 2 * π = π + c by ring, ← intervalIntegral.integral_comp_add_right] at this
  --> this : ∫ (x : ℝ) in -π..π, ((fun s => cis (-↑n * s)) * f) x = ∫ (x : ℝ) in -π..π, ((fun s => cis (-↑n * s)) * f) (x + c)
  simp only [Pi.mul_apply] at this
  --> this : ∫ (x : ℝ) in -π..π, cis (-↑n * x) * f x = ∫ (x : ℝ) in -π..π, cis (-↑n * (x + c)) * f (x + c)
  rw [Co, Co, this, ← intervalIntegral.integral_const_mul]
  --> ⊢ ∫ (s : ℝ) in -π..π, cis (-↑n * s) * f (s + c) = ∫ (x : ℝ) in -π..π, cis (↑n * c) * (cis (-↑n * (x + c)) * f (x + c))
  congr 1; ext s; rw [← mul_assoc, ← cis_add]; congr 2; /-> s : ℝ  ⊢ -↑n * s = ↑n * c + -↑n * (s + c) -/ ring
lemma Co_param (n : ℤ) {f g : ℝ → ℝ → ℂ} (hf : Continuous fun p : ℝ × ℝ => f p.1 p.2) (hg : Continuous fun p : ℝ × ℝ => g p.1 p.2)
    {a b x : ℝ} (hx : x ∈ Ioo a b) (h : ∀ x ∈ Ioo a b, ∀ s, HasDerivAt (fun x => f x s) (g x s) x) :
    HasDerivAt (fun x => Co n (f x)) (Co n (g x)) x := by
  obtain ⟨C, hC⟩ := ((isCompact_Icc (a := a) (b := b)).prod (isCompact_uIcc (a := -π) (b := π))).exists_bound_of_continuousOn hg.continuousOn
  --> C : ℝ;  hC : ∀ x ∈ Icc a b ×ˢ uIcc (-π) π, ‖g x.1 x.2‖ ≤ C
  have c1 (x) : Continuous (f x) := hf.comp (Continuous.prodMk_right x)
  have c2 (x) : Continuous (g x) := hg.comp (Continuous.prodMk_right x)
  refine (intervalIntegral.hasDerivAt_integral_of_dominated_loc_of_deriv_le (F := fun x s => cis (-n * s) * f x s)
    (F' := fun x s => cis (-n * s) * g x s) (bound := fun _ => C) (Ioo_mem_nhds hx.1 hx.2)
    (Eventually.of_forall fun x => Continuous.aestronglyMeasurable (by fun_prop))
    (Continuous.intervalIntegrable (by fun_prop) _ _) (Continuous.aestronglyMeasurable (by fun_prop))
    (Eventually.of_forall fun s hs x hx => ?_) intervalIntegrable_const (Eventually.of_forall fun s _ x hx => (h x hx s).const_mul _)).2
  --> hx✝ : x✝ ∈ Ioo a b;  s : ℝ;  hs : s ∈ uIoc (-π) π  ⊢ ‖cis (-↑n * s) * g x s‖ ≤ C
  simpa using hC (x, s) ⟨Ioo_subset_Icc_self hx, uIoc_subset_uIcc hs⟩
lemma parseval {f : ℝ → ℂ} (h : Continuous f) : HasSum (fun n => ‖Co n f‖ ^ 2) (2 * π * ∫ s in -π..π, ‖f s‖ ^ 2) := by
  have p := Real.pi_pos
  --> p : 0 < π
  have hab : -π < π := by linarith
  have := (hasSum_sq_fourierCoeffOn hab (f := f) ((memLp_two_iff_integrable_sq_norm h.aestronglyMeasurable).2
    (Continuous.integrableOn_Ioc (by fun_prop)))).mul_left ((2 * π) ^ 2)
  --> this : HasSum (fun i => (2 * π) ^ 2 * ‖fourierCoeffOn hab f i‖ ^ 2) ((2 * π) ^ 2 * (π - -π)⁻¹ • ∫ (x : ℝ) in -π..π, ‖f x‖ ^ 2)
  have e (n) : fourierCoeffOn hab f n = (1 / (π - -π)) • Co n f := by
    rw [fourierCoeffOn_eq_integral, Co]; congr 2; ext s
    --> s : ℝ  ⊢ (fourier (-n)) ↑s • f s = cis (-↑n * s) * f s
    rw [fourier_coe_apply, smul_eq_mul, cis]; congr 2
    --> ⊢ 2 * ↑π * I * ↑(-n) * ↑s / ↑(π - -π) = ↑(-↑n * s) * I
    have : (π : ℂ) ≠ 0 := by simp
    push_cast; rw [sub_neg_eq_add, ← two_mul]; /-> ⊢ 2 * ↑π * I * -↑n * ↑s / (2 * ↑π) = -↑n * ↑s * I -/ field_simp
  simp only [e] at this
  --> this : HasSum (fun i => (2 * π) ^ 2 * ‖(1 / (π - -π)) • Co i f‖ ^ 2) …
  simp only [norm_smul, mul_pow, Real.norm_eq_abs, sq_abs, sub_neg_eq_add, ← two_mul, smul_eq_mul] at this
  --> this : HasSum (fun i => 2 ^ 2 * π ^ 2 * ((1 / (2 * π)) ^ 2 * ‖Co i f‖ ^ 2)) (2 ^ 2 * π ^ 2 * ((2 * π)⁻¹ * ∫ (x : ℝ) in -π..π, ‖f x‖ ^ 2))
  convert! this using 1
  --> ⊢ (fun n => ‖Co n f‖ ^ 2) = fun i => 2 ^ 2 * π ^ 2 * ((1 / (2 * π)) ^ 2 * ‖Co i f‖ ^ 2)
  · ext n; /-> n : ℤ  ⊢ ‖Co n f‖ ^ 2 = 2 ^ 2 * π ^ 2 * ((1 / (2 * π)) ^ 2 * ‖Co n f‖ ^ 2) -/ field_simp
  --> ⊢ 2 * π * ∫ (s : ℝ) in -π..π, ‖f s‖ ^ 2 = 2 ^ 2 * π ^ 2 * ((2 * π)⁻¹ * ∫ (x : ℝ) in -π..π, ‖f x‖ ^ 2)
  · field_simp
lemma sum_int {ι : Type*} [Countable ι] {F : ι → ℝ → ℝ} {f : ℝ → ℝ} (hF : ∀ i, Continuous (F i)) (hf : Continuous f)
    {a b : ℝ} (h0 : ∀ i, ∀ x ∈ uIoc a b, 0 ≤ F i x) (h : ∀ x, HasSum (fun i => F i x) (f x)) :
    HasSum (fun i => ∫ x in a..b, F i x) (∫ x in a..b, f x) :=
  intervalIntegral.hasSum_integral_of_dominated_convergence F (fun i => (hF i).aestronglyMeasurable)
    (fun i => Eventually.of_forall fun x hx => (Real.norm_of_nonneg (h0 i x hx)).le) (Eventually.of_forall fun x _ => (h x).summable)
    (by simpa only [fun x => (h x).tsum_eq] using hf.intervalIntegrable a b) (Eventually.of_forall fun x _ => h x)

def Co2 (m : ℤ × ℤ) (f : ℝ → ℝ → ℂ) : ℂ := Co m.1 fun s => Co m.2 fun t => f s t
lemma parseval2 {f : ℝ → ℝ → ℂ} (h : Continuous fun p : ℝ × ℝ => f p.1 p.2) :
    HasSum (fun m => ‖Co2 m f‖ ^ 2) ((2 * π) ^ 2 * ∫ s in -π..π, ∫ t in -π..π, ‖f s t‖ ^ 2) := by
  have h1 (b : ℤ) := parseval (cont_Co b h)
  --> h1 : ∀ (b : ℤ), HasSum (fun n => ‖Co n fun x => Co b (f x)‖ ^ 2) (2 * π * ∫ (s : ℝ) in -π..π, ‖Co b (f s)‖ ^ 2)
  have h2 := (sum_int (a := -π) (b := π) (fun b => (cont_Co b h).norm.fun_pow 2)
    (continuous_const.fun_mul (intervalIntegral.continuous_parametric_intervalIntegral_of_continuous'
      (f := fun s t => ‖f s t‖ ^ 2) (h.norm.fun_pow 2) _ _))
    (fun _ _ _ => sq_nonneg _) fun s => parseval (f := f s) (h.comp (Continuous.prodMk_right s))).mul_left (2 * π)
  --> h2 : HasSum (fun i => 2 * π * ∫ (x : ℝ) in -π..π, ‖Co i (f x)‖ ^ 2) (2 * π * ∫ (x : ℝ) in -π..π, 2 * π * ∫ (t : ℝ) in -π..π, ‖f x t‖ ^ 2)
  rw [intervalIntegral.integral_const_mul, ← mul_assoc, ← sq] at h2
  --> h2 : HasSum … ((2 * π) ^ 2 * ∫ (x : ℝ) (t : ℝ) in -π..π, ‖f x t‖ ^ 2)
  have s : Summable fun m : ℤ × ℤ => ‖Co m.2 fun s => Co m.1 (f s)‖ ^ 2 :=
    (summable_prod_of_nonneg fun _ => sq_nonneg _).2 ⟨fun b => (h1 b).summable, by
      --> ⊢ Summable fun x => ∑' (y : ℤ), ‖Co (x, y).2 fun s => Co (x, y).1 (f s)‖ ^ 2
      simpa only [fun b => (h1 b).tsum_eq] using h2.summable⟩
  rw [h2.unique (s.hasSum.prod_fiberwise h1)]
  --> ⊢ HasSum (fun m => ‖Co2 m f‖ ^ 2) (∑' (b : ℤ × ℤ), ‖Co b.2 fun s => Co b.1 (f s)‖ ^ 2)
  exact (Equiv.prodComm ℤ ℤ).hasSum_iff.1 s.hasSum
lemma Co2_swap {f : ℝ → ℝ → ℂ} (h : Continuous fun p : ℝ × ℝ => f p.1 p.2) (m : ℤ × ℤ) :
    Co2 m (fun s t => f t s) = Co2 m.swap f := by
  simp only [Co2, Co, intervalIntegral.integral_of_le npi, ← integral_const_mul]
  --> ⊢ ∫ (s : ℝ) in Ioc (-π) π, ∫ (a : ℝ) in Ioc (-π) π, cis (-↑m.1 * s) * (cis (-↑m.2 * a) * f a s) ∂volume ∂volume = ∫ (s : ℝ) in Ioc (-π) π, ∫ (a : ℝ) in Ioc (-π) π, cis (-↑m.swap.1 * s) * (cis (-↑m.swap.2 * a) * f s a) ∂volume ∂volume
  symm; rw [integral_integral_swap]
  --> ⊢ ∫ (y : ℝ) in Ioc (-π) π, ∫ (x : ℝ) in Ioc (-π) π, cis (-↑m.swap.1 * x) * (cis (-↑m.swap.2 * y) * f x y) ∂volume ∂volume = …
  · simp only [Prod.fst_swap, Prod.snd_swap, mul_left_comm]
  --> ⊢ Integrable (Function.uncurry fun s a => …) ((volume.restrict (Ioc (-π) π)).prod (volume.restrict (Ioc (-π) π)))
  rw [Measure.prod_restrict]
  --> ⊢ Integrable … ((volume.prod volume).restrict (Ioc (-π) π ×ˢ Ioc (-π) π))
  exact ((Continuous.mul (by fun_prop) (Continuous.mul (by fun_prop) h)).continuousOn.integrableOn_compact
    (isCompact_Icc.prod isCompact_Icc)).mono_set (prod_mono Ioc_subset_Icc_self Ioc_subset_Icc_self)
lemma Co2_add {f g : ℝ → ℝ → ℂ} (hf : Continuous fun p : ℝ × ℝ => f p.1 p.2) (hg : Continuous fun p : ℝ × ℝ => g p.1 p.2) (m : ℤ × ℤ) :
    Co2 m (fun s t => f s t + g s t) = Co2 m f + Co2 m g := by
  unfold Co2; rw [← Co_add _ (cont_Co _ hf) (cont_Co _ hg)]; congr 1; ext s
  --> s : ℝ  ⊢ (Co m.2 fun t => (fun s t => f s t + g s t) s t) = Co m.2 (f s) + Co m.2 (g s)
  exact Co_add _ (hf.comp (Continuous.prodMk_right s)) (hg.comp (Continuous.prodMk_right s))
lemma Co2_mul (m : ℤ × ℤ) (c : ℂ) (f : ℝ → ℝ → ℂ) : Co2 m (fun s t => c * f s t) = c * Co2 m f := by simp only [Co2, Co_mul]

/-- A Riccati inequality: the mode `(a, b)` on a hemisphere has the energy `Λ`, and `w` to spare on the equator. -/
def Ric (a b Λ w : ℝ) : Prop := ∃ W W' : ℝ → ℝ, w ≤ W (1 / 2) ∧ ∀ y, 0 ≤ y → y ≤ 1 / 2 → HasDerivAt W (W' y) y ∧
  2 * y * (1 - y) * W' y + W y ^ 2 ≤ a ^ 2 * y + b ^ 2 * (1 - y) - Λ * y * (1 - y)

lemma Ric.mono {a b Λ w a' b' : ℝ} (h : Ric a b Λ w) (ha : a ^ 2 ≤ a' ^ 2) (hb : b ^ 2 ≤ b' ^ 2) : Ric a' b' Λ w := by
  obtain ⟨W, W', h1, h2⟩ := h
  --> W W' : ℝ → ℝ;  h1 : w ≤ W (1 / 2)
  --> h2 : ∀ (y : ℝ), 0 ≤ y → y ≤ 1 / 2 → HasDerivAt W (W' y) y ∧ 2 * y * (1 - y) * W' y + W y ^ 2 ≤ a ^ 2 * y + b ^ 2 * (1 - y) - Λ * y * (1 - y)
  exact ⟨W, W', h1, fun y y0 y1 => ⟨(h2 y y0 y1).1, (h2 y y0 y1).2.trans (by gcongr ?_ * _ + ?_ * _ - _; /-> y : ℝ;  y0 : 0 ≤ y;  y1 : y ≤ 1 / 2  ⊢ 0 ≤ 1 - y -/ linarith)⟩⟩
lemma sin_quarter : Real.sin (π / 4) ^ 2 = 1 / 2 := by norm_num [div_pow]
lemma north {θ : ℝ} (h : θ ∈ Icc 0 (π / 4)) : 0 ≤ Real.sin θ ∧ Real.sin θ ^ 2 ≤ 1 / 2 ∧ 0 < Real.cos θ := by
  have p := Real.pi_pos
  --> p : 0 < π
  have s := (sc_nonneg h.1 (by linarith [h.2])).1
  --> s : 0 ≤ Real.sin θ
  refine ⟨s, ?_, Real.cos_pos_of_mem_Ioo ⟨by linarith [h.1], by linarith [h.2]⟩⟩
  --> ⊢ Real.sin θ ^ 2 ≤ 1 / 2
  rw [← sin_quarter]; gcongr; /-> ⊢ Real.sin θ ≤ Real.sin (π / 4) -/ exact Real.sin_le_sin_of_le_of_le_pi_div_two (by linarith [h.1]) (by linarith) h.2

lemma Ric.bound {a b Λ w : ℝ} (h : Ric a b Λ w) {f g0 g1 g2 : ℝ → ℂ} (cf : Continuous f) (c0 : Continuous g0)
    (c1 : Continuous g1) (c2 : Continuous g2) (d0 : ∀ θ ∈ Ioo 0 (π / 4), HasDerivAt f (g0 θ) θ)
    (d1 : ∀ θ ∈ Icc 0 (π / 4), Real.cos θ * g1 θ = I * a * f θ) (d2 : ∀ θ ∈ Icc 0 (π / 4), Real.sin θ * g2 θ = I * b * f θ) :
    w * ‖f (π / 4)‖ ^ 2 ≤ ∫ θ in 0..π / 4, wt θ * (‖g0 θ‖ ^ 2 + ‖g1 θ‖ ^ 2 + ‖g2 θ‖ ^ 2 - Λ * ‖f θ‖ ^ 2) := by
  obtain ⟨W, W', h1, h2⟩ := h
  --> W W' : ℝ → ℝ;  h1 : w ≤ W (1 / 2)
  --> h2 : ∀ (y : ℝ), 0 ≤ y → y ≤ 1 / 2 → HasDerivAt W (W' y) y ∧ 2 * y * (1 - y) * W' y + W y ^ 2 ≤ a ^ 2 * y + b ^ 2 * (1 - y) - Λ * y * (1 - y)
  have p : 0 ≤ π / 4 := by positivity
  have dW (θ) (hθ : θ ∈ Icc 0 (π / 4)) : HasDerivAt (fun θ => W (Real.sin θ ^ 2)) (2 * wt θ * W' (Real.sin θ ^ 2)) θ :=
    ((h2 _ (sq_nonneg _) (north hθ).2.1).1.comp θ ((Real.hasDerivAt_sin θ).fun_pow 2)).congr_deriv (by simp [wt]; /-> θ : ℝ;  hθ : θ ∈ Icc 0 (π / 4)  ⊢ W' (Real.sin θ ^ 2) * (2 * Real.sin θ * Real.cos θ) = 2 * (Real.sin θ * Real.cos θ) * W' (Real.sin θ ^ 2) -/ ring)
  refine le_trans ?_ (intervalIntegral.sub_le_integral_of_hasDeriv_right_of_le (g := fun θ => W (Real.sin θ ^ 2) * ‖f θ‖ ^ 2) p
    (fun θ hθ => ((dW θ hθ).continuousAt.mul (by fun_prop)).continuousWithinAt)
    (fun θ hθ => ((dW θ (Ioo_subset_Icc_self hθ)).mul (d0 θ hθ).norm_sq).hasDerivWithinAt)
    (Continuous.integrableOn_Icc (by fun_prop)) fun θ hθ => ?_)
  --> ⊢ w * ‖f (π / 4)‖ ^ 2 ≤ W (Real.sin (π / 4) ^ 2) * ‖f (π / 4)‖ ^ 2 - W (Real.sin 0 ^ 2) * ‖f 0‖ ^ 2
  · have z : W 0 * ‖f 0‖ ^ 2 = 0 := by
      have e := d2 0 ⟨le_rfl, p⟩
      --> e : ↑(Real.sin 0) * g2 0 = I * ↑b * f 0
      have e2 := (h2 0 le_rfl (by norm_num)).2
      --> e2 : 2 * 0 * (1 - 0) * W' 0 + W 0 ^ 2 ≤ a ^ 2 * 0 + b ^ 2 * (1 - 0) - Λ * 0 * (1 - 0)
      simp at e
      --> e : b = 0 ∨ f 0 = 0
      rcases e with e | e
      --> e : b = 0
      · simp [e] at e2; /-> e2 : W 0 = 0 -/ simp [e2]
      --> e : f 0 = 0
      · simp [e]
    rw [sin_quarter, Real.sin_zero, zero_pow two_ne_zero, z, sub_zero]; /-> ⊢ w * ‖f (π / 4)‖ ^ 2 ≤ W (1 / 2) * ‖f (π / 4)‖ ^ 2 -/ gcongr
  --> θ : ℝ;  hθ : θ ∈ Ioo 0 (π / 4)
  --> ⊢ 2 * wt θ * W' (Real.sin θ ^ 2) * ‖f θ‖ ^ 2 + W (Real.sin θ ^ 2) * (2 * inner ℝ (f θ) (g0 θ)) ≤ …
  · have hc := Ioo_subset_Icc_self hθ
    --> hc : θ ∈ Icc 0 (π / 4)
    obtain ⟨-, s1, cp⟩ := north hc
    --> s1 : Real.sin θ ^ 2 ≤ 1 / 2;  cp : 0 < Real.cos θ
    have sp : 0 < Real.sin θ := Real.sin_pos_of_pos_of_lt_pi hθ.1 (by linarith [hθ.2])
    have r := mul_le_mul_of_nonneg_right (h2 _ (sq_nonneg _) s1).2 (sq_nonneg ‖f θ‖)
    --> r : (2 * Real.sin θ ^ 2 * (1 - Real.sin θ ^ 2) * W' (Real.sin θ ^ 2) + W (Real.sin θ ^ 2) ^ 2) * ‖f θ‖ ^ 2 ≤ (a ^ 2 * Real.sin θ ^ 2 + b ^ 2 * (1 - Real.sin θ ^ 2) - Λ * Real.sin θ ^ 2 * (1 - Real.sin θ ^ 2)) * ‖f θ‖ ^ 2
    have e1 := congrArg (fun z => Real.sin θ ^ 2 * ‖z‖ ^ 2) (d1 θ hc)
    --> e1 : Real.sin θ ^ 2 * ‖↑(Real.cos θ) * g1 θ‖ ^ 2 = Real.sin θ ^ 2 * ‖I * ↑a * f θ‖ ^ 2
    have e2 := congrArg (fun z => Real.cos θ ^ 2 * ‖z‖ ^ 2) (d2 θ hc)
    --> e2 : Real.cos θ ^ 2 * ‖↑(Real.sin θ) * g2 θ‖ ^ 2 = Real.cos θ ^ 2 * ‖I * ↑b * f θ‖ ^ 2
    simp only [norm_mul, norm_real, norm_I, mul_pow, Real.norm_eq_abs, sq_abs] at e1 e2
    --> e1 : Real.sin θ ^ 2 * (Real.cos θ ^ 2 * ‖g1 θ‖ ^ 2) = Real.sin θ ^ 2 * (1 ^ 2 * a ^ 2 * ‖f θ‖ ^ 2)
    --> e2 : Real.cos θ ^ 2 * (Real.sin θ ^ 2 * ‖g2 θ‖ ^ 2) = Real.cos θ ^ 2 * (1 ^ 2 * b ^ 2 * ‖f θ‖ ^ 2)
    rw [← Real.cos_sq'] at r
    --> r : (2 * Real.sin θ ^ 2 * Real.cos θ ^ 2 * W' (Real.sin θ ^ 2) + W (Real.sin θ ^ 2) ^ 2) * ‖f θ‖ ^ 2 ≤ (a ^ 2 * Real.sin θ ^ 2 + b ^ 2 * Real.cos θ ^ 2 - Λ * Real.sin θ ^ 2 * Real.cos θ ^ 2) * ‖f θ‖ ^ 2
    have q := norm_sub_sq_real (W (Real.sin θ ^ 2) • f θ) (wt θ • g0 θ)
    --> q : ‖W (Real.sin θ ^ 2) • f θ - wt θ • g0 θ‖ ^ 2 = ‖W (Real.sin θ ^ 2) • f θ‖ ^ 2 - 2 * inner ℝ (W (Real.sin θ ^ 2) • f θ) (wt θ • g0 θ) + ‖wt θ • g0 θ‖ ^ 2
    have q0 := sq_nonneg ‖W (Real.sin θ ^ 2) • f θ - wt θ • g0 θ‖
    --> q0 : 0 ≤ ‖W (Real.sin θ ^ 2) • f θ - wt θ • g0 θ‖ ^ 2
    rw [q] at q0
    --> q0 : 0 ≤ ‖W (Real.sin θ ^ 2) • f θ‖ ^ 2 - 2 * inner ℝ (W (Real.sin θ ^ 2) • f θ) (wt θ • g0 θ) + ‖wt θ • g0 θ‖ ^ 2
    simp only [real_inner_smul_left, real_inner_smul_right, norm_smul, mul_pow, Real.norm_eq_abs, sq_abs] at q0
    --> q0 : 0 ≤ W (Real.sin θ ^ 2) ^ 2 * ‖f θ‖ ^ 2 - 2 * (wt θ * (W (Real.sin θ ^ 2) * inner ℝ (f θ) (g0 θ))) + wt θ ^ 2 * ‖g0 θ‖ ^ 2
    refine le_of_mul_le_mul_left ?_ (mul_pos sp cp)
    --> ⊢ Real.sin θ * Real.cos θ * (… + …) ≤ Real.sin θ * Real.cos θ * (wt θ * …)
    unfold wt at q0 ⊢
    --> q0 : 0 ≤ W (Real.sin θ ^ 2) ^ 2 * ‖f θ‖ ^ 2 - 2 * (Real.sin θ * Real.cos θ * …) + (Real.sin θ * Real.cos θ) ^ 2 * ‖g0 θ‖ ^ 2
    --> ⊢ Real.sin θ * Real.cos θ * (2 * (Real.sin θ * Real.cos θ) * W' (Real.sin θ ^ 2) * ‖f θ‖ ^ 2 + …) ≤ Real.sin θ * Real.cos θ * (Real.sin θ * Real.cos θ * …)
    linarith

/-- A function on the hemisphere, in a gauge where the vector potential is constant, with its gradient. -/
structure Hemi (d κ : ℝ) (f g0 g1 g2 : P3 → ℂ) : Prop where
  cf : Continuous f
  c0 : Continuous g0
  c1 : Continuous g1
  c2 : Continuous g2
  d0 : ∀ θ ∈ Ioo 0 (π / 4), ∀ s t, HasDerivAt (fun θ => f (θ, s, t)) (g0 (θ, s, t)) θ
  d1 : ∀ θ ∈ Icc 0 (π / 4), ∀ s t, HasDerivAt (fun s => f (θ, s, t)) (Real.cos θ * g1 (θ, s, t) + I * d * f (θ, s, t)) s
  d2 : ∀ θ ∈ Icc 0 (π / 4), ∀ s t, HasDerivAt (fun t => f (θ, s, t)) (Real.sin θ * g2 (θ, s, t)) t
  p1 : ∀ θ s t, f (θ, s + 2 * π, t) = f (θ, s, t)
  p2 : ∀ θ s t, f (θ, s, t + 2 * π) = f (θ, s, t)
  p3 : ∀ θ s t, f (θ, s + 2 * π / 3, t + -(2 * π / 3)) = f (θ, s, t)
  eq : ∀ s t, ‖f (π / 4, s, t) + f (π / 4, t, s)‖ ^ 2 ≤ 4 * κ * ‖f (π / 4, s, t)‖ ^ 2

/-- The finite part of the proof of the gap. -/
def GapCert (d κ Λ : ℝ) : Prop := (∃ w, Ric (-d) 0 Λ w) ∧ ∃ (γ : ℝ) (u : ℤ × ℤ → ℝ), 0 ≤ γ ∧ ∀ m : ℤ × ℤ,
  (∀ c : ℤ × ℤ → ℝ, 0 ≤ u m * (c m * c m) + u m.swap * (c m.swap * c m.swap) + γ * ((c m + c m.swap) * (c m + c m.swap))) ∧
  (3 ∣ m.1 - m.2 → m ≠ (0, 0) → Ric (m.1 - d) m.2 Λ (u m + 2 * γ * κ))

theorem Hemi.bound {d κ Λ : ℝ} {f g0 g1 g2 : P3 → ℂ} (H : Hemi d κ f g0 g1 g2) (cert : GapCert d κ Λ)
    (z : Co2 (0, 0) (fun s t => f (π / 4, s, t)) = 0) :
    0 ≤ ∫ θ in 0..π / 4, wt θ * ∫ s in -π..π, ∫ t in -π..π,
      (‖g0 (θ, s, t)‖ ^ 2 + ‖g1 (θ, s, t)‖ ^ 2 + ‖g2 (θ, s, t)‖ ^ 2 - Λ * ‖f (θ, s, t)‖ ^ 2) := by
  obtain ⟨zero, γ, u, γ0, hu⟩ := cert
  --> zero : ∃ w, Ric (-d) 0 Λ w;  γ : ℝ;  u : ℤ × ℤ → ℝ;  γ0 : 0 ≤ γ
  --> hu : ∀ (m : ℤ × ℤ), (∀ (c : ℤ × ℤ → ℝ), 0 ≤ u m * (c m * c m) + u m.swap * (c m.swap * c m.swap) + γ * ((c m + c m.swap) * (c m + c m.swap))) ∧ (3 ∣ m.1 - m.2 → m ≠ (0, 0) → Ric (↑m.1 - d) (↑m.2) Λ (u m + 2 * γ * κ))
  obtain ⟨cf, c0, c1, c2, d0, d1, d2, p1, p2, p3, eq⟩ := H
  --> cf : Continuous f;  c0 : Continuous g0;  c1 : Continuous g1;  c2 : Continuous g2
  --> d0 : ∀ θ ∈ Ioo 0 (π / 4), ∀ (s t : ℝ), HasDerivAt (fun θ => f (θ, s, t)) (g0 (θ, s, t)) θ
  --> d1 : ∀ θ ∈ Icc 0 (π / 4), ∀ (s t : ℝ), HasDerivAt (fun s => f (θ, s, t)) (↑(Real.cos θ) * g1 (θ, s, t) + I * ↑d * f (θ, s, t)) s
  --> d2 : ∀ θ ∈ Icc 0 (π / 4), ∀ (s t : ℝ), HasDerivAt (fun t => f (θ, s, t)) (↑(Real.sin θ) * g2 (θ, s, t)) t
  --> p1 : ∀ (θ s t : ℝ), f (θ, s + 2 * π, t) = f (θ, s, t)
  --> p2 : ∀ (θ s t : ℝ), f (θ, s, t + 2 * π) = f (θ, s, t)
  --> p3 : ∀ (θ s t : ℝ), f (θ, s + 2 * π / 3, t + -(2 * π / 3)) = f (θ, s, t)
  --> eq : ∀ (s t : ℝ), ‖f (π / 4, s, t) + f (π / 4, t, s)‖ ^ 2 ≤ 4 * κ * ‖f (π / 4, s, t)‖ ^ 2
  have p := Real.pi_pos
  --> p : 0 < π
  let C (g : P3 → ℂ) (m : ℤ × ℤ) (θ : ℝ) : ℂ := Co2 m fun s t => g (θ, s, t)
  have cC {g} (h : Continuous g) (m) : Continuous (C g m) := by unfold C Co2; /-> ⊢ Continuous fun θ => Co m.1 fun s => Co m.2 fun t => (fun s t => g (θ, s, t)) s t -/ fun_prop
  have S {g} (h : Continuous g) : HasSum (fun m => ∫ θ in 0..π / 4, wt θ * ‖C g m θ‖ ^ 2)
      ((2 * π) ^ 2 * ∫ θ in 0..π / 4, wt θ * ∫ s in -π..π, ∫ t in -π..π, ‖g (θ, s, t)‖ ^ 2) := by
    rw [← intervalIntegral.integral_const_mul]
    --> ⊢ HasSum … (∫ (x : ℝ) in 0..π / 4, (2 * π) ^ 2 * (wt x * ∫ (s : ℝ) (t : ℝ) in -π..π, ‖g (x, s, t)‖ ^ 2))
    refine sum_int (fun m => cont_wt.mul ((cC h m).norm.pow 2)) (by fun_prop) (fun m θ hθ => ?_) fun θ => ?_
    --> m : ℤ × ℤ;  θ : ℝ;  hθ : θ ∈ uIoc 0 (π / 4)  ⊢ 0 ≤ (wt * (fun x => ‖C g m x‖) ^ 2) θ
    · rw [uIoc_of_le (by positivity)] at hθ
      --> hθ : θ ∈ Ioc 0 (π / 4)
      have := north (Ioc_subset_Icc_self hθ)
      --> this : 0 ≤ Real.sin θ ∧ Real.sin θ ^ 2 ≤ 1 / 2 ∧ 0 < Real.cos θ
      exact mul_nonneg (mul_nonneg this.1 this.2.2.le) (sq_nonneg _)
    --> θ : ℝ
    --> ⊢ HasSum (fun i => (wt * (fun x => ‖C g i x‖) ^ 2) θ) ((2 * π) ^ 2 * (wt θ * ∫ (s : ℝ) (t : ℝ) in -π..π, ‖g (θ, s, t)‖ ^ 2))
    · rw [mul_left_comm]; /-> ⊢ HasSum … (wt θ * ((2 * π) ^ 2 * …)) -/ exact (parseval2 (by fun_prop)).mul_left _
  have P1 := parseval2 (f := fun s t => f (π / 4, s, t)) (by fun_prop)
  --> P1 : HasSum (fun m => ‖Co2 m fun s t => f (π / 4, s, t)‖ ^ 2) ((2 * π) ^ 2 * ∫ (s : ℝ) (t : ℝ) in -π..π, ‖f (π / 4, s, t)‖ ^ 2)
  have P2 := parseval2 (f := fun s t => f (π / 4, s, t) + f (π / 4, t, s)) (by fun_prop)
  --> P2 : HasSum (fun m => ‖Co2 m fun s t => f (π / 4, s, t) + f (π / 4, t, s)‖ ^ 2) ((2 * π) ^ 2 * ∫ (s : ℝ) (t : ℝ) in -π..π, ‖f (π / 4, s, t) + f (π / 4, t, s)‖ ^ 2)
  have P3 : ∫ s in -π..π, ∫ t in -π..π, ‖f (π / 4, s, t) + f (π / 4, t, s)‖ ^ 2 ≤
      4 * κ * ∫ s in -π..π, ∫ t in -π..π, ‖f (π / 4, s, t)‖ ^ 2 := by
    simp only [← intervalIntegral.integral_const_mul]
    --> ⊢ … ≤ ∫ (x : ℝ) (x_1 : ℝ) in -π..π, 4 * κ * ‖f (π / 4, x, x_1)‖ ^ 2
    refine intervalIntegral.integral_mono npi ?_ ?_ fun s => intervalIntegral.integral_mono npi ?_ ?_ fun t => eq s t
    --> ⊢ IntervalIntegrable (fun s => ∫ (t : ℝ) in -π..π, ‖f (π / 4, s, t) + f (π / 4, t, s)‖ ^ 2) volume (-π) π
    all_goals exact Continuous.intervalIntegrable (by fun_prop) _ _
  have lin {a b : ℝ} {A B C D : ℝ → ℝ} (hA : Continuous A) (hB : Continuous B) (hC : Continuous C) (hD : Continuous D) :
      ∫ x in a..b, (A x + B x + C x - Λ * D x) = (∫ x in a..b, A x) + (∫ x in a..b, B x) + (∫ x in a..b, C x) - Λ * ∫ x in a..b, D x := by
    rw [intervalIntegral.integral_sub, intervalIntegral.integral_add, intervalIntegral.integral_add, intervalIntegral.integral_const_mul]
    --> ⊢ IntervalIntegrable A volume a b
    all_goals exact Continuous.intervalIntegrable (by fun_prop) _ _
  have dis (w a b c e : ℝ) : w * (a + b + c - Λ * e) = w * a + w * b + w * c - Λ * (w * e) := by ring
  let E (m : ℤ × ℤ) := ∫ θ in 0..π / 4, wt θ * (‖C g0 m θ‖ ^ 2 + ‖C g1 m θ‖ ^ 2 + ‖C g2 m θ‖ ^ 2 - Λ * ‖C f m θ‖ ^ 2)
  have SE : HasSum E ((2 * π) ^ 2 * ∫ θ in 0..π / 4, wt θ * ∫ s in -π..π, ∫ t in -π..π,
      (‖g0 (θ, s, t)‖ ^ 2 + ‖g1 (θ, s, t)‖ ^ 2 + ‖g2 (θ, s, t)‖ ^ 2 - Λ * ‖f (θ, s, t)‖ ^ 2)) := by
    convert! (((S c0).add (S c1)).add (S c2)).sub ((S cf).mul_left Λ) using 1
    --> ⊢ E = fun b => (((∫ (θ : ℝ) in 0..π / 4, wt θ * ‖C g0 b θ‖ ^ 2) + ∫ (θ : ℝ) in 0..π / 4, wt θ * ‖C g1 b θ‖ ^ 2) + ∫ (θ : ℝ) in 0..π / 4, wt θ * ‖C g2 b θ‖ ^ 2) - Λ * ∫ (θ : ℝ) in 0..π / 4, wt θ * ‖C f b θ‖ ^ 2
    · ext m; simp only [E, dis]; /-> m : ℤ × ℤ  ⊢ ∫ (θ : ℝ) in 0..π / 4, wt θ * ‖C g0 m θ‖ ^ 2 + wt θ * ‖C g1 m θ‖ ^ 2 + wt θ * ‖C g2 m θ‖ ^ 2 - Λ * (wt θ * ‖C f m θ‖ ^ 2) = (((∫ (θ : ℝ) in 0..π / 4, wt θ * ‖C g0 m θ‖ ^ 2) + ∫ (θ : ℝ) in 0..π / 4, wt θ * ‖C g1 m θ‖ ^ 2) + ∫ (θ : ℝ) in 0..π / 4, wt θ * ‖C g2 m θ‖ ^ 2) - Λ * ∫ (θ : ℝ) in 0..π / 4, wt θ * ‖C f m θ‖ ^ 2 -/ apply lin <;> exact cont_wt.mul ((cC (by assumption) m).norm.pow 2)
    --> ⊢ (2 * π) ^ 2 * … = ((((2 * π) ^ 2 * ∫ (θ : ℝ) in 0..π / 4, wt θ * ∫ (s : ℝ) (t : ℝ) in -π..π, ‖g0 (θ, s, t)‖ ^ 2) + (2 * π) ^ 2 * ∫ (θ : ℝ) in 0..π / 4, wt θ * ∫ (s : ℝ) (t : ℝ) in -π..π, ‖g1 (θ, s, t)‖ ^ 2) + (2 * π) ^ 2 * ∫ (θ : ℝ) in 0..π / 4, wt θ * ∫ (s : ℝ) (t : ℝ) in -π..π, ‖g2 (θ, s, t)‖ ^ 2) - Λ * ((2 * π) ^ 2 * ∫ (θ : ℝ) in 0..π / 4, wt θ * ∫ (s : ℝ) (t : ℝ) in -π..π, ‖f (θ, s, t)‖ ^ 2)
    · rw [← dis, ← lin]
      --> ⊢ … = (2 * π) ^ 2 * ∫ (x : ℝ) in 0..π / 4, (((wt x * ∫ (s : ℝ) (t : ℝ) in -π..π, ‖g0 (x, s, t)‖ ^ 2) + wt x * ∫ (s : ℝ) (t : ℝ) in -π..π, ‖g1 (x, s, t)‖ ^ 2) + wt x * ∫ (s : ℝ) (t : ℝ) in -π..π, ‖g2 (x, s, t)‖ ^ 2) - Λ * (wt x * ∫ (s : ℝ) (t : ℝ) in -π..π, ‖f (x, s, t)‖ ^ 2)
      · congr 2; ext θ; rw [← dis, ← lin]
        --> θ : ℝ
        --> ⊢ … = wt θ * ∫ (x : ℝ) in -π..π, (((∫ (t : ℝ) in -π..π, ‖g0 (θ, x, t)‖ ^ 2) + ∫ (t : ℝ) in -π..π, ‖g1 (θ, x, t)‖ ^ 2) + ∫ (t : ℝ) in -π..π, ‖g2 (θ, x, t)‖ ^ 2) - Λ * ∫ (t : ℝ) in -π..π, ‖f (θ, x, t)‖ ^ 2
        · congr 2; ext s; /-> s : ℝ  ⊢ ∫ (t : ℝ) in -π..π, … = (((∫ (t : ℝ) in -π..π, ‖g0 (θ, s, t)‖ ^ 2) + ∫ (t : ℝ) in -π..π, ‖g1 (θ, s, t)‖ ^ 2) + ∫ (t : ℝ) in -π..π, ‖g2 (θ, s, t)‖ ^ 2) - Λ * ∫ (t : ℝ) in -π..π, ‖f (θ, s, t)‖ ^ 2 -/ apply lin <;> fun_prop
        --> θ : ℝ  ⊢ Continuous fun s => ∫ (t : ℝ) in -π..π, ‖g0 (θ, s, t)‖ ^ 2
        all_goals fun_prop
      --> ⊢ Continuous fun θ => wt θ * ∫ (s : ℝ) (t : ℝ) in -π..π, ‖g0 (θ, s, t)‖ ^ 2
      all_goals fun_prop
  have mode (m : ℤ × ℤ) : (u m + 2 * γ * κ) * ‖C f m (π / 4)‖ ^ 2 ≤ E m := by
    have go {w} (h : Ric (m.1 - d) m.2 Λ w) : w * ‖C f m (π / 4)‖ ^ 2 ≤ E m := by
      refine h.bound (cC cf m) (cC c0 m) (cC c1 m) (cC c2 m) (fun θ hθ => ?_) (fun θ hθ => ?_) fun θ hθ => ?_
      --> θ : ℝ;  hθ : θ ∈ Ioo 0 (π / 4)  ⊢ HasDerivAt (C f m) (C g0 m θ) θ
      · exact Co_param (f := fun θ s => Co m.2 fun t => f (θ, s, t)) (g := fun θ s => Co m.2 fun t => g0 (θ, s, t)) _
          (by fun_prop) (by fun_prop) hθ fun θ hθ s =>
          Co_param (f := fun θ t => f (θ, s, t)) (g := fun θ t => g0 (θ, s, t)) _ (by fun_prop) (by fun_prop) hθ fun θ hθ t => d0 θ hθ s t
      --> θ : ℝ;  hθ : θ ∈ Icc 0 (π / 4)  ⊢ ↑(Real.cos θ) * C g1 m θ = I * ↑(↑m.1 - d) * C f m θ
      · have : Co2 m (fun s t => Real.cos θ * g1 (θ, s, t) + I * d * f (θ, s, t)) = I * m.1 * C f m θ :=
          Co_deriv _ (fun s => Co_param (f := fun s t => f (θ, s, t)) (g := fun s t => Real.cos θ * g1 (θ, s, t) + I * d * f (θ, s, t))
            _ (by fun_prop) (by fun_prop) ⟨sub_one_lt s, lt_add_one s⟩ fun s _ t => d1 θ hθ s t) (by fun_prop) fun s => by simp only [p1]
        rw [Co2_add (by fun_prop) (by fun_prop), Co2_mul, Co2_mul] at this
        --> this : ((↑(Real.cos θ) * Co2 m fun s t => g1 (θ, s, t)) + I * ↑d * Co2 m fun s t => f (θ, s, t)) = I * ↑m.1 * C f m θ
        simp only [C, ofReal_sub, ofReal_intCast] at this ⊢; /-> this : … = I * ↑m.1 * Co2 m fun s t => f (θ, s, t)  ⊢ (↑(Real.cos θ) * Co2 m fun s t => g1 (θ, s, t)) = I * (↑m.1 - ↑d) * Co2 m fun s t => f (θ, s, t) -/ linear_combination this
      --> θ : ℝ;  hθ : θ ∈ Icc 0 (π / 4)  ⊢ ↑(Real.sin θ) * C g2 m θ = I * ↑↑m.2 * C f m θ
      · simp only [C, Co2]; rw [← Co_mul, ← Co_mul]; congr 1; ext s
        --> s : ℝ  ⊢ (↑(Real.sin θ) * Co m.2 fun t => g2 (θ, s, t)) = I * ↑↑m.2 * Co m.2 fun t => f (θ, s, t)
        rw [← Co_mul]; /-> ⊢ (Co m.2 fun s_1 => ↑(Real.sin θ) * g2 (θ, s, s_1)) = I * ↑↑m.2 * Co m.2 fun t => f (θ, s, t) -/ exact Co_deriv _ (d2 θ hθ s) (by fun_prop) (p2 θ s)
    by_cases h3 : 3 ∣ m.1 - m.2
    --> h3 : 3 ∣ m.1 - m.2
    · by_cases h0 : m = (0, 0)
      --> h0 : m = (0, 0)
      · obtain ⟨w, hw⟩ := zero
        --> w : ℝ;  hw : Ric (-d) 0 Λ w
        subst h0
        --> go : ∀ {w : ℝ}, Ric (↑(0, 0).1 - d) (↑(0, 0).2) Λ w → w * ‖C f (0, 0) (π / 4)‖ ^ 2 ≤ E (0, 0)
        --> h3 : 3 ∣ (0, 0).1 - (0, 0).2  ⊢ (u (0, 0) + 2 * γ * κ) * ‖C f (0, 0) (π / 4)‖ ^ 2 ≤ E (0, 0)
        simpa [C, z] using go (w := w) (by simpa using hw)
      --> h0 : ¬m = (0, 0)
      · exact go ((hu m).2 h3 h0)
    --> h3 : ¬3 ∣ m.1 - m.2
    have z (θ) : C f m θ = 0 := by
      have : Co2 m (fun s t => f (θ, s + 2 * π / 3, t + -(2 * π / 3))) = C f m θ := by simp only [p3, C]
      simp only [Co2, fun s => Co_shift m.2 (f := fun t => f (θ, s, t)) (p2 θ s), Co_mul] at this
      --> this : (cis (↑m.2 * -(2 * π / 3)) * Co m.1 fun s => Co m.2 fun t => f (θ, s + 2 * π / 3, t)) = C f m θ
      rw [Co_shift m.1 (f := fun s => Co m.2 fun t => f (θ, s, t)) (fun s => by simp only [p1]), ← mul_assoc, ← cis_add] at this
      --> this : (cis (↑m.2 * -(2 * π / 3) + ↑m.1 * (2 * π / 3)) * Co m.1 fun s => Co m.2 fun t => f (θ, s, t)) = C f m θ
      refine eq_zero_of_mul_eq_self_left (fun h => h3 ?_) this
      --> h : cis (↑m.2 * -(2 * π / 3) + ↑m.1 * (2 * π / 3)) = 1  ⊢ 3 ∣ m.1 - m.2
      obtain ⟨n, hn⟩ := (Real.cos_eq_one_iff _).1 ((cis_re _).symm.trans (congrArg re h))
      --> n : ℤ;  hn : ↑n * (2 * π) = ↑m.2 * -(2 * π / 3) + ↑m.1 * (2 * π / 3)
      refine ⟨n, ?_⟩
      --> ⊢ m.1 - m.2 = 3 * n
      have : (m.1 - m.2 : ℝ) = 3 * n := mul_right_cancel₀ p.ne' (by linarith)
      exact_mod_cast this
    simp only [E, z, norm_zero, zero_pow two_ne_zero, mul_zero, sub_zero]
    --> ⊢ 0 ≤ ∫ (θ : ℝ) in 0..π / 4, wt θ * (‖C g0 m θ‖ ^ 2 + ‖C g1 m θ‖ ^ 2 + ‖C g2 m θ‖ ^ 2)
    exact intervalIntegral.integral_nonneg (by positivity) fun θ hθ =>
      mul_nonneg (mul_nonneg (north hθ).1 (north hθ).2.2.le) (by positivity)
  have T := SE.sub (P1.mul_left (2 * γ * κ))
  --> T : HasSum (fun b => E b - 2 * γ * κ * ‖Co2 b fun s t => f (π / 4, s, t)‖ ^ 2) (((2 * π) ^ 2 * ∫ (θ : ℝ) in 0..π / 4, wt θ * ∫ (s : ℝ) (t : ℝ) in -π..π, ‖g0 (θ, s, t)‖ ^ 2 + ‖g1 (θ, s, t)‖ ^ 2 + ‖g2 (θ, s, t)‖ ^ 2 - Λ * ‖f (θ, s, t)‖ ^ 2) - 2 * γ * κ * ((2 * π) ^ 2 * ∫ (s : ℝ) (t : ℝ) in -π..π, ‖f (π / 4, s, t)‖ ^ 2))
  have := ((T.add ((Equiv.prodComm ℤ ℤ).hasSum_iff.2 T)).add (P2.mul_left γ)).nonneg fun m => by
    --> m : ℤ × ℤ
    --> ⊢ 0 ≤ E m - 2 * γ * κ * ‖Co2 m fun s t => f (π / 4, s, t)‖ ^ 2 + ((fun b => E b - 2 * γ * κ * ‖Co2 b fun s t => f (π / 4, s, t)‖ ^ 2) ∘ ⇑(Equiv.prodComm ℤ ℤ)) m + γ * ‖Co2 m fun s t => f (π / 4, s, t) + f (π / 4, t, s)‖ ^ 2
    rw [Co2_add (by fun_prop) (by fun_prop), Co2_swap (f := fun s t => f (π / 4, s, t)) (by fun_prop)]
    --> ⊢ 0 ≤ … + γ * ‖(Co2 m fun s t => f (π / 4, s, t)) + Co2 m.swap fun s t => f (π / 4, s, t)‖ ^ 2
    have psd := (hu m).1
    --> psd : ∀ (c : ℤ × ℤ → ℝ), 0 ≤ u m * (c m * c m) + u m.swap * (c m.swap * c m.swap) + γ * ((c m + c m.swap) * (c m + c m.swap))
    have a := mode m; have b := mode m.swap
    --> a : (u m + 2 * γ * κ) * ‖C f m (π / 4)‖ ^ 2 ≤ E m
    --> b : (u m.swap + 2 * γ * κ) * ‖C f m.swap (π / 4)‖ ^ 2 ≤ E m.swap
    have c := psd fun m => (C f m (π / 4)).re
    --> c : 0 ≤ u m * ((C f m (π / 4)).re * (C f m (π / 4)).re) + u m.swap * ((C f m.swap (π / 4)).re * (C f m.swap (π / 4)).re) + γ * (((C f m (π / 4)).re + (C f m.swap (π / 4)).re) * ((C f m (π / 4)).re + (C f m.swap (π / 4)).re))
    have e := psd fun m => (C f m (π / 4)).im
    --> e : 0 ≤ u m * ((C f m (π / 4)).im * (C f m (π / 4)).im) + u m.swap * ((C f m.swap (π / 4)).im * (C f m.swap (π / 4)).im) + γ * (((C f m (π / 4)).im + (C f m.swap (π / 4)).im) * ((C f m (π / 4)).im + (C f m.swap (π / 4)).im))
    simp only [Function.comp, Equiv.prodComm_apply, nsq, add_re, add_im, C] at a b c e ⊢
    --> c : 0 ≤ u m * ((Co2 m fun s t => f (π / 4, s, t)).re * (Co2 m fun s t => f (π / 4, s, t)).re) + u m.swap * ((Co2 m.swap fun s t => f (π / 4, s, t)).re * (Co2 m.swap fun s t => f (π / 4, s, t)).re) + γ * (((Co2 m fun s t => f (π / 4, s, t)).re + (Co2 m.swap fun s t => f (π / 4, s, t)).re) * ((Co2 m fun s t => f (π / 4, s, t)).re + (Co2 m.swap fun s t => f (π / 4, s, t)).re))
    --> e : 0 ≤ u m * ((Co2 m fun s t => f (π / 4, s, t)).im * (Co2 m fun s t => f (π / 4, s, t)).im) + u m.swap * ((Co2 m.swap fun s t => f (π / 4, s, t)).im * (Co2 m.swap fun s t => f (π / 4, s, t)).im) + γ * (((Co2 m fun s t => f (π / 4, s, t)).im + (Co2 m.swap fun s t => f (π / 4, s, t)).im) * ((Co2 m fun s t => f (π / 4, s, t)).im + (Co2 m.swap fun s t => f (π / 4, s, t)).im))
    --> a : (u m + 2 * γ * κ) * ((Co2 m fun s t => f (π / 4, s, t)).re * (Co2 m fun s t => f (π / 4, s, t)).re + (Co2 m fun s t => f (π / 4, s, t)).im * (Co2 m fun s t => f (π / 4, s, t)).im) ≤ E m
    --> b : (u m.swap + 2 * γ * κ) * ((Co2 m.swap fun s t => f (π / 4, s, t)).re * (Co2 m.swap fun s t => f (π / 4, s, t)).re + (Co2 m.swap fun s t => f (π / 4, s, t)).im * (Co2 m.swap fun s t => f (π / 4, s, t)).im) ≤ E m.swap
    --> ⊢ (long)
    linarith
  refine nonneg_of_mul_nonneg_right ?_ (show 0 < (2 * π) ^ 2 by positivity)
  --> ⊢ 0 ≤ (2 * π) ^ 2 * …
  linarith [mul_le_mul_of_nonneg_left P3 (show 0 ≤ γ * (2 * π) ^ 2 by positivity)]

end Anyon
end

/-! ## At most one level on the sphere lies below `Λ` -/
noncomputable section
namespace Anyon
open Complex ComplexConjugate Filter Topology Set
open scoped ContDiff Real

variable {α : ℝ} {φ : V → ℂ}
lemma Dc_lin (α : ℝ) (φ : V → ℂ) (x : V) : ∃ D : V →ₗ[ℝ] ℂ, ∀ v, Dc α φ x v = D v := by
  refine ⟨⟨⟨Dc α φ x, fun v w => ?_⟩, fun t v => ?_⟩, fun _ => rfl⟩
  --> v w : V  ⊢ Dc α φ x (v + w) = Dc α φ x v + Dc α φ x w
  · have : Ag x (v + w) = Ag x v + Ag x w := by unfold Ag; rw [← add_im]; congr 1; simp; /-> ⊢ 3 * (x.1 ^ 2 * (v.1 + w.1) - x.2 ^ 2 * (v.2 + w.2)) / Del x = 3 * (x.1 ^ 2 * v.1 - x.2 ^ 2 * v.2) / Del x + 3 * (x.1 ^ 2 * w.1 - x.2 ^ 2 * w.2) / Del x -/ ring
    simp [Dc, this]; /-> ⊢ (fderiv ℝ φ x) v + (fderiv ℝ φ x) w + I * (↑α * (↑(Ag x v) + ↑(Ag x w))) * φ x = (fderiv ℝ φ x) v + I * (↑α * ↑(Ag x v)) * φ x + ((fderiv ℝ φ x) w + I * (↑α * ↑(Ag x w)) * φ x) -/ ring
  --> t : ℝ;  v : V
  --> ⊢ { toFun := Dc α φ x, map_add' := ⋯ }.toFun (t • v) = (RingHom.id ℝ) t • { toFun := Dc α φ x, map_add' := ⋯ }.toFun v
  · have : Ag x (t • v) = t * Ag x v := by unfold Ag; rw [← im_ofReal_mul]; congr 1; simp; /-> ⊢ 3 * (x.1 ^ 2 * (↑t * v.1) - x.2 ^ 2 * (↑t * v.2)) / Del x = ↑t * (3 * (x.1 ^ 2 * v.1 - x.2 ^ 2 * v.2) / Del x) -/ ring
    simp [Dc, this]; /-> ⊢ I * (↑α * (↑t * ↑(Ag x v))) * φ x = ↑t * (I * (↑α * ↑(Ag x v)) * φ x) -/ ring
lemma lin_expand (D : V →ₗ[ℝ] ℂ) : ∃ a b c d : ℂ, ∀ v, D v = v.1.re * a + v.1.im * b + v.2.re * c + v.2.im * d := by
  refine ⟨D (1, 0), D (I, 0), D (0, 1), D (0, I), fun v => ?_⟩
  --> v : V  ⊢ D v = ↑v.1.re * D (1, 0) + ↑v.1.im * D (I, 0) + ↑v.2.re * D (0, 1) + ↑v.2.im * D (0, I)
  simp only [← real_smul, ← map_smul, ← map_add]; congr 1; /-> ⊢ v = v.1.re • (1, 0) + v.1.im • (I, 0) + v.2.re • (0, 1) + v.2.im • (0, I) -/ ext <;> simp
/-- The square of a gradient is a radial part and an angular part. -/
lemma frame (D : V →ₗ[ℝ] ℂ) (x : V) : ∑ k, ‖D (Y k x)‖ ^ 2 =
    R2 x * (‖D (1, 0)‖ ^ 2 + ‖D (I, 0)‖ ^ 2 + ‖D (0, 1)‖ ^ 2 + ‖D (0, I)‖ ^ 2) - ‖D x‖ ^ 2 := by
  obtain ⟨a, b, c, d, h⟩ := lin_expand D
  --> a b c d : ℂ;  h : ∀ (v : V), D v = ↑v.1.re * a + ↑v.1.im * b + ↑v.2.re * c + ↑v.2.im * d
  simp only [h, R2, nsq, Fin.sum_univ_three]; simp [Y, Yv]; ring
lemma kinS_pt (α : ℝ) (φ : V → ℂ) (θ s t : ℝ) : kinS α φ (pt θ s t) =
    ‖Dc α φ (pt θ s t) (eθ θ s t)‖ ^ 2 + ‖Dc α φ (pt θ s t) (es s)‖ ^ 2 + ‖Dc α φ (pt θ s t) (et t)‖ ^ 2 := by
  obtain ⟨D, hD⟩ := Dc_lin α φ (pt θ s t)
  --> D : V →ₗ[ℝ] ℂ;  hD : ∀ (v : V), Dc α φ (pt θ s t) v = D v
  have r (θ : ℝ) (v w v' w' : V) (h1 : v' = Real.cos θ • v + Real.sin θ • w) (h2 : w' = (-Real.sin θ) • v + Real.cos θ • w) :
      ‖D v'‖ ^ 2 + ‖D w'‖ ^ 2 = ‖D v‖ ^ 2 + ‖D w‖ ^ 2 := by
    rw [← one_mul (‖D v‖ ^ 2 + _), ← Real.sin_sq_add_cos_sq θ]
    --> ⊢ ‖D v'‖ ^ 2 + ‖D w'‖ ^ 2 = (Real.sin θ ^ 2 + Real.cos θ ^ 2) * (‖D v‖ ^ 2 + ‖D w‖ ^ 2)
    simp only [h1, h2, map_add, map_smul, nsq, add_re, add_im, smul_re, smul_im, smul_eq_mul]; ring
  simp only [kinS, hD, frame, R2_pt]
  --> ⊢ 1 * (‖D (1, 0)‖ ^ 2 + ‖D (I, 0)‖ ^ 2 + ‖D (0, 1)‖ ^ 2 + ‖D (0, I)‖ ^ 2) - ‖D (pt θ s t)‖ ^ 2 = ‖D (eθ θ s t)‖ ^ 2 + ‖D (es s)‖ ^ 2 + ‖D (et t)‖ ^ 2
  have a := r θ (cis s, 0) (0, cis t) (pt θ s t) (eθ θ s t) (by simp [pt]) (by simp [eθ])
  --> a : ‖D (pt θ s t)‖ ^ 2 + ‖D (eθ θ s t)‖ ^ 2 = ‖D (cis s, 0)‖ ^ 2 + ‖D (0, cis t)‖ ^ 2
  have b := r s (1, 0) (I, 0) (cis s, 0) (es s) (by simp [cis, exp_mul_I]) (by simp [es, Complex.ext_iff, -ofReal_cos, -ofReal_sin])
  --> b : ‖D (cis s, 0)‖ ^ 2 + ‖D (es s)‖ ^ 2 = ‖D (1, 0)‖ ^ 2 + ‖D (I, 0)‖ ^ 2
  have c := r t (0, 1) (0, I) (0, cis t) (et t) (by simp [cis, exp_mul_I]) (by simp [et, Complex.ext_iff, -ofReal_cos, -ofReal_sin])
  --> c : ‖D (0, cis t)‖ ^ 2 + ‖D (et t)‖ ^ 2 = ‖D (0, 1)‖ ^ 2 + ‖D (0, I)‖ ^ 2
  linarith

def beta (x : V) : ℝ := (Complex.log (1 - (x.2 / x.1) ^ 3)).im
lemma re_disc {w : ℂ} (h : ‖w‖ ≤ 1) : 0 ≤ (1 - w ^ 3).re := by
  have := (re_le_norm (w ^ 3)).trans (by rw [norm_pow]; exact pow_le_one₀ (norm_nonneg _) h : ‖w ^ 3‖ ≤ 1)
  --> this : (w ^ 3).re ≤ 1
  simpa
lemma sd_beta {θ : ℝ} (hθ : θ ∈ Icc 0 (π / 4)) (s t : ℝ) (hd : Del (pt θ s t) ≠ 0) :
    SD beta (pt θ s t) fun v => Ag (pt θ s t) v - (3 * v.1 / (pt θ s t).1).im := by
  obtain ⟨s0, s1, c0⟩ := north hθ
  --> s0 : 0 ≤ Real.sin θ;  s1 : Real.sin θ ^ 2 ≤ 1 / 2;  c0 : 0 < Real.cos θ
  obtain ⟨n1, n2⟩ := norm_pt hθ.1 (by linarith [hθ.2, hθ.1]) s t
  --> n1 : ‖(pt θ s t).1‖ = Real.cos θ;  n2 : ‖(pt θ s t).2‖ = Real.sin θ
  generalize pt θ s t = x at *
  --> x : V;  hd : Del x ≠ 0;  n1 : ‖x.1‖ = Real.cos θ;  n2 : ‖x.2‖ = Real.sin θ
  --> ⊢ SD beta x fun v => Ag x v - (3 * v.1 / x.1).im
  have h1 : x.1 ≠ 0 := norm_pos_iff.1 (n1 ▸ c0)
  have h2 := re_disc (w := x.2 / x.1) (by rw [norm_div, n1, n2, div_le_one c0]; /-> ⊢ Real.sin θ ≤ Real.cos θ -/ nlinarith [Real.sin_sq_add_cos_sq θ])
  --> h2 : 0 ≤ (1 - (x.2 / x.1) ^ 3).re
  have e : 1 - (x.2 / x.1) ^ 3 = Del x / x.1 ^ 3 := by unfold Del; /-> ⊢ 1 - (x.2 / x.1) ^ 3 = (x.1 ^ 3 - x.2 ^ 3) / x.1 ^ 3 -/ field_simp
  have h3 : 1 - (x.2 / x.1) ^ 3 ≠ 0 := by simp [e, hd, h1]
  refine (((SD.const 1).sub ((SD.snd.div SD.fst h1).pow 3)).clog ?_).im.to fun v => ?_
  --> ⊢ 1 - (x.2 / x.1) ^ 3 ∈ slitPlane
  · rw [mem_slitPlane_iff]; by_contra! h; /-> h : (1 - (x.2 / x.1) ^ 3).re ≤ 0 ∧ (1 - (x.2 / x.1) ^ 3).im = 0  ⊢ False -/ exact h3 (Complex.ext (le_antisymm h.1 h2) h.2)
  --> v : ℂ × ℂ
  --> ⊢ ((1 - (x.2 / x.1) ^ 3)⁻¹ * (0 - ↑3 * (x.2 / x.1) ^ (3 - 1) * (v.2 / x.1 - x.2 * v.1 / x.1 ^ 2))).im = Ag x v - (3 * v.1 / x.1).im
  · rw [Ag, ← sub_im, e]; congr 1; norm_num; field_simp; unfold Del; /-> ⊢ -(x.2 ^ 2 * (x.1 * v.2 - x.2 * v.1)) = x.1 * (x.1 ^ 2 * v.1 - x.2 ^ 2 * v.2) - (x.1 ^ 3 - x.2 ^ 3) * v.1 -/ ring

def clamp (θ : ℝ) : ℝ := max 0 (min θ (π / 4))
@[fun_prop] lemma cont_clamp : Continuous clamp := by unfold clamp; /-> ⊢ Continuous fun θ => max 0 (min θ (π / 4)) -/ fun_prop
lemma clamp_mem (θ : ℝ) : clamp θ ∈ Icc 0 (π / 4) := ⟨le_max_left _ _, max_le (by positivity) (min_le_right _ _)⟩
lemma clamp_eq {θ : ℝ} (h : θ ∈ Icc 0 (π / 4)) : clamp θ = θ := by rw [clamp, min_eq_left h.2, max_eq_right h.1]
def ptc (p : P3) : V := pt (clamp p.1) p.2.1 p.2.2
def ph (α : ℝ) (p : P3) : ℂ := cis p.2.1 ^ 3 * cis (α * beta (ptc p))
lemma cis_neg (s : ℝ) : cis (-s) = conj (cis s) := by apply Complex.ext <;> simp
lemma pt_swap (θ s t : ℝ) : pt (π / 2 - θ) t s = ((pt θ s t).2, (pt θ s t).1) := by
  simp only [pt, Real.cos_pi_div_two_sub, Real.sin_pi_div_two_sub]

lemma Test.hemi (h : Test φ) {κ : ℝ} (hκ : ((1 - α) * 1.575) ^ 2 ≤ κ) :
    Hemi (3 - 3 * α) κ (fun p => ph α p * φ (ptc p)) (fun p => ph α p * Dc α φ (ptc p) (eθ p.1 p.2.1 p.2.2))
      (fun p => ph α p * Dc α φ (ptc p) (es p.2.1)) (fun p => ph α p * Dc α φ (ptc p) (et p.2.2)) := by
  have cp : Continuous ptc := by unfold ptc pt; /-> ⊢ Continuous fun p => (↑(Real.cos (clamp p.1)) * cis p.2.1, ↑(Real.sin (clamp p.1)) * cis p.2.2) -/ fun_prop
  have van {θ s t} (hd) := h.van (pt θ s t) (by simp [R2_pt]) hd
  --> van : ∀ {θ s t : ℝ}, Del (pt θ s t) = 0 → φ =ᶠ[𝓝 (pt θ s t)] 0
  have c {F : P3 → ℂ} (hc : ∀ p, Del (ptc p) ≠ 0 → ContinuousAt F p) (hz : ∀ p, φ (ptc p) = 0 → fderiv ℝ φ (ptc p) = 0 → F p = 0) :
      Continuous fun p => ph α p * F p := by
    refine continuous_iff_continuousAt.2 fun p => ?_
    --> p : P3  ⊢ ContinuousAt (fun p => ph α p * F p) p
    by_cases hd : Del (ptc p) = 0
    --> hd : Del (ptc p) = 0
    · exact Filter.EventuallyEq.continuousAt (y := 0) (((cp.tendsto p).eventually (zero_near (van hd))).mono
        fun y hy => by simp [hz y hy.1 hy.2])
    --> hd : ¬Del (ptc p) = 0
    · have := (sd_beta (clamp_mem p.1) p.2.1 p.2.2 hd).sm.continuousAt.comp (f := ptc) cp.continuousAt
      --> this : ContinuousAt (beta ∘ ptc) p
      exact (ContinuousAt.mul (by fun_prop) (cont_cis.continuousAt.comp (continuousAt_const.mul this))).mul (hc p hd)
  have cφ (p) (hd : Del (ptc p) ≠ 0) := (h.sm _ hd).continuousAt.comp cp.continuousAt
  --> cφ : ∀ (p : P3), Del (ptc p) ≠ 0 → ContinuousAt (φ ∘ ptc) p
  have cD {v : P3 → V} (hv : Continuous v) : Continuous fun p => ph α p * Dc α φ (ptc p) (v p) := by
    refine c (fun p hd => ?_) fun p a b => by simp [Dc, a, b]
    --> p : P3;  hd : Del (ptc p) ≠ 0  ⊢ ContinuousAt (fun p => Dc α φ (ptc p) (v p)) p
    refine (((smooth_fderiv (h.sm _ hd)).continuousAt.comp cp.continuousAt).clm_apply hv.continuousAt).add (ContinuousAt.mul ?_ (cφ p hd))
    --> ⊢ ContinuousAt (fun p => I * ↑(α * Ag (ptc p) (v p))) p
    unfold Ag; /-> ⊢ ContinuousAt (fun p => I * ↑(α * (3 * ((ptc p).1 ^ 2 * (v p).1 - (ptc p).2 ^ 2 * (v p).2) / Del (ptc p)).im)) p -/ fun_prop (disch := assumption)
  have sd {θ} (hθ : θ ∈ Icc 0 (π / 4)) (s t) : SD (fun x => cis (α * beta x) * φ x) (pt θ s t) fun v =>
      cis (α * beta (pt θ s t)) * (Dc α φ (pt θ s t) v - I * α * (3 * v.1 / (pt θ s t).1).im * φ (pt θ s t)) := by
    by_cases hd : Del (pt θ s t) = 0
    --> hd : Del (pt θ s t) = 0
    · exact ((SD.const 0).congr ((van hd).mono fun y hy => by simp [hy])).to fun v => by
        --> v : V
        --> ⊢ 0 = cis (α * beta (pt θ s t)) * (Dc α φ (pt θ s t) v - I * ↑α * ↑(3 * v.1 / (pt θ s t).1).im * φ (pt θ s t))
        simp [Dc, (zero_near (van hd)).self_of_nhds]
    --> hd : ¬Del (pt θ s t) = 0
    · refine ((((SD.const α).mul (sd_beta hθ s t hd)).coe.mul (SD.const I)).exp.mul (SD.of (h.sm _ hd))).to fun v => ?_
      --> v : V
      --> ⊢ cexp (↑(α * beta (pt θ s t)) * I) * (↑(0 * beta (pt θ s t) + α * (Ag (pt θ s t) v - (3 * v.1 / (pt θ s t).1).im)) * I + ↑(α * beta (pt θ s t)) * 0) * φ (pt θ s t) + cexp (↑(α * beta (pt θ s t)) * I) * (fderiv ℝ φ (pt θ s t)) v = …
      simp only [Dc, cis]; push_cast; /-> ⊢ cexp (↑α * ↑(beta (pt θ s t)) * I) * ((0 * ↑(beta (pt θ s t)) + ↑α * (↑(Ag (pt θ s t) v) - ↑(3 * v.1 / (pt θ s t).1).im)) * I + ↑α * ↑(beta (pt θ s t)) * 0) * φ (pt θ s t) + cexp (↑α * ↑(beta (pt θ s t)) * I) * (fderiv ℝ φ (pt θ s t)) v = cexp (↑α * ↑(beta (pt θ s t)) * I) * ((fderiv ℝ φ (pt θ s t)) v + I * (↑α * ↑(Ag (pt θ s t) v)) * φ (pt θ s t) - …) -/ ring
  have sc (x v) (r : ℝ) : Dc α φ x (r • v) = r * Dc α φ x v := by
    obtain ⟨D, hD⟩ := Dc_lin α φ x; /-> D : V →ₗ[ℝ] ℂ;  hD : ∀ (v : V), Dc α φ x v = D v -/ simp [hD]
  refine ⟨c cφ fun p a _ => a, cD (by unfold eθ; fun_prop), cD (by unfold es; fun_prop), cD (by unfold et; /-> ⊢ Continuous fun p => (0, I * cis p.2.2) -/ fun_prop),
    fun θ hθ s t => ?_, fun θ hθ s t => ?_, fun θ hθ s t => ?_, fun θ s t => ?_, fun θ s t => ?_, fun θ s t => ?_, fun s t => ?_⟩
  --> θ : ℝ;  hθ : θ ∈ Ioo 0 (π / 4);  s t : ℝ
  --> ⊢ HasDerivAt (fun θ => ph α (θ, s, t) * φ (ptc (θ, s, t))) (ph α (θ, s, t) * Dc α φ (ptc (θ, s, t)) (eθ (θ, s, t).1 (θ, s, t).2.1 (θ, s, t).2.2)) θ
  · have hc := Ioo_subset_Icc_self hθ
    --> hc : θ ∈ Icc 0 (π / 4)
    refine ((((sd hc s t).has.comp_hasDerivAt θ (has_θ θ s t)).const_mul (cis s ^ 3)).congr_of_eventuallyEq ?_).congr_deriv ?_
    --> ⊢ … =ᶠ[𝓝 θ] fun y => cis s ^ 3 * ((fun x => cis (α * beta x) * φ x) ∘ fun θ => pt θ s t) y
    · filter_upwards [Icc_mem_nhds hθ.1 hθ.2] with y hy
      --> y : ℝ;  hy : y ∈ Icc 0 (π / 4)
      --> ⊢ ph α (y, s, t) * φ (ptc (y, s, t)) = cis s ^ 3 * ((fun x => cis (α * beta x) * φ x) ∘ fun θ => pt θ s t) y
      simp [ph, ptc, clamp_eq hy, mul_assoc]
    --> ⊢ cis s ^ 3 * (fderiv ℝ (fun x => cis (α * beta x) * φ x) (pt θ s t)) (eθ θ s t) = ph α (θ, s, t) * …
    · have : 3 * (eθ θ s t).1 / (pt θ s t).1 = (3 * -Real.sin θ / Real.cos θ : ℝ) := by
        simp only [eθ, pt, ← mul_assoc, mul_div_mul_right _ _ (cis_ne s)]; /-> ⊢ 3 * ↑(-Real.sin θ) / ↑(Real.cos θ) = ↑(3 * -Real.sin θ / Real.cos θ) -/ simp
      rw [(sd hc s t).eq, this, ofReal_im]; /-> ⊢ cis s ^ 3 * (cis (α * beta (pt θ s t)) * (Dc α φ (pt θ s t) (eθ θ s t) - I * ↑α * ↑0 * φ (pt θ s t))) = … -/ simp [ph, ptc, clamp_eq hc, mul_assoc]
  --> θ : ℝ;  hθ : θ ∈ Icc 0 (π / 4);  s t : ℝ
  --> ⊢ HasDerivAt (fun s => ph α (θ, s, t) * φ (ptc (θ, s, t))) (↑(Real.cos θ) * (ph α (θ, s, t) * Dc α φ (ptc (θ, s, t)) (es (θ, s, t).2.1)) + I * ↑(3 - 3 * α) * (ph α (θ, s, t) * φ (ptc (θ, s, t)))) s
  · simp only [ph, ptc, clamp_eq hθ, mul_assoc]
    --> ⊢ HasDerivAt (fun s => cis s ^ 3 * (cis (α * beta (pt θ s t)) * φ (pt θ s t))) (↑(Real.cos θ) * (cis s ^ 3 * (cis (α * beta (pt θ s t)) * Dc α φ (pt θ s t) (es s))) + I * (↑(3 - 3 * α) * (cis s ^ 3 * (cis (α * beta (pt θ s t)) * φ (pt θ s t))))) s
    refine (((has_cis s).fun_pow 3).fun_mul ((sd hθ s t).has.comp_hasDerivAt s (has_s θ s t))).congr_deriv ?_
    --> ⊢ ↑3 * cis s ^ (3 - 1) * (I * cis s) * ((fun x => cis (α * beta x) * φ x) ∘ fun s => pt θ s t) s + cis s ^ 3 * (fderiv ℝ (fun x => cis (α * beta x) * φ x) (pt θ s t)) (Real.cos θ • es s) = … + …
    have : 3 * (Real.cos θ • es s).1 / (pt θ s t).1 = 3 * I := by
      have := cis_ne s; have := ofReal_ne_zero.2 (north hθ).2.2.ne'
      --> this✝ : cis s ≠ 0;  this : ↑(Real.cos θ) ≠ 0
      simp only [es, pt, Prod.smul_mk, real_smul]; /-> ⊢ 3 * (↑(Real.cos θ) * (I * cis s)) / (↑(Real.cos θ) * cis s) = 3 * I -/ field_simp
    rw [(sd hθ s t).eq, this, sc]; simp; /-> ⊢ 3 * cis s ^ 2 * (I * cis s) * … + cis s ^ 3 * (cis (α * beta (pt θ s t)) * (cos ↑θ * Dc α φ (pt θ s t) (es s) - I * ↑α * 3 * φ (pt θ s t))) = cos ↑θ * (cis s ^ 3 * (cis (α * beta (pt θ s t)) * Dc α φ (pt θ s t) (es s))) + I * ((3 - 3 * ↑α) * (cis s ^ 3 * (cis (α * beta (pt θ s t)) * φ (pt θ s t)))) -/ ring
  --> θ : ℝ;  hθ : θ ∈ Icc 0 (π / 4);  s t : ℝ
  --> ⊢ HasDerivAt (fun t => ph α (θ, s, t) * φ (ptc (θ, s, t))) (↑(Real.sin θ) * (ph α (θ, s, t) * Dc α φ (ptc (θ, s, t)) (et (θ, s, t).2.2))) t
  · simp only [ph, ptc, clamp_eq hθ, mul_assoc]
    --> ⊢ HasDerivAt (fun t => cis s ^ 3 * (cis (α * beta (pt θ s t)) * φ (pt θ s t))) (↑(Real.sin θ) * (cis s ^ 3 * (cis (α * beta (pt θ s t)) * Dc α φ (pt θ s t) (et t)))) t
    refine (((sd hθ s t).has.comp_hasDerivAt t (has_t θ s t)).const_mul (cis s ^ 3)).congr_deriv ?_
    --> ⊢ cis s ^ 3 * (fderiv ℝ (fun x => cis (α * beta x) * φ x) (pt θ s t)) (Real.sin θ • et t) = ↑(Real.sin θ) * …
    rw [(sd hθ s t).eq, sc]; simp [et]; /-> ⊢ cis s ^ 3 * (cis (α * beta (pt θ s t)) * (sin ↑θ * Dc α φ (pt θ s t) (0, I * cis t))) = sin ↑θ * (cis s ^ 3 * (cis (α * beta (pt θ s t)) * Dc α φ (pt θ s t) (0, I * cis t))) -/ ring
  --> θ s t : ℝ  ⊢ ph α (θ, s + 2 * π, t) * φ (ptc (θ, s + 2 * π, t)) = ph α (θ, s, t) * φ (ptc (θ, s, t))
  · simp only [ph, ptc, pt, cis_per]
  --> θ s t : ℝ  ⊢ ph α (θ, s, t + 2 * π) * φ (ptc (θ, s, t + 2 * π)) = ph α (θ, s, t) * φ (ptc (θ, s, t))
  · simp only [ph, ptc, pt, cis_per]
  --> θ s t : ℝ
  --> ⊢ ph α (θ, s + 2 * π / 3, t + -(2 * π / 3)) * φ (ptc (θ, s + 2 * π / 3, t + -(2 * π / 3))) = ph α (θ, s, t) * φ (ptc (θ, s, t))
  · have o : cis (2 * π / 3) = om := by
      rw [show 2 * π / 3 = π - π / 3 by ring]; /-> ⊢ cis (π - π / 3) = om -/ apply Complex.ext <;> norm_num [om]
    have : ptc (θ, s + 2 * π / 3, t + -(2 * π / 3)) = Anyon.rot (ptc (θ, s, t)) := by
      simp only [ptc, pt, cis_add, cis_neg, o, Anyon.rot]; /-> ⊢ (↑(Real.cos (clamp θ)) * (cis s * om), ↑(Real.sin (clamp θ)) * (cis t * (starRingEnd ℂ) om)) = (om * (↑(Real.cos (clamp θ)) * cis s), (starRingEnd ℂ) om * (↑(Real.sin (clamp θ)) * cis t)) -/ congr 1 <;> ring
    simp only [ph, this, h.rot]
    --> ⊢ cis (s + 2 * π / 3) ^ 3 * cis (α * beta (Anyon.rot (ptc (θ, s, t)))) * φ (ptc (θ, s, t)) = cis s ^ 3 * cis (α * beta (ptc (θ, s, t))) * φ (ptc (θ, s, t))
    simp only [beta, Anyon.rot, cis_add, o, div_pow, mul_pow, ← map_pow, om_cube, map_one, one_mul, mul_one]
  --> s t : ℝ
  --> ⊢ ‖ph α (π / 4, s, t) * φ (ptc (π / 4, s, t)) + ph α (π / 4, t, s) * φ (ptc (π / 4, t, s))‖ ^ 2 ≤ 4 * κ * ‖ph α (π / 4, s, t) * φ (ptc (π / 4, s, t))‖ ^ 2
  · have sw := pt_swap (π / 4) s t
    --> sw : pt (π / 2 - π / 4) t s = ((pt (π / 4) s t).2, (pt (π / 4) s t).1)
    rw [show π / 2 - π / 4 = π / 4 by ring] at sw
    --> sw : pt (π / 4) t s = ((pt (π / 4) s t).2, (pt (π / 4) s t).1)
    have e1 : φ (pt (π / 4) t s) = φ (pt (π / 4) s t) := by rw [sw, h.swap]
    have e2 (s t) : beta (pt (π / 4) s t) = arg (1 - (cis t / cis s) ^ 3) := by
      simp only [beta, pt, log_im, Real.cos_pi_div_four, Real.sin_pi_div_four]; /-> ⊢ (1 - (↑(√2 / 2) * cis t / (↑(√2 / 2) * cis s)) ^ 3).arg = (1 - (cis t / cis s) ^ 3).arg -/ rw [mul_div_mul_left _ _ (by simp)]
    simp only [ph, ptc, clamp_eq (θ := π / 4) ⟨by positivity, le_rfl⟩, e1, e2]
    --> ⊢ ‖cis s ^ 3 * cis (α * (1 - (cis t / cis s) ^ 3).arg) * φ (pt (π / 4) s t) + cis t ^ 3 * cis (α * (1 - (cis s / cis t) ^ 3).arg) * φ (pt (π / 4) s t)‖ ^ 2 ≤ 4 * κ * ‖cis s ^ 3 * cis (α * (1 - (cis t / cis s) ^ 3).arg) * φ (pt (π / 4) s t)‖ ^ 2
    have n1 := cis_ne s; have n2 := cis_ne t
    --> n1 : cis s ≠ 0;  n2 : cis t ≠ 0
    by_cases z : 1 - (cis t / cis s) ^ 3 = 0
    --> z : 1 - (cis t / cis s) ^ 3 = 0
    · have : cis s ^ 3 = cis t ^ 3 := by field_simp at z; /-> z : cis s ^ 3 - cis t ^ 3 = cis s ^ 3 * 0 -/ linear_combination z
      simp [(van (θ := π / 4) (s := s) (t := t) (by simp [Del, pt, mul_pow, this])).self_of_nhds]
    --> z : ¬1 - (cis t / cis s) ^ 3 = 0
    have c1 (s : ℝ) : conj (cis s) = (cis s)⁻¹ := (inv_eq_conj (norm_cis s)).symm
    have e3 : 1 - (cis s / cis t) ^ 3 = conj (1 - (cis t / cis s) ^ 3) := by simp [c1]; /-> ⊢ (cis s / cis t) ^ 3 = ((cis t)⁻¹ * cis s) ^ 3 -/ field_simp
    have e4 : cis t ^ 3 * conj (1 - (cis t / cis s) ^ 3) = -cis s ^ 3 * (1 - (cis t / cis s) ^ 3) := by rw [← e3]; field_simp; /-> ⊢ cis t ^ 3 - cis s ^ 3 = -(cis s ^ 3 - cis t ^ 3) -/ ring
    have b := abs_arg_le_pi_div_two_iff.2 (re_disc (w := cis t / cis s) (by simp))
    --> b : |(1 - (cis t / cis s) ^ 3).arg| ≤ π / 2
    rw [e3]; generalize 1 - (cis t / cis s) ^ 3 = w at *
    --> w : ℂ;  z : ¬w = 0;  e3 : 1 - (cis s / cis t) ^ 3 = (starRingEnd ℂ) w
    --> e4 : cis t ^ 3 * (starRingEnd ℂ) w = -cis s ^ 3 * w;  b : |w.arg| ≤ π / 2
    --> ⊢ ‖cis s ^ 3 * cis (α * w.arg) * φ (pt (π / 4) s t) + cis t ^ 3 * cis (α * ((starRingEnd ℂ) w).arg) * φ (pt (π / 4) s t)‖ ^ 2 ≤ 4 * κ * ‖cis s ^ 3 * cis (α * w.arg) * φ (pt (π / 4) s t)‖ ^ 2
    rw [arg_conj, if_neg (by intro h; /-> h : w.arg = π  ⊢ False -/ linarith [le_abs_self w.arg, Real.pi_pos])]
    --> ⊢ ‖… + cis t ^ 3 * cis (α * -w.arg) * φ (pt (π / 4) s t)‖ ^ 2 ≤ …
    have e5 : w = ‖w‖ * cis w.arg := (norm_mul_exp_arg_mul_I w).symm
    have n3 : (‖w‖ : ℂ) ≠ 0 := by simpa
    generalize w.arg = β at *
    --> β : ℝ;  b : |β| ≤ π / 2;  e5 : w = ↑‖w‖ * cis β
    --> ⊢ ‖cis s ^ 3 * cis (α * β) * φ (pt (π / 4) s t) + cis t ^ 3 * cis (α * -β) * φ (pt (π / 4) s t)‖ ^ 2 ≤ 4 * κ * ‖cis s ^ 3 * cis (α * β) * φ (pt (π / 4) s t)‖ ^ 2
    have n4 := cis_ne β
    --> n4 : cis β ≠ 0
    have e6 : cis t ^ 3 = -cis s ^ 3 * (cis β * cis β) := by
      rw [e5, map_mul, c1, conj_ofReal] at e4; field_simp at e4; /-> e4 : cis t ^ 3 = -(cis β ^ 2 * cis s ^ 3) -/ linear_combination e4
    have e7 : cis β * cis β * cis (α * -β) = cis (α * β) * cis (2 * (1 - α) * β) := by simp only [← cis_add]; congr 1; /-> ⊢ β + β + α * -β = α * β + 2 * (1 - α) * β -/ ring
    have e8 : cis s ^ 3 * cis (α * β) + cis t ^ 3 * cis (α * -β) = -cis s ^ 3 * cis (α * β) * (cis (2 * (1 - α) * β) - 1) := by
      rw [e6]; /-> ⊢ cis s ^ 3 * cis (α * β) + -cis s ^ 3 * (cis β * cis β) * cis (α * -β) = … -/ linear_combination -cis s ^ 3 * e7
    rw [← add_mul, e8]; simp only [norm_mul, norm_neg, norm_pow, norm_cis, one_pow, one_mul, mul_pow]
    --> ⊢ ‖cis (2 * (1 - α) * β) - 1‖ ^ 2 * ‖φ (pt (π / 4) s t)‖ ^ 2 ≤ 4 * κ * ‖φ (pt (π / 4) s t)‖ ^ 2
    gcongr
    --> ⊢ ‖cis (2 * (1 - α) * β) - 1‖ ^ 2 ≤ 4 * κ
    rw [cis, mul_comm _ I]; grw [Real.norm_exp_I_mul_ofReal_sub_one_le, ← hκ]
    --> ⊢ ‖2 * (1 - α) * β‖ ^ 2 ≤ 4 * ((1 - α) * 1.575) ^ 2
    rw [norm_mul, mul_pow, Real.norm_eq_abs, sq_abs, Real.norm_eq_abs]; grw [b, Real.pi_lt_d2]; /-> ⊢ (2 * (1 - α)) ^ 2 * (3.15 / 2) ^ 2 ≤ 4 * ((1 - α) * 1.575) ^ 2 -/ linarith

lemma Test.kinS_swap (h : Test φ) {x : V} (hx : R2 x = 1) : kinS α φ (x.2, x.1) = kinS α φ x := by
  have s := (SD.of (h.smooth (x := (x.2, x.1)) (by unfold R2 at *; rw [add_comm, hx]; simp))).comp (f := fun x : V => (x.2, x.1))
    (SD.lin (x := x) ((ContinuousLinearMap.snd ℝ ℂ ℂ).prod (.fst ℝ ℂ ℂ)))
  --> s : SD (fun x => φ (x.2, x.1)) x fun v => (fderiv ℝ φ (x.2, x.1)) (((ContinuousLinearMap.snd ℝ ℂ ℂ).prod (ContinuousLinearMap.fst ℝ ℂ ℂ)) v)
  simp only [ContinuousLinearMap.prod_apply, ContinuousLinearMap.coe_snd', ContinuousLinearMap.coe_fst', h.swap] at s
  --> s : SD (fun x => φ x) x fun v => (fderiv ℝ φ (x.2, x.1)) (v.2, v.1)
  have e (v : V) : Dc α φ (x.2, x.1) v = Dc α φ x (v.2, v.1) := by
    simp only [Dc, s.eq, h.swap, Ag, Del]; congr 6; rw [← neg_div_neg_eq]; /-> ⊢ -(3 * (x.2 ^ 2 * v.1 - x.1 ^ 2 * v.2)) / -(x.2 ^ 3 - x.1 ^ 3) = 3 * (x.1 ^ 2 * v.2 - x.2 ^ 2 * v.1) / (x.1 ^ 3 - x.2 ^ 3) -/ congr 1 <;> ring
  obtain ⟨D, hD⟩ := Dc_lin α φ x
  --> D : V →ₗ[ℝ] ℂ;  hD : ∀ (v : V), Dc α φ x v = D v
  obtain ⟨D', hD'⟩ := Dc_lin α φ (x.2, x.1)
  --> D' : V →ₗ[ℝ] ℂ;  hD' : ∀ (v : V), Dc α φ (x.2, x.1) v = D' v
  simp only [kinS, hD, hD', frame]
  --> ⊢ R2 (x.2, x.1) * (‖D' (1, 0)‖ ^ 2 + ‖D' (I, 0)‖ ^ 2 + ‖D' (0, 1)‖ ^ 2 + ‖D' (0, I)‖ ^ 2) - ‖D' (x.2, x.1)‖ ^ 2 = R2 x * (‖D (1, 0)‖ ^ 2 + ‖D (I, 0)‖ ^ 2 + ‖D (0, 1)‖ ^ 2 + ‖D (0, I)‖ ^ 2) - ‖D x‖ ^ 2
  simp only [← hD, ← hD', e, R2]; /-> ⊢ (‖x.2‖ ^ 2 + ‖x.1‖ ^ 2) * (‖Dc α φ x (0, 1)‖ ^ 2 + ‖Dc α φ x (0, I)‖ ^ 2 + ‖Dc α φ x (1, 0)‖ ^ 2 + ‖Dc α φ x (I, 0)‖ ^ 2) - ‖Dc α φ x (x.1, x.2)‖ ^ 2 = (‖x.1‖ ^ 2 + ‖x.2‖ ^ 2) * (‖Dc α φ x (1, 0)‖ ^ 2 + ‖Dc α φ x (I, 0)‖ ^ 2 + ‖Dc α φ x (0, 1)‖ ^ 2 + ‖Dc α φ x (0, I)‖ ^ 2) - ‖Dc α φ x x‖ ^ 2 -/ ring

lemma Test.cont (h : Test φ) (α Λ : ℝ) {x : V} (hx : R2 x ≠ 0) : ContinuousAt (fun x => kinS α φ x - Λ * ‖φ x‖ ^ 2) x := by
  by_cases hd : Del x = 0
  --> hd : Del x = 0
  · exact Filter.EventuallyEq.continuousAt (y := 0) ((zero_near (h.van x hx hd)).mono fun y hy => by simp [kinS, Dc, hy])
  --> hd : ¬Del x = 0
  · exact ((SD.sum fun j _ => (SD.of (smooth_Dc α (h.sm x hd) hd j)).nsq).sub ((SD.const Λ).mul (SD.of (h.sm x hd)).nsq)).sm.continuousAt

lemma sph_half {F : V → ℝ} (h : ∀ x, R2 x = 1 → ContinuousAt F x) (sw : ∀ x, R2 x = 1 → F (x.2, x.1) = F x) :
    ∫ x, F x ∂sph = 2 * ∫ θ in 0..π / 4, wt θ * ∫ s in -π..π, ∫ t in -π..π, F (pt θ s t) := by
  obtain ⟨f, cf, e⟩ : ∃ f : P3 → ℝ, Continuous f ∧ ∀ θ s t, F (pt θ s t) = f (θ, s, t) := ⟨_, cont_on_pt h, fun _ _ _ => rfl⟩
  have e2 (θ s t) : f (π / 2 - θ, s, t) = f (θ, t, s) := by rw [← e, ← e, pt_swap, sw _ (R2_pt _ _ _)]
  rw [sph_bx (int_sph h).1]; simp only [pt3, e]
  --> ⊢ ∫ (p : P3), wt p.1 * f (p.1, p.2.1, p.2.2) ∂bx = 2 * ∫ (θ : ℝ) in 0..π / 4, wt θ * ∫ (s : ℝ) (t : ℝ) in -π..π, f (θ, s, t)
  rw [bx_iter (by fun_prop)]; simp only [intervalIntegral.integral_const_mul]
  --> ⊢ ∫ (θ : ℝ) in 0..π / 2, wt θ * ∫ (x : ℝ) (x_1 : ℝ) in -π..π, f (θ, x, x_1) = …
  rw [← intervalIntegral.integral_add_adjacent_intervals (b := π / 4) (Continuous.intervalIntegrable (by fun_prop) _ _)
    (Continuous.intervalIntegrable (by fun_prop) _ _), two_mul]
  --> ⊢ (∫ (x : ℝ) in 0..π / 4, wt x * ∫ (x_1 : ℝ) (x_2 : ℝ) in -π..π, f (x, x_1, x_2)) + ∫ (x : ℝ) in π / 4..π / 2, wt x * ∫ (x_1 : ℝ) (x_2 : ℝ) in -π..π, f (x, x_1, x_2) = (∫ (θ : ℝ) in 0..π / 4, …) + ∫ (θ : ℝ) in 0..π / 4, wt θ * ∫ (s : ℝ) (t : ℝ) in -π..π, f (θ, s, t)
  congr 1
  --> ⊢ ∫ (x : ℝ) in π / 4..π / 2, wt x * ∫ (x_1 : ℝ) (x_2 : ℝ) in -π..π, f (x, x_1, x_2) = ∫ (θ : ℝ) in 0..π / 4, wt θ * ∫ (s : ℝ) (t : ℝ) in -π..π, f (θ, s, t)
  have := intervalIntegral.integral_comp_sub_left (a := 0) (b := π / 4) (fun θ => wt θ * ∫ s in -π..π, ∫ t in -π..π, f (θ, s, t)) (π / 2)
  --> this : ∫ (x : ℝ) in 0..π / 4, wt (π / 2 - x) * ∫ (s : ℝ) (t : ℝ) in -π..π, f (π / 2 - x, s, t) = ∫ (x : ℝ) in π / 2 - π / 4..π / 2 - 0, wt x * ∫ (s : ℝ) (t : ℝ) in -π..π, f (x, s, t)
  rw [show π / 2 - π / 4 = π / 4 by ring, sub_zero] at this
  --> this : … = ∫ (x : ℝ) in π / 4..π / 2, …
  rw [← this]; congr 1; ext θ; congr 1
  --> θ : ℝ  ⊢ wt (π / 2 - θ) = wt θ
  · simp [wt, Real.cos_pi_div_two_sub, Real.sin_pi_div_two_sub, mul_comm]
  --> θ : ℝ  ⊢ ∫ (s : ℝ) (t : ℝ) in -π..π, f (π / 2 - θ, s, t) = ∫ (s : ℝ) (t : ℝ) in -π..π, f (θ, s, t)
  · simp only [e2, intervalIntegral.integral_of_le npi]
    --> ⊢ ∫ (s : ℝ) in Ioc (-π) π, ∫ (t : ℝ) in Ioc (-π) π, f (θ, t, s) ∂volume ∂volume = ∫ (s : ℝ) in Ioc (-π) π, ∫ (t : ℝ) in Ioc (-π) π, f (θ, s, t) ∂volume ∂volume
    exact integral_integral_swap (int_torus (by unfold Function.uncurry; /-> ⊢ Continuous fun a => (fun s t => f (θ, t, s)) a.1 a.2 -/ fun_prop))

theorem gap_of_cert {κ Λ : ℝ} (hκ : ((1 - α) * 1.575) ^ 2 ≤ κ) (cert : GapCert (3 - 3 * α) κ Λ) : Gap α Λ := by
  let l (φ : V → ℂ) : ℂ := Co2 (0, 0) fun s t => ph α (π / 4, s, t) * φ (ptc (π / 4, s, t))
  have key {φ} (h : Test φ) (z : l φ = 0) : 0 ≤ qS α Λ φ := by
    rw [qS, sph_half (fun x hx => h.cont α Λ (by simp [hx])) fun x hx => by rw [h.kinS_swap hx, h.swap]]
    --> ⊢ 0 ≤ 2 * ∫ (θ : ℝ) in 0..π / 4, wt θ * ∫ (s : ℝ) (t : ℝ) in -π..π, kinS α φ (pt θ s t) - Λ * ‖φ (pt θ s t)‖ ^ 2
    refine mul_nonneg zero_le_two (((h.hemi hκ).bound cert z).trans_eq (intervalIntegral.integral_congr fun θ hθ => ?_))
    --> θ : ℝ;  hθ : θ ∈ uIcc 0 (π / 4)
    --> ⊢ wt θ * ∫ (s : ℝ) (t : ℝ) in -π..π, ‖ph α (θ, s, t) * Dc α φ (ptc (θ, s, t)) (eθ (θ, s, t).1 (θ, s, t).2.1 (θ, s, t).2.2)‖ ^ 2 + ‖ph α (θ, s, t) * Dc α φ (ptc (θ, s, t)) (es (θ, s, t).2.1)‖ ^ 2 + ‖ph α (θ, s, t) * Dc α φ (ptc (θ, s, t)) (et (θ, s, t).2.2)‖ ^ 2 - Λ * ‖ph α (θ, s, t) * φ (ptc (θ, s, t))‖ ^ 2 = …
    rw [uIcc_of_le (by positivity)] at hθ
    --> hθ : θ ∈ Icc 0 (π / 4)
    simp [kinS_pt, ph, ptc, clamp_eq hθ]
  intro φ Φ h k
  --> φ Φ : V → ℂ;  h : Test φ;  k : Test Φ  ⊢ 0 ≤ qS α Λ φ ∨ ∃ a, 0 ≤ qS α Λ fun x => a * φ x + Φ x
  by_cases z : l φ = 0
  --> z : l φ = 0
  · exact .inl (key h z)
  --> z : ¬l φ = 0
  refine .inr ⟨-l Φ / l φ, key ((h.smul _).add k) ?_⟩
  --> ⊢ (l fun x => -l Φ / l φ * φ x + Φ x) = 0
  have (a : ℂ) : l (fun x => a * φ x + Φ x) = a * l φ + l Φ := by
    simp only [l, mul_add, mul_left_comm _ a]
    --> ⊢ (Co2 (0, 0) fun s t => a * (ph α (π / 4, s, t) * φ (ptc (π / 4, s, t))) + ph α (π / 4, s, t) * Φ (ptc (π / 4, s, t))) = (a * Co2 (0, 0) fun s t => ph α (π / 4, s, t) * φ (ptc (π / 4, s, t))) + Co2 (0, 0) fun s t => ph α (π / 4, s, t) * Φ (ptc (π / 4, s, t))
    rw [Co2_add, Co2_mul]
    --> ⊢ Continuous fun p => a * (ph α (π / 4, p.1, p.2) * φ (ptc (π / 4, p.1, p.2)))
    · exact continuous_const.mul ((h.hemi hκ).cf.comp (Continuous.prodMk_right _))
    --> ⊢ Continuous fun p => ph α (π / 4, p.1, p.2) * Φ (ptc (π / 4, p.1, p.2))
    · exact (k.hemi hκ).cf.comp (Continuous.prodMk_right _)
  rw [this]; field_simp; /-> ⊢ l Φ * (-1 + 1) = 0 -/ ring

/-- A rational solution of the Riccati inequality. -/
lemma ric_of (k w0 w1 w2 w3 : ℝ) {a b Λ w : ℝ} (hk : k < 2) (hw : w ≤ (w0 + w1 * (1 / 2) + w2 * (1 / 2) ^ 2 + w3 * (1 / 2) ^ 3) / (1 - k * (1 / 2)))
    (h : ∀ y : ℝ, (∀ i : ℕ, 0 ≤ y ^ i * (1 / 2 - y) ^ (6 - i)) →
      2 * y * (1 - y) * ((w1 + 2 * w2 * y + 3 * w3 * y ^ 2) * (1 - k * y) + k * (w0 + w1 * y + w2 * y ^ 2 + w3 * y ^ 3)) +
      (w0 + w1 * y + w2 * y ^ 2 + w3 * y ^ 3) ^ 2 ≤ (a ^ 2 * y + b ^ 2 * (1 - y) - Λ * y * (1 - y)) * (1 - k * y) ^ 2) : Ric a b Λ w := by
  refine ⟨fun y => (w0 + w1 * y + w2 * y ^ 2 + w3 * y ^ 3) / (1 - k * y),
    fun y => ((w1 + 2 * w2 * y + 3 * w3 * y ^ 2) * (1 - k * y) + k * (w0 + w1 * y + w2 * y ^ 2 + w3 * y ^ 3)) / (1 - k * y) ^ 2, hw, fun y y0 y1 => ?_⟩
  --> y : ℝ;  y0 : 0 ≤ y;  y1 : y ≤ 1 / 2  ⊢ (long)
  have p : 0 < 1 - k * y := by rcases le_total k 0 with h | h <;> nlinarith
  have i := hasDerivAt_id' y
  --> i : HasDerivAt (fun x => x) 1 y  ⊢ (long)
  refine ⟨(((((i.const_mul w1).const_add w0).fun_add ((i.fun_pow 2).const_mul w2)).fun_add ((i.fun_pow 3).const_mul w3)).fun_div
    ((i.const_mul k).const_sub 1) p.ne').congr_deriv (by norm_num; ring), ?_⟩
  --> ⊢ 2 * y * (1 - y) * (fun y => ((w1 + 2 * w2 * y + 3 * w3 * y ^ 2) * (1 - k * y) + k * (w0 + w1 * y + w2 * y ^ 2 + w3 * y ^ 3)) / (1 - k * y) ^ 2) y + (fun y => (w0 + w1 * y + w2 * y ^ 2 + w3 * y ^ 3) / (1 - k * y)) y ^ 2 ≤ a ^ 2 * y + b ^ 2 * (1 - y) - Λ * y * (1 - y)
  simp only; rw [div_pow, ← mul_div_assoc, ← add_div, div_le_iff₀ (by positivity)]
  --> ⊢ 2 * y * (1 - y) * … + … ^ 2 ≤ (a ^ 2 * y + b ^ 2 * (1 - y) - Λ * y * (1 - y)) * (1 - k * y) ^ 2
  exact h y fun i => mul_nonneg (pow_nonneg y0 _) (pow_nonneg (by linarith) _)

/-- Nine Riccati inequalities cover all the modes. -/
lemma gapCert_of (γ u1 u2 u3 u4 u5 : ℝ) {d κ Λ : ℝ}
    (h : 0 ≤ d ∧ d ≤ 1 ∧ 0 < γ ∧ 0 < u1 + 2 * γ ∧ 0 < u2 + γ ∧ 0 < u3 + γ ∧ 0 < u4 + γ ∧ 0 < u5 + γ ∧
      γ ^ 2 ≤ (u2 + γ) * (u3 + γ) ∧ γ ^ 2 ≤ (u4 + γ) * (u5 + γ)) (w : ℝ)
    (r0 : Ric (-d) 0 Λ w) (r1 : Ric (1 - d) 1 Λ (u1 + 2 * γ * κ)) (r2 : Ric (3 - d) 0 Λ (u2 + 2 * γ * κ))
    (r3 : Ric (-d) 3 Λ (u3 + 2 * γ * κ)) (r4 : Ric (2 - d) (-1) Λ (u4 + 2 * γ * κ)) (r5 : Ric (-1 - d) 2 Λ (u5 + 2 * γ * κ))
    (r6 : Ric 3 0 Λ (2 * γ * κ)) (r7 : Ric (1 + d) 1 Λ (2 * γ * κ)) (r8 : Ric 0 2 Λ (2 * γ * κ)) : GapCert d κ Λ := by
  obtain ⟨d0, d1, g0, p1, p2, p3, p4, p5, q1, q2⟩ := h
  --> d0 : 0 ≤ d;  d1 : d ≤ 1;  g0 : 0 < γ;  p1 : 0 < u1 + 2 * γ;  p2 : 0 < u2 + γ;  p3 : 0 < u3 + γ
  --> p4 : 0 < u4 + γ;  p5 : 0 < u5 + γ;  q1 : γ ^ 2 ≤ (u2 + γ) * (u3 + γ)
  --> q2 : γ ^ 2 ≤ (u4 + γ) * (u5 + γ)
  have psd {a b : ℝ} (h1 : 0 < a + γ) (h2 : γ ^ 2 ≤ (a + γ) * (b + γ)) (x y : ℝ) :
      0 ≤ a * (x * x) + b * (y * y) + γ * ((x + y) * (x + y)) := by
    refine nonneg_of_mul_nonneg_right ?_ h1
    --> ⊢ 0 ≤ (a + γ) * (a * (x * x) + b * (y * y) + γ * ((x + y) * (x + y)))
    linarith [sq_nonneg ((a + γ) * x + γ * y), mul_le_mul_of_nonneg_right h2 (sq_nonneg y)]
  refine ⟨⟨w, r0⟩, γ, fun m => if m = (1, 1) then u1 else if m = (3, 0) then u2 else if m = (0, 3) then u3 else
    if m = (2, -1) then u4 else if m = (-1, 2) then u5 else 0, g0.le, fun m => ?_⟩
  --> m : ℤ × ℤ  ⊢ (long)
  by_cases h1 : m = (1, 1)
  --> h1 : m = (1, 1)  ⊢ (long)
  · subst h1; exact ⟨fun c => by simp; nlinarith [mul_nonneg p1.le (mul_self_nonneg (c (1, 1)))], fun _ _ => by simpa using r1⟩
  --> h1 : ¬m = (1, 1)  ⊢ (long)
  by_cases h2 : m = (3, 0)
  --> h2 : m = (3, 0)  ⊢ (long)
  · subst h2; /-> h1 : ¬(3, 0) = (1, 1)  ⊢ (long) -/ exact ⟨fun c => by simpa using psd p2 q1 _ _, fun _ _ => by simpa using r2⟩
  --> h2 : ¬m = (3, 0)  ⊢ (long)
  by_cases h3 : m = (0, 3)
  --> h3 : m = (0, 3)  ⊢ (long)
  · subst h3; /-> h1 : ¬(0, 3) = (1, 1);  h2 : ¬(0, 3) = (3, 0)  ⊢ (long) -/ exact ⟨fun c => by simpa using psd p3 (q1.trans_eq (mul_comm _ _)) _ _, fun _ _ => by simpa using r3⟩
  --> h3 : ¬m = (0, 3)  ⊢ (long)
  by_cases h4 : m = (2, -1)
  --> h4 : m = (2, -1)  ⊢ (long)
  · subst h4; /-> h1 : ¬(2, -1) = (1, 1);  h2 : ¬(2, -1) = (3, 0);  h3 : ¬(2, -1) = (0, 3)  ⊢ (long) -/ exact ⟨fun c => by simpa using psd p4 q2 _ _, fun _ _ => by simpa using r4⟩
  --> h4 : ¬m = (2, -1)  ⊢ (long)
  by_cases h5 : m = (-1, 2)
  --> h5 : m = (-1, 2)  ⊢ (long)
  · subst h5; /-> h1 : ¬(-1, 2) = (1, 1);  h2 : ¬(-1, 2) = (3, 0);  h3 : ¬(-1, 2) = (0, 3);  h4 : ¬(-1, 2) = (2, -1)  ⊢ (long) -/ exact ⟨fun c => by simpa using psd p5 (q2.trans_eq (mul_comm _ _)) _ _, fun _ _ => by simpa using r5⟩
  --> h5 : ¬m = (-1, 2)  ⊢ (long)
  simp only [Prod.swap_eq_iff_eq_swap, Prod.swap_prod_mk, h1, h2, h3, h4, h5, if_false, zero_mul, zero_add]
  --> ⊢ (∀ (c : ℤ × ℤ → ℝ), 0 ≤ γ * ((c m + c m.swap) * (c m + c m.swap))) ∧ (3 ∣ m.1 - m.2 → m ≠ (0, 0) → Ric (↑m.1 - d) (↑m.2) Λ (2 * γ * κ))
  refine ⟨fun c => mul_nonneg g0.le (mul_self_nonneg _), fun h6 h7 => ?_⟩
  --> h6 : 3 ∣ m.1 - m.2;  h7 : m ≠ (0, 0)  ⊢ Ric (↑m.1 - d) (↑m.2) Λ (2 * γ * κ)
  obtain ⟨a, b⟩ := m
  --> a b : ℤ;  h1 : ¬(a, b) = (1, 1);  h2 : ¬(a, b) = (3, 0);  h3 : ¬(a, b) = (0, 3)
  --> h4 : ¬(a, b) = (2, -1);  h5 : ¬(a, b) = (-1, 2);  h6 : 3 ∣ (a, b).1 - (a, b).2;  h7 : (a, b) ≠ (0, 0)
  --> ⊢ Ric (↑(a, b).1 - d) (↑(a, b).2) Λ (2 * γ * κ)
  simp only [ne_eq, Prod.mk.injEq] at *
  --> h6 : 3 ∣ a - b;  h1 : ¬(a = 1 ∧ b = 1);  h2 : ¬(a = 3 ∧ b = 0);  h3 : ¬(a = 0 ∧ b = 3)
  --> h4 : ¬(a = 2 ∧ b = -1);  h5 : ¬(a = -1 ∧ b = 2);  h7 : ¬(a = 0 ∧ b = 0)
  --> ⊢ Ric (↑a - d) (↑b) Λ (2 * γ * κ)
  have : ((a ≤ -3 ∨ 4 ≤ a)) ∨ (a ≤ -1 ∧ (b ≤ -1 ∨ 1 ≤ b)) ∨ (b ≤ -2 ∨ 2 ≤ b) := by omega
  rify at this
  --> this : (↑a ≤ -3 ∨ 4 ≤ ↑a) ∨ ↑a ≤ -1 ∧ (↑b ≤ -1 ∨ 1 ≤ ↑b) ∨ ↑b ≤ -2 ∨ 2 ≤ ↑b
  clear psd q1 q2 p1 p2 p3 p4 p5
  rcases this with h | ⟨k, h⟩ | h
  --> h : ↑a ≤ -3 ∨ 4 ≤ ↑a
  · exact r6.mono (by rcases h with h | h <;> nlinarith) (by nlinarith)
  --> k : ↑a ≤ -1;  h : ↑b ≤ -1 ∨ 1 ≤ ↑b
  · exact r7.mono (by nlinarith) (by rcases h with h | h <;> nlinarith)
  --> h : ↑b ≤ -2 ∨ 2 ≤ ↑b
  · exact r8.mono (by nlinarith [sq_nonneg (a - d)]) (by rcases h with h | h <;> nlinarith)

end Anyon
end

/-! ## The centre of mass and the hyperradius -/
noncomputable section
namespace Anyon
open Complex ComplexConjugate Filter Topology Set
open scoped ContDiff Real

abbrev W6 := ℂ × V
instance haarV : (volume : Measure V).IsAddHaarMeasure := Measure.prod.instIsAddHaarMeasure _ _
instance haarW : (volume : Measure W6).IsAddHaarMeasure := Measure.prod.instIsAddHaarMeasure _ _
structure Wave (f : W6 → ℂ) : Prop where
  sm : ContDiff ℝ ∞ f
  cs : HasCompactSupport f
  van : ∀ p : W6, Del p.2 = 0 → f =ᶠ[𝓝 p] 0
  swap : ∀ c (x : V), f (c, x.2, x.1) = f (c, x)
  rot : ∀ c x, f (c, rot x) = f (c, x)
def e6 : Fin 6 → W6 := ![(1, 0, 0), (I, 0, 0), (0, 1, 0), (0, I, 0), (0, 0, 1), (0, 0, I)]
def D6 (α : ℝ) (f : W6 → ℂ) (p w : W6) : ℂ := fderiv ℝ f p w + I * (α * Ag p.2 w.2 : ℝ) * f p
def r2 (p : W6) : ℝ := ‖p.1‖ ^ 2 + R2 p.2
def En (α E : ℝ) (f : W6 → ℂ) (p : W6) : ℝ := ∑ j, ‖D6 α f p (e6 j)‖ ^ 2 + (r2 p - 2 * E) * ‖f p‖ ^ 2
def dpot (μ : ℝ) (p w : W6) : ℝ := dot p.1 w.1 + (1 - μ / R2 p.2) * (dot p.2.1 w.2.1 + dot p.2.2 w.2.2)
def Sq (μ : ℝ) (f : W6 → ℂ) (p : W6) : ℝ := ‖fderiv ℝ f p (1, 0, 0) + dpot μ p (1, 0, 0) * f p‖ ^ 2 +
  ‖fderiv ℝ f p (I, 0, 0) + dpot μ p (I, 0, 0) * f p‖ ^ 2 + ‖fderiv ℝ f p (0, p.2) + dpot μ p (0, p.2) * f p‖ ^ 2 / R2 p.2
def An (α lam : ℝ) (f : W6 → ℂ) (p : W6) : ℝ := (∑ k, ‖D6 α f p (0, Y k p.2)‖ ^ 2 - lam * ‖f p‖ ^ 2) / R2 p.2

variable {α μ lam : ℝ} {f : W6 → ℂ}
lemma Wave.nice (h : Wave f) {F : W6 → ℝ} (hc : ∀ p : W6, Del p.2 ≠ 0 → R2 p.2 ≠ 0 → ContinuousAt F p)
    (hz : ∀ p, f =ᶠ[𝓝 p] 0 → F p = 0) : Continuous F ∧ Integrable F := by
  have c : Continuous F := continuous_iff_continuousAt.2 fun p => by
    --> p : W6  ⊢ ContinuousAt F p
    by_cases hd : Del p.2 = 0
    --> hd : Del p.2 = 0
    · exact Filter.EventuallyEq.continuousAt ((h.van p hd).eventuallyEq_nhds.mono hz)
    --> hd : ¬Del p.2 = 0
    · exact hc p hd (R2_ne hd)
  exact ⟨c, c.integrable_of_hasCompactSupport (.intro h.cs fun p hp => hz p (notMem_tsupport_iff_eventuallyEq.1 hp))⟩
lemma Wave.nice_An (h : Wave f) (α lam : ℝ) : Continuous (An α lam f) ∧ Integrable (An α lam f) := by
  refine h.nice (fun p a b => ?_) fun p z => by simp [An, D6, (zero_near z).self_of_nhds]
  --> p : W6;  a : Del p.2 ≠ 0;  b : R2 p.2 ≠ 0  ⊢ ContinuousAt (An α lam f) p
  have := h.sm.continuous; have := h.sm.continuous_fderiv (by simp)
  --> this✝ : Continuous f;  this : Continuous (fderiv ℝ f)
  unfold An D6 Ag Y Yv; simp only [Fin.sum_univ_three]; fun_prop (disch := assumption)
lemma Wave.nice_inv (h : Wave f) : Continuous (fun p => ‖f p‖ ^ 2 / R2 p.2) ∧ Integrable (fun p => ‖f p‖ ^ 2 / R2 p.2) :=
  h.nice (fun p a b => by have := h.sm.continuous; fun_prop (disch := assumption)) fun p z => by simp [z.self_of_nhds]
lemma Wave.fiber (h : Wave f) (c : ℂ) {r : ℝ} (hr : r ≠ 0) (x v : V) :
    Dc α (fun x => f (c, r • x)) x v = D6 α f (c, r • x) (0, r • v) := by
  have s : HasFDerivAt (fun x : V => f (c, r • x)) _ x := (diffAt h.sm.contDiffAt).hasFDerivAt.comp x
    ((hasFDerivAt_const c x).prodMk ((hasFDerivAt_id x).const_smul r))
  --> s : HasFDerivAt (fun x => f (c, r • x)) (fderiv ℝ f (c, r • x) ∘SL ContinuousLinearMap.prod 0 (r • ContinuousLinearMap.id ℝ V)) x
  have : Ag (r • x) (r • v) = Ag x v := by
    unfold Ag; rw [Del_smul, ← mul_div_mul_left _ (Del x) (c := (r : ℂ) ^ 3) (by simpa)]; congr 2; simp; /-> ⊢ 3 * ((↑r * x.1) ^ 2 * (↑r * v.1) - (↑r * x.2) ^ 2 * (↑r * v.2)) = ↑r ^ 3 * (3 * (x.1 ^ 2 * v.1 - x.2 ^ 2 * v.2)) -/ ring
  simp [Dc, D6, s.fderiv, this]

lemma Wave.split (h : Wave f) (α μ : ℝ) : ∫ p, En α (3 + μ) f p = (∫ p, Sq μ f p) + ∫ p, An α (μ * (μ + 2)) f p := by
  have c0 := h.sm.continuous; have c1 := h.sm.continuous_fderiv (by simp)
  --> c0 : Continuous f;  c1 : Continuous (fderiv ℝ f)
  have iS : Integrable (Sq μ f) := (h.nice (fun p a b => by unfold Sq dpot dot; /-> p : W6;  a : Del p.2 ≠ 0;  b : R2 p.2 ≠ 0  ⊢ (long) -/ fun_prop (disch := assumption))
    fun p z => by simp [Sq, (zero_near z).self_of_nhds]).2
  let F (w p : W6) := dpot μ p w * ‖f p‖ ^ 2
  have sd (w p : W6) (hp : R2 p.2 ≠ 0) : SD (F w) p _ := ((SD.fst.dot (SD.const w.1)).add (((SD.const 1).sub ((SD.const μ).rdiv
    ((sd_R2 p.2).comp SD.snd) hp)).mul (((SD.fst.comp SD.snd).dot (SD.const w.2.1)).add ((SD.snd.comp SD.snd).dot (SD.const w.2.2))))).mul
    (SD.of h.sm.contDiffAt).nsq
  --> sd : ∀ (w p : W6), R2 p.2 ≠ 0 → SD (F w) p fun v => (dot v.1 w.1 + dot p.1 0 + ((0 - (0 / R2 p.2 - μ * (2 * dot p.2.1 v.2.1 + 2 * dot p.2.2 v.2.2) / R2 p.2 ^ 2)) * (dot p.2.1 w.2.1 + dot p.2.2 w.2.2) + (1 - μ / R2 p.2) * (dot v.2.1 w.2.1 + dot p.2.1 0 + (dot v.2.2 w.2.2 + dot p.2.2 0)))) * ‖f p‖ ^ 2 + (dot p.1 w.1 + (1 - μ / R2 p.2) * (dot p.2.1 w.2.1 + dot p.2.2 w.2.2)) * (2 * dot (f p) ((fderiv ℝ f p) v))
  have z (w p) (z : f =ᶠ[𝓝 p] 0) := (zero_near (f := F w) (z.mono fun y hy => by simp [F, hy])).self_of_nhds
  --> z : ∀ (w p : W6), f =ᶠ[𝓝 p] 0 → F w p = 0 ∧ fderiv ℝ (F w) p = 0
  have i1 (w) : Integrable (F w) := (h.nice (fun p _ b => (sd w p b).sm.continuousAt) fun p a => (z w p a).1).2
  have i2 (w) : Integrable fun p => fderiv ℝ (F w) p w :=
    (h.nice (fun p _ b => (smooth_fderiv (sd w p b).sm).continuousAt.clm_apply continuousAt_const) fun p a => by simp [z w p a]).2
  have i3 (w) : ∫ p, fderiv ℝ (F w) p w = 0 := by
    simpa using integral_mul_fderiv_eq_neg_fderiv_mul_of_integrable (μ := volume) (f := fun _ => (1 : ℝ)) (g := F w) (v := w) (by simp)
      (by simpa using i2 w) (by simpa using i1 w) (by simp) fun p _ => diffAt (by
        --> p : W6;  x✝ : p ∈ tsupport fun x => 1  ⊢ ContDiffAt ℝ ∞ (F w) p
        by_cases hd : Del p.2 = 0
        --> hd : Del p.2 = 0
        · exact (contDiffAt_const (c := 0)).congr_of_eventuallyEq ((h.van p hd).mono fun y hy => by simp [F, hy])
        --> hd : ¬Del p.2 = 0
        · exact (sd w p (R2_ne hd)).sm)
  have e (p) : En α (3 + μ) f p = Sq μ f p + An α (μ * (μ + 2)) f p - ∑ j, fderiv ℝ (F (e6 j)) p (e6 j) := by
    by_cases hd : Del p.2 = 0
    --> hd : Del p.2 = 0
    · simp [En, Sq, An, D6, fun w => (z w p (h.van p hd)).2, (zero_near (h.van p hd)).self_of_nhds]
    --> hd : ¬Del p.2 = 0
    have hp := R2_ne hd
    --> hp : R2 p.2 ≠ 0
    obtain ⟨D, hD⟩ := Dc_lin α (fun x => f (p.1, (1 : ℝ) • x)) p.2
    --> D : V →ₗ[ℝ] ℂ;  hD : ∀ (v : V), Dc α (fun x => f (p.1, 1 • x)) p.2 v = D v
    have fr := frame D p.2
    --> fr : ∑ k, ‖D (Y k p.2)‖ ^ 2 = R2 p.2 * (‖D (1, 0)‖ ^ 2 + ‖D (I, 0)‖ ^ 2 + ‖D (0, 1)‖ ^ 2 + ‖D (0, I)‖ ^ 2) - ‖D p.2‖ ^ 2
    simp only [← hD, h.fiber p.1 one_ne_zero] at fr
    --> fr : ∑ x, ‖D6 α f (p.1, 1 • p.2) (0, 1 • Y x p.2)‖ ^ 2 = R2 p.2 * (‖D6 α f (p.1, 1 • p.2) (0, 1 • (1, 0))‖ ^ 2 + ‖D6 α f (p.1, 1 • p.2) (0, 1 • (I, 0))‖ ^ 2 + ‖D6 α f (p.1, 1 • p.2) (0, 1 • (0, 1))‖ ^ 2 + ‖D6 α f (p.1, 1 • p.2) (0, 1 • (0, I))‖ ^ 2) - ‖D6 α f (p.1, 1 • p.2) (0, 1 • p.2)‖ ^ 2
    simp only [one_smul, Prod.mk.eta] at fr
    --> fr : ∑ x, ‖D6 α f p (0, Y x p.2)‖ ^ 2 = R2 p.2 * (‖D6 α f p (0, 1, 0)‖ ^ 2 + ‖D6 α f p (0, I, 0)‖ ^ 2 + ‖D6 α f p (0, 0, 1)‖ ^ 2 + ‖D6 α f p (0, 0, I)‖ ^ 2) - ‖D6 α f p (0, p.2)‖ ^ 2
    have a1 : D6 α f p (0, p.2) = fderiv ℝ f p (0, p.2) := by
      have : 3 * (p.2.1 ^ 2 * p.2.1 - p.2.2 ^ 2 * p.2.2) / Del p.2 = 3 := by rw [div_eq_iff hd, Del]; /-> ⊢ 3 * (p.2.1 ^ 2 * p.2.1 - p.2.2 ^ 2 * p.2.2) = 3 * (p.2.1 ^ 3 - p.2.2 ^ 3) -/ ring
      simp [D6, Ag, this]
    have a2 (c) : D6 α f p (c, 0, 0) = fderiv ℝ f p (c, 0, 0) := by simp [D6, Ag]
    have a3 : dpot μ p (0, p.2) = R2 p.2 - μ := by
      simp only [dpot, dot_self]; rw [← R2]; simp [dot]; /-> ⊢ (1 - μ / R2 p.2) * R2 p.2 = R2 p.2 - μ -/ field_simp
    have a4 (a : ℂ) (r : ℝ) : ‖a + r * f p‖ ^ 2 = ‖a‖ ^ 2 + 2 * r * dot (f p) a + r ^ 2 * ‖f p‖ ^ 2 := by simp only [nsq]; simp [dot]; /-> ⊢ (a.re + r * (f p).re) * (a.re + r * (f p).re) + (a.im + r * (f p).im) * (a.im + r * (f p).im) = a.re * a.re + a.im * a.im + 2 * r * ((f p).re * a.re + (f p).im * a.im) + r ^ 2 * ((f p).re * (f p).re + (f p).im * (f p).im) -/ ring
    have a5 : dot (f p) (fderiv ℝ f p (0, p.2)) = p.2.1.re * dot (f p) (fderiv ℝ f p (0, 1, 0)) + p.2.1.im * dot (f p) (fderiv ℝ f p (0, I, 0))
        + p.2.2.re * dot (f p) (fderiv ℝ f p (0, 0, 1)) + p.2.2.im * dot (f p) (fderiv ℝ f p (0, 0, I)) := by
      have : ((0, p.2) : W6) = p.2.1.re • (0, 1, 0) + p.2.1.im • (0, I, 0) + p.2.2.re • (0, 0, 1) + p.2.2.im • (0, 0, I) := by simp
      rw [this]; simp only [map_add, map_smul]; simp [dot]; ring
    have a6 : R2 p.2 = p.2.1.re * p.2.1.re + p.2.1.im * p.2.1.im + (p.2.2.re * p.2.2.re + p.2.2.im * p.2.2.im) := by simp only [R2, nsq]
    have b0 (a) : dot a 0 = 0 := by simp [dot]
    have b1 (a) : dot a 1 = a.re := by simp [dot]
    have b2 (a) : dot a I = a.im := by simp [dot]
    simp only [En, Sq, An, fr, fun w => (sd w p hp).eq, a1, a3, a4, a5, Fin.sum_univ_six]
    simp [e6, a2, dpot, b0, b1, b2, r2, nsq p.1]
    linear_combination (norm := (field_simp; ring)) -2 * μ * ‖f p‖ ^ 2 / R2 p.2 ^ 2 * a6
  simp only [e]
  --> ⊢ ∫ (p : W6), Sq μ f p + An α (μ * (μ + 2)) f p - ∑ j, (fderiv ℝ (F (e6 j)) p) (e6 j) = …
  rw [integral_sub (iS.fun_add (h.nice_An _ _).2) (integrable_finsetSum _ fun j _ => i2 _), integral_add iS (h.nice_An _ _).2,
    integral_finsetSum _ fun j _ => i2 _]
  --> ⊢ ((∫ (a : W6), Sq μ f a) + ∫ (a : W6), An α (μ * (μ + 2)) f a) - ∑ i, ∫ (a : W6), (fderiv ℝ (F (e6 i)) a) (e6 i) = …
  simp [i3]

lemma Y_smul (k : Fin 3) (r : ℝ) (x : V) : Y k (r • x) = r • Y k x := by ext <;> simp [Y, Yv] <;> ring
lemma Wave.sign (h : Wave f) (σ : ℝ) (H : ∀ c (r : ℝ), 0 < r → 0 ≤ σ * qS α lam fun x => f (c, r • x)) : 0 ≤ σ * ∫ p, An α lam f p := by
  obtain ⟨c0, i⟩ := h.nice_An α lam
  --> c0 : Continuous (An α lam f);  i : Integrable (An α lam f) volume
  rw [← integral_const_mul, Measure.volume_eq_prod, integral_prod _ (i.const_mul σ)]
  --> ⊢ 0 ≤ ∫ (x : ℂ) (y : V), σ * An α lam f (x, y)
  refine integral_nonneg fun c => polar_nonneg (by fun_prop) fun r hr => (div_nonneg (H c r hr) (sq_nonneg r)).trans_eq ?_
  --> c : ℂ;  r : ℝ;  hr : 0 < r
  --> ⊢ (σ * qS α lam fun x => f (c, r • x)) / r ^ 2 = ∫ (x : V), σ * An α lam f (c, r • x) ∂sph
  rw [integral_const_mul, mul_div_assoc, qS, ← integral_div]; congr 1
  --> ⊢ ∫ (a : V), (kinS α (fun x => f (c, r • x)) a - lam * ‖f (c, r • a)‖ ^ 2) / r ^ 2 ∂sph = ∫ (a : V), An α lam f (c, r • a) ∂sph
  refine integral_congr_ae (ae_sph.mono fun x hx => ?_)
  --> x : V;  hx : R2 x = 1  ⊢ (fun a => …) x = (fun a => An α lam f (c, r • a)) x
  simp only [An, kinS, h.fiber c hr.ne', Y_smul, R2_smul, hx, mul_one]

theorem Wave.lower (h : Wave f) (H : ∀ φ, Test φ → 0 ≤ qS α lam φ) (hl : μ * (μ + 2) ≤ lam) : 0 ≤ ∫ p, En α (3 + μ) f p := by
  rw [h.split]
  --> ⊢ 0 ≤ (∫ (p : W6), Sq μ f p) + ∫ (p : W6), An α (μ * (μ + 2)) f p
  refine add_nonneg (integral_nonneg fun p => by have := R2_nonneg p.2; unfold Sq; /-> p : W6;  this : 0 ≤ R2 p.2  ⊢ 0 p ≤ ‖(fderiv ℝ f p) (1, 0, 0) + ↑(dpot μ p (1, 0, 0)) * f p‖ ^ 2 + ‖(fderiv ℝ f p) (I, 0, 0) + ↑(dpot μ p (I, 0, 0)) * f p‖ ^ 2 + ‖(fderiv ℝ f p) (0, p.2) + ↑(dpot μ p (0, p.2)) * f p‖ ^ 2 / R2 p.2 -/ positivity)
    ((h.sign 1 fun c r hr => ?_).trans_eq (one_mul _))
  --> c : ℂ;  r : ℝ;  hr : 0 < r  ⊢ 0 ≤ 1 * qS α (μ * (μ + 2)) fun x => f (c, r • x)
  have t : Test fun x => f (c, r • x) := ⟨fun x _ => (h.sm.comp (by fun_prop)).contDiffAt,
    fun x _ hd => (h.van (c, r • x) (by simp [Del_smul, hd])).comp_tendsto (Continuous.tendsto (f := fun x : V => (c, r • x)) (by fun_prop) x),
    fun x => h.swap c (r • x), fun x => by rw [← h.rot c (r • x)]; /-> x : V  ⊢ f (c, r • Anyon.rot x) = f (c, Anyon.rot (r • x)) -/ simp [Anyon.rot, mul_left_comm]⟩
  rw [one_mul, t.shift α lam]; /-> ⊢ 0 ≤ (qS α lam fun x => f (c, r • x)) + (lam - μ * (μ + 2)) * nS fun x => f (c, r • x) -/ exact add_nonneg (H _ t) (mul_nonneg (by linarith) (nS_nonneg _))

def gs (μ : ℝ) (p : W6) : ℝ := Real.exp (-1 / 2 * r2 p) * R2 p.2 ^ (μ / 2)
lemma gs_nonneg (μ : ℝ) (p : W6) : 0 ≤ gs μ p := by have := R2_nonneg p.2; unfold gs; /-> this : 0 ≤ R2 p.2  ⊢ 0 ≤ rexp (-1 / 2 * r2 p) * R2 p.2 ^ (μ / 2) -/ positivity
lemma sd_gs (μ : ℝ) {p : W6} (hp : R2 p.2 ≠ 0) : SD (gs μ) p fun w => -dpot μ p w * gs μ p := by
  have r := (sd_R2 p.2).comp (SD.snd (x := p))
  --> r : SD (fun x => R2 x.2) p fun v => 2 * dot p.2.1 v.2.1 + 2 * dot p.2.2 v.2.2
  refine ((((SD.const (-1 / 2)).mul (SD.fst.nsq.add r)).real Real.contDiff_exp.contDiffAt (Real.hasDerivAt_exp _)).mul
    (r.real (Real.contDiffAt_rpow_const_of_ne (p := μ / 2) hp) (Real.hasDerivAt_rpow_const (.inl hp)))).to fun w => ?_
  --> w : ℂ × V
  --> ⊢ rexp (-1 / 2 * (‖p.1‖ ^ 2 + R2 p.2)) * (0 * (‖p.1‖ ^ 2 + R2 p.2) + -1 / 2 * (2 * dot p.1 w.1 + (2 * dot p.2.1 w.2.1 + 2 * dot p.2.2 w.2.2))) * R2 p.2 ^ (μ / 2) + rexp (-1 / 2 * (‖p.1‖ ^ 2 + R2 p.2)) * (μ / 2 * R2 p.2 ^ (μ / 2 - 1) * (2 * dot p.2.1 w.2.1 + 2 * dot p.2.2 w.2.2)) = -dpot μ p w * gs μ p
  simp only [gs, dpot, r2, Real.rpow_sub_one hp]; /-> ⊢ … + … * (μ / 2 * (R2 p.2 ^ (μ / 2) / R2 p.2) * …) = -(dot p.1 w.1 + (1 - μ / R2 p.2) * (dot p.2.1 w.2.1 + dot p.2.2 w.2.2)) * (rexp (-1 / 2 * (‖p.1‖ ^ 2 + R2 p.2)) * R2 p.2 ^ (μ / 2)) -/ ring
lemma gs_bound (m0 : 2 ≤ μ) (m1 : μ ≤ 4) (p : W6) : (r2 p + 1 + 16 / R2 p.2) * gs μ p ≤ 17 * 12 ^ 3 * Real.exp (-(1 / 4) * r2 p) := by
  have a := R2_nonneg p.2
  --> a : 0 ≤ R2 p.2
  have b : R2 p.2 ≤ r2 p := by simp [r2]
  have c := a.trans b
  --> c : 0 ≤ r2 p
  rcases a.eq_or_lt with h | h
  --> h : 0 = R2 p.2
  · rw [gs, ← h, Real.zero_rpow (by linarith)]; simp; /-> ⊢ 0 ≤ rexp (-(4⁻¹ * r2 p)) -/ positivity
  --> h : 0 < R2 p.2
  have h1 : R2 p.2 ^ (μ / 2) ≤ R2 p.2 * (1 + r2 p) := by
    rw [← div_le_iff₀' h, ← Real.rpow_sub_one h.ne']
    --> ⊢ R2 p.2 ^ (μ / 2 - 1) ≤ 1 + r2 p
    exact (Real.rpow_le_rpow a (by linarith) (by linarith)).trans (Real.rpow_le_self_of_one_le (by linarith) (by linarith))
  have h2 : 1 + r2 p ≤ 12 * Real.exp (r2 p / 12) := by linarith [Real.add_one_le_exp (r2 p / 12)]
  calc _ ≤ (r2 p + 1 + 16 / R2 p.2) * (Real.exp (-1 / 2 * r2 p) * (R2 p.2 * (1 + r2 p))) := by unfold gs; /-> ⊢ (r2 p + 1 + 16 / R2 p.2) * (rexp (-1 / 2 * r2 p) * R2 p.2 ^ (μ / 2)) ≤ … -/ gcongr
    _ = ((r2 p + 1) * R2 p.2 + 16) * (1 + r2 p) * Real.exp (-1 / 2 * r2 p) := by field_simp
    _ ≤ 17 * (1 + r2 p) ^ 2 * (1 + r2 p) * Real.exp (-1 / 2 * r2 p) := by gcongr ?_ * _ * _; /-> ⊢ (r2 p + 1) * R2 p.2 + 16 ≤ 17 * (1 + r2 p) ^ 2 -/ nlinarith
    _ ≤ 17 * (12 * Real.exp (r2 p / 12)) ^ 2 * (12 * Real.exp (r2 p / 12)) * Real.exp (-1 / 2 * r2 p) := by gcongr
    _ = _ := by
      rw [show -(1 / 4) * r2 p = r2 p / 12 + r2 p / 12 + r2 p / 12 + -1 / 2 * r2 p by ring]; simp only [Real.exp_add]; /-> ⊢ … = 17 * 12 ^ 3 * (rexp (r2 p / 12) * rexp (r2 p / 12) * rexp (r2 p / 12) * rexp (-1 / 2 * r2 p)) -/ ring
lemma int_gauss : Integrable fun p : W6 => Real.exp (-(1 / 4) * r2 p) := by
  have i : Integrable fun z : ℂ => Real.exp (-(1 / 4) * ‖z‖ ^ 2) := .of_integral_ne_zero (by
    --> ⊢ ∫ (a : ℂ), rexp (-(1 / 4) * ‖a‖ ^ 2) ≠ 0
    rw [GaussianFourier.integral_rexp_neg_mul_sq_norm (by norm_num)]; /-> ⊢ (π / (1 / 4)) ^ (↑(Module.finrank ℝ ℂ) / 2) ≠ 0 -/ positivity)
  simp only [r2, R2, mul_add, Real.exp_add]
  --> ⊢ Integrable (fun p => rexp (-(1 / 4) * ‖p.1‖ ^ 2) * (rexp (-(1 / 4) * ‖p.2.1‖ ^ 2) * rexp (-(1 / 4) * ‖p.2.2‖ ^ 2))) volume
  exact i.mul_prod (i.mul_prod i)

theorem wave_upper {Φ : V → ℂ} (h : Test Φ) (hom : ∀ t : ℝ, 0 < t → ∀ x, Φ (t • x) = Φ x) (neg : qS α lam Φ < 0)
    (m0 : 2 ≤ μ) (m1 : μ ≤ 4) (hl : lam < μ * (μ + 2)) : ∃ f, Wave f ∧ ∫ p, En α (3 + μ) f p < 0 := by
  let g (t : ℝ) (p : W6) : ℝ := gs μ p * step (t⁻¹ * gs μ p - 1)
  let f (t : ℝ) (p : W6) : ℂ := g t p * Φ p.2
  have cg : Continuous (gs μ) := by unfold gs r2; /-> ⊢ Continuous fun p => rexp (-1 / 2 * (‖p.1‖ ^ 2 + R2 p.2)) * R2 p.2 ^ (μ / 2) -/ fun_prop (disch := linarith)
  have sg (t : ℝ) {p : W6} (hp : R2 p.2 ≠ 0) : SD (g t) p _ := (sd_gs μ hp).mul (((SD.const t⁻¹).mul (sd_gs μ hp)).sub (SD.const 1)).step
  --> sg : ∀ (t : ℝ) {p : W6}, R2 p.2 ≠ 0 → SD (g t) p fun v => -dpot μ p v * gs μ p * step (t⁻¹ * gs μ p - 1) + gs μ p * (deriv step (t⁻¹ * gs μ p - 1) * (0 * gs μ p + t⁻¹ * (-dpot μ p v * gs μ p) - 0))
  have sf (t : ℝ) {p : W6} (hp : R2 p.2 ≠ 0) : SD (f t) p _ := (sg t hp).coe.mul ((SD.of (h.smooth hp)).comp SD.snd)
  --> sf : ∀ (t : ℝ) {p : W6}, R2 p.2 ≠ 0 → SD (f t) p fun v => ↑(-dpot μ p v * gs μ p * step (t⁻¹ * gs μ p - 1) + gs μ p * (deriv step (t⁻¹ * gs μ p - 1) * (0 * gs μ p + t⁻¹ * (-dpot μ p v * gs μ p) - 0))) * Φ p.2 + ↑(g t p) * (fderiv ℝ Φ p.2) v.2
  have low {t : ℝ} (t0 : 0 < t) (p) (hp : gs μ p < t) : f t p = 0 := by
    simp [f, g, Real.smoothTransition.zero_of_nonpos (sub_nonpos.2 ((inv_mul_le_one₀ t0).2 hp.le))]
  have wave {t : ℝ} (t0 : 0 < t) : Wave (f t) := by
    have van (p : W6) (hd : Del p.2 = 0) : f t =ᶠ[𝓝 p] 0 := by
      by_cases hp : R2 p.2 = 0
      --> hp : R2 p.2 = 0
      · exact ((cg.tendsto p).eventually (gt_mem_nhds (by rwa [gs, hp, Real.zero_rpow (by linarith), mul_zero]))).mono (low t0)
      --> hp : ¬R2 p.2 = 0
      · exact ((continuous_snd.tendsto p).eventually (h.van _ hp hd)).mono fun y hy => by simp [f, hy]
    refine ⟨contDiff_iff_contDiffAt.2 fun p => ?_, ?_, van, fun c x => ?_, fun c x => ?_⟩
    --> p : W6  ⊢ ContDiffAt ℝ ∞ (f t) p
    · by_cases hd : Del p.2 = 0
      --> hd : Del p.2 = 0
      · exact contDiffAt_const.congr_of_eventuallyEq (van p hd)
      --> hd : ¬Del p.2 = 0
      · exact (sf t (R2_ne hd)).sm
    --> ⊢ HasCompactSupport (f t)
    · obtain ⟨R, hR⟩ := eventually_atTop.1 (((Real.tendsto_exp_atBot.comp (tendsto_id.const_mul_atTop_of_neg
        (r := -(1 / 4 : ℝ)) (by norm_num))).const_mul (17 * 12 ^ 3)).eventually (gt_mem_nhds (a := t) (by simpa)))
      --> R : ℝ;  hR : ∀ (b : ℝ), R ≤ b → 17 * 12 ^ 3 * (rexp ∘ fun x => -(1 / 4) * id x) b < t
      refine .intro (isCompact_closedBall 0 (√R)) fun p hp => low t0 p (lt_of_le_of_lt (le_trans ?_ (gs_bound m0 m1 p)) (hR (r2 p) ?_))
      --> p : W6;  hp : p ∉ Metric.closedBall 0 √R  ⊢ gs μ p ≤ (r2 p + 1 + 16 / R2 p.2) * gs μ p
      · have := R2_nonneg p.2
        --> this : 0 ≤ R2 p.2
        exact le_mul_of_one_le_left (gs_nonneg _ _) (by linarith [show 0 ≤ r2 p + 16 / R2 p.2 by unfold r2; /-> ⊢ 0 ≤ ‖p.1‖ ^ 2 + R2 p.2 + 16 / R2 p.2 -/ positivity])
      --> p : W6;  hp : p ∉ Metric.closedBall 0 √R  ⊢ R ≤ r2 p
      · contrapose! hp
        --> hp : r2 p < R  ⊢ p ∈ Metric.closedBall 0 √R
        simp only [mem_closedBall_zero_iff, Prod.norm_def, max_le_iff]; unfold r2 R2 at hp
        --> hp : ‖p.1‖ ^ 2 + (‖p.2.1‖ ^ 2 + ‖p.2.2‖ ^ 2) < R  ⊢ ‖p.1‖ ≤ √R ∧ ‖p.2.1‖ ≤ √R ∧ ‖p.2.2‖ ≤ √R
        refine ⟨?_, ?_, ?_⟩ <;> apply Real.le_sqrt_of_sq_le <;> linarith [sq_nonneg ‖p.1‖, sq_nonneg ‖p.2.1‖, sq_nonneg ‖p.2.2‖]
    --> c : ℂ;  x : V  ⊢ f t (c, x.2, x.1) = f t (c, x)
    · simp only [f, g, gs, r2, R2, h.swap, add_comm]
    --> c : ℂ;  x : V  ⊢ f t (c, rot x) = f t (c, x)
    · simp only [f, g, gs, r2, R2_rot, h.rot]
  have an {t : ℝ} (t0 : 0 < t) : ∫ p, An α lam (f t) p ≤ 0 := by
    refine nonpos_of_mul_nonneg_right ((wave t0).sign (-1) fun c r hr => ?_) (by norm_num)
    --> c : ℂ;  r : ℝ;  hr : 0 < r  ⊢ 0 ≤ -1 * qS α lam fun x => f t (c, r • x)
    have : (qS α lam fun x => f t (c, r • x)) = g t (c, r • (1, 0)) ^ 2 * qS α lam Φ := by
      rw [qS, qS, ← integral_const_mul]
      --> ⊢ ∫ (x : V), kinS α (fun x => f t (c, r • x)) x - lam * ‖f t (c, r • x)‖ ^ 2 ∂sph = ∫ (a : V), g t (c, r • (1, 0)) ^ 2 * (kinS α Φ a - lam * ‖Φ a‖ ^ 2) ∂sph
      refine integral_congr_ae (ae_sph.mono fun x hx => ?_)
      --> x : V;  hx : R2 x = 1  ⊢ (fun x => …) x = (fun a => …) x
      have e : g t (c, r • x) = g t (c, r • (1, 0)) := by
        simp only [g, gs, r2, R2_smul, hx, show R2 (1, 0) = 1 by simp [R2]]
      have s1 : SD (fun x : V => ((c, r • x) : W6)) x (fun v => (0, r • v)) := ⟨by fun_prop, fun v => by
        --> v : V  ⊢ (fderiv ℝ (fun x => (c, r • x)) x) v = (0, r • v)
        rw [HasFDerivAt.fderiv (f := fun x : V => ((c, r • x) : W6)) ((hasFDerivAt_const c x).prodMk ((hasFDerivAt_id x).const_smul r))]; /-> ⊢ (ContinuousLinearMap.prod 0 (r • ContinuousLinearMap.id ℝ V)) v = (0, r • v) -/ simp⟩
      have s := ((sg t (p := (c, r • x)) (by simp [R2_smul, hx, hr.ne'])).comp (f := fun x : V => ((c, r • x) : W6)) s1).coe
      --> s : SD (fun x => ↑(g t (c, r • x))) x fun v => ↑(-dpot μ (c, r • x) (0, r • v) * gs μ (c, r • x) * step (t⁻¹ * gs μ (c, r • x) - 1) + gs μ (c, r • x) * (deriv step (t⁻¹ * gs μ (c, r • x) - 1) * (0 * gs μ (c, r • x) + t⁻¹ * (-dpot μ (c, r • x) (0, r • v) * gs μ (c, r • x)) - 0)))
      have z (k) : dpot μ (c, r • x) (0, r • Y k x) = 0 := by
        have := dot_Y k (r • x); rw [Y_smul] at this
        --> this : 2 * dot (r • x).1 (r • Y k x).1 + 2 * dot (r • x).2 (r • Y k x).2 = 0
        simp only [dpot]; rw [show dot c 0 = 0 by simp [dot]]; /-> ⊢ 0 + (1 - μ / R2 (r • x)) * (dot (r • x).1 (r • Y k x).1 + dot (r • x).2 (r • Y k x).2) = 0 -/ linear_combination (1 - μ / R2 (r • x)) / 2 * this
      simp only [f, hom r hr, kinS, Dc_mul s (h.smooth (by simp [hx])), z]
      --> ⊢ ∑ x_1, ‖↑(g t (c, r • x)) * Dc α Φ x (Y x_1 x) + ↑(-0 * gs μ (c, r • x) * step (t⁻¹ * gs μ (c, r • x) - 1) + gs μ (c, r • x) * (deriv step (t⁻¹ * gs μ (c, r • x) - 1) * (0 * gs μ (c, r • x) + t⁻¹ * (-0 * gs μ (c, r • x)) - 0))) * Φ x‖ ^ 2 - lam * ‖↑(g t (c, r • x)) * Φ x‖ ^ 2 = g t (c, r • (1, 0)) ^ 2 * (∑ k, ‖Dc α Φ x (Y k x)‖ ^ 2 - lam * ‖Φ x‖ ^ 2)
      simp only [e]; generalize g t (c, r • (1, 0)) = a
      --> a : ℝ  ⊢ ∑ x_1, ‖↑a * Dc α Φ x (Y x_1 x) + …‖ ^ 2 - lam * ‖↑a * Φ x‖ ^ 2 = a ^ 2 * …
      simp [mul_pow, Fin.sum_univ_three]; /-> ⊢ a ^ 2 * ‖Dc α Φ x (Y 0 x)‖ ^ 2 + a ^ 2 * ‖Dc α Φ x (Y 1 x)‖ ^ 2 + a ^ 2 * ‖Dc α Φ x (Y 2 x)‖ ^ 2 - lam * (a ^ 2 * ‖Φ x‖ ^ 2) = a ^ 2 * (‖Dc α Φ x (Y 0 x)‖ ^ 2 + ‖Dc α Φ x (Y 1 x)‖ ^ 2 + ‖Dc α Φ x (Y 2 x)‖ ^ 2 - lam * ‖Φ x‖ ^ 2) -/ ring
    rw [this]; /-> ⊢ 0 ≤ -1 * (g t (c, r • (1, 0)) ^ 2 * qS α lam Φ) -/ nlinarith [sq_nonneg (g t (c, r • (1, 0)))]
  obtain ⟨B, hB⟩ := compact_sph.exists_bound_of_continuousOn (f := Φ)
    fun x (hx : R2 x = 1) => (h.smooth (by simp [hx])).continuousAt.continuousWithinAt
  --> B : ℝ;  hB : ∀ x ∈ {x | R2 x = 1}, ‖Φ x‖ ≤ B
  have sq {t : ℝ} (t0 : 0 < t) (p : W6) : Sq μ (f t) p ≤ t * (80000 * B ^ 2 * (17 * 12 ^ 3 * Real.exp (-(1 / 4) * r2 p))) := by
    by_cases hd : Del p.2 = 0
    --> hd : Del p.2 = 0
    · simp [Sq, (zero_near ((wave t0).van p hd)).self_of_nhds]; /-> ⊢ 0 ≤ t * (80000 * B ^ 2 * (17 * 12 ^ 3 * rexp (-(4⁻¹ * r2 p)))) -/ positivity
    --> hd : ¬Del p.2 = 0
    have hp := R2_ne hd
    --> hp : R2 p.2 ≠ 0
    have rp := (R2_nonneg p.2).lt_of_ne' hp
    --> rp : 0 < R2 p.2
    have g0 := gs_nonneg μ p
    --> g0 : 0 ≤ gs μ p
    have b : ‖Φ p.2‖ ≤ B := by
      rw [← hom (√(R2 p.2))⁻¹ (by positivity)]; apply hB; /-> ⊢ (√(R2 p.2))⁻¹ • p.2 ∈ {x | R2 x = 1} -/ simp [R2_smul, rp.le, hp]
    have eul : fderiv ℝ Φ p.2 p.2 = 0 := by
      have := (diffAt (h.smooth hp)).hasFDerivAt.comp_hasDerivAt_of_eq (1 : ℝ) ((hasDerivAt_id' (1 : ℝ)).smul_const p.2) (by simp)
      --> this : HasDerivAt (Φ ∘ fun y => y • p.2) ((fderiv ℝ Φ p.2) (1 • p.2)) 1
      rw [one_smul] at this
      --> this : HasDerivAt (Φ ∘ fun y => y • p.2) ((fderiv ℝ Φ p.2) p.2) 1
      exact this.unique ((hasDerivAt_const _ (Φ p.2)).congr_of_eventuallyEq ((lt_mem_nhds one_pos).mono fun s hs => hom s hs _))
    set k := gs μ p * (t⁻¹ * gs μ p) * deriv step (t⁻¹ * gs μ p - 1) with hk
    have kb : k ^ 2 ≤ 80000 * t * gs μ p := by
      rcases le_total (t⁻¹ * gs μ p) 2 with a | a
      --> a : t⁻¹ * gs μ p ≤ 2
      · have a2 := (inv_mul_le_iff₀ t0).1 a
        --> a2 : gs μ p ≤ t * 2
        calc k ^ 2 = gs μ p * gs μ p * (t⁻¹ * gs μ p) ^ 2 * |deriv step (t⁻¹ * gs μ p - 1)| ^ 2 := by rw [sq_abs, hk]; /-> ⊢ (gs μ p * (t⁻¹ * gs μ p) * deriv step (t⁻¹ * gs μ p - 1)) ^ 2 = … * deriv step (t⁻¹ * gs μ p - 1) ^ 2 -/ ring
          _ ≤ (t * 2) * gs μ p * 2 ^ 2 * 100 ^ 2 := by gcongr; /-> ⊢ |deriv step (t⁻¹ * gs μ p - 1)| ≤ 100 -/ exact step_bound _
          _ = _ := by ring
      --> a : 2 ≤ t⁻¹ * gs μ p
      · rw [hk, step_high (by linarith)]; simp; /-> ⊢ 0 ≤ 80000 * t * gs μ p -/ positivity
    have e (w : W6) (hw : fderiv ℝ Φ p.2 w.2 = 0) : ‖fderiv ℝ (f t) p w + dpot μ p w * f t p‖ ^ 2 = dpot μ p w ^ 2 * k ^ 2 * ‖Φ p.2‖ ^ 2 := by
      have : fderiv ℝ (f t) p w + dpot μ p w * f t p = (-(dpot μ p w * k) : ℝ) * Φ p.2 := by
        rw [(sf t hp).eq, hw, hk]; simp only [f, g]; push_cast; /-> ⊢ (-↑(dpot μ p w) * ↑(gs μ p) * ↑(step (t⁻¹ * gs μ p - 1)) + ↑(gs μ p) * (↑(deriv step (t⁻¹ * gs μ p - 1)) * (0 * ↑(gs μ p) + (↑t)⁻¹ * (-↑(dpot μ p w) * ↑(gs μ p)) - 0))) * Φ p.2 + ↑(gs μ p) * ↑(step (t⁻¹ * gs μ p - 1)) * 0 + ↑(dpot μ p w) * (↑(gs μ p) * ↑(step (t⁻¹ * gs μ p - 1)) * Φ p.2) = -(↑(dpot μ p w) * (↑(gs μ p) * ((↑t)⁻¹ * ↑(gs μ p)) * ↑(deriv step (t⁻¹ * gs μ p - 1)))) * Φ p.2 -/ ring
      simp [this, mul_pow]
    have a3 : dpot μ p (0, p.2) = R2 p.2 - μ := by
      simp only [dpot, dot_self]; rw [← R2]; simp [dot]; field_simp
    have r0 : 0 ≤ r2 p := by unfold r2; /-> ⊢ 0 ≤ ‖p.1‖ ^ 2 + R2 p.2 -/ positivity
    calc _ = (r2 p + -2 * μ + μ ^ 2 / R2 p.2) * k ^ 2 * ‖Φ p.2‖ ^ 2 := by
          rw [Sq, e _ (map_zero _), e _ (map_zero _), e (0, p.2) eul, a3, r2, nsq p.1]; simp [dpot, dot]; field_simp; /-> ⊢ k ^ 2 * ‖Φ p.2‖ ^ 2 * ((p.1.re ^ 2 + p.1.im ^ 2) * R2 p.2 + (R2 p.2 - μ) ^ 2) = k ^ 2 * ‖Φ p.2‖ ^ 2 * (R2 p.2 * (p.1.re ^ 2 + p.1.im ^ 2 + R2 p.2 + -(μ * 2)) + μ ^ 2) -/ ring
      _ ≤ (r2 p + 1 + 4 ^ 2 / R2 p.2) * (80000 * t * gs μ p) * B ^ 2 := by gcongr; /-> ⊢ -2 * μ ≤ 1 -/ linarith
      _ ≤ _ := by grw [← gs_bound m0 m1 p]; apply le_of_eq; /-> ⊢ … = t * (80000 * B ^ 2 * ((r2 p + 1 + 16 / R2 p.2) * gs μ p)) -/ ring
  obtain ⟨x, hx, nz⟩ : ∃ x, R2 x ≠ 0 ∧ Φ x ≠ 0 := by
    by_contra! z
    --> z : ∀ (x : V), R2 x ≠ 0 → Φ x = 0  ⊢ False
    refine neg.not_ge (integral_nonneg_of_ae (ae_sph.mono fun x hx => ?_))
    --> x : V;  hx : R2 x = 1  ⊢ 0 x ≤ (fun x => kinS α Φ x - lam * ‖Φ x‖ ^ 2) x
    simp [z x (by simp [hx]), kinS]; /-> ⊢ 0 ≤ ∑ k, ‖Dc α Φ x (Y k x)‖ ^ 2 -/ positivity
  have gp : 0 < gs μ (0, x) := by have := (R2_nonneg x).lt_of_ne' hx; unfold gs; /-> this : 0 < R2 x  ⊢ 0 < rexp (-1 / 2 * r2 (0, x)) * R2 (0, x).2 ^ (μ / 2) -/ positivity
  have t1 := half_pos gp
  --> t1 : 0 < gs μ (0, x) / 2
  have pos : 0 < ∫ p, ‖f (gs μ (0, x) / 2) p‖ ^ 2 / R2 p.2 := by
    refine integral_pos_of_integrable_nonneg_nonzero (x := (0, x)) (wave t1).nice_inv.1 (wave t1).nice_inv.2
      (fun p => div_nonneg (sq_nonneg _) (R2_nonneg _)) ?_
    --> ⊢ ‖f (gs μ (0, x) / 2) (0, x)‖ ^ 2 / R2 (0, x).2 ≠ 0
    have : (gs μ (0, x) / 2)⁻¹ * gs μ (0, x) - 1 = 1 := by field_simp; /-> ⊢ 2 - 1 = 1 -/ ring
    simp only [f, g, this]; /-> ⊢ ‖↑(gs μ (0, x) * step 1) * Φ x‖ ^ 2 / R2 x ≠ 0 -/ simp [hx, nz, gp.ne']
  obtain ⟨t, t0, t2, t3⟩ : ∃ t : ℝ, 0 < t ∧ t < gs μ (0, x) / 2 ∧ t * (∫ p, 80000 * B ^ 2 * (17 * 12 ^ 3 * Real.exp (-(1 / 4) * r2 p))) <
      (μ * (μ + 2) - lam) * ∫ p, ‖f (gs μ (0, x) / 2) p‖ ^ 2 / R2 p.2 :=
    Filter.Eventually.exists_gt ((gt_mem_nhds t1).and (ContinuousAt.eventually_lt (continuousAt_id.mul continuousAt_const) continuousAt_const
      (by rw [zero_mul]; /-> ⊢ 0 < (μ * (μ + 2) - lam) * ∫ (p : W6), ‖f (gs μ (0, x) / 2) p‖ ^ 2 / R2 p.2 -/ exact mul_pos (sub_pos.2 hl) pos)))
  refine ⟨f t, wave t0, ?_⟩
  --> ⊢ ∫ (p : W6), En α (3 + μ) (f t) p < 0
  have b1 := integral_mono_of_nonneg (Eventually.of_forall fun p : W6 => show 0 ≤ Sq μ (f t) p by have := R2_nonneg p.2; unfold Sq; /-> this : 0 ≤ R2 p.2  ⊢ 0 ≤ ‖(fderiv ℝ (f t) p) (1, 0, 0) + ↑(dpot μ p (1, 0, 0)) * f t p‖ ^ 2 + ‖(fderiv ℝ (f t) p) (I, 0, 0) + ↑(dpot μ p (I, 0, 0)) * f t p‖ ^ 2 + ‖(fderiv ℝ (f t) p) (0, p.2) + ↑(dpot μ p (0, p.2)) * f t p‖ ^ 2 / R2 p.2 -/ positivity)
    (((int_gauss.const_mul _).const_mul _).const_mul t) (Eventually.of_forall (sq t0))
  --> b1 : ∫ (a : W6), Sq μ (f t) a ≤ ∫ (a : W6), t * (80000 * B ^ 2 * (17 * 12 ^ 3 * rexp (-(1 / 4) * r2 a)))
  rw [integral_const_mul] at b1
  --> b1 : ∫ (a : W6), Sq μ (f t) a ≤ t * ∫ (a : W6), 80000 * B ^ 2 * (17 * 12 ^ 3 * rexp (-(1 / 4) * r2 a))
  have b2 : ∫ p, ‖f (gs μ (0, x) / 2) p‖ ^ 2 / R2 p.2 ≤ ∫ p, ‖f t p‖ ^ 2 / R2 p.2 := by
    refine integral_mono (wave t1).nice_inv.2 (wave t0).nice_inv.2 fun p => ?_
    --> p : W6  ⊢ ‖f (gs μ (0, x) / 2) p‖ ^ 2 / R2 p.2 ≤ ‖f t p‖ ^ 2 / R2 p.2
    have := R2_nonneg p.2; have := gs_nonneg μ p
    --> this✝ : 0 ≤ R2 p.2;  this : 0 ≤ gs μ p
    simp only [f, g, norm_mul, norm_real, Real.norm_of_nonneg (Real.smoothTransition.nonneg _)]
    --> ⊢ (‖gs μ p‖ * ((gs μ (0, x) / 2)⁻¹ * gs μ p - 1).smoothTransition * ‖Φ p.2‖) ^ 2 / R2 p.2 ≤ (‖gs μ p‖ * (t⁻¹ * gs μ p - 1).smoothTransition * ‖Φ p.2‖) ^ 2 / R2 p.2
    gcongr (_ * ?_ * _) ^ 2 / _
    --> ⊢ 0 ≤ ‖gs μ p‖ * ((gs μ (0, x) / 2)⁻¹ * gs μ p - 1).smoothTransition * ‖Φ p.2‖
    · have := Real.smoothTransition.nonneg ((gs μ (0, x) / 2)⁻¹ * gs μ p - 1); /-> this : 0 ≤ ((gs μ (0, x) / 2)⁻¹ * gs μ p - 1).smoothTransition -/ positivity
    --> ⊢ ((gs μ (0, x) / 2)⁻¹ * gs μ p - 1).smoothTransition ≤ (t⁻¹ * gs μ p - 1).smoothTransition
    · apply Real.smoothTransition.monotone; /-> ⊢ (gs μ (0, x) / 2)⁻¹ * gs μ p - 1 ≤ t⁻¹ * gs μ p - 1 -/ gcongr
  have b3 : ∫ p, An α (μ * (μ + 2)) (f t) p = (∫ p, An α lam (f t) p) - (μ * (μ + 2) - lam) * ∫ p, ‖f t p‖ ^ 2 / R2 p.2 := by
    rw [← integral_const_mul, ← integral_sub ((wave t0).nice_An _ _).2 ((wave t0).nice_inv.2.const_mul _)]
    --> ⊢ … = ∫ (a : W6), An α lam (f t) a - (μ * (μ + 2) - lam) * (‖f t a‖ ^ 2 / R2 a.2)
    congr 1; ext p; unfold An; /-> p : W6  ⊢ (∑ k, ‖D6 α (f t) p (0, Y k p.2)‖ ^ 2 - μ * (μ + 2) * ‖f t p‖ ^ 2) / R2 p.2 = (∑ k, ‖D6 α (f t) p (0, Y k p.2)‖ ^ 2 - lam * ‖f t p‖ ^ 2) / R2 p.2 - (μ * (μ + 2) - lam) * (‖f t p‖ ^ 2 / R2 p.2) -/ ring
  rw [(wave t0).split]
  --> ⊢ (∫ (p : W6), Sq μ (f t) p) + ∫ (p : W6), An α (μ * (μ + 2)) (f t) p < 0
  linarith [an t0, mul_le_mul_of_nonneg_left b2 (sub_pos.2 hl).le]

end Anyon
end

/-! ## Jacobi coordinates -/
noncomputable section
namespace Anyon
open Complex ComplexConjugate Filter Topology Set
open scoped ContDiff Real

abbrev X3 := Fin 3 → Space
def toC (v : Space) : ℂ := ⟨v 0, v 1⟩
def ofC (z : ℂ) : Space := !₂[z.re, z.im]
lemma toC_ofC (z : ℂ) : toC (ofC z) = z := by simp [toC, ofC]
lemma toC_inj : Function.Injective toC := fun a b h => by
  --> ⊢ a = b
  simp only [toC, Complex.mk.injEq] at h; ext k; fin_cases k; /-> h : a.ofLp 0 = b.ofLp 0 ∧ a.ofLp 1 = b.ofLp 1  ⊢ a.ofLp ((fun i => i) ⟨0, ⋯⟩) = b.ofLp ((fun i => i) ⟨0, ⋯⟩) -/ exacts [h.1, h.2]
def sc : ℝ := √3 / 3
lemma sc_sq : sc ^ 2 = 1 / 3 := by unfold sc; /-> ⊢ (√3 / 3) ^ 2 = 1 / 3 -/ nlinarith [s3]
lemma sc_sq' : (sc : ℂ) ^ 2 = 1 / 3 := by rw [← ofReal_pow, sc_sq]; /-> ⊢ ↑(1 / 3) = 1 / 3 -/ simp
lemma om_conj' : conj om = -1 - om := by rw [om_conj]; /-> ⊢ om ^ 2 = -1 - om -/ linear_combination om_sum
def crd0 (x : X3) : W6 := (sc * (toC (x 0) + toC (x 1) + toC (x 2)), sc * (toC (x 0) + conj om * toC (x 1) + om * toC (x 2)),
  sc * (toC (x 0) + om * toC (x 1) + conj om * toC (x 2)))
def crdL : X3 ≃ₗ[ℝ] W6 where
  toFun := crd0
  invFun p := ![ofC (sc * (p.1 + p.2.1 + p.2.2)), ofC (sc * (p.1 + om * p.2.1 + conj om * p.2.2)), ofC (sc * (p.1 + conj om * p.2.1 + om * p.2.2))]
  map_add' x y := by
    --> ⊢ crd0 (x + y) = crd0 x + crd0 y
    have this (a b : Space) : toC (a + b) = toC a + toC b := rfl
    ext <;> simp [crd0, this] <;> ring
  map_smul' t x := by
    --> ⊢ crd0 (t • x) = (RingHom.id ℝ) t • crd0 x
    have this (a : Space) : toC (t • a) = t * toC a := by apply Complex.ext <;> simp [toC]
    ext <;> simp [crd0, this] <;> ring
  left_inv x := by
    --> ⊢ (fun p => ![ofC (↑sc * (p.1 + p.2.1 + p.2.2)), ofC (↑sc * (p.1 + om * p.2.1 + (starRingEnd ℂ) om * p.2.2)), ofC (↑sc * (p.1 + (starRingEnd ℂ) om * p.2.1 + om * p.2.2))]) (crd0 x) = x
    have := om_sum; have := sc_sq'
    --> this✝ : om ^ 2 + om + 1 = 0;  this : ↑sc ^ 2 = 1 / 3
    funext i; apply toC_inj; /-> i : Fin (Nat.succ 2)  ⊢ toC (… (crd0 x) i) = toC (x i) -/ fin_cases i <;> simp [toC_ofC, crd0, om_conj'] <;> grind
  right_inv p := by
    --> ⊢ crd0 ((fun p => ![ofC (↑sc * (p.1 + p.2.1 + p.2.2)), ofC (↑sc * (p.1 + om * p.2.1 + (starRingEnd ℂ) om * p.2.2)), ofC (↑sc * (p.1 + (starRingEnd ℂ) om * p.2.1 + om * p.2.2))]) p) = p
    have := om_sum; have := sc_sq'
    --> this✝ : om ^ 2 + om + 1 = 0;  this : ↑sc ^ 2 = 1 / 3
    ext <;> simp [toC_ofC, crd0, om_conj'] <;> grind
def crd : X3 ≃L[ℝ] W6 := crdL.toContinuousLinearEquiv
lemma crd_eq (x : X3) : crd x = crd0 x := rfl
def cD : ℂ := sc ^ 3 * 3 * (-1 - 2 * om)
lemma cD_ne : cD ≠ 0 := by have := om_sum; have := sc_sq'; unfold cD; /-> this✝ : om ^ 2 + om + 1 = 0;  this : ↑sc ^ 2 = 1 / 3  ⊢ ↑sc ^ 3 * 3 * (-1 - 2 * om) ≠ 0 -/ grind
lemma Del_crd (x : X3) : Del (crd x).2 = cD * ((toC (x 0) - toC (x 1)) * (toC (x 0) - toC (x 2)) * (toC (x 1) - toC (x 2))) := by
  have := om_sum
  --> this : om ^ 2 + om + 1 = 0
  simp only [crd_eq, crd0, Del, om_conj', cD]; /-> ⊢ (↑sc * (toC (x 0) + (-1 - om) * toC (x 1) + om * toC (x 2))) ^ 3 - (↑sc * (toC (x 0) + om * toC (x 1) + (-1 - om) * toC (x 2))) ^ 3 = ↑sc ^ 3 * 3 * (-1 - 2 * om) * … -/ grind
lemma inj_iff (x : X3) : Function.Injective x ↔ Del (crd x).2 ≠ 0 := by
  simp [Del_crd, cD_ne, sub_eq_zero, toC_inj.eq_iff, Function.Injective, Fin.forall_fin_succ]; /-> ⊢ ¬x 0 = x 1 → ¬x 0 = x 2 → ((¬x 1 = x 0 ∧ ¬x 1 = x 2) ∧ ¬x 2 = x 0 ∧ ¬x 2 = x 1 ↔ ¬x 1 = x 2) -/ tauto
lemma Ag_crd (x : X3) (h : Del (crd x).2 ≠ 0) (i : Fin 3) (k : Fin 2) :
    statistics * Ag (crd x).2 (crd (Pi.single i (EuclideanSpace.single k 1))).2 = vectorPotential x i k := by
  have e (v : X3) : Ag (crd x).2 (crd v).2 = ((toC (v 0) - toC (v 1)) / (toC (x 0) - toC (x 1)) +
      (toC (v 0) - toC (v 2)) / (toC (x 0) - toC (x 2)) + (toC (v 1) - toC (v 2)) / (toC (x 1) - toC (x 2))).im := by
    unfold Ag; congr 1; rw [div_eq_iff h]
    --> ⊢ 3 * ((crd x).2.1 ^ 2 * (crd v).2.1 - (crd x).2.2 ^ 2 * (crd v).2.2) = … * Del (crd x).2
    rw [Del_crd] at h ⊢; simp only [mul_ne_zero_iff] at h
    --> h : cD ≠ 0 ∧ (toC (x 0) - toC (x 1) ≠ 0 ∧ toC (x 0) - toC (x 2) ≠ 0) ∧ toC (x 1) - toC (x 2) ≠ 0
    --> ⊢ … = … * (cD * ((toC (x 0) - toC (x 1)) * (toC (x 0) - toC (x 2)) * (toC (x 1) - toC (x 2))))
    obtain ⟨-, ⟨a, b⟩, c⟩ := h
    --> c : toC (x 1) - toC (x 2) ≠ 0;  a : toC (x 0) - toC (x 1) ≠ 0;  b : toC (x 0) - toC (x 2) ≠ 0
    field_simp
    --> ⊢ … = (((toC (v 0) - toC (v 1)) * (toC (x 0) - toC (x 2)) + (toC (x 0) - toC (x 1)) * (toC (v 0) - toC (v 2))) * (toC (x 1) - toC (x 2)) + … * (toC (v 1) - toC (v 2))) * cD
    have := om_sum
    --> this : om ^ 2 + om + 1 = 0
    clear a b c
    simp only [crd_eq, crd0, om_conj', cD]; /-> ⊢ 3 * ((↑sc * (toC (x 0) + (-1 - om) * toC (x 1) + om * toC (x 2))) ^ 2 * (↑sc * (toC (v 0) + (-1 - om) * toC (v 1) + om * toC (v 2))) - (↑sc * (toC (x 0) + om * toC (x 1) + (-1 - om) * toC (x 2))) ^ 2 * (↑sc * (toC (v 0) + om * toC (v 1) + (-1 - om) * toC (v 2)))) = … * (↑sc ^ 3 * 3 * (-1 - 2 * om)) -/ grind
  have n (a b : Space) : normSq (toC a - toC b) = ‖a - b‖ ^ 2 := by
    rw [EuclideanSpace.real_norm_sq_eq]; /-> ⊢ normSq (toC a - toC b) = ∑ i, (a - b).ofLp i ^ 2 -/ simp [normSq_apply, toC, sq]
  rw [e, vectorPotential, Finset.compl_eq_univ_sdiff, Finset.sum_sdiff_eq_sub (Finset.subset_univ _), Fin.sum_univ_three]
  simp only [add_im, div_im, n]
  fin_cases i <;> fin_cases k <;> simp [toC, norm_sub_rev (x 1) (x 0), norm_sub_rev (x 2) (x 0), norm_sub_rev (x 2) (x 1)] <;> ring

lemma density {f : W6 → ℂ} (h : Wave f) (x : X3) :
    kinetic (fun x => f (crd x)) x + (∑ i, ‖x i‖ ^ 2 / 2) * ‖f (crd x)‖ ^ 2 = En statistics 0 f (crd x) / 2 := by
  have s := (SD.of h.sm.contDiffAt).comp (SD.lin (x := x) crd.toContinuousLinearMap)
  --> s : SD (fun x => f (↑crd x)) x fun v => (fderiv ℝ f (↑crd x)) (↑crd v)
  simp only [ContinuousLinearEquiv.coe_coe] at s
  --> s : SD (fun x => f (crd x)) x fun v => (fderiv ℝ f (crd x)) (crd v)
  have q3 : √3 ^ 2 = 3 := by simp
  have r : ∑ i, ‖x i‖ ^ 2 / 2 = r2 (crd x) / 2 := by
    simp only [r2, R2, crd_eq, crd0, norm_mul, mul_pow, norm_real, Real.norm_eq_abs, sq_abs, sc_sq]
    --> ⊢ ∑ i, ‖x i‖ ^ 2 / 2 = (1 / 3 * ‖toC (x 0) + toC (x 1) + toC (x 2)‖ ^ 2 + (1 / 3 * ‖toC (x 0) + (starRingEnd ℂ) om * toC (x 1) + om * toC (x 2)‖ ^ 2 + 1 / 3 * ‖toC (x 0) + om * toC (x 1) + (starRingEnd ℂ) om * toC (x 2)‖ ^ 2)) / 2
    simp only [nsq, EuclideanSpace.real_norm_sq_eq, Fin.sum_univ_three]; simp [toC, om]; ring_nf; simp only [q3]; ring
  have k : kinetic (fun x => f (crd x)) x = (∑ j, ‖D6 statistics f (crd x) (e6 j)‖ ^ 2) / 2 := by
    simp only [kinetic, s.eq]
    --> ⊢ ∑ x_1, ∑ x_2, ‖-I * (fderiv ℝ f (crd x)) (crd (Pi.single x_1 (EuclideanSpace.single x_2 1))) + ↑((vectorPotential x x_1).ofLp x_2) * f (crd x)‖ ^ 2 / 2 = …
    by_cases hd : Del (crd x).2 = 0
    --> hd : Del (crd x).2 = 0
    · simp [D6, (zero_near (h.van _ hd)).self_of_nhds]
    --> hd : ¬Del (crd x).2 = 0
    have e (w : W6) : ‖-I * fderiv ℝ f (crd x) w + (statistics * Ag (crd x).2 w.2 : ℝ) * f (crd x)‖ = ‖D6 statistics f (crd x) w‖ := by
      rw [← one_mul ‖D6 _ _ _ _‖, ← norm_I, ← norm_neg I, ← norm_mul]; congr 1; /-> ⊢ -I * (fderiv ℝ f (crd x)) w + ↑(statistics * Ag (crd x).2 w.2) * f (crd x) = -I * D6 statistics f (crd x) w -/ apply Complex.ext <;> simp [D6] <;> ring
    simp only [← Ag_crd x hd, e]
    --> ⊢ ∑ x_1, ∑ x_2, ‖D6 statistics f (crd x) …‖ ^ 2 / 2 = …
    generalize crd x = p
    --> p : W6
    --> ⊢ ∑ x, ∑ x_1, ‖D6 statistics f p (crd (Pi.single x (EuclideanSpace.single x_1 1)))‖ ^ 2 / 2 = (∑ j, ‖D6 statistics f p (e6 j)‖ ^ 2) / 2
    obtain ⟨D, hD⟩ := Dc_lin statistics (fun _ => f p) p.2
    --> D : V →ₗ[ℝ] ℂ;  hD : ∀ (v : V), Dc statistics (fun x => f p) p.2 v = D v
    obtain ⟨L, hL⟩ : ∃ L : W6 →ₗ[ℝ] ℂ, ∀ w, D6 statistics f p w = L w :=
      ⟨(fderiv ℝ f p).toLinearMap + D ∘ₗ .snd ℝ ℂ V, fun w => by simp [← hD, Dc, D6]⟩
    obtain ⟨a, ha⟩ : ∃ a : Fin 6 → ℂ, ∀ w, L w = w.1.re * a 0 + w.1.im * a 1 + w.2.1.re * a 2 + w.2.1.im * a 3 + w.2.2.re * a 4 + w.2.2.im * a 5 :=
      ⟨fun j => L (e6 j), fun w => by simp only [← real_smul, ← map_smul, ← map_add]; congr 1; /-> w : W6  ⊢ w = w.1.re • e6 0 + w.1.im • e6 1 + w.2.1.re • e6 2 + w.2.1.im • e6 3 + w.2.2.re • e6 4 + w.2.2.im • e6 5 -/ simp [e6]⟩
    simp only [hL, ha, nsq, add_re, add_im, re_ofReal_mul, im_ofReal_mul, Fin.sum_univ_six, Fin.sum_univ_three, Fin.sum_univ_two, crd_eq, crd0]
    simp [e6, toC, om]; ring_nf; simp only [q3, sc_sq]; ring
  rw [k, r, En]; /-> ⊢ (∑ j, ‖D6 statistics f (crd x) (e6 j)‖ ^ 2) / 2 + r2 (crd x) / 2 * ‖f (crd x)‖ ^ 2 = (∑ j, ‖D6 statistics f (crd x) (e6 j)‖ ^ 2 + (r2 (crd x) - 2 * 0) * ‖f (crd x)‖ ^ 2) / 2 -/ ring

lemma claim_iff {f : W6 → ℂ} (h : Wave f) (E : ℝ) :
    (E * ∫ x, ‖f (crd x)‖ ^ 2 ≤ ∫ x, (kinetic (fun x => f (crd x)) x + (∑ i, ‖x i‖ ^ 2 / 2) * ‖f (crd x)‖ ^ 2)) ↔
    0 ≤ ∫ p, En statistics E f p := by
  obtain ⟨c, c0, hc⟩ : ∃ c : ℝ, 0 < c ∧ ∀ F : W6 → ℝ, ∫ x, F (crd x) = c * ∫ p, F p := by
    have : (volume : Measure X3).IsAddHaarMeasure := Measure.pi.isAddHaarMeasure _
    have := crd.isAddHaarMeasure_map volume
    --> this : (Measure.map (⇑crd) volume).IsAddHaarMeasure
    refine ⟨Measure.addHaarScalarFactor (volume.map crd) volume, Measure.addHaarScalarFactor_pos_of_isAddHaarMeasure _ _, fun F => ?_⟩
    --> F : W6 → ℝ
    --> ⊢ ∫ (x : X3), F (crd x) = ↑((Measure.map (⇑crd) volume).addHaarScalarFactor volume) * ∫ (p : W6), F p
    rw [← (crd.toHomeomorph.measurableEmbedding : MeasurableEmbedding crd).integral_map (f := crd)]
    --> ⊢ ∫ (y : W6), F y ∂Measure.map (⇑crd) volume = …
    conv_lhs => rw [Measure.isAddLeftInvariant_eq_smul (volume.map crd) volume]
    --> ⊢ ∫ (y : W6), F y ∂… volume • volume = ↑((Measure.map (⇑crd) volume).addHaarScalarFactor volume) * ∫ (p : W6), F p
    rw [integral_smul_nnreal_measure]; /-> ⊢ … • ∫ (x : W6), F x ∂volume = … -/ rfl
  have c1 := h.sm.continuous; have c2 := h.sm.continuous_fderiv (by simp)
  --> c1 : Continuous f;  c2 : Continuous (fderiv ℝ f)
  have i1 : Integrable fun p => ‖f p‖ ^ 2 := (h.nice (fun p _ _ => by fun_prop) fun p z => by simp [z.self_of_nhds]).2
  have i2 : Integrable (En statistics 0 f) := (h.nice (fun p _ _ => by
    --> p : W6;  x✝¹ : Del p.2 ≠ 0;  x✝ : R2 p.2 ≠ 0  ⊢ ContinuousAt (En statistics 0 f) p
    unfold En D6 Ag r2; simp only [Fin.sum_univ_six]; fun_prop (disch := assumption)) fun p z => by simp [En, D6, (zero_near z).self_of_nhds]).2
  have e (p) : En statistics E f p = En statistics 0 f p - 2 * E * ‖f p‖ ^ 2 := by unfold En; /-> ⊢ ∑ j, ‖D6 statistics f p (e6 j)‖ ^ 2 + (r2 p - 2 * E) * ‖f p‖ ^ 2 = ∑ j, ‖D6 statistics f p (e6 j)‖ ^ 2 + (r2 p - 2 * 0) * ‖f p‖ ^ 2 - 2 * E * ‖f p‖ ^ 2 -/ ring
  simp only [density h, e]
  --> ⊢ E * ∫ (x : X3), ‖f (crd x)‖ ^ 2 ≤ ∫ (x : Fin 3 → Space), En statistics 0 f (crd x) / 2 ↔ 0 ≤ ∫ (p : W6), En statistics 0 f p - 2 * E * ‖f p‖ ^ 2
  rw [hc fun p => ‖f p‖ ^ 2, hc fun p => En statistics 0 f p / 2, integral_sub i2 (i1.const_mul _), integral_const_mul, integral_div,
    mul_left_comm, mul_le_mul_iff_right₀ c0]
  --> ⊢ E * ∫ (p : W6), ‖f p‖ ^ 2 ≤ (∫ (a : W6), En statistics 0 f a) / 2 ↔ 0 ≤ (∫ (a : W6), En statistics 0 f a) - 2 * E * ∫ (a : W6), ‖f a‖ ^ 2
  constructor <;> intro h <;> linarith

lemma crd_swap (x : X3) : crd (x ∘ Equiv.swap 1 2) = ((crd x).1, (crd x).2.2, (crd x).2.1) := by
  have : Equiv.swap (1 : Fin 3) 2 0 = 0 := by decide
  ext <;> simp only [crd_eq, crd0, Function.comp, this, Equiv.swap_apply_left, Equiv.swap_apply_right] <;> ring
lemma crd_swap' (x : X3) : crd (x ∘ Equiv.swap 0 1) = ((crd x).1, (rot (crd x).2).2, (rot (crd x).2).1) := by
  have : Equiv.swap (0 : Fin 3) 1 2 = 2 := by decide
  have o := om_sum
  --> o : om ^ 2 + om + 1 = 0
  ext <;> simp only [crd_eq, crd0, rot, Function.comp, this, Equiv.swap_apply_left, Equiv.swap_apply_right, om_conj'] <;> grind

theorem claim_lower {E : ℝ} (H : ∀ f, Wave f → 0 ≤ ∫ p, En statistics E f p) : Claim E := by
  rintro (ψ : X3 → ℂ) ⟨sm, cs, sy, inj⟩
  --> ψ : X3 → ℂ;  sm : ContDiff ℝ ∞ ψ;  cs : HasCompactSupport ψ
  --> sy : ∀ (i j : Fin anyons) (x : Fin anyons → Space), ψ (x ∘ ⇑(Equiv.swap i j)) = ψ x
  --> inj : ∀ x ∈ tsupport ψ, Function.Injective x
  --> ⊢ E * ∫ (x : Fin anyons → Space), ‖ψ x‖ ^ 2 ≤ ∫ (x : Fin anyons → Space), kinetic ψ x + (∑ i, ‖x i‖ ^ 2 / 2) * ‖ψ x‖ ^ 2
  obtain ⟨f, hf⟩ : ∃ f : W6 → ℂ, f = ψ ∘ crd.symm := ⟨_, rfl⟩
  have e : ψ = fun x => f (crd x) := by simp [hf]
  have sw (c) (x : V) : f (c, x.2, x.1) = f (c, x) := by simpa [e, crd_swap] using sy 1 2 (crd.symm (c, x))
  have w : Wave f := by
    refine ⟨hf ▸ sm.comp crd.symm.contDiff, hf ▸ cs.comp_homeomorph crd.symm.toHomeomorph, fun p hd => ?_, sw, fun c x => ?_⟩
    --> p : W6;  hd : Del p.2 = 0  ⊢ f =ᶠ[𝓝 p] 0
    · rw [hf]
      --> ⊢ ψ ∘ ⇑crd.symm =ᶠ[𝓝 p] 0
      exact (notMem_tsupport_iff_eventuallyEq.1 fun h => (inj_iff _).1 (inj _ h) (by simpa)).comp_tendsto (crd.symm.continuous.tendsto p)
    --> c : ℂ;  x : V  ⊢ f (c, rot x) = f (c, x)
    · rw [← sw]; /-> ⊢ f (c, (rot x).2, (rot x).1) = f (c, x) -/ simpa [e, crd_swap'] using sy 0 1 (crd.symm (c, x))
  rw [e]; /-> ⊢ E * ∫ (x : Fin anyons → Space), ‖(fun x => f (crd x)) x‖ ^ 2 ≤ ∫ (x : Fin anyons → Space), kinetic (fun x => f (crd x)) x + (∑ i, ‖x i‖ ^ 2 / 2) * ‖(fun x => f (crd x)) x‖ ^ 2 -/ exact (claim_iff w E).2 (H f w)

theorem claim_upper {E : ℝ} (H : ∃ f, Wave f ∧ ∫ p, En statistics E f p < 0) : ¬Claim E := by
  obtain ⟨f, w, neg⟩ := H
  --> f : W6 → ℂ;  w : Wave f;  neg : ∫ (p : W6), En statistics E f p < 0
  refine fun C => neg.not_ge ((claim_iff w E).1 (C (fun x => f (crd x)) ⟨w.sm.comp crd.contDiff, w.cs.comp_homeomorph crd.toHomeomorph, ?_, ?_⟩))
  --> C : Claim E
  --> ⊢ ∀ (i j : Fin anyons) (x : Fin anyons → Space), (fun x => f (crd x)) (x ∘ ⇑(Equiv.swap i j)) = (fun x => f (crd x)) x
  · have a (x : X3) : f (crd (x ∘ Equiv.swap 1 2)) = f (crd x) := by rw [crd_swap, w.swap]
    have b (x : X3) : f (crd (x ∘ Equiv.swap 0 1)) = f (crd x) := by rw [crd_swap', w.swap, w.rot]
    have c : ∀ i j : Fin 3, Equiv.swap i j = 1 ∨ Equiv.swap i j = Equiv.swap 1 2 ∨ Equiv.swap i j = Equiv.swap 0 1 ∨
      Equiv.swap i j = Equiv.swap 0 1 * Equiv.swap 1 2 * Equiv.swap 0 1 := by decide
    intro i j x
    --> i j : Fin anyons;  x : Fin anyons → Space
    rcases c i j with h | h | h | h <;> rw [h]
    --> h : Equiv.swap i j = 1  ⊢ (fun x => f (crd x)) (x ∘ ⇑1) = (fun x => f (crd x)) x
    exacts [rfl, a x, b x, (b ((x ∘ Equiv.swap 0 1) ∘ Equiv.swap 1 2)).trans ((a _).trans (b x))]
  --> C : Claim E  ⊢ ∀ x ∈ tsupport fun x => f (crd x), Function.Injective x
  · exact fun x hx => (inj_iff x).2 fun hd =>
      (notMem_tsupport_iff_eventuallyEq (f := fun x => f (crd x))).2 ((crd.continuous.tendsto x).eventually (w.van _ hd)) hx

/-- The reduction to the sphere. -/
theorem enclose {μ e δ Λ lo hi : ℝ} {Ψ G} (T : Trial statistics (μ * (μ + 2)) (e * δ ^ 2) δ Ψ G) (gap : Gap statistics Λ)
    (e0 : 0 < e) (d0 : 0 < δ) (d1 : δ ≤ 1 / 2) (hΛ : μ * (μ + 2) + 2000 * e ≤ Λ) (L1 : Λ ≤ 10) (m0 : 2 ≤ μ)
    (l0 : 3 ≤ lo) (l1 : lo + 1000 * e ≤ 3 + μ) (h0 : 3 + μ + 1000 * e ≤ hi) (h1 : hi ≤ 7) : Claim lo ∧ ¬Claim hi := by
  have e1 : e ≤ 1 := by nlinarith
  constructor
  --> ⊢ Claim lo
  · refine claim_lower fun f w => ?_
    --> f : W6 → ℂ;  w : Wave f  ⊢ 0 ≤ ∫ (p : W6), En statistics lo f p
    simpa using w.lower (μ := lo - 3) (fun φ h => T.lower e0 e1 (by linarith) d0 d1 rfl gap hΛ h) (by nlinarith)
  --> ⊢ ¬Claim hi
  · obtain ⟨Φ, h, hom, neg⟩ := T.upper e0 e1 (by linarith) d0 d1 rfl
    --> Φ : V → ℂ;  h : Test Φ;  hom : ∀ (t : ℝ), 0 < t → ∀ (x : V), Φ (t • x) = Φ x
    --> neg : qS statistics (μ * (μ + 2) + 2000 * e) Φ < 0
    apply claim_upper
    --> ⊢ ∃ f, Wave f ∧ ∫ (p : W6), En statistics hi f p < 0
    simpa using wave_upper (μ := hi - 3) h hom neg (by linarith) (by linarith) (by nlinarith)

end Anyon
end

/-! ## The hypergeometric series -/
noncomputable section
namespace Anyon
open Complex Filter Topology

def hc (A B c : ℝ) (k : ℕ) : ℝ := ∏ i ∈ Finset.range k, (A + i) * (B + i) / ((i + 1) * (c + i))
def HF (A B c : ℝ) (w : ℂ) : ℂ := ∑' k, hc A B c k * w ^ k
structure Tame (A B c : ℝ) : Prop where
  a0 : 0 ≤ A
  a1 : A ≤ 4
  b0 : -4 ≤ B
  b1 : B ≤ 0
  c0 : -2 ≤ c
  far : ∀ n : ℕ, 1 / 10000 ≤ |c + n|

variable {A B c : ℝ} {w : ℂ}
lemma hc_succ (A B c : ℝ) (k : ℕ) : hc A B c (k + 1) = hc A B c k * ((A + k) * (B + k) / ((k + 1) * (c + k))) := Finset.prod_range_succ _ _
lemma Tame.shift (T : Tame A B c) (n : ℕ) : Tame A B (c + n) :=
  { T with c0 := by linarith [T.c0, n.cast_nonneg (α := ℝ)], far := fun k => by simpa [add_assoc] using T.far (n + k) }
lemma Tame.succ (T : Tame A B c) : Tame A B (c + 1) := by simpa using T.shift 1
lemma Tame.ne (T : Tame A B c) (n : ℕ) : c + n ≠ 0 := abs_pos.1 (by linarith [T.far n])
lemma Tame.ne0 (T : Tame A B c) : c ≠ 0 := by simpa using T.ne 0
lemma Tame.coef (T : Tame A B c) (k : ℕ) : |hc A B c k| ≤ 20000 ^ 4 * (k + 12).choose 12 := by
  suffices |hc A B c k| ≤ 20000 ^ min k 4 * (k + 12).choose 12 from this.trans (by gcongr <;> norm_num)
  induction k with
  --> ⊢ |hc A B c 0| ≤ 20000 ^ min 0 4 * ↑((0 + 12).choose 12)
  | zero => simp [hc]
  | succ k ih =>
    --> ih : |hc A B c k| ≤ 20000 ^ min k 4 * ↑((k + 12).choose 12)
    --> ⊢ |hc A B c (k + 1)| ≤ 20000 ^ min (k + 1) 4 * ↑((k + 1 + 12).choose 12)
    have k0 := k.cast_nonneg (α := ℝ)
    --> k0 : 0 ≤ ↑k
    have e : ((k + 1 + 12).choose 12 : ℝ) = (k + 12).choose 12 * ((k + 13) / (k + 1)) := by
      have := Nat.choose_mul_succ_eq (k + 12) 12
      --> this : (k + 12).choose 12 * (k + 12 + 1) = (k + 12 + 1).choose 12 * (k + 12 + 1 - 12)
      rw [show k + 12 + 1 - 12 = k + 1 by omega] at this
      --> this : (k + 12).choose 12 * (k + 12 + 1) = (k + 12 + 1).choose 12 * (k + 1)
      field_simp; /-> ⊢ ↑((k + 1 + 12).choose 12) * (↑k + 1) = ↑((k + 12).choose 12) * (↑k + 13) -/ exact_mod_cast this.symm
    have p := abs_pos.2 (T.ne k)
    --> p : 0 < |c + ↑k|
    have a : |A + k| ≤ k + 4 := abs_le.2 ⟨by linarith [T.a0], by linarith [T.a1]⟩
    have b : 20000 ^ min k 4 * (|A + k| * |B + k|) ≤ 20000 ^ min (k + 1) 4 * ((k + 13) * |c + k|) := by
      rcases lt_or_ge k 4 with h | h
      --> h : k < 4
      · rw [min_eq_left h.le, min_eq_left (show k + 1 ≤ 4 from h), pow_succ, mul_assoc]; gcongr _ * ?_
        --> ⊢ |A + ↑k| * |B + ↑k| ≤ 20000 * ((↑k + 13) * |c + ↑k|)
        rify at h; grw [a, show |B + k| ≤ 4 from abs_le.2 ⟨by linarith [T.b0], by linarith [T.b1]⟩, ← T.far k]; /-> h : ↑k < 4  ⊢ (↑k + 4) * 4 ≤ 20000 * ((↑k + 13) * (1 / 10000)) -/ linarith
      --> h : 4 ≤ k
      · rw [min_eq_right h, min_eq_right (by omega)]; gcongr _ * ?_
        --> ⊢ |A + ↑k| * |B + ↑k| ≤ (↑k + 13) * |c + ↑k|
        rify at h; grw [a, show |B + k| ≤ k from abs_le.2 ⟨by linarith [T.b0], by linarith [T.b1]⟩, ← le_abs_self (c + k), ← T.c0]; /-> h : 4 ≤ ↑k  ⊢ (↑k + 4) * ↑k ≤ (↑k + 13) * (-2 + ↑k) -/ linarith
    rw [hc_succ, abs_mul, abs_div, abs_mul, abs_mul, e, abs_of_nonneg (a := (k : ℝ) + 1) (by positivity)]; grw [ih]
    --> ⊢ 20000 ^ min k 4 * ↑((k + 12).choose 12) * (|A + ↑k| * |B + ↑k| / ((↑k + 1) * |c + ↑k|)) ≤ 20000 ^ min (k + 1) 4 * (↑((k + 12).choose 12) * ((↑k + 13) / (↑k + 1)))
    calc _ = 20000 ^ min k 4 * (|A + k| * |B + k|) * ((k + 12).choose 12 / ((k + 1) * |c + k|)) := by ring
      _ ≤ _ := by grw [b]; apply le_of_eq; /-> ⊢ 20000 ^ min (k + 1) 4 * ((↑k + 13) * |c + ↑k|) * … = … -/ field_simp
lemma major {r : ℝ} (r0 : 0 ≤ r) (r1 : r < 1) :
    HasSum (fun k : ℕ => 20000 ^ 4 * ((k + 12).choose 12 * r ^ k)) (20000 ^ 4 * (1 / (1 - r) ^ 13)) :=
  by
  have := hasSum_choose_mul_geometric_of_norm_lt_one 12 (r := r) (by rwa [Real.norm_of_nonneg r0])
  --> this : HasSum (fun n => ↑((n + 12).choose 12) * r ^ n) (1 / (1 - r) ^ (12 + 1))
  exact this.mul_left (20000 ^ 4 : ℝ)
lemma Tame.term (T : Tame A B c) {r : ℝ} (hw : ‖w‖ ≤ r) (k : ℕ) : ‖hc A B c k * w ^ k‖ ≤ 20000 ^ 4 * ((k + 12).choose 12 * r ^ k) := by
  rw [norm_mul, norm_real, norm_pow, ← mul_assoc]; gcongr; /-> ⊢ ‖hc A B c k‖ ≤ 20000 ^ 4 * ↑((k + 12).choose 12) -/ exact T.coef k
lemma major7 : Summable fun k : ℕ => 20000 ^ 4 * ((k + 12).choose 12 * (751 / 1000 : ℝ) ^ k) := (major (by norm_num) (by norm_num)).summable
lemma Tame.sum (T : Tame A B c) (hw : ‖w‖ < 751 / 1000) : HasSum (fun k => hc A B c k * w ^ k) (HF A B c w) :=
  (major7.of_norm_bounded (T.term hw.le)).hasSum
lemma Tame.bound (T : Tame A B c) (hw : ‖w‖ < 751 / 1000) : ‖HF A B c w‖ ≤ 10 ^ 26 :=
  ((T.sum hw).norm_le_of_bounded (major (by norm_num) (by norm_num)) (T.term hw.le)).trans (by norm_num)
lemma Tame.an (T : Tame A B c) (hw : ‖w‖ < 751 / 1000) : AnalyticAt ℂ (HF A B c) w :=
  (differentiableOn_tsum_of_summable_norm (U := Metric.ball 0 (751 / 1000)) major7 (fun k => by fun_prop) Metric.isOpen_ball
    fun k w hw => T.term (mem_ball_zero_iff.1 hw).le k).analyticAt (Metric.isOpen_ball.mem_nhds (mem_ball_zero_iff.2 hw))
lemma Tame.dsum (T : Tame A B c) (hw : ‖w‖ < 751 / 1000) : HasSum (fun k : ℕ => hc A B c k * (k * w ^ (k - 1))) (deriv (HF A B c) w) := by
  unfold HF
  --> ⊢ HasSum (fun k => ↑(hc A B c k) * (↑k * w ^ (k - 1))) (deriv (fun w => ∑' (k : ℕ), ↑(hc A B c k) * w ^ k) w)
  simpa using hasSum_deriv_of_summable_norm (F := fun k w => hc A B c k * w ^ k) (U := Metric.ball 0 (751 / 1000)) major7 (fun k => by fun_prop)
    Metric.isOpen_ball (fun k w hw => T.term (mem_ball_zero_iff.1 hw).le k) (mem_ball_zero_iff.2 hw)
lemma Tame.wsum (T : Tame A B c) (hw : ‖w‖ < 751 / 1000) : HasSum (fun k : ℕ => k * hc A B c k * w ^ k) (w * deriv (HF A B c) w) :=
  ((T.dsum hw).mul_left w).congr_fun fun k => by cases k <;> simp; /-> ⊢ (↑n✝ + 1) * ↑(hc A B c (n✝ + 1)) * w ^ (n✝ + 1) = w * (↑(hc A B c (n✝ + 1)) * ((↑n✝ + 1) * w ^ n✝)) -/ ring
lemma Tame.up (T : Tame A B c) (k : ℕ) : hc A B (c + 1) k = c / (c + k) * hc A B c k := by
  induction k with
  --> ⊢ hc A B (c + 1) 0 = c / (c + ↑0) * hc A B c 0
  | zero => simp [hc, T.ne0]
  | succ k ih =>
    --> ih : hc A B (c + 1) k = c / (c + ↑k) * hc A B c k
    --> ⊢ hc A B (c + 1) (k + 1) = c / (c + ↑(k + 1)) * hc A B c (k + 1)
    have := T.ne k; have := T.succ.ne k; have := T.ne (k + 1)
    --> this✝¹ : c + ↑k ≠ 0;  this✝ : c + 1 + ↑k ≠ 0;  this : c + ↑(k + 1) ≠ 0
    rw [hc_succ, hc_succ, ih]; push_cast at *; field_simp; /-> this : c + (↑k + 1) ≠ 0  ⊢ c * hc A B c k * (A + ↑k) * (B + ↑k) * (c + (↑k + 1)) = c * hc A B c k * (A + ↑k) * (B + ↑k) * (c + 1 + ↑k) -/ ring
lemma Tame.rel1 (T : Tame A B c) (hw : ‖w‖ < 751 / 1000) : w * deriv (HF A B (c + 1)) w + c * HF A B (c + 1) w = c * HF A B c w :=
  ((T.succ.wsum hw).add ((T.succ.sum hw).mul_left _)).unique (((T.sum hw).mul_left _).congr_fun fun k => by
    --> ⊢ ↑k * ↑(hc A B (c + 1) k) * w ^ k + ↑c * (↑(hc A B (c + 1) k) * w ^ k) = ↑c * (↑(hc A B c k) * w ^ k)
    have := ofReal_ne_zero.2 (T.ne k); rw [T.up]; push_cast at *; field_simp; /-> this : ↑c + ↑k ≠ 0  ⊢ ↑c * ↑(hc A B c k) * w ^ k * (↑k + ↑c) = ↑c * (↑c + ↑k) * ↑(hc A B c k) * w ^ k -/ ring)
lemma Tame.rel2 (T : Tame A B c) (hw : ‖w‖ < 751 / 1000) :
    deriv (HF A B c) w - w * deriv (HF A B c) w = (c - A) * (c - B) / c * HF A B (c + 1) w + (A + B - c) * HF A B c w := by
  have d := (hasSum_nat_add_iff' 1).2 (T.dsum hw)
  --> d : HasSum (fun n => ↑(hc A B c (n + 1)) * (↑(n + 1) * w ^ (n + 1 - 1))) (deriv (HF A B c) w - ∑ i ∈ Finset.range 1, ↑(hc A B c i) * (↑i * w ^ (i - 1)))
  simp at d
  --> d : HasSum (fun n => ↑(hc A B c (n + 1)) * ((↑n + 1) * w ^ n)) (deriv (HF A B c) w)
  refine (d.sub (T.wsum hw)).unique ((((T.succ.sum hw).mul_left _).add ((T.sum hw).mul_left _)).congr_fun fun k => ?_)
  --> k : ℕ
  --> ⊢ ↑(hc A B c (k + 1)) * ((↑k + 1) * w ^ k) - ↑k * ↑(hc A B c k) * w ^ k = (↑c - ↑A) * (↑c - ↑B) / ↑c * (↑(hc A B (c + 1) k) * w ^ k) + (↑A + ↑B - ↑c) * (↑(hc A B c k) * w ^ k)
  have := ofReal_ne_zero.2 (T.ne k); have := ofReal_ne_zero.2 T.ne0; have := k.cast_add_one_ne_zero (R := ℂ)
  --> this✝¹ : ↑(c + ↑k) ≠ 0;  this✝ : ↑c ≠ 0;  this : ↑k + 1 ≠ 0
  rw [T.up, hc_succ]; push_cast at *; field_simp; /-> this : ↑c + ↑k ≠ 0  ⊢ ↑(hc A B c k) * w ^ k * ((↑A + ↑k) * (↑B + ↑k) - ↑k * (↑c + ↑k)) = ↑(hc A B c k) * w ^ k * ((↑c - ↑A) * (↑c - ↑B) + (↑c + ↑k) * (↑A + ↑B - ↑c)) -/ ring
lemma Tame.ode (T : Tame A B c) (hw : ‖w‖ < 751 / 1000) :
    w * (1 - w) * deriv (deriv (HF A B c)) w + (c - (A + B + 1) * w) * deriv (HF A B c) w = A * B * HF A B c w := by
  have d2 := (T.an hw).deriv.differentiableAt.hasDerivAt
  --> d2 : HasDerivAt (deriv (HF A B c)) (deriv (deriv (HF A B c)) w) w
  have e := (d2.fun_sub ((hasDerivAt_id' w).fun_mul d2)).unique ((((T.succ.an hw).differentiableAt.hasDerivAt.const_mul _).fun_add
    ((T.an hw).differentiableAt.hasDerivAt.const_mul _)).congr_of_eventuallyEq
    (((continuous_norm.tendsto w).eventually (gt_mem_nhds hw)).mono fun w hw => T.rel2 hw))
  --> e : deriv (deriv (HF A B c)) w - (1 * deriv (HF A B c) w + w * deriv (deriv (HF A B c)) w) = (↑c - ↑A) * (↑c - ↑B) / ↑c * deriv (HF A B (c + 1)) w + (↑A + ↑B - ↑c) * deriv (HF A B c) w
  have := ofReal_ne_zero.2 T.ne0
  --> this : ↑c ≠ 0
  linear_combination (norm := (field_simp; ring)) w * e + (c - A) * (c - B) / c * T.rel1 hw + c * T.rel2 hw
lemma Tame.half (T : Tame A B c) (K : ℕ) :
    ‖HF A B c (1 / 2) - (∑ k ∈ Finset.range K, hc A B c k / 2 ^ k : ℝ)‖ ≤ 10 ^ 45 * (50 / 99) ^ K := by
  have s := (hasSum_nat_add_iff' K).2 (T.sum (w := 1 / 2) (by norm_num))
  --> s : HasSum (fun n => ↑(hc A B c (n + K)) * (1 / 2) ^ (n + K)) (HF A B c (1 / 2) - ∑ i ∈ Finset.range K, ↑(hc A B c i) * (1 / 2) ^ i)
  have m := ((hasSum_nat_add_iff' K).2 (major (r := 99 / 100) (by norm_num) (by norm_num))).mul_right ((50 / 99) ^ K)
  --> m : HasSum (fun i => 20000 ^ 4 * (↑((i + K + 12).choose 12) * (99 / 100) ^ (i + K)) * (50 / 99) ^ K) ((20000 ^ 4 * (1 / (1 - 99 / 100) ^ 13) - ∑ i ∈ Finset.range K, 20000 ^ 4 * (↑((i + 12).choose 12) * (99 / 100) ^ i)) * (50 / 99) ^ K)
  refine le_trans (le_of_eq ?_) ((s.norm_le_of_bounded m fun k => ?_).trans ?_)
  --> ⊢ … = ‖HF A B c (1 / 2) - ∑ i ∈ Finset.range K, ↑(hc A B c i) * (1 / 2) ^ i‖
  · simp [div_eq_mul_inv]
  --> k : ℕ
  --> ⊢ ‖↑(hc A B c (k + K)) * (1 / 2) ^ (k + K)‖ ≤ 20000 ^ 4 * (↑((k + K + 12).choose 12) * (99 / 100) ^ (k + K)) * (50 / 99) ^ K
  · refine (T.term (r := 99 / 100 * (50 / 99)) (by norm_num) _).trans ?_
    --> ⊢ 20000 ^ 4 * (↑((k + K + 12).choose 12) * (99 / 100 * (50 / 99)) ^ (k + K)) ≤ …
    rw [mul_pow]; simp only [← mul_assoc]; gcongr _ * ?_
    --> ⊢ (50 / 99) ^ (k + K) ≤ (50 / 99) ^ K
    exact pow_le_pow_of_le_one (by norm_num) (by norm_num) (by omega)
  --> ⊢ (20000 ^ 4 * (1 / (1 - 99 / 100) ^ 13) - ∑ i ∈ Finset.range K, 20000 ^ 4 * (↑((i + 12).choose 12) * (99 / 100) ^ i)) * (50 / 99) ^ K ≤ 10 ^ 45 * (50 / 99) ^ K
  · gcongr; /-> ⊢ … - … ≤ 10 ^ 45 -/ exact (sub_le_self _ (by positivity)).trans (by norm_num)

end Anyon
end

/-! ## Exact local solutions around a collision -/
noncomputable section
namespace Anyon
open Complex ComplexConjugate Filter Topology
open scoped ContDiff

def ze (x v : V) : ℂ := (x.2 * v.1 - x.1 * v.2) / R2 x
def ta (x v : V) : ℂ := (conj x.1 * v.1 + conj x.2 * v.2) / R2 x
/-- `f` has the charge `g` and the angular momentum `L`, and the derivatives `A` and `B` along shape space. -/
def Jet (g L : ℝ) (f : V → ℂ) (x : V) (A B : ℂ) : Prop :=
  SD f x fun v => ze x v * A + conj (ze x v) * B + (L * (ta x v - conj (ta x v)) / 2 - I * g * Ag x v) * f x

variable {x : V}
section
variable {g g' L L' m m' lam : ℝ} {f f' Q : V → ℂ} {A B A' B' : ℂ}
lemma Jet.to (h : Jet g L f x A B) (e1 : g = g') (e2 : L = L') (e : ∀ x, f x = f' x) (a : A = A') (b : B = B') : Jet g' L' f' x A' B' := by
  rwa [← e1, ← e2, ← a, ← b, ← funext e]
lemma Jet.add (h : Jet g L f x A B) (k : Jet g L f' x A' B') : Jet g L (fun x => f x + f' x) x (A + A') (B + B') :=
  (SD.add h k).to fun v => by ring
lemma Jet.smul (h : Jet g L f x A B) (c : ℂ) : Jet g L (fun x => c * f x) x (c * A) (c * B) :=
  ((SD.const c).mul h).to fun v => by ring
lemma Jet.zero : Jet g L (fun _ => 0) x 0 0 := (SD.const 0).to fun v => by ring
lemma Jet.mul (h : Jet g L f x A B) (k : Jet g' L' f' x A' B') :
    Jet (g + g') (L + L') (fun x => f x * f' x) x (A * f' x + f x * A') (B * f' x + f x * B') :=
  (SD.mul h k).to fun v => by push_cast; ring
lemma Jet.cj (h : Jet g L f x A B) : Jet (-g) (-L) (fun x => conj (f x)) x (conj B) (conj A) :=
  (SD.cj h).to fun v => by simp [map_ofNat]; /-> ⊢ (starRingEnd ℂ) (ze x v) * (starRingEnd ℂ) A + ze x v * (starRingEnd ℂ) B + (↑L * ((starRingEnd ℂ) (ta x v) - ta x v) / 2 + I * ↑g * ↑(Ag x v)) * (starRingEnd ℂ) (f x) = ze x v * (starRingEnd ℂ) B + (starRingEnd ℂ) (ze x v) * (starRingEnd ℂ) A + (-(↑L * (ta x v - (starRingEnd ℂ) (ta x v))) / 2 + I * ↑g * ↑(Ag x v)) * (starRingEnd ℂ) (f x) -/ ring
lemma R2_coe (x : V) : (R2 x : ℂ) = x.1 * conj x.1 + x.2 * conj x.2 := by simp [R2, nsq_coe]
/-- The covariant derivatives along the frame. -/
def Dk (g : ℝ) (k : Fin 3) (f : V → ℂ) (x : V) : ℂ := Dc g f x (Y k x)
lemma Jet.dk (h : Jet g L f x A B) (hx : R2 x ≠ 0) (k : Fin 3) : Dk g k f x = ![I * L * f x, A + B, I * (A - B)] k := by
  have n := ofReal_ne_zero.2 hx
  --> n : ↑(R2 x) ≠ 0
  have a (l w) : ze x (Yv l w x) = w := by rw [ze, div_eq_iff n, R2_coe, Yv]; /-> ⊢ x.2 * (I * ↑l * x.1 + w * (starRingEnd ℂ) x.2, I * ↑l * x.2 - w * (starRingEnd ℂ) x.1).1 - x.1 * (I * ↑l * x.1 + w * (starRingEnd ℂ) x.2, I * ↑l * x.2 - w * (starRingEnd ℂ) x.1).2 = w * (x.1 * (starRingEnd ℂ) x.1 + x.2 * (starRingEnd ℂ) x.2) -/ ring
  have b (l w) : ta x (Yv l w x) = I * l := by rw [ta, div_eq_iff n, R2_coe, Yv]; /-> ⊢ (starRingEnd ℂ) x.1 * (I * ↑l * x.1 + w * (starRingEnd ℂ) x.2, I * ↑l * x.2 - w * (starRingEnd ℂ) x.1).1 + (starRingEnd ℂ) x.2 * (I * ↑l * x.1 + w * (starRingEnd ℂ) x.2, I * ↑l * x.2 - w * (starRingEnd ℂ) x.1).2 = I * ↑l * (x.1 * (starRingEnd ℂ) x.1 + x.2 * (starRingEnd ℂ) x.2) -/ ring
  rw [Dk, Dc, SD.eq h]; simp only [Y, a, b]; /-> ⊢ ![0, 1, I] k * A + (starRingEnd ℂ) (![0, 1, I] k) * B + (↑L * (I * ↑(![1, 0, 0] k) - (starRingEnd ℂ) (I * ↑(![1, 0, 0] k))) / 2 - I * ↑g * ↑(Ag x (Yv (![1, 0, 0] k) (![0, 1, I] k) x))) * f x + I * ↑(g * Ag x (Yv (![1, 0, 0] k) (![0, 1, I] k) x)) * f x = … -/ fin_cases k <;> simp <;> ring
lemma sd_rot (x : V) : SD rot x rot := SD.lin ((om • ContinuousLinearMap.fst ℝ ℂ ℂ).prod (conj om • ContinuousLinearMap.snd ℝ ℂ ℂ))
lemma Ag_rot (x v : V) : Ag (rot x) (rot v) = Ag x v := by
  have := om_cube
  --> this : om ^ 3 = 1
  rw [Ag, Ag, Del_rot]; congr 2; simp only [rot, om_conj]; /-> ⊢ 3 * ((om * x.1) ^ 2 * (om * v.1) - (om ^ 2 * x.2) ^ 2 * (om ^ 2 * v.2)) = 3 * (x.1 ^ 2 * v.1 - x.2 ^ 2 * v.2) -/ grind
lemma Jet.rot (h : Jet g L f (rot x) A B) : Jet g L (fun x => f (rot x)) x A B := by
  have o : om * conj om = 1 := by rw [← nsq_coe, om_norm]; /-> ⊢ ↑1 ^ 2 = 1 -/ simp
  refine (SD.comp h (sd_rot x)).to fun v => ?_
  --> v : V
  --> ⊢ ze (Anyon.rot x) (Anyon.rot v) * A + (starRingEnd ℂ) (ze (Anyon.rot x) (Anyon.rot v)) * B + (↑L * (ta (Anyon.rot x) (Anyon.rot v) - (starRingEnd ℂ) (ta (Anyon.rot x) (Anyon.rot v))) / 2 - I * ↑g * ↑(Ag (Anyon.rot x) (Anyon.rot v))) * f (Anyon.rot x) = ze x v * A + (starRingEnd ℂ) (ze x v) * B + (↑L * (ta x v - (starRingEnd ℂ) (ta x v)) / 2 - I * ↑g * ↑(Ag x v)) * (fun x => f (Anyon.rot x)) x
  have a : ze (Anyon.rot x) (Anyon.rot v) = ze x v := by rw [ze, ze, R2_rot]; congr 1; simp only [Anyon.rot]; /-> ⊢ (starRingEnd ℂ) om * x.2 * (om * v.1) - om * x.1 * ((starRingEnd ℂ) om * v.2) = x.2 * v.1 - x.1 * v.2 -/ grind
  have b : ta (Anyon.rot x) (Anyon.rot v) = ta x v := by rw [ta, ta, R2_rot]; congr 1; simp [Anyon.rot]; /-> ⊢ (starRingEnd ℂ) om * (starRingEnd ℂ) x.1 * (om * v.1) + om * (starRingEnd ℂ) x.2 * ((starRingEnd ℂ) om * v.2) = (starRingEnd ℂ) x.1 * v.1 + (starRingEnd ℂ) x.2 * v.2 -/ grind
  rw [a, b, Ag_rot]

def kap : ℂ := ⟨1 / 2, -1 / 2⟩
/-- The Jacobi vectors: two anyons meet where `ca` vanishes. -/
def ca (x : V) : ℂ := kap * (x.1 - x.2)
def cb (x : V) : ℂ := I * kap * (x.1 + x.2)
def cz (x : V) : ℂ := ca x / cb x
def cy (x : V) : ℂ := ca x * conj (ca x) / R2 x
def Chart (x : V) : Prop := 0 < ‖ca x‖ ∧ ‖ca x‖ ^ 2 < 3 * ‖cb x‖ ^ 2
lemma sd_ca (x : V) : SD ca x ca := ((SD.const kap).mul (SD.fst.sub SD.snd)).to fun v => by simp [ca]
lemma sd_cb (x : V) : SD cb x cb := ((SD.const (I * kap)).mul (SD.fst.add SD.snd)).to fun v => by simp [cb]
lemma ca_sq (x : V) : ‖ca x‖ ^ 2 = R2 x / 2 - dot x.1 x.2 := by simp only [R2, nsq]; simp [ca, kap, dot]; /-> ⊢ (2⁻¹ * (x.1.re - x.2.re) - -1 / 2 * (x.1.im - x.2.im)) * (2⁻¹ * (x.1.re - x.2.re) - -1 / 2 * (x.1.im - x.2.im)) + (2⁻¹ * (x.1.im - x.2.im) + -1 / 2 * (x.1.re - x.2.re)) * (2⁻¹ * (x.1.im - x.2.im) + -1 / 2 * (x.1.re - x.2.re)) = (x.1.re * x.1.re + x.1.im * x.1.im + (x.2.re * x.2.re + x.2.im * x.2.im)) / 2 - (x.1.re * x.2.re + x.1.im * x.2.im) -/ ring
lemma cb_sq (x : V) : ‖cb x‖ ^ 2 = R2 x / 2 + dot x.1 x.2 := by simp only [R2, nsq]; simp [cb, kap, dot]; /-> ⊢ (-(-1 / 2 * (x.1.re + x.2.re)) - 2⁻¹ * (x.1.im + x.2.im)) * (-(-1 / 2 * (x.1.re + x.2.re)) - 2⁻¹ * (x.1.im + x.2.im)) + (-(-1 / 2 * (x.1.im + x.2.im)) + 2⁻¹ * (x.1.re + x.2.re)) * (-(-1 / 2 * (x.1.im + x.2.im)) + 2⁻¹ * (x.1.re + x.2.re)) = (x.1.re * x.1.re + x.1.im * x.1.im + (x.2.re * x.2.re + x.2.im * x.2.im)) / 2 + (x.1.re * x.2.re + x.1.im * x.2.im) -/ ring
lemma R2_ab (x : V) : R2 x = ‖ca x‖ ^ 2 + ‖cb x‖ ^ 2 := by rw [ca_sq, cb_sq]; /-> ⊢ R2 x = R2 x / 2 - dot x.1 x.2 + (R2 x / 2 + dot x.1 x.2) -/ ring
lemma kap_sq : kap ^ 2 = -I / 2 := by apply Complex.ext <;> norm_num [kap, sq]
lemma Del_ab (x : V) : Del x = -kap * (ca x * (ca x ^ 2 - 3 * cb x ^ 2)) := by
  have := kap_sq; have := I_sq; unfold Del ca cb; /-> this✝ : kap ^ 2 = -I / 2;  this : I ^ 2 = -1  ⊢ x.1 ^ 3 - x.2 ^ 3 = -kap * (kap * (x.1 - x.2) * ((kap * (x.1 - x.2)) ^ 2 - 3 * (I * kap * (x.1 + x.2)) ^ 2)) -/ grind
lemma Chart.a (h : Chart x) : ca x ≠ 0 := norm_pos_iff.1 h.1
lemma Chart.b (h : Chart x) : cb x ≠ 0 := fun z => (sq_nonneg ‖ca x‖).not_gt (by simpa [z] using h.2)
lemma Chart.pos (h : Chart x) : 0 < R2 x := by have := h.1; rw [R2_ab]; /-> this : 0 < ‖ca x‖  ⊢ 0 < ‖ca x‖ ^ 2 + ‖cb x‖ ^ 2 -/ positivity
lemma Chart.r (h : Chart x) : (R2 x : ℂ) ≠ 0 := ofReal_ne_zero.2 h.pos.ne'
lemma Chart.cb (h : Chart x) : conj (cb x) = (R2 x - ca x * conj (ca x)) / cb x := by
  rw [eq_div_iff h.b, R2_ab]; simp [nsq_coe]; /-> ⊢ (starRingEnd ℂ) (Anyon.cb x) * Anyon.cb x = Anyon.cb x * (starRingEnd ℂ) (Anyon.cb x) -/ ring
lemma Chart.y (h : Chart x) : ‖cy x‖ < 751 / 1000 := by
  rw [cy, norm_div, norm_real, Real.norm_of_nonneg h.pos.le, div_lt_iff₀ h.pos, R2_ab, norm_mul, RCLike.norm_conj]; /-> ⊢ ‖ca x‖ * ‖ca x‖ < 751 / 1000 * (‖ca x‖ ^ 2 + ‖Anyon.cb x‖ ^ 2) -/ nlinarith [h.1, h.2]
lemma Chart.slit (h : Chart x) : 3 - cz x ^ 2 ∈ slitPlane := by
  have : ‖cz x‖ ^ 2 < 3 := by rw [cz, norm_div, div_pow, div_lt_iff₀ (pow_pos (norm_pos_iff.2 h.b) 2)]; /-> ⊢ ‖ca x‖ ^ 2 < 3 * ‖Anyon.cb x‖ ^ 2 -/ exact h.2
  have r := re_le_norm (cz x ^ 2); rw [norm_pow] at r
  --> r : (cz x ^ 2).re ≤ ‖cz x‖ ^ 2
  left; simp; /-> ⊢ (cz x ^ 2).re < 3 -/ nlinarith [norm_nonneg (cz x)]
lemma Chart.near (h : Chart x) : ∀ᶠ y in 𝓝 x, Chart y :=
  (continuousAt_const.eventually_lt (sd_ca x).sm.continuousAt.norm h.1).and
    (((sd_ca x).sm.continuousAt.norm.pow 2).eventually_lt (continuousAt_const.mul ((sd_cb x).sm.continuousAt.norm.pow 2)) h.2)
lemma ze_ab (x v : V) : ze x v = (cb x * ca v - ca x * cb v) / R2 x := by
  have := kap_sq; have := I_sq; unfold ze ca cb; congr 1; /-> this✝ : kap ^ 2 = -I / 2;  this : I ^ 2 = -1  ⊢ x.2 * v.1 - x.1 * v.2 = I * kap * (x.1 + x.2) * (kap * (v.1 - v.2)) - kap * (x.1 - x.2) * (I * kap * (v.1 + v.2)) -/ grind
lemma ta_ab (x v : V) : ta x v = (conj (ca x) * ca v + conj (cb x) * cb v) / R2 x := by
  unfold ta ca cb; congr 1; /-> ⊢ (starRingEnd ℂ) x.1 * v.1 + (starRingEnd ℂ) x.2 * v.2 = (starRingEnd ℂ) (kap * (x.1 - x.2)) * (kap * (v.1 - v.2)) + (starRingEnd ℂ) (I * kap * (x.1 + x.2)) * (I * kap * (v.1 + v.2)) -/ apply Complex.ext <;> simp [kap] <;> ring
lemma sd_R (x : V) : SD R2 x fun v => 2 * dot (ca x) (ca v) + 2 * dot (cb x) (cb v) :=
  ((sd_ca x).nsq.add (sd_cb x).nsq).congr (Eventually.of_forall R2_ab)

macro "chart_ring" h:term : tactic => `(tactic| (
  have := Chart.a $h; have := Chart.b $h; have := Chart.r $h
  try push_cast
  simp only [ze_ab, ta_ab, cz, cy, dot_coe, nsq_coe, map_div₀, map_mul, map_add, map_sub, conj_conj, conj_ofReal]
  try simp only [Chart.cb $h]
  field_simp; try ring))

/-- `Q` is `a ^ m * b ^ (L - m) / R ^ L`, up to the gauge. -/
def Pre (g L m : ℝ) (Q : V → ℂ) : Prop := ∀ x, Chart x → Jet g L Q x ((m * conj (cb x) / ca x - (L - m) * conj (ca x) / cb x) * Q x) 0
lemma Pre.mul (h : Pre g L m f) (k : Pre 0 L' m' f') : Pre g (L + L') (m + m') fun x => f x * f' x := fun x hx =>
  ((h x hx).mul (k x hx)).to (by simp) rfl (fun _ => rfl) (by push_cast; ring) (by simp)
lemma pre_z : Pre 0 0 1 cz := fun x h => ((sd_ca x).div (sd_cb x) h.b).to fun v => by chart_ring h
lemma pre_up : Pre 0 2 1 fun x => ca x * cb x / R2 x := fun x h =>
  (((sd_ca x).mul (sd_cb x)).div (sd_R x).coe h.r).to fun v => by chart_ring h
lemma pre_down : Pre 0 (-2) (-1) fun x => R2 x / (ca x * cb x) := fun x h =>
  ((sd_R x).coe.div ((sd_ca x).mul (sd_cb x)) (mul_ne_zero h.a h.b)).to fun v => by chart_ring h
lemma Pre.rad (P : Pre g L m Q) (h : Chart x) {r : ℂ → ℂ} {r' : ℂ} (an : AnalyticAt ℂ r (cy x)) (d : HasDerivAt r r' (cy x)) :
    Jet g L (fun x => Q x * r (cy x)) x (Q x * (R2 x / (ca x * cb x)) * ((m - L * cy x) * r (cy x) + cy x * (1 - cy x) * r'))
      (Q x * (ca x * cb x / R2 x) * r') := by
  have s : SD cy x _ := ((sd_ca x).mul (sd_ca x).cj).div (sd_R x).coe h.r
  --> s : SD cy x fun v => (ca v * (starRingEnd ℂ) (ca x) + ca x * (starRingEnd ℂ) (ca v)) / ↑(R2 x) - ca x * (starRingEnd ℂ) (ca x) * ↑(2 * dot (ca x) (ca v) + 2 * dot (cb x) (cb v)) / ↑(R2 x) ^ 2
  refine (SD.mul (P x h) (s.holo an.contDiffAt d)).to fun v => ?_
  --> v : V  ⊢ (long)
  beta_reduce; generalize r (cy x) = t; /-> t : ℂ  ⊢ (long) -/ chart_ring h

def ex (g L : ℝ) (x : V) : ℂ := (g * (1 / 2 * Real.log (‖ca x‖ ^ 2) + Real.log (‖cb x‖ ^ 2)) - L / 2 * Real.log (R2 x) : ℝ) -
  I * g * (Complex.log (3 - cz x ^ 2)).im
def pref (g : ℝ) (j : ℤ) (x : V) : ℂ := cexp (ex g (3 * g + j) x) * cb x ^ j / cz x ^ 2
lemma pre_pref (g : ℝ) (j : ℤ) : Pre g (3 * g + j) (g - 2) (pref g j) := fun x h => by
  --> ⊢ Jet g (3 * g + ↑j) (pref g j) x ((↑(g - 2) * (starRingEnd ℂ) (cb x) / ca x - (↑(3 * g + ↑j) - ↑(g - 2)) * (starRingEnd ℂ) (ca x) / cb x) * pref g j x) 0
  have ha := h.a; have hb := h.b
  --> ha : ca x ≠ 0;  hb : cb x ≠ 0
  have sz : SD cz x _ := (sd_ca x).div (sd_cb x) h.b
  --> sz : SD cz x fun v => ca v / cb x - ca x * cb v / cb x ^ 2
  have s1 : SD (fun x => (Complex.log (3 - cz x ^ 2)).im) x fun v => Ag x v - (ca v / ca x + cb v / cb x + cb v / cb x).im := by
    refine (((SD.const 3).sub (sz.pow 2)).clog h.slit).im.to fun v => ?_
    --> v : V
    --> ⊢ ((3 - cz x ^ 2)⁻¹ * (0 - ↑2 * cz x ^ (2 - 1) * (ca v / cb x - ca x * cb v / cb x ^ 2))).im = …
    have e : 3 * (x.1 ^ 2 * v.1 - x.2 ^ 2 * v.2) = -kap * (3 * (ca x ^ 2 - cb x ^ 2) * ca v - 6 * ca x * cb x * cb v) := by
      clear * -; have := kap_sq; have := I_sq; unfold ca cb; /-> this✝ : kap ^ 2 = -I / 2;  this : I ^ 2 = -1  ⊢ 3 * (x.1 ^ 2 * v.1 - x.2 ^ 2 * v.2) = -kap * (3 * ((kap * (x.1 - x.2)) ^ 2 - (I * kap * (x.1 + x.2)) ^ 2) * (kap * (v.1 - v.2)) - 6 * (kap * (x.1 - x.2)) * (I * kap * (x.1 + x.2)) * (I * kap * (v.1 + v.2))) -/ grind
    have e2 : 3 - cz x ^ 2 = -(ca x ^ 2 - 3 * cb x ^ 2) / cb x ^ 2 := by unfold cz; field_simp; /-> ⊢ 3 * cb x ^ 2 - ca x ^ 2 = -(ca x ^ 2 - 3 * cb x ^ 2) -/ ring
    have n : ca x ^ 2 - 3 * cb x ^ 2 ≠ 0 := fun z => slitPlane_ne_zero h.slit (by simp [e2, z])
    rw [Ag, ← sub_im, e, Del_ab, mul_div_mul_left _ _ (by simp [kap, Complex.ext_iff]), e2]; congr 1
    --> ⊢ (-(ca x ^ 2 - 3 * cb x ^ 2) / cb x ^ 2)⁻¹ * … = (3 * (ca x ^ 2 - cb x ^ 2) * ca v - 6 * ca x * cb x * cb v) / (ca x * (ca x ^ 2 - 3 * cb x ^ 2)) - …
    generalize hq : ca x ^ 2 - 3 * cb x ^ 2 = q at n ⊢
    --> q : ℂ;  hq : ca x ^ 2 - 3 * cb x ^ 2 = q;  n : q ≠ 0  ⊢ (-q / cb x ^ 2)⁻¹ * … = … / (ca x * q) - …
    norm_num [cz]; field_simp; rw [← hq]; /-> ⊢ 2 * ca x ^ 2 * (cb x * ca v - ca x * cb v) = cb x * (ca v * 3 * (ca x ^ 2 - cb x ^ 2) - cb x * ca x * cb v * 6) - (ca x ^ 2 - 3 * cb x ^ 2) * (cb x * ca v + ca x * cb v + ca x * cb v) -/ ring
  have sl {f : V → ℂ} (s : SD f x f) (n : f x ≠ 0) : SD (fun x => Real.log (‖f x‖ ^ 2)) x fun v => 2 * (f v / f x).re :=
    (s.nsq.rlog (by simpa)).to fun v => by rw [div_re, dot, Complex.sq_norm]; /-> f : V → ℂ;  s : SD f x f;  n : f x ≠ 0;  v : V  ⊢ (normSq (f x))⁻¹ * (2 * ((f x).re * (f v).re + (f x).im * (f v).im)) = 2 * ((f v).re * (f x).re / normSq (f x) + (f v).im * (f x).im / normSq (f x)) -/ ring
  have s2 : SD (ex g (3 * g + j)) x fun v => g * (ca v / ca x + 2 * (cb v / cb x)) - I * g * Ag x v -
      ((3 * g + j) / 2 * ((R2 x)⁻¹ * (2 * dot (ca x) (ca v) + 2 * dot (cb x) (cb v))) : ℝ) :=
    ((((SD.const g).mul (((SD.const (1 / 2)).mul (sl (sd_ca x) ha)).add (sl (sd_cb x) hb))).sub
      ((SD.const ((3 * g + j) / 2)).mul ((sd_R x).rlog h.pos.ne'))).coe.sub ((SD.const (I * g)).mul s1.coe)).to fun v => by
      --> v : V  ⊢ (long)
      conv_rhs => rw [← re_add_im (ca v / ca x), ← re_add_im (cb v / cb x)]
      simp only [add_im]; push_cast; ring
  refine ((s2.exp.mul ((sd_cb x).holo (g := fun z => z ^ j) (analyticAt_id.zpow hb).contDiffAt (hasDerivAt_zpow j _ (.inl hb)))).div (sz.pow 2)
    (by simp [cz, ha, hb])).to fun v => ?_
  --> v : V  ⊢ (long)
  simp only [pref, zpow_sub_one₀ hb, Nat.add_one_sub_one]; chart_ring h

/-- `f` solves the angular Schrödinger equation in the chart. -/
def Sol (g L lam : ℝ) (f : V → ℂ) : Prop := ∃ p q : V → ℂ, ∀ x, Chart x → Jet g L f x (p x) (q x) ∧
  ∃ A B C D, Jet g (L + -2) p x A B ∧ Jet g (L + 2) q x C D ∧ 2 * (B + C) = (L ^ 2 - lam) * f x
lemma Sol.zero : Sol g L lam fun _ => 0 := ⟨fun _ => 0, fun _ => 0, fun x _ => ⟨.zero, 0, 0, 0, 0, .zero, .zero, by simp⟩⟩
lemma Sol.add (h : Sol g L lam f) (k : Sol g L lam f') (c : ℂ) : Sol g L lam fun x => f x + c * f' x := by
  obtain ⟨p, q, h⟩ := h; obtain ⟨p', q', k⟩ := k
  --> p q : V → ℂ
  --> h : ∀ (x : V), Chart x → Jet g L f x (p x) (q x) ∧ ∃ A B C D, Jet g (L + -2) p x A B ∧ Jet g (L + 2) q x C D ∧ 2 * (B + C) = (↑L ^ 2 - ↑lam) * f x
  --> p' q' : V → ℂ
  --> k : ∀ (x : V), Chart x → Jet g L f' x (p' x) (q' x) ∧ ∃ A B C D, Jet g (L + -2) p' x A B ∧ Jet g (L + 2) q' x C D ∧ 2 * (B + C) = (↑L ^ 2 - ↑lam) * f' x
  refine ⟨fun x => p x + c * p' x, fun x => q x + c * q' x, fun x hx => ?_⟩
  --> x : V;  hx : Chart x
  --> ⊢ Jet g L (fun x => f x + c * f' x) x ((fun x => p x + c * p' x) x) ((fun x => q x + c * q' x) x) ∧ ∃ A B C D, Jet g (L + -2) (fun x => p x + c * p' x) x A B ∧ Jet g (L + 2) (fun x => q x + c * q' x) x C D ∧ 2 * (B + C) = (↑L ^ 2 - ↑lam) * (fun x => f x + c * f' x) x
  obtain ⟨a1, _, _, _, _, a2, a3, a4⟩ := h x hx; obtain ⟨b1, _, _, _, _, b2, b3, b4⟩ := k x hx
  --> a1 : Jet g L f x (p x) (q x);  a2 : Jet g (L + -2) p x w✝⁷ w✝⁶;  a3 : Jet g (L + 2) q x w✝⁵ w✝⁴
  --> a4 : 2 * (w✝⁶ + w✝⁵) = (↑L ^ 2 - ↑lam) * f x;  b1 : Jet g L f' x (p' x) (q' x)
  --> b2 : Jet g (L + -2) p' x w✝³ w✝²;  b3 : Jet g (L + 2) q' x w✝¹ w✝
  --> b4 : 2 * (w✝² + w✝¹) = (↑L ^ 2 - ↑lam) * f' x
  exact ⟨a1.add (b1.smul c), _, _, _, _, a2.add (b2.smul c), a3.add (b3.smul c), by linear_combination a4 + c * b4⟩
lemma Sol.cj (h : Sol g L lam f) : Sol (-g) (-L) lam fun x => conj (f x) := by
  obtain ⟨p, q, h⟩ := h
  --> p q : V → ℂ
  --> h : ∀ (x : V), Chart x → Jet g L f x (p x) (q x) ∧ ∃ A B C D, Jet g (L + -2) p x A B ∧ Jet g (L + 2) q x C D ∧ 2 * (B + C) = (↑L ^ 2 - ↑lam) * f x
  refine ⟨fun x => conj (q x), fun x => conj (p x), fun x hx => ?_⟩
  --> x : V;  hx : Chart x
  --> ⊢ Jet (-g) (-L) (fun x => (starRingEnd ℂ) (f x)) x ((fun x => (starRingEnd ℂ) (q x)) x) ((fun x => (starRingEnd ℂ) (p x)) x) ∧ ∃ A B C D, Jet (-g) (-L + -2) (fun x => (starRingEnd ℂ) (q x)) x A B ∧ Jet (-g) (-L + 2) (fun x => (starRingEnd ℂ) (p x)) x C D ∧ 2 * (B + C) = (↑(-L) ^ 2 - ↑lam) * (fun x => (starRingEnd ℂ) (f x)) x
  obtain ⟨a1, _, _, _, _, a2, a3, a4⟩ := h x hx
  --> a1 : Jet g L f x (p x) (q x);  w✝³ w✝² w✝¹ w✝ : ℂ;  a2 : Jet g (L + -2) p x w✝³ w✝²
  --> a3 : Jet g (L + 2) q x w✝¹ w✝;  a4 : 2 * (w✝² + w✝¹) = (↑L ^ 2 - ↑lam) * f x
  exact ⟨a1.cj, _, _, _, _, a3.cj.to rfl (by ring) (fun _ => rfl) rfl rfl, a2.cj.to rfl (by ring) (fun _ => rfl) rfl rfl,
    by simpa [map_ofNat, add_comm] using congrArg conj a4⟩
lemma Sol.eig (h : Sol g L lam f) (hx : Chart x) : ContDiffAt ℝ ∞ f x ∧ ∑ k, Dk g k (Dk g k f) x + lam * f x = 0 := by
  obtain ⟨p, q, h⟩ := h
  --> p q : V → ℂ
  --> h : ∀ (x : V), Chart x → Jet g L f x (p x) (q x) ∧ ∃ A B C D, Jet g (L + -2) p x A B ∧ Jet g (L + 2) q x C D ∧ 2 * (B + C) = (↑L ^ 2 - ↑lam) * f x
  obtain ⟨a1, A, B, C, D, a2, a3, a4⟩ := h x hx
  --> a1 : Jet g L f x (p x) (q x);  A B C D : ℂ;  a2 : Jet g (L + -2) p x A B;  a3 : Jet g (L + 2) q x C D
  --> a4 : 2 * (B + C) = (↑L ^ 2 - ↑lam) * f x
  refine ⟨SD.sm a1, ?_⟩
  --> ⊢ ∑ k, Dk g k (Dk g k f) x + ↑lam * f x = 0
  have e (k) (a b c : ℂ) (H : ∀ y, ![I * L * f y, p y + q y, I * (p y - q y)] k = a * f y + b * p y + c * q y) :
      Dk g k (Dk g k f) x = a * Dk g k f x + b * Dk g k p x + c * Dk g k q x := by
    have s := ((((SD.const a).mul (.of (SD.sm a1))).add ((SD.const b).mul (.of (SD.sm a2)))).add ((SD.const c).mul (.of (SD.sm a3)))).congr
      (g := Dk g k f) (hx.near.mono fun y hy => ((h y hy).1.dk hy.pos.ne' k).trans (H y))
    --> s : SD (Dk g k f) x fun v => 0 * f x + a * (fderiv ℝ f x) v + (0 * p x + b * (fderiv ℝ p x) v) + (0 * q x + c * (fderiv ℝ q x) v)
    rw [Dk, Dc, s.eq]; conv_lhs => rw [a1.dk hx.pos.ne', H]
    --> ⊢ 0 * f x + a * (fderiv ℝ f x) (Y k x) + (0 * p x + b * (fderiv ℝ p x) (Y k x)) + (0 * q x + c * (fderiv ℝ q x) (Y k x)) + I * ↑(g * Ag x (Y k x)) * (a * f x + b * p x + c * q x) = …
    simp only [Dk, Dc]; /-> ⊢ … = a * ((fderiv ℝ f x) (Y k x) + I * ↑(g * Ag x (Y k x)) * f x) + b * ((fderiv ℝ p x) (Y k x) + I * ↑(g * Ag x (Y k x)) * p x) + c * ((fderiv ℝ q x) (Y k x) + I * ↑(g * Ag x (Y k x)) * q x) -/ ring
  rw [Fin.sum_univ_three, e 0 (I * L) 0 0 (by simp), e 1 0 1 1 (by simp), e 2 0 I (-I) (fun y => by simp; /-> y : V  ⊢ I * (p y - q y) = I * p y + -(I * q y) -/ ring)]
  --> ⊢ I * ↑L * Dk g 0 f x + 0 * Dk g 0 p x + 0 * Dk g 0 q x + (0 * Dk g 1 f x + 1 * Dk g 1 p x + 1 * Dk g 1 q x) + (0 * Dk g 2 f x + I * Dk g 2 p x + -I * Dk g 2 q x) + ↑lam * f x = 0
  simp [a1.dk hx.pos.ne', a2.dk hx.pos.ne', a3.dk hx.pos.ne']
  --> ⊢ I * ↑L * (I * ↑L * f x) + (A + B + (C + D)) + (I * (I * (A - B)) + -(I * (I * (C - D)))) + ↑lam * f x = 0
  linear_combination a4 + (L ^ 2 * f x + A - B - C + D) * I_sq

end

/-- One of the two families of modes: `z ^ m`, or its mirror image. -/
structure Side where
  g : ℝ
  j : ℤ
  μ : ℝ
namespace Side
variable (S : Side)
def L : ℝ := 3 * S.g + S.j
def A : ℝ := (S.μ + S.L) / 2 + 1
def B : ℝ := (S.L - S.μ) / 2
def c (n : ℕ) : ℝ := S.g - 1 + n
def h (n : ℕ) : ℝ := S.c n - 1 - S.L / 2
def k (n : ℕ) : ℝ := (S.c n - S.A) * (S.c n - S.B) / S.c n
def r (n : ℕ) : ℂ → ℂ := HF S.A S.B (S.c n)
def F (n : ℕ) (x : V) : ℂ := pref S.g S.j x * cz x ^ n * S.r n (cy x)
structure Ok : Prop where
  tame : Tame S.A S.B (S.g - 1)
  g : |S.g| ≤ 1
  L : |S.L| ≤ 1
lemma c_succ (n : ℕ) : S.c (n + 1) = S.c n + 1 := by simp [c, add_assoc]
lemma pre (n : ℕ) : Pre S.g S.L (S.c n - 1) fun x => pref S.g S.j x * cz x ^ n := by
  induction n with
  --> ⊢ Pre S.g S.L (S.c 0 - 1) fun x => pref S.g S.j x * cz x ^ 0
  | zero => convert! pre_pref S.g S.j using 1 <;> simp [c, L]; /-> ⊢ S.g - 1 - 1 = S.g - 2 -/ ring
  --> ih : Pre S.g S.L (S.c n - 1) fun x => pref S.g S.j x * cz x ^ n
  --> ⊢ Pre S.g S.L (S.c (n + 1) - 1) fun x => pref S.g S.j x * cz x ^ (n + 1)
  | succ n ih => convert! ih.mul pre_z using 1 <;> simp [c_succ, pow_succ, mul_assoc]
variable {S}
lemma Ok.t (o : S.Ok) (n : ℕ) : Tame S.A S.B (S.c n) := o.tame.shift n
lemma Ok.sol (o : S.Ok) (n : ℕ) : Sol S.g S.L (S.μ * (S.μ + 2)) (S.F n) := by
  refine ⟨fun x => pref S.g S.j x * cz x ^ n * (R2 x / (ca x * cb x)) * (((S.c n - 1 : ℝ) - S.L * cy x) * S.r n (cy x) + cy x * (1 - cy x) * deriv (S.r n) (cy x)),
    fun x => pref S.g S.j x * cz x ^ n * (ca x * cb x / R2 x) * deriv (S.r n) (cy x), fun x h => ?_⟩
  --> x : V;  h : Chart x  ⊢ (long)
  have a : AnalyticAt ℂ (S.r n) (cy x) := (o.t n).an h.y
  have a' := a.deriv
  --> a' : AnalyticAt ℂ (deriv (S.r n)) (cy x)  ⊢ (long)
  have d := a.differentiableAt.hasDerivAt
  --> d : HasDerivAt (S.r n) (deriv (S.r n) (cy x)) (cy x)  ⊢ (long)
  have d' := a'.differentiableAt.hasDerivAt
  --> d' : HasDerivAt (deriv (S.r n)) (deriv (deriv (S.r n)) (cy x)) (cy x)  ⊢ (long)
  have i := hasDerivAt_id' (cy x)
  --> i : HasDerivAt (fun x => x) 1 (cy x)  ⊢ (long)
  refine ⟨(S.pre n).rad h a d, _, _, _, _, ((S.pre n).mul pre_down).rad h (r := fun y => ((S.c n - 1 : ℝ) - S.L * y) * S.r n y + y * (1 - y) * deriv (S.r n) y)
    (by fun_prop) ((((i.const_mul _).const_sub _).fun_mul d).fun_add ((i.fun_mul (i.const_sub 1)).fun_mul d')), ((S.pre n).mul pre_up).rad h a' d', ?_⟩
  have e := (o.t n).ode h.y
  --> e : cy x * (1 - cy x) * deriv (deriv (HF S.A S.B (S.c n))) (cy x) + (↑(S.c n) - (↑S.A + ↑S.B + 1) * cy x) * deriv (HF S.A S.B (S.c n)) (cy x) = ↑S.A * ↑S.B * HF S.A S.B (S.c n) (cy x)
  --> ⊢ (long)
  rw [← r] at e; simp only [A, B, F] at e ⊢; push_cast at e ⊢
  --> e : cy x * (1 - cy x) * deriv (deriv (S.r n)) (cy x) + (↑(S.c n) - ((↑S.μ + ↑S.L) / 2 + 1 + (↑S.L - ↑S.μ) / 2 + 1) * cy x) * deriv (S.r n) (cy x) = ((↑S.μ + ↑S.L) / 2 + 1) * ((↑S.L - ↑S.μ) / 2) * S.r n (cy x)
  --> ⊢ (long)
  have := h.a; have := h.b; have := h.r
  --> this✝¹ : ca x ≠ 0;  this✝ : cb x ≠ 0;  this : ↑(R2 x) ≠ 0  ⊢ (long)
  linear_combination (norm := (field_simp; ring)) 4 * pref S.g S.j x * cz x ^ n * e
lemma Ok.rel2 (o : S.Ok) (n : ℕ) {y : ℂ} (hy : ‖y‖ < 751 / 1000) :
    S.k n * S.r (n + 1) y = (1 - y) * deriv (S.r n) y + (S.c n - 1 - S.L) * S.r n y := by
  have := (o.t n).rel2 hy
  --> this : deriv (HF S.A S.B (S.c n)) y - y * deriv (HF S.A S.B (S.c n)) y = (↑(S.c n) - ↑S.A) * (↑(S.c n) - ↑S.B) / ↑(S.c n) * HF S.A S.B (S.c n + 1) y + (↑S.A + ↑S.B - ↑(S.c n)) * HF S.A S.B (S.c n) y
  rw [← c_succ, ← r, ← r] at this; simp only [k, A, B] at this ⊢; push_cast at this ⊢; /-> this : deriv (S.r n) y - y * deriv (S.r n) y = (↑(S.c n) - ((↑S.μ + ↑S.L) / 2 + 1)) * (↑(S.c n) - (↑S.L - ↑S.μ) / 2) / ↑(S.c n) * S.r (n + 1) y + ((↑S.μ + ↑S.L) / 2 + 1 + (↑S.L - ↑S.μ) / 2 - ↑(S.c n)) * S.r n y  ⊢ (↑(S.c n) - ((↑S.μ + ↑S.L) / 2 + 1)) * (↑(S.c n) - (↑S.L - ↑S.μ) / 2) / ↑(S.c n) * S.r (n + 1) y = … -/ linear_combination -this
lemma Ok.rel1 (o : S.Ok) (n : ℕ) {y : ℂ} (hy : ‖y‖ < 751 / 1000) : S.c n * S.r n y = y * deriv (S.r (n + 1)) y + S.c n * S.r (n + 1) y := by
  simp only [r, c_succ, (o.t n).rel1 hy]
end Side

/-- `p`, `z` and `m` are the values of the three generators of rotations on `f`. -/
def Kill (g L : ℝ) (f : V → ℂ) (x : V) (p z m : ℂ) : Prop := ∃ A B, Jet g L f x A B ∧
  ca x * A = conj (cb x) * (z + L / 2 * f x) + conj (ca x) * p ∧ cb x * A = conj (cb x) * m + conj (ca x) * (z - L / 2 * f x) ∧
  conj (cb x) * B = cb x * p - ca x * (z - L / 2 * f x) ∧ conj (ca x) * B = ca x * m - cb x * (z + L / 2 * f x)

lemma Side.Ok.kill {S : Side} (o : S.Ok) (n : ℕ) (h : Chart x) :
    Kill S.g S.L (S.F (n + 1)) x (S.k (n + 1) * S.F (n + 2) x) (S.h (n + 1) * S.F (n + 1) x) (S.c n * S.F n x) := by
  have a : AnalyticAt ℂ (S.r (n + 1)) (cy x) := (o.t _).an h.y
  refine ⟨_, _, (S.pre _).rad h a a.differentiableAt.hasDerivAt, ?_⟩
  simp only [Side.F]
  rw [mul_left_comm (S.k _ : ℂ), mul_left_comm (S.c n : ℂ), o.rel2 (n + 1) h.y, o.rel1 n h.y]
  simp only [Side.h, Side.c_succ, pow_succ]
  generalize S.r (n + 1) (cy x) = r; generalize deriv (S.r (n + 1)) (cy x) = r'; generalize cz x ^ n = t
  --> r r' t : ℂ  ⊢ (long)
  refine ⟨?_, ?_, ?_, ?_⟩ <;> chart_ring h

def Side.sum (S : Side) (N : ℕ) (C : ℕ → ℝ) (x : V) : ℂ := ∑ n ∈ Finset.range N, C n * S.F n x

lemma Side.Ok.sol_sum {S : Side} (o : S.Ok) (N : ℕ) (C : ℕ → ℝ) : Sol S.g S.L (S.μ * (S.μ + 2)) (S.sum N C) := by
  unfold Side.sum
  --> ⊢ Sol S.g S.L (S.μ * (S.μ + 2)) fun x => ∑ n ∈ Finset.range N, ↑(C n) * S.F n x
  induction N with
  --> ⊢ Sol S.g S.L (S.μ * (S.μ + 2)) fun x => ∑ n ∈ Finset.range 0, ↑(C n) * S.F n x
  | zero => simpa using Sol.zero
  --> ih : Sol S.g S.L (S.μ * (S.μ + 2)) fun x => ∑ n ∈ Finset.range N, ↑(C n) * S.F n x
  --> ⊢ Sol S.g S.L (S.μ * (S.μ + 2)) fun x => ∑ n ∈ Finset.range (N + 1), ↑(C n) * S.F n x
  | succ N ih => simpa only [Finset.sum_range_succ] using ih.add (o.sol N) (C N)

lemma Side.Ok.kill_sum {S : Side} (o : S.Ok) (h : Chart x) {N : ℕ} {C : ℕ → ℝ} (z0 : C 0 = 0) (z1 : C (N + 1) = 0) (z2 : C (N + 2) = 0) :
    Kill S.g S.L (S.sum (N + 2) C) x (S.sum (N + 2) (fun n => S.k (n - 1) * C (n - 1)) x) (S.sum (N + 2) (fun n => S.h n * C n) x)
      (S.sum (N + 2) (fun n => S.c n * C (n + 1)) x) := by
  have (N : ℕ) : Kill S.g S.L (fun x => ∑ n ∈ Finset.range N, C (n + 1) * S.F (n + 1) x) x
      (∑ n ∈ Finset.range N, S.k (n + 1) * C (n + 1) * S.F (n + 2) x) (∑ n ∈ Finset.range N, S.h (n + 1) * C (n + 1) * S.F (n + 1) x)
      (∑ n ∈ Finset.range N, S.c n * C (n + 1) * S.F n x) := by
    induction N with
    --> z1 : C (N + 1) = 0;  z2 : C (N + 2) = 0
    --> ⊢ Kill S.g S.L (fun x => ∑ n ∈ Finset.range 0, ↑(C (n + 1)) * S.F (n + 1) x) x (∑ n ∈ Finset.range 0, …) (∑ n ∈ Finset.range 0, …) (∑ n ∈ Finset.range 0, ↑(S.c n) * ↑(C (n + 1)) * S.F n x)
    | zero => exact ⟨0, 0, by simpa using Jet.zero⟩
    | succ N ih =>
      --> ih : Kill S.g S.L (fun x => ∑ n ∈ Finset.range N, ↑(C (n + 1)) * S.F (n + 1) x) x (∑ n ∈ Finset.range N, ↑(S.k (n + 1)) * ↑(C (n + 1)) * S.F (n + 2) x) (∑ n ∈ Finset.range N, ↑(S.h (n + 1)) * ↑(C (n + 1)) * S.F (n + 1) x) (∑ n ∈ Finset.range N, ↑(S.c n) * ↑(C (n + 1)) * S.F n x)
      --> ⊢ Kill S.g S.L (fun x => ∑ n ∈ Finset.range (N + 1), ↑(C (n + 1)) * S.F (n + 1) x) x (∑ n ∈ Finset.range (N + 1), …) (∑ n ∈ Finset.range (N + 1), …) (∑ n ∈ Finset.range (N + 1), ↑(S.c n) * ↑(C (n + 1)) * S.F n x)
      obtain ⟨_, _, j, a1, a2, a3, a4⟩ := ih; obtain ⟨_, _, k, b1, b2, b3, b4⟩ := o.kill N h
      --> w✝³ w✝² : ℂ;  j : Jet S.g S.L (fun x => ∑ n ∈ Finset.range N, ↑(C (n + 1)) * S.F (n + 1) x) x w✝³ w✝²
      --> a1 : ca x * w✝³ = (starRingEnd ℂ) (cb x) * (∑ n ∈ Finset.range N, ↑(S.h (n + 1)) * ↑(C (n + 1)) * S.F (n + 1) x + ↑S.L / 2 * (fun x => ∑ n ∈ Finset.range N, ↑(C (n + 1)) * S.F (n + 1) x) x) + (starRingEnd ℂ) (ca x) * ∑ n ∈ Finset.range N, ↑(S.k (n + 1)) * ↑(C (n + 1)) * S.F (n + 2) x
      --> a2 : cb x * w✝³ = (starRingEnd ℂ) (cb x) * ∑ n ∈ Finset.range N, ↑(S.c n) * ↑(C (n + 1)) * S.F n x + (starRingEnd ℂ) (ca x) * (∑ n ∈ Finset.range N, ↑(S.h (n + 1)) * ↑(C (n + 1)) * S.F (n + 1) x - ↑S.L / 2 * (fun x => ∑ n ∈ Finset.range N, ↑(C (n + 1)) * S.F (n + 1) x) x)
      --> a3 : (starRingEnd ℂ) (cb x) * w✝² = cb x * ∑ n ∈ Finset.range N, ↑(S.k (n + 1)) * ↑(C (n + 1)) * S.F (n + 2) x - ca x * (∑ n ∈ Finset.range N, ↑(S.h (n + 1)) * ↑(C (n + 1)) * S.F (n + 1) x - ↑S.L / 2 * (fun x => ∑ n ∈ Finset.range N, ↑(C (n + 1)) * S.F (n + 1) x) x)
      --> a4 : (starRingEnd ℂ) (ca x) * w✝² = ca x * ∑ n ∈ Finset.range N, ↑(S.c n) * ↑(C (n + 1)) * S.F n x - cb x * (∑ n ∈ Finset.range N, ↑(S.h (n + 1)) * ↑(C (n + 1)) * S.F (n + 1) x + ↑S.L / 2 * (fun x => ∑ n ∈ Finset.range N, ↑(C (n + 1)) * S.F (n + 1) x) x)
      --> w✝¹ w✝ : ℂ;  k : Jet S.g S.L (S.F (N + 1)) x w✝¹ w✝
      --> b1 : ca x * w✝¹ = (starRingEnd ℂ) (cb x) * (↑(S.h (N + 1)) * S.F (N + 1) x + ↑S.L / 2 * S.F (N + 1) x) + (starRingEnd ℂ) (ca x) * (↑(S.k (N + 1)) * S.F (N + 2) x)
      --> b2 : cb x * w✝¹ = (starRingEnd ℂ) (cb x) * (↑(S.c N) * S.F N x) + (starRingEnd ℂ) (ca x) * (↑(S.h (N + 1)) * S.F (N + 1) x - ↑S.L / 2 * S.F (N + 1) x)
      --> b3 : (starRingEnd ℂ) (cb x) * w✝ = cb x * (↑(S.k (N + 1)) * S.F (N + 2) x) - ca x * (↑(S.h (N + 1)) * S.F (N + 1) x - ↑S.L / 2 * S.F (N + 1) x)
      --> b4 : (starRingEnd ℂ) (ca x) * w✝ = ca x * (↑(S.c N) * S.F N x) - cb x * (↑(S.h (N + 1)) * S.F (N + 1) x + ↑S.L / 2 * S.F (N + 1) x)
      simp only [Finset.sum_range_succ]
      --> ⊢ Kill S.g S.L (fun x => ∑ n ∈ Finset.range N, ↑(C (n + 1)) * S.F (n + 1) x + ↑(C (N + 1)) * S.F (N + 1) x) x (∑ n ∈ Finset.range N, … + ↑(S.k (N + 1)) * ↑(C (N + 1)) * S.F (N + 2) x) (∑ n ∈ Finset.range N, … + ↑(S.h (N + 1)) * ↑(C (N + 1)) * S.F (N + 1) x) (∑ n ∈ Finset.range N, ↑(S.c n) * ↑(C (n + 1)) * S.F n x + ↑(S.c N) * ↑(C (N + 1)) * S.F N x)
      exact ⟨_, _, j.add (k.smul _), by linear_combination a1 + C (N + 1) * b1, by linear_combination a2 + C (N + 1) * b2,
        by linear_combination a3 + C (N + 1) * b3, by linear_combination a4 + C (N + 1) * b4⟩
  convert! this N using 1 <;> unfold Side.sum
  --> ⊢ (fun x => ∑ n ∈ Finset.range (N + 2), ↑(C n) * S.F n x) = fun x => ∑ n ∈ Finset.range N, ↑(C (n + 1)) * S.F (n + 1) x
  · ext y; rw [Finset.sum_range_succ, Finset.sum_range_succ']; /-> y : V  ⊢ ∑ k ∈ Finset.range N, ↑(C (k + 1)) * S.F (k + 1) y + ↑(C 0) * S.F 0 y + ↑(C (N + 1)) * S.F (N + 1) y = ∑ n ∈ Finset.range N, ↑(C (n + 1)) * S.F (n + 1) y -/ simp [z0, z1]
  --> ⊢ ∑ n ∈ Finset.range (N + 2), ↑((fun n => S.k (n - 1) * C (n - 1)) n) * S.F n x = ∑ n ∈ Finset.range N, ↑(S.k (n + 1)) * ↑(C (n + 1)) * S.F (n + 2) x
  · rw [Finset.sum_range_succ', Finset.sum_range_succ']; /-> ⊢ ∑ k ∈ Finset.range N, ↑((fun n => S.k (n - 1) * C (n - 1)) (k + 1 + 1)) * S.F (k + 1 + 1) x + ↑((fun n => S.k (n - 1) * C (n - 1)) (0 + 1)) * S.F (0 + 1) x + ↑((fun n => S.k (n - 1) * C (n - 1)) 0) * S.F 0 x = … -/ simp [z0]
  --> ⊢ ∑ n ∈ Finset.range (N + 2), ↑((fun n => S.h n * C n) n) * S.F n x = ∑ n ∈ Finset.range N, ↑(S.h (n + 1)) * ↑(C (n + 1)) * S.F (n + 1) x
  · rw [Finset.sum_range_succ, Finset.sum_range_succ']; /-> ⊢ ∑ k ∈ Finset.range N, ↑((fun n => S.h n * C n) (k + 1)) * S.F (k + 1) x + ↑((fun n => S.h n * C n) 0) * S.F 0 x + ↑((fun n => S.h n * C n) (N + 1)) * S.F (N + 1) x = … -/ simp [z0, z1]
  --> ⊢ ∑ n ∈ Finset.range (N + 2), ↑((fun n => S.c n * C (n + 1)) n) * S.F n x = ∑ n ∈ Finset.range N, ↑(S.c n) * ↑(C (n + 1)) * S.F n x
  · rw [Finset.sum_range_succ, Finset.sum_range_succ]; /-> ⊢ ∑ x_1 ∈ Finset.range N, ↑((fun n => S.c n * C (n + 1)) x_1) * S.F x_1 x + ↑((fun n => S.c n * C (n + 1)) N) * S.F N x + ↑((fun n => S.c n * C (n + 1)) (N + 1)) * S.F (N + 1) x = … -/ simp [z1, z2]

end Anyon
end

/-! ## Gluing three local solutions into a trial function -/
noncomputable section
namespace Anyon
open Complex ComplexConjugate Filter Topology
open scoped ContDiff

def sv (x : V) : ℝ := dot x.1 x.2
lemma sv_sum (x : V) : sv x + sv (rot x) + sv (rot (rot x)) = 0 := by
  apply ofReal_injective; have := om_sum
  --> this : om ^ 2 + om + 1 = 0  ⊢ ↑(sv x + sv (rot x) + sv (rot (rot x))) = ↑0
  simp [sv, dot_coe, rot]; simp only [om_conj]; /-> ⊢ ((starRingEnd ℂ) x.1 * x.2 + x.1 * (starRingEnd ℂ) x.2) / 2 + (om ^ 2 * (starRingEnd ℂ) x.1 * (om ^ 2 * x.2) + om * x.1 * (om * (starRingEnd ℂ) x.2)) / 2 + (om ^ 2 * (om ^ 2 * (starRingEnd ℂ) x.1) * (om ^ 2 * (om ^ 2 * x.2)) + om * (om * x.1) * (om * (om * (starRingEnd ℂ) x.2))) / 2 = 0 -/ grind
lemma rot3 (x : V) : rot (rot (rot x)) = x := by have := om_cube; /-> this : om ^ 3 = 1 -/ ext <;> simp only [rot, om_conj] <;> grind
lemma rot_swap (x : V) : rot x.swap = (rot (rot x)).swap := by
  have := om_cube; ext <;> simp only [rot, om_conj, Prod.swap] <;> grind
lemma Y_rot (k : Fin 3) (x : V) : rot (Y k x) = Y k (rot x) := by ext <;> simp [rot, Y, Yv] <;> ring
lemma sv_swap (x : V) : sv x.swap = sv x := by simp [sv, dot, mul_comm]
lemma R2_swap (x : V) : R2 x.swap = R2 x := add_comm _ _
lemma Del_swap (x : V) : Del x.swap = -Del x := by simp [Del]

/-- A solution around one collision, which nearly agrees with its image around the next. -/
structure Local (α lam ε δ : ℝ) (h : V → ℂ) : Prop where
  eig : ∀ x, Del x ≠ 0 → -(1 / 100000) ≤ sv x / R2 x → ContDiffAt ℝ ∞ h x ∧ ∑ k, Dk α k (Dk α k h) x + lam * h x = 0
  swap : ∀ x : V, h x.swap = h x
  hom : ∀ t : ℝ, 0 < t → ∀ x, Del x ≠ 0 → -(1 / 100000) ≤ sv x / R2 x → h (t • x) = h x
  close : ∀ x, R2 x = 1 → ‖x.2‖ ≤ ‖x.1‖ → -(1 / 100000) ≤ sv x → -(1 / 100000) ≤ sv (rot x) → (sv x ≤ 1 / 100000 ∨ sv (rot x) ≤ 1 / 100000) →
    ‖h x - h (rot x)‖ ≤ ε ∧ ∀ k, ‖Dk α k h x - Dk α k h (rot x)‖ ≤ ε
  decay : ∃ C, 0 ≤ C ∧ ∀ x, R2 x = 1 → Del x ≠ 0 → -(1 / 100000) ≤ sv x → ∀ t : ℝ, 0 < t → t ≤ 1 / 2 → ‖Del x‖ ≤ t ^ 3 → ‖h x‖ ≤ C * t ^ 2
  big : ∀ x, R2 x = 1 → ‖x.2‖ ≤ δ → 3 / 4 ≤ ‖h x‖

def eta (x : V) : ℝ := step (1 + 100000 * (sv x / R2 x))
def chi (x : V) : ℝ := eta x * (1 - 1 / 2 * (eta (rot x) + eta (rot (rot x))) + 1 / 3 * (eta (rot x) * eta (rot (rot x))))
def gl (f : V → ℂ) (x : V) : ℂ := chi x * f x + chi (rot x) * f (rot x) + chi (rot (rot x)) * f (rot (rot x))
def deta (k : Fin 3) (x : V) : ℝ := fderiv ℝ eta x (Y k x)
variable {α lam ε δ : ℝ} {f h : V → ℂ} {x : V}
lemma sd_sv (hx : R2 x ≠ 0) : SD (fun x => sv x / R2 x) x fun v =>
    (dot v.1 x.2 + dot x.1 v.2) / R2 x - sv x * (2 * dot x.1 v.1 + 2 * dot x.2 v.2) / R2 x ^ 2 := (SD.fst.dot SD.snd).rdiv (sd_R2 x) hx
lemma eta_zero (h : sv x / R2 x ≤ -(1 / 100000)) : eta x = 0 := Real.smoothTransition.zero_of_nonpos (by linarith)
lemma eta_one (h : 0 ≤ sv x) : eta x = 1 := Real.smoothTransition.one_of_one_le (by linarith [div_nonneg h (R2_nonneg x)])
lemma eta_mem (x : V) : 0 ≤ eta x ∧ eta x ≤ 1 := ⟨Real.smoothTransition.nonneg _, Real.smoothTransition.le_one _⟩
lemma sm_eta (hx : R2 x ≠ 0) : ContDiffAt ℝ ∞ eta x := ((SD.const 1).add ((SD.const 100000).mul (sd_sv hx))).step.sm
lemma deta_spec (hx : R2 x = 1) (k : Fin 3) : |deta k x| ≤ 2 * 10 ^ 7 ∧ (deta k x ≠ 0 → -(1 / 100000) ≤ sv x ∧ sv x ≤ 0) := by
  have s : SD eta x _ := ((SD.const 1).add ((SD.const 100000).mul (sd_sv (x := x) (by simp [hx])))).step
  --> s : SD eta x fun v => deriv step (1 + 100000 * (sv x / R2 x)) * (0 + (0 * (sv x / R2 x) + 100000 * ((dot v.1 x.2 + dot x.1 v.2) / R2 x - sv x * (2 * dot x.1 v.1 + 2 * dot x.2 v.2) / R2 x ^ 2)))
  rw [deta, s.eq]; simp only [hx, dot_Y, div_one, zero_mul, mul_zero, zero_add, zero_div, sub_zero]
  --> ⊢ |deriv step (1 + 100000 * sv x) * (100000 * (dot (Y k x).1 x.2 + dot x.1 (Y k x).2))| ≤ 2 * 10 ^ 7 ∧ (deriv step (1 + 100000 * sv x) * (100000 * (dot (Y k x).1 x.2 + dot x.1 (Y k x).2)) ≠ 0 → -(1 / 100000) ≤ sv x ∧ sv x ≤ 0)
  refine ⟨?_, fun h => ?_⟩
  --> ⊢ |deriv step (1 + 100000 * sv x) * (100000 * (dot (Y k x).1 x.2 + dot x.1 (Y k x).2))| ≤ 2 * 10 ^ 7
  · obtain ⟨a1, a2⟩ := le_one hx
    --> a1 : ‖x.1‖ ≤ 1;  a2 : ‖x.2‖ ≤ 1
    obtain ⟨a3, a4⟩ := le_one ((R2_Y k x).trans hx)
    --> a3 : ‖(Y k x).1‖ ≤ 1;  a4 : ‖(Y k x).2‖ ≤ 1
    rw [abs_mul, abs_mul]; grw [step_bound, abs_add_le, dot_le, dot_le, a1, a2, a3, a4]; /-> ⊢ 100 * (|100000| * (1 * 1 + 1 * 1)) ≤ 2 * 10 ^ 7 -/ norm_num
  --> h : deriv step (1 + 100000 * sv x) * (100000 * (dot (Y k x).1 x.2 + dot x.1 (Y k x).2)) ≠ 0
  --> ⊢ -(1 / 100000) ≤ sv x ∧ sv x ≤ 0
  · have := left_ne_zero_of_mul h
    --> this : deriv step (1 + 100000 * sv x) ≠ 0
    constructor <;> by_contra! n
    --> n : sv x < -(1 / 100000)  ⊢ False
    exacts [this (step_low (by linarith)), this (step_high (by linarith))]
lemma chi_mul (hf : ∀ x, Del x ≠ 0 → -(1 / 100000) ≤ sv x / R2 x → ContDiffAt ℝ ∞ f x) (hd : Del x ≠ 0) :
    ContDiffAt ℝ ∞ (fun x => chi x * f x) x ∧ ∀ k, Dk α k (fun x => chi x * f x) x = chi x * Dk α k f x +
      (deta k x * (1 - 1 / 2 * (eta (rot x) + eta (rot (rot x))) + 1 / 3 * (eta (rot x) * eta (rot (rot x)))) +
        eta x * (deta k (rot x) * (eta (rot (rot x)) / 3 - 1 / 2) + deta k (rot (rot x)) * (eta (rot x) / 3 - 1 / 2))) * f x := by
  have hx := R2_ne hd
  --> hx : R2 x ≠ 0
  have e0 := SD.of (sm_eta hx)
  --> e0 : SD eta x fun v => (fderiv ℝ eta x) v
  have e1 := (SD.of (sm_eta (x := rot x) (by rwa [R2_rot]))).comp (sd_rot x)
  --> e1 : SD (fun x => eta (rot x)) x fun v => (fderiv ℝ eta (rot x)) (rot v)
  have e2 := ((SD.of (sm_eta (x := rot (rot x)) (by rwa [R2_rot, R2_rot]))).comp (sd_rot (rot x))).comp (sd_rot x)
  --> e2 : SD (fun x => eta (rot (rot x))) x fun v => (fderiv ℝ eta (rot (rot x))) (rot (rot v))
  have c : SD chi x _ := e0.mul (((SD.const 1).sub ((SD.const (1 / 2)).mul (e1.add e2))).add ((SD.const (1 / 3)).mul (e1.mul e2)))
  have s : SD (fun x => chi x * f x) x fun v => (fderiv ℝ chi x v : ℝ) * f x + chi x * fderiv ℝ f x v := by
    by_cases! h : -(1 / 100000) ≤ sv x / R2 x
    --> h : -(1 / 100000) ≤ sv x / R2 x
    · exact (SD.of c.sm).coe.mul (SD.of (hf x hd h))
    --> h : sv x / R2 x < -(1 / 100000)
    have z : chi =ᶠ[𝓝 x] 0 := ((sd_sv hx).sm.continuousAt.eventually (gt_mem_nhds h)).mono fun y hy => by simp [chi, eta_zero hy.le]
    exact ((SD.const 0).congr (z.mono fun y hy => by simp [hy])).to fun v => by simp [(zero_near z).self_of_nhds]
  refine ⟨s.sm, fun k => ?_⟩
  --> k : Fin 3
  simp only [Dk, Dc, s.eq, c.eq, Y_rot, deta]; push_cast; ring
lemma gl_deriv (α : ℝ) (hf : ∀ x, Del x ≠ 0 → -(1 / 100000) ≤ sv x / R2 x → ContDiffAt ℝ ∞ f x) (hd : Del x ≠ 0) :
    ContDiffAt ℝ ∞ (gl f) x ∧ ∀ k, Dk α k (gl f) x = Dk α k (fun x => chi x * f x) x + Dk α k (fun x => chi x * f x) (rot x) +
      Dk α k (fun x => chi x * f x) (rot (rot x)) := by
  have s (x) (hd) := SD.of (chi_mul (α := α) (x := x) hf hd).1
  --> s : ∀ (x : V), Del x ≠ 0 → SD (fun x => ↑(chi x) * f x) x fun v => (fderiv ℝ (fun x => ↑(chi x) * f x) x) v
  have t : SD (gl f) x _ := ((s x hd).add ((s (rot x) (by rwa [Del_rot])).comp (sd_rot x))).add
    (((s (rot (rot x)) (by rwa [Del_rot, Del_rot])).comp (sd_rot (rot x))).comp (sd_rot x))
  --> t : SD (gl f) x fun v => (fderiv ℝ (fun x => ↑(chi x) * f x) x) v + (fderiv ℝ (fun x => ↑(chi x) * f x) (rot x)) (rot v) + (fderiv ℝ (fun x => ↑(chi x) * f x) (rot (rot x))) (rot (rot v))
  refine ⟨t.sm, fun k => ?_⟩
  --> k : Fin 3
  simp only [Dk, Dc, t.eq, ← Y_rot, Ag_rot]; rw [gl]; ring
lemma gl_close (α : ℝ) (hf : ∀ x, Del x ≠ 0 → -(1 / 100000) ≤ sv x / R2 x → ContDiffAt ℝ ∞ f x) (e0 : 0 ≤ ε)
    (cl : ∀ x, R2 x = 1 → Del x ≠ 0 → -(1 / 100000) ≤ sv x → -(1 / 100000) ≤ sv (rot x) → (sv x ≤ 1 / 100000 ∨ sv (rot x) ≤ 1 / 100000) →
      ‖f x - f (rot x)‖ ≤ ε) (hx : R2 x = 1) (hd : Del x ≠ 0) (k : Fin 3) : ‖Dk α k (gl f) x - gl (Dk α k f) x‖ ≤ 2 * 10 ^ 8 * ε := by
  let E (x : V) : ℂ := deta k x * ((eta (rot x) * (1 / 2 - eta (rot (rot x)) / 3) : ℝ) * (f x - f (rot x)) +
    (eta (rot (rot x)) * (1 / 2 - eta (rot x) / 3) : ℝ) * (f x - f (rot (rot x))) + ((1 - eta (rot x)) * (1 - eta (rot (rot x))) : ℝ) * f x)
  have b (x) (hx : R2 x = 1) (hd : Del x ≠ 0) : ‖E x‖ ≤ 2 * 10 ^ 7 * (ε + ε) := by
    by_cases z : deta k x = 0
    --> z : deta k x = 0
    · simp [E, z, e0]
    --> z : ¬deta k x = 0
    obtain ⟨s0, s1⟩ := (deta_spec hx k).2 z
    --> s0 : -(1 / 100000) ≤ sv x;  s1 : sv x ≤ 0
    have : (1 - eta (rot x)) * (1 - eta (rot (rot x))) = 0 := by
      rcases le_total 0 (sv (rot x)) with h | h
      --> h : 0 ≤ sv (rot x)
      · simp [eta_one h]
      --> h : sv (rot x) ≤ 0
      · simp [eta_one (x := rot (rot x)) (by linarith [sv_sum x])]
    have w (y y' : V) (hy : R2 y = 1) (a : ℂ) (H : -(1 / 100000) ≤ sv y → ‖a‖ ≤ ε) : ‖(eta y * (1 / 2 - eta y' / 3) : ℝ) * a‖ ≤ ε := by
      rcases le_total (-(1 / 100000)) (sv y) with h | h
      --> h : -(1 / 100000) ≤ sv y
      · rw [norm_mul, norm_real]; refine (mul_le_of_le_one_left (norm_nonneg _) (abs_le.2 ?_)).trans (H h)
        --> ⊢ -1 ≤ eta y * (1 / 2 - eta y' / 3) ∧ eta y * (1 / 2 - eta y' / 3) ≤ 1
        obtain ⟨_, _⟩ := eta_mem y; obtain ⟨_, _⟩ := eta_mem y'; /-> left✝¹ : 0 ≤ eta y;  right✝¹ : eta y ≤ 1;  left✝ : 0 ≤ eta y';  right✝ : eta y' ≤ 1 -/ constructor <;> nlinarith
      --> h : sv y ≤ -(1 / 100000)
      · simpa [eta_zero (x := y) (by rwa [hy, div_one])]
    simp only [E, this, ofReal_zero, zero_mul, add_zero]; rw [norm_mul, norm_real]; gcongr
    --> ⊢ ‖deta k x‖ ≤ 2 * 10 ^ 7
    · exact (deta_spec hx k).1
    --> ⊢ ‖↑(eta (rot x) * (1 / 2 - eta (rot (rot x)) / 3)) * (f x - f (rot x)) + ↑(eta (rot (rot x)) * (1 / 2 - eta (rot x) / 3)) * (f x - f (rot (rot x)))‖ ≤ ε + ε
    refine norm_add_le_of_le (w _ _ (by rwa [R2_rot]) _ fun h => cl x hx hd s0 h (.inl (by linarith))) (w _ _ (by rwa [R2_rot, R2_rot]) _ fun h => ?_)
    --> h : -(1 / 100000) ≤ sv (rot (rot x))  ⊢ ‖f x - f (rot (rot x))‖ ≤ ε
    have := cl (rot (rot x)); simp only [rot3, R2_rot, Del_rot] at this
    --> this : R2 x = 1 → Del x ≠ 0 → -(1 / 100000) ≤ sv (rot (rot x)) → -(1 / 100000) ≤ sv x → sv (rot (rot x)) ≤ 1 / 100000 ∨ sv x ≤ 1 / 100000 → ‖f (rot (rot x)) - f x‖ ≤ ε
    rw [norm_sub_rev]; /-> ⊢ ‖f (rot (rot x)) - f x‖ ≤ ε -/ exact this hx hd h s0 (.inr (by linarith))
  have h1 : Del (rot x) ≠ 0 := by rwa [Del_rot]
  have h2 : Del (rot (rot x)) ≠ 0 := by rwa [Del_rot]
  have : Dk α k (gl f) x - gl (Dk α k f) x = E x + E (rot x) + E (rot (rot x)) := by
    rw [(gl_deriv α hf hd).2, (chi_mul hf hd).2, (chi_mul hf h1).2, (chi_mul hf h2).2]; simp only [gl, E, rot3]; push_cast; ring
  rw [this]; grw [norm_add₃_le, b x hx hd, b _ (by rwa [R2_rot]) h1, b _ (by rwa [R2_rot, R2_rot]) h2]; /-> ⊢ 2 * 10 ^ 7 * (ε + ε) + 2 * 10 ^ 7 * (ε + ε) + 2 * 10 ^ 7 * (ε + ε) ≤ 2 * 10 ^ 8 * ε -/ linarith

lemma Dk_swap (sw : ∀ x : V, h x.swap = h x) (sm : ContDiffAt ℝ ∞ h x) (k : Fin 3) : Dk α k h x.swap = (![1, -1, -1] k : ℝ) * Dk α k h x := by
  have s := SD.comp (f := fun x : V => x.swap) (x := x.swap) (d := fun x : V => x.swap) (SD.of sm) (SD.lin ((ContinuousLinearMap.snd ℝ ℂ ℂ).prod (.fst ℝ ℂ ℂ)))
  --> s : SD (fun x => h x.swap) (Prod.swap x) fun v => (fderiv ℝ h (Prod.swap x).swap) v.swap
  simp only [sw] at s
  --> s : SD (fun x => h x) (Prod.swap x) fun v => (fderiv ℝ h (Prod.swap x).swap) v.swap
  have e (v : V) : Dc α h x.swap v = Dc α h x v.swap := by
    simp only [Dc, s.eq, sw, Ag, Del]; congr 6; rw [← neg_div_neg_eq]; congr 1 <;> simp; /-> ⊢ -(3 * (x.2 ^ 2 * v.1 - x.1 ^ 2 * v.2)) = 3 * (x.1 ^ 2 * v.2 - x.2 ^ 2 * v.1) -/ ring
  have : (Y k x.swap).swap = (![1, -1, -1] k : ℝ) • Y k x := by fin_cases k <;> simp [Y, Yv]
  obtain ⟨D, hD⟩ := Dc_lin α h x
  --> D : V →ₗ[ℝ] ℂ;  hD : ∀ (v : V), Dc α h x v = D v
  rw [Dk, Dk, e, this, hD, hD, map_smul, real_smul]

theorem Local.trial (H : Local α lam ε δ h) (e0 : 0 ≤ ε) (e1 : ε ≤ 1 / 8) (d1 : δ ≤ 1 / 100000) :
    Trial α lam (10 ^ 9 * ε) δ (gl h) fun k => gl (Dk α k h) := by
  have sm (x a b) := (H.eig x a b).1
  --> sm : ∀ (x : V), Del x ≠ 0 → -(1 / 100000) ≤ sv x / R2 x → ContDiffAt ℝ ∞ h x
  have smk (k x a b) : ContDiffAt ℝ ∞ (Dk α k h) x := smooth_Dc α (sm x a b) a k
  have cl (x) (hx : R2 x = 1) (hd : Del x ≠ 0) (a : -(1 / 100000) ≤ sv x) (b : -(1 / 100000) ≤ sv (rot x))
      (c : sv x ≤ 1 / 100000 ∨ sv (rot x) ≤ 1 / 100000) : ‖h x - h (rot x)‖ ≤ ε ∧ ∀ k, ‖Dk α k h x - Dk α k h (rot x)‖ ≤ ε := by
    rcases le_total ‖x.2‖ ‖x.1‖ with n | n
    --> n : ‖x.2‖ ≤ ‖x.1‖
    · exact H.close x hx n a b c
    --> n : ‖x.1‖ ≤ ‖x.2‖
    have := H.close (rot x).swap (by rwa [R2_swap, R2_rot]) (by simpa [rot, om_norm])
    --> this : -(1 / 100000) ≤ sv (Prod.swap (rot x)) → -(1 / 100000) ≤ sv (rot (Prod.swap (rot x))) → sv (Prod.swap (rot x)) ≤ 1 / 100000 ∨ sv (rot (Prod.swap (rot x))) ≤ 1 / 100000 → ‖h (Prod.swap (rot x)) - h (rot (Prod.swap (rot x)))‖ ≤ ε ∧ ∀ (k : Fin 3), ‖Dk α k h (Prod.swap (rot x)) - Dk α k h (rot (Prod.swap (rot x)))‖ ≤ ε
    simp only [rot_swap, rot3, sv_swap, H.swap, Dk_swap H.swap (sm x hd (by rwa [hx, div_one])),
      Dk_swap H.swap (sm (rot x) (by rwa [Del_rot]) (by rwa [R2_rot, hx, div_one])), ← mul_sub, norm_mul] at this
    --> this : -(1 / 100000) ≤ sv (rot x) → -(1 / 100000) ≤ sv x → sv (rot x) ≤ 1 / 100000 ∨ sv x ≤ 1 / 100000 → ‖h (rot x) - h x‖ ≤ ε ∧ ∀ (k : Fin 3), ‖↑(![1, -1, -1] k)‖ * ‖Dk α k h (rot x) - Dk α k h x‖ ≤ ε
    obtain ⟨p, q⟩ := this b a c.symm
    --> p : ‖h (rot x) - h x‖ ≤ ε
    --> q : ∀ (k : Fin 3), ‖↑(![1, -1, -1] k)‖ * ‖Dk α k h (rot x) - Dk α k h x‖ ≤ ε
    refine ⟨by rwa [norm_sub_rev], fun k => le_trans ?_ (q k)⟩
    --> k : Fin 3  ⊢ ‖Dk α k h x - Dk α k h (rot x)‖ ≤ ‖↑(![1, -1, -1] k)‖ * ‖Dk α k h (rot x) - Dk α k h x‖
    rw [norm_sub_rev]; /-> ⊢ ‖Dk α k h (rot x) - Dk α k h x‖ ≤ ‖↑(![1, -1, -1] k)‖ * ‖Dk α k h (rot x) - Dk α k h x‖ -/ fin_cases k <;> simp
  have cm (x) : ‖(chi x : ℂ)‖ ≤ 1 := by
    obtain ⟨a, b⟩ := eta_mem x; obtain ⟨_, _⟩ := eta_mem (rot x); obtain ⟨_, _⟩ := eta_mem (rot (rot x))
    --> a : 0 ≤ eta x;  b : eta x ≤ 1;  left✝¹ : 0 ≤ eta (rot x);  right✝¹ : eta (rot x) ≤ 1
    --> left✝ : 0 ≤ eta (rot (rot x));  right✝ : eta (rot (rot x)) ≤ 1
    rw [norm_real, chi, norm_mul]; refine mul_le_one₀ (by rwa [Real.norm_of_nonneg a]) (norm_nonneg _) (abs_le.2 ?_)
    --> ⊢ -1 ≤ 1 - 1 / 2 * (eta (rot x) + eta (rot (rot x))) + 1 / 3 * (eta (rot x) * eta (rot (rot x))) ∧ 1 - 1 / 2 * (eta (rot x) + eta (rot (rot x))) + 1 / 3 * (eta (rot x) * eta (rot (rot x))) ≤ 1
    constructor <;> nlinarith
  refine ⟨fun x hd => (gl_deriv α sm hd).1, fun k x hd => (gl_deriv α (smk k) hd).1, fun x => ?_, fun x => ?_, fun t ht x hd => ?_,
    fun x hx hd k => (gl_close α sm e0 (fun x a b c d e => (cl x a b c d e).1) hx hd k).trans (by linarith), fun x hx hd => ?_, ?_, fun x hx n => ?_⟩
  --> x : V  ⊢ gl h (x.2, x.1) = gl h x
  · have e (x : V) : eta x.swap = eta x := by rw [eta, eta, sv_swap, R2_swap]
    change gl h x.swap = _
    --> ⊢ gl h (Prod.swap x) = gl h x
    simp only [gl, chi, rot_swap, rot3, e, H.swap]; push_cast; ring
  --> x : V  ⊢ gl h (rot x) = gl h x
  · simp only [gl, rot3]; /-> ⊢ ↑(chi (rot x)) * h (rot x) + ↑(chi (rot (rot x))) * h (rot (rot x)) + ↑(chi x) * h x = ↑(chi x) * h x + ↑(chi (rot x)) * h (rot x) + ↑(chi (rot (rot x))) * h (rot (rot x)) -/ ring
  --> t : ℝ;  ht : 0 < t;  x : V;  hd : Del x ≠ 0  ⊢ gl h (t • x) = gl h x
  · have e (x : V) : eta (t • x) = eta x := by unfold eta; congr 3; simp [R2_smul, sv, dot]; /-> ⊢ (t * x.1.re * (t * x.2.re) + t * x.1.im * (t * x.2.im)) / (t ^ 2 * R2 x) = (x.1.re * x.2.re + x.1.im * x.2.im) / R2 x -/ field_simp
    have r (x : V) : rot (t • x) = t • rot x := by simp [rot, mul_left_comm]
    have k (x) (hd : Del x ≠ 0) : chi (t • x) * h (t • x) = chi x * h x := by
      simp only [chi, r, e]
      --> ⊢ ↑(eta x * (1 - 1 / 2 * (eta (rot x) + eta (rot (rot x))) + 1 / 3 * (eta (rot x) * eta (rot (rot x))))) * h (t • x) = ↑(eta x * (1 - 1 / 2 * (eta (rot x) + eta (rot (rot x))) + 1 / 3 * (eta (rot x) * eta (rot (rot x))))) * h x
      rcases le_total (-(1 / 100000)) (sv x / R2 x) with h | h
      --> H : Local α lam ε δ h✝;  sm : ∀ (x : V), Del x ≠ 0 → -(1 / 100000) ≤ sv x / R2 x → ContDiffAt ℝ ∞ h✝ x
      --> smk : ∀ (k : Fin 3) (x : V), Del x ≠ 0 → -(1 / 100000) ≤ sv x / R2 x → ContDiffAt ℝ ∞ (Dk α k h✝) x
      --> cl : ∀ (x : V), R2 x = 1 → Del x ≠ 0 → -(1 / 100000) ≤ sv x → -(1 / 100000) ≤ sv (rot x) → … → ‖h✝ x - h✝ (rot x)‖ ≤ ε ∧ ∀ (k : Fin 3), ‖Dk α k h✝ x - Dk α k h✝ (rot x)‖ ≤ ε
      --> h : -(1 / 100000) ≤ sv x / R2 x  ⊢ … * h✝ (t • x) = … * h✝ x
      · rw [H.hom t ht x hd h]
      --> H : Local α lam ε δ h✝;  sm : ∀ (x : V), Del x ≠ 0 → -(1 / 100000) ≤ sv x / R2 x → ContDiffAt ℝ ∞ h✝ x
      --> smk : ∀ (k : Fin 3) (x : V), Del x ≠ 0 → -(1 / 100000) ≤ sv x / R2 x → ContDiffAt ℝ ∞ (Dk α k h✝) x
      --> cl : ∀ (x : V), R2 x = 1 → Del x ≠ 0 → -(1 / 100000) ≤ sv x → -(1 / 100000) ≤ sv (rot x) → … → ‖h✝ x - h✝ (rot x)‖ ≤ ε ∧ ∀ (k : Fin 3), ‖Dk α k h✝ x - Dk α k h✝ (rot x)‖ ≤ ε
      --> h : sv x / R2 x ≤ -(1 / 100000)  ⊢ … * h✝ (t • x) = … * h✝ x
      · simp [eta_zero h]
    simp only [gl, r]; /-> ⊢ ↑(chi (t • x)) * h (t • x) + ↑(chi (t • rot x)) * h (t • rot x) + ↑(chi (t • rot (rot x))) * h (t • rot (rot x)) = ↑(chi x) * h x + ↑(chi (rot x)) * h (rot x) + ↑(chi (rot (rot x))) * h (rot (rot x)) -/ rw [k x hd, k _ (by rwa [Del_rot]), k _ (by rwa [Del_rot, Del_rot])]
  --> x : V;  hx : R2 x = 1;  hd : Del x ≠ 0
  --> ⊢ ‖∑ k, Dc α (gl (Dk α k h)) x (Y k x) + ↑lam * gl h x‖ ≤ 10 ^ 9 * ε
  · have b (k) := gl_close α (smk k) e0 (fun x a b c d e => (cl x a b c d e).2 k) hx hd k
    --> b : ∀ (k : Fin 3), ‖Dk α k (gl (Dk α k h)) x - gl (Dk α k (Dk α k h)) x‖ ≤ 2 * 10 ^ 8 * ε
    have z (x) (hd : Del x ≠ 0) : chi x * (∑ k, Dk α k (Dk α k h) x + lam * h x) = 0 := by
      rcases le_total (-(1 / 100000)) (sv x / R2 x) with h | h
      --> H : Local α lam ε δ h✝;  sm : ∀ (x : V), Del x ≠ 0 → -(1 / 100000) ≤ sv x / R2 x → ContDiffAt ℝ ∞ h✝ x
      --> smk : ∀ (k : Fin 3) (x : V), Del x ≠ 0 → -(1 / 100000) ≤ sv x / R2 x → ContDiffAt ℝ ∞ (Dk α k h✝) x
      --> cl : ∀ (x : V), R2 x = 1 → Del x ≠ 0 → -(1 / 100000) ≤ sv x → -(1 / 100000) ≤ sv (rot x) → … → ‖h✝ x - h✝ (rot x)‖ ≤ ε ∧ ∀ (k : Fin 3), ‖Dk α k h✝ x - Dk α k h✝ (rot x)‖ ≤ ε
      --> b : ∀ (k : Fin 3), ‖Dk α k (gl (Dk α k h✝)) x✝ - gl (Dk α k (Dk α k h✝)) x✝‖ ≤ 2 * 10 ^ 8 * ε
      --> h : -(1 / 100000) ≤ sv x / R2 x  ⊢ ↑(chi x) * (∑ k, Dk α k (Dk α k h✝) x + ↑lam * h✝ x) = 0
      · rw [(H.eig x hd h).2, mul_zero]
      --> H : Local α lam ε δ h✝;  sm : ∀ (x : V), Del x ≠ 0 → -(1 / 100000) ≤ sv x / R2 x → ContDiffAt ℝ ∞ h✝ x
      --> smk : ∀ (k : Fin 3) (x : V), Del x ≠ 0 → -(1 / 100000) ≤ sv x / R2 x → ContDiffAt ℝ ∞ (Dk α k h✝) x
      --> cl : ∀ (x : V), R2 x = 1 → Del x ≠ 0 → -(1 / 100000) ≤ sv x → -(1 / 100000) ≤ sv (rot x) → … → ‖h✝ x - h✝ (rot x)‖ ≤ ε ∧ ∀ (k : Fin 3), ‖Dk α k h✝ x - Dk α k h✝ (rot x)‖ ≤ ε
      --> b : ∀ (k : Fin 3), ‖Dk α k (gl (Dk α k h✝)) x✝ - gl (Dk α k (Dk α k h✝)) x✝‖ ≤ 2 * 10 ^ 8 * ε
      --> h : sv x / R2 x ≤ -(1 / 100000)  ⊢ ↑(chi x) * (∑ k, Dk α k (Dk α k h✝) x + ↑lam * h✝ x) = 0
      · simp [chi, eta_zero h]
    refine le_trans (le_of_eq ?_) ((norm_add_le_of_le (norm_add_le_of_le (b 0) (b 1)) (b 2)).trans (by linarith))
    --> ⊢ … = ‖Dk α 0 (gl (Dk α 0 h)) x - gl (Dk α 0 (Dk α 0 h)) x + (Dk α 1 (gl (Dk α 1 h)) x - gl (Dk α 1 (Dk α 1 h)) x) + (Dk α 2 (gl (Dk α 2 h)) x - gl (Dk α 2 (Dk α 2 h)) x)‖
    change ‖∑ k, Dk α k (gl (Dk α k h)) x + lam * gl h x‖ = _
    --> ⊢ ‖∑ k, Dk α k (gl (Dk α k h)) x + ↑lam * gl h x‖ = …
    congr 1; simp only [Fin.sum_univ_three] at z ⊢; rw [gl, gl, gl, gl]
    --> z : ∀ (x : V), Del x ≠ 0 → ↑(chi x) * (Dk α 0 (Dk α 0 h) x + Dk α 1 (Dk α 1 h) x + Dk α 2 (Dk α 2 h) x + ↑lam * h x) = 0
    --> ⊢ (long)
    linear_combination z x hd + z (rot x) (by rwa [Del_rot]) + z (rot (rot x)) (by rwa [Del_rot, Del_rot])
  --> ⊢ ∃ C, ∀ (x : V), R2 x = 1 → Del x ≠ 0 → ∀ (t : ℝ), 0 < t → t ≤ 1 / 2 → ‖Del x‖ ≤ t ^ 3 → ‖gl h x‖ ≤ C * t ^ 2
  · obtain ⟨C, C0, hC⟩ := H.decay
    --> C : ℝ;  C0 : 0 ≤ C
    --> hC : ∀ (x : V), R2 x = 1 → Del x ≠ 0 → -(1 / 100000) ≤ sv x → ∀ (t : ℝ), 0 < t → t ≤ 1 / 2 → ‖Del x‖ ≤ t ^ 3 → ‖h x‖ ≤ C * t ^ 2
    refine ⟨3 * C, fun x hx hd t t0 t1 n => ?_⟩
    --> x : V;  hx : R2 x = 1;  hd : Del x ≠ 0;  t : ℝ;  t0 : 0 < t;  t1 : t ≤ 1 / 2;  n : ‖Del x‖ ≤ t ^ 3
    --> ⊢ ‖gl h x‖ ≤ 3 * C * t ^ 2
    have b (x) (hx : R2 x = 1) (hd : Del x ≠ 0) (n : ‖Del x‖ ≤ t ^ 3) : ‖chi x * h x‖ ≤ C * t ^ 2 := by
      rcases le_total (-(1 / 100000)) (sv x) with h | h
      --> H : Local α lam ε δ h✝;  sm : ∀ (x : V), Del x ≠ 0 → -(1 / 100000) ≤ sv x / R2 x → ContDiffAt ℝ ∞ h✝ x
      --> smk : ∀ (k : Fin 3) (x : V), Del x ≠ 0 → -(1 / 100000) ≤ sv x / R2 x → ContDiffAt ℝ ∞ (Dk α k h✝) x
      --> cl : ∀ (x : V), R2 x = 1 → Del x ≠ 0 → -(1 / 100000) ≤ sv x → -(1 / 100000) ≤ sv (rot x) → … → ‖h✝ x - h✝ (rot x)‖ ≤ ε ∧ ∀ (k : Fin 3), ‖Dk α k h✝ x - Dk α k h✝ (rot x)‖ ≤ ε
      --> hC : ∀ (x : V), R2 x = 1 → Del x ≠ 0 → -(1 / 100000) ≤ sv x → ∀ (t : ℝ), 0 < t → t ≤ 1 / 2 → ‖Del x‖ ≤ t ^ 3 → ‖h✝ x‖ ≤ C * t ^ 2
      --> h : -(1 / 100000) ≤ sv x  ⊢ ‖↑(chi x) * h✝ x‖ ≤ C * t ^ 2
      · rw [norm_mul]; /-> ⊢ ‖↑(chi x)‖ * ‖h✝ x‖ ≤ C * t ^ 2 -/ grw [cm, hC x hx hd h t t0 t1 n, one_mul]
      --> H : Local α lam ε δ h✝;  sm : ∀ (x : V), Del x ≠ 0 → -(1 / 100000) ≤ sv x / R2 x → ContDiffAt ℝ ∞ h✝ x
      --> smk : ∀ (k : Fin 3) (x : V), Del x ≠ 0 → -(1 / 100000) ≤ sv x / R2 x → ContDiffAt ℝ ∞ (Dk α k h✝) x
      --> cl : ∀ (x : V), R2 x = 1 → Del x ≠ 0 → -(1 / 100000) ≤ sv x → -(1 / 100000) ≤ sv (rot x) → … → ‖h✝ x - h✝ (rot x)‖ ≤ ε ∧ ∀ (k : Fin 3), ‖Dk α k h✝ x - Dk α k h✝ (rot x)‖ ≤ ε
      --> hC : ∀ (x : V), R2 x = 1 → Del x ≠ 0 → -(1 / 100000) ≤ sv x → ∀ (t : ℝ), 0 < t → t ≤ 1 / 2 → ‖Del x‖ ≤ t ^ 3 → ‖h✝ x‖ ≤ C * t ^ 2
      --> h : sv x ≤ -(1 / 100000)  ⊢ ‖↑(chi x) * h✝ x‖ ≤ C * t ^ 2
      · simp [chi, eta_zero (x := x) (by rwa [hx, div_one])]; /-> ⊢ 0 ≤ C * t ^ 2 -/ positivity
    have b1 := b (rot x); have b2 := b (rot (rot x)); simp only [R2_rot, Del_rot] at b1 b2
    --> b1 : R2 x = 1 → Del x ≠ 0 → ‖Del x‖ ≤ t ^ 3 → ‖↑(chi (rot x)) * h (rot x)‖ ≤ C * t ^ 2
    --> b2 : R2 x = 1 → Del x ≠ 0 → ‖Del x‖ ≤ t ^ 3 → ‖↑(chi (rot (rot x))) * h (rot (rot x))‖ ≤ C * t ^ 2
    rw [gl]; grw [norm_add₃_le]; /-> ⊢ ‖↑(chi x) * h x‖ + ‖↑(chi (rot x)) * h (rot x)‖ + ‖↑(chi (rot (rot x))) * h (rot (rot x))‖ ≤ 3 * C * t ^ 2 -/ linarith [b x hx hd n, b1 hx hd n, b2 hx hd n]
  --> x : V;  hx : R2 x = 1;  n : ‖x.2‖ ≤ δ  ⊢ 1 / 2 ≤ ‖gl h x‖
  · have s (x) (hx : R2 x = 1) (n : ‖x.2‖ ≤ δ) : -(1 / 100000) ≤ sv x ∧ sv x ≤ 1 / 100000 := abs_le.1 (by
      --> hx✝ : R2 x✝ = 1;  n✝ : ‖x✝.2‖ ≤ δ  ⊢ |sv x| ≤ 1 / 100000
      rw [sv]; /-> ⊢ |dot x.1 x.2| ≤ 1 / 100000 -/ grw [dot_le, (le_one hx).1, n, d1, one_mul])
    have nr (x) : ‖(rot x).2‖ = ‖x.2‖ := by simp [rot, om_norm]
    have c (x) (hx : R2 x = 1) (n : ‖x.2‖ ≤ δ) : ‖h x - h (rot x)‖ ≤ ε :=
      (H.close x hx (by unfold R2 at hx; nlinarith [norm_nonneg x.1, norm_nonneg x.2]) (s x hx n).1
        (s _ (by rwa [R2_rot]) (by rwa [nr])).1 (.inl (s x hx n).2)).1
    have c2 := c (rot (rot x)); simp only [R2_rot, nr, rot3] at c2
    --> c2 : R2 x = 1 → ‖x.2‖ ≤ δ → ‖h (rot (rot x)) - h x‖ ≤ ε
    have one : (1 - eta x : ℂ) * (1 - eta (rot x)) * (1 - eta (rot (rot x))) = 0 := by
      have : 0 ≤ sv x ∨ 0 ≤ sv (rot x) ∨ 0 ≤ sv (rot (rot x)) := by by_contra! h; linarith [sv_sum x]
      rcases this with h | h | h <;> simp [eta_one h]
    have e : h x = gl h x + chi (rot x) * (h x - h (rot x)) - chi (rot (rot x)) * (h (rot (rot x)) - h x) := by
      simp only [gl, chi, rot3]; push_cast; linear_combination h x * one
    have : ‖h x‖ ≤ ‖gl h x‖ + 1 * ε + 1 * ε := by
      conv_lhs => rw [e]
      --> ⊢ ‖gl h x + ↑(chi (rot x)) * (h x - h (rot x)) - ↑(chi (rot (rot x))) * (h (rot (rot x)) - h x)‖ ≤ ‖gl h x‖ + 1 * ε + 1 * ε
      grw [norm_sub_le, norm_add_le, norm_mul, norm_mul, cm, cm, c x hx n, c2 hx n]
    linarith [H.big x hx n]

end Anyon
end

/-! ## Six functions that satisfy a closed first-order system -/
noncomputable section
namespace Anyon
open Complex ComplexConjugate Filter Topology
open Finset (range)

def lf (ξ : ℝ × ℝ) (x : V) : ℂ := ξ.1 * ca x + ξ.2 * cb x
def lt (ξ : ℝ × ℝ) (x : V) : ℂ := ξ.1 * conj (cb x) - ξ.2 * conj (ca x)
def turn (ξ : ℝ × ℝ) : ℝ × ℝ := (-ξ.1 / 2 - √3 / 2 * ξ.2, √3 / 2 * ξ.1 - ξ.2 / 2)
def perp (ξ : ℝ × ℝ) : ℝ × ℝ := (ξ.2, -ξ.1)
lemma lf_rot (ξ : ℝ × ℝ) (x : V) : lf ξ (rot x) = lf (turn ξ) x := by
  apply Complex.ext <;> simp [lf, turn, ca, cb, rot, om, kap] <;> ring
lemma lt_perp (ξ : ℝ × ℝ) (x : V) : conj (lt (perp ξ) x) = lf ξ x := by simp [lf, lt, perp]; /-> ⊢ ↑ξ.2 * cb x + ↑ξ.1 * ca x = ↑ξ.1 * ca x + ↑ξ.2 * cb x -/ ring
lemma lf_perp (ξ : ℝ × ℝ) (x : V) : conj (lf (perp ξ) x) = -lt ξ x := by simp [lf, lt, perp]; /-> ⊢ ↑ξ.2 * (starRingEnd ℂ) (ca x) + -(↑ξ.1 * (starRingEnd ℂ) (cb x)) = ↑ξ.2 * (starRingEnd ℂ) (ca x) - ↑ξ.1 * (starRingEnd ℂ) (cb x) -/ ring
lemma lt_rot (ξ : ℝ × ℝ) (x : V) : lt ξ (rot x) = lt (turn ξ) x := by
  rw [← neg_inj, ← lf_perp, ← lf_perp, lf_rot]; congr 2; /-> ⊢ turn (perp ξ) = perp (turn ξ) -/ ext <;> simp [turn, perp] <;> ring

def Sys (g L : ℝ) (ξ : ℕ → ℝ × ℝ) (M : ℕ → ℕ → ℝ × ℝ) (ε : ℝ) (Φ : ℕ → V → ℂ) (x : V) : Prop := ∀ i < 6, ∃ A B, Jet g L (Φ i) x A B ∧
  ‖lf (ξ i) x * A - L / 2 * lt (ξ i) x * Φ i x - ∑ k ∈ range 6, lt (M i k) x * Φ k x‖ ≤ ε ∧
  ‖lt (ξ i) x * B - L / 2 * lf (ξ i) x * Φ i x + ∑ k ∈ range 6, lf (M i k) x * Φ k x‖ ≤ ε

variable {g L ε ε' : ℝ} {ξ : ℕ → ℝ × ℝ} {M : ℕ → ℕ → ℝ × ℝ} {Φ Φ' : ℕ → V → ℂ} {x : V} {S : Side} {N : ℕ}
lemma Sys.add (h : Sys g L ξ M ε Φ x) (k : Sys g L ξ M ε' Φ' x) : Sys g L ξ M (ε + ε') (fun i x => Φ i x + Φ' i x) x := fun i hi => by
  --> ⊢ ∃ A B, Jet g L ((fun i x => Φ i x + Φ' i x) i) x A B ∧ ‖lf (ξ i) x * A - ↑L / 2 * lt (ξ i) x * (fun i x => Φ i x + Φ' i x) i x - ∑ k ∈ range 6, lt (M i k) x * (fun i x => Φ i x + Φ' i x) k x‖ ≤ ε + ε' ∧ ‖lt (ξ i) x * B - ↑L / 2 * lf (ξ i) x * (fun i x => Φ i x + Φ' i x) i x + ∑ k ∈ range 6, lf (M i k) x * (fun i x => Φ i x + Φ' i x) k x‖ ≤ ε + ε'
  obtain ⟨_, _, a, a1, a2⟩ := h i hi; obtain ⟨_, _, b, b1, b2⟩ := k i hi
  --> w✝³ w✝² : ℂ;  a : Jet g L (Φ i) x w✝³ w✝²
  --> a1 : ‖lf (ξ i) x * w✝³ - ↑L / 2 * lt (ξ i) x * Φ i x - ∑ k ∈ range 6, lt (M i k) x * Φ k x‖ ≤ ε
  --> a2 : ‖lt (ξ i) x * w✝² - ↑L / 2 * lf (ξ i) x * Φ i x + ∑ k ∈ range 6, lf (M i k) x * Φ k x‖ ≤ ε
  --> w✝¹ w✝ : ℂ;  b : Jet g L (Φ' i) x w✝¹ w✝
  --> b1 : ‖lf (ξ i) x * w✝¹ - ↑L / 2 * lt (ξ i) x * Φ' i x - ∑ k ∈ range 6, lt (M i k) x * Φ' k x‖ ≤ ε'
  --> b2 : ‖lt (ξ i) x * w✝ - ↑L / 2 * lf (ξ i) x * Φ' i x + ∑ k ∈ range 6, lf (M i k) x * Φ' k x‖ ≤ ε'
  refine ⟨_, _, a.add b, le_of_eq_of_le ?_ (norm_add_le_of_le a1 b1), le_of_eq_of_le ?_ (norm_add_le_of_le a2 b2)⟩ <;>
    (congr 1; simp only [mul_add, Finset.sum_add_distrib]; ring)
lemma Sys.neg (h : Sys g L ξ M ε Φ x) : Sys g L ξ M ε (fun i x => -1 * Φ i x) x := fun i hi => by
  --> ⊢ ∃ A B, Jet g L ((fun i x => -1 * Φ i x) i) x A B ∧ ‖lf (ξ i) x * A - ↑L / 2 * lt (ξ i) x * (fun i x => -1 * Φ i x) i x - ∑ k ∈ range 6, lt (M i k) x * (fun i x => -1 * Φ i x) k x‖ ≤ ε ∧ ‖lt (ξ i) x * B - ↑L / 2 * lf (ξ i) x * (fun i x => -1 * Φ i x) i x + ∑ k ∈ range 6, lf (M i k) x * (fun i x => -1 * Φ i x) k x‖ ≤ ε
  obtain ⟨_, _, a, a1, a2⟩ := h i hi
  --> w✝¹ w✝ : ℂ;  a : Jet g L (Φ i) x w✝¹ w✝
  --> a1 : ‖lf (ξ i) x * w✝¹ - ↑L / 2 * lt (ξ i) x * Φ i x - ∑ k ∈ range 6, lt (M i k) x * Φ k x‖ ≤ ε
  --> a2 : ‖lt (ξ i) x * w✝ - ↑L / 2 * lf (ξ i) x * Φ i x + ∑ k ∈ range 6, lf (M i k) x * Φ k x‖ ≤ ε
  refine ⟨_, _, a.smul (-1), le_of_eq_of_le ?_ a1, le_of_eq_of_le ?_ a2⟩ <;> (rw [← norm_neg]; congr 1; simp; ring)
lemma Sys.rot (h : Sys g L ξ M ε Φ (rot x)) : Sys g L (fun i => turn (ξ i)) (fun i k => turn (M i k)) ε (fun i x => Φ i (rot x)) x := fun i hi => by
  obtain ⟨_, _, a, b⟩ := h i hi
  --> w✝¹ w✝ : ℂ;  a : Jet g L (Φ i) (Anyon.rot x) w✝¹ w✝
  --> b : ‖lf (ξ i) (Anyon.rot x) * w✝¹ - ↑L / 2 * lt (ξ i) (Anyon.rot x) * Φ i (Anyon.rot x) - ∑ k ∈ range 6, lt (M i k) (Anyon.rot x) * Φ k (Anyon.rot x)‖ ≤ ε ∧ ‖lt (ξ i) (Anyon.rot x) * w✝ - ↑L / 2 * lf (ξ i) (Anyon.rot x) * Φ i (Anyon.rot x) + ∑ k ∈ range 6, lf (M i k) (Anyon.rot x) * Φ k (Anyon.rot x)‖ ≤ ε
  --> ⊢ (long)
  exact ⟨_, _, a.rot, by simpa only [lf_rot, lt_rot] using b⟩
lemma Sys.cj (h : Sys g L (fun i => perp (ξ i)) (fun i k => perp (M i k)) ε Φ x) : Sys (-g) (-L) ξ M ε (fun i x => conj (Φ i x)) x := fun i hi => by
  --> ⊢ ∃ A B, Jet (-g) (-L) ((fun i x => (starRingEnd ℂ) (Φ i x)) i) x A B ∧ ‖lf (ξ i) x * A - ↑(-L) / 2 * lt (ξ i) x * (fun i x => (starRingEnd ℂ) (Φ i x)) i x - ∑ k ∈ range 6, lt (M i k) x * (fun i x => (starRingEnd ℂ) (Φ i x)) k x‖ ≤ ε ∧ ‖lt (ξ i) x * B - ↑(-L) / 2 * lf (ξ i) x * (fun i x => (starRingEnd ℂ) (Φ i x)) i x + ∑ k ∈ range 6, lf (M i k) x * (fun i x => (starRingEnd ℂ) (Φ i x)) k x‖ ≤ ε
  obtain ⟨_, _, a, a1, a2⟩ := h i hi
  --> w✝¹ w✝ : ℂ;  a : Jet g L (Φ i) x w✝¹ w✝
  --> a1 : ‖lf ((fun i => perp (ξ i)) i) x * w✝¹ - ↑L / 2 * lt ((fun i => perp (ξ i)) i) x * Φ i x - ∑ k ∈ range 6, lt ((fun i k => perp (M i k)) i k) x * Φ k x‖ ≤ ε
  --> a2 : ‖lt ((fun i => perp (ξ i)) i) x * w✝ - ↑L / 2 * lf ((fun i => perp (ξ i)) i) x * Φ i x + ∑ k ∈ range 6, lf ((fun i k => perp (M i k)) i k) x * Φ k x‖ ≤ ε
  rw [← RCLike.norm_conj] at a1 a2; rw [← norm_neg] at a1
  --> a1 : ‖-(starRingEnd ℂ) (… - …)‖ ≤ ε;  a2 : ‖(starRingEnd ℂ) (… + …)‖ ≤ ε
  refine ⟨_, _, a.cj, le_of_eq_of_le ?_ a2, le_of_eq_of_le ?_ a1⟩ <;> (congr 1; simp [lf_perp, lt_perp, map_ofNat]; ring)

def Reg (x : V) : Prop := R2 x ≤ 1 ∧ 17 / 100 ≤ ‖ca x‖ ∧ ‖ca x‖ ≤ 1.0001 * ‖cb x‖
lemma Reg.chart (h : Reg x) : Chart x := ⟨by linarith [h.2.1], by nlinarith [h.2.1, h.2.2]⟩
lemma ab_le (h : R2 x ≤ 1) : ‖ca x‖ ≤ 1 ∧ ‖cb x‖ ≤ 1 := by
  rw [R2_ab] at h; /-> h : ‖ca x‖ ^ 2 + ‖cb x‖ ^ 2 ≤ 1 -/ constructor <;> nlinarith [sq_nonneg ‖ca x‖, sq_nonneg ‖cb x‖]
lemma Chart.z (h : Chart x) : 0 < ‖cz x‖ := by simp [cz, h.a, h.b]
lemma Side.Ok.norm_F (o : S.Ok) (h : Chart x) (n : ℕ) : ‖S.F n x‖ ≤ ‖cz x‖ ^ (S.g - 2 + n) * 2 * 10 ^ 26 := by
  rw [Side.F, norm_mul]; gcongr ?_ * ?_; swap; /-> ⊢ ‖S.r n (cy x)‖ ≤ 10 ^ 26 -/ · exact (o.t n).bound h.y
  --> ⊢ ‖pref S.g S.j x * cz x ^ n‖ ≤ ‖cz x‖ ^ (S.g - 2 + ↑n) * 2
  have a := h.1; have b := norm_pos_iff.2 h.b; have z := h.z
  --> a : 0 < ‖ca x‖;  b : 0 < ‖cb x‖;  z : 0 < ‖cz x‖
  have l1 : Real.log (‖cb x‖ ^ 2) ≤ Real.log (R2 x) := Real.log_le_log (by positivity) (by simp [R2_ab])
  have l2 : Real.log (R2 x) ≤ Real.log ((2 * ‖cb x‖) ^ 2) := Real.log_le_log h.pos (by rw [R2_ab]; /-> ⊢ ‖ca x‖ ^ 2 + ‖cb x‖ ^ 2 ≤ (2 * ‖cb x‖) ^ 2 -/ nlinarith [h.2])
  have e : (ex S.g (3 * S.g + S.j) x).re = S.g * (Real.log ‖ca x‖ + 2 * Real.log ‖cb x‖) - S.L / 2 * Real.log (R2 x) := by simp [ex, Side.L]
  have lz : Real.log ‖cz x‖ = Real.log ‖ca x‖ - Real.log ‖cb x‖ := by rw [cz, norm_div, Real.log_div a.ne' b.ne']
  simp only [pref, norm_mul, norm_div, norm_pow, norm_zpow, Complex.norm_exp, e]
  --> ⊢ Real.exp (S.g * (Real.log ‖ca x‖ + 2 * Real.log ‖cb x‖) - S.L / 2 * Real.log (R2 x)) * ‖cb x‖ ^ S.j / ‖cz x‖ ^ 2 * ‖cz x‖ ^ n ≤ ‖cz x‖ ^ (S.g - 2 + ↑n) * 2
  rw [← Real.log_le_log_iff (by positivity) (by positivity)]
  --> ⊢ Real.log (… * ‖cz x‖ ^ n) ≤ Real.log (‖cz x‖ ^ (S.g - 2 + ↑n) * 2)
  simp (disch := positivity) only [Real.log_mul, Real.log_div, Real.log_exp, Real.log_pow, Real.log_zpow, Real.log_rpow, lz] at l1 l2 ⊢
  --> l1 : ↑2 * Real.log ‖cb x‖ ≤ Real.log (R2 x)
  --> l2 : Real.log (R2 x) ≤ ↑2 * (Real.log 2 + Real.log ‖cb x‖)
  --> ⊢ … - S.L / 2 * Real.log (R2 x) + ↑S.j * Real.log ‖cb x‖ - ↑2 * (Real.log ‖ca x‖ - Real.log ‖cb x‖) + ↑n * (Real.log ‖ca x‖ - Real.log ‖cb x‖) ≤ (S.g - 2 + ↑n) * (Real.log ‖ca x‖ - Real.log ‖cb x‖) + Real.log 2
  obtain ⟨p, q⟩ := abs_le.1 o.L
  --> p : -1 ≤ S.L;  q : S.L ≤ 1
  rw [show (S.j : ℝ) = S.L - 3 * S.g by simp [Side.L]]; push_cast at *; /-> l1 : 2 * Real.log ‖cb x‖ ≤ Real.log (R2 x);  l2 : Real.log (R2 x) ≤ 2 * (Real.log 2 + Real.log ‖cb x‖)  ⊢ … + (S.L - 3 * S.g) * Real.log ‖cb x‖ - 2 * (Real.log ‖ca x‖ - Real.log ‖cb x‖) + … ≤ … -/ nlinarith
/-- A weighted norm on the coefficients of the modes. -/
def wn (N : ℕ) (C : ℕ → ℝ) : ℝ := ∑ n ∈ range N, |C n| * 1.0001 ^ n
lemma Side.Ok.norm_sum (o : S.Ok) (h : Reg x) {C : ℕ → ℝ} (w : wn N C ≤ ε) : ‖S.sum N C x‖ ≤ 10 ^ 29 * ε := by
  grw [← w]; rw [wn, Finset.mul_sum]; refine norm_sum_le_of_le _ fun n _ => ?_
  --> n : ℕ;  x✝ : n ∈ range N  ⊢ ‖↑(C n) * S.F n x‖ ≤ 10 ^ 29 * (|C n| * 1.0001 ^ n)
  have b := norm_pos_iff.2 h.chart.b
  --> b : 0 < ‖cb x‖
  have z1 : ‖cz x‖ ≤ 1.0001 := by rw [cz, norm_div, div_le_iff₀ b]; /-> ⊢ ‖ca x‖ ≤ 1.0001 * ‖cb x‖ -/ exact h.2.2
  have z0 : 17 / 100 ≤ ‖cz x‖ := by rw [cz, norm_div, le_div_iff₀ b]; /-> ⊢ 17 / 100 * ‖cb x‖ ≤ ‖ca x‖ -/ linarith [(ab_le h.1).2, h.2.1]
  obtain ⟨p, q⟩ := abs_le.1 o.g
  --> p : -1 ≤ S.g;  q : S.g ≤ 1
  have : ‖cz x‖ ^ (S.g - 2) ≤ 500 := (Real.rpow_le_rpow_of_nonpos (by norm_num) z0 (by linarith)).trans
    ((Real.rpow_le_rpow_of_exponent_ge (z := -3) (by norm_num) (by norm_num) (by linarith)).trans (by norm_num))
  rw [norm_mul, norm_real, Real.norm_eq_abs]; grw [o.norm_F h.chart]
  --> ⊢ |C n| * (‖cz x‖ ^ (S.g - 2 + ↑n) * 2 * 10 ^ 26) ≤ 10 ^ 29 * (|C n| * 1.0001 ^ n)
  rw [Real.rpow_add h.chart.z, Real.rpow_natCast]; grw [this, z1]; apply le_of_eq; /-> ⊢ |C n| * (500 * 1.0001 ^ n * 2 * 10 ^ 26) = 10 ^ 29 * (|C n| * 1.0001 ^ n) -/ ring

/-- The coefficients `C` satisfy the twelve recurrences, up to `ε`. -/
def Res (S : Side) (N : ℕ) (ξ : ℕ → ℝ × ℝ) (M : ℕ → ℕ → ℝ × ℝ) (C : ℕ → ℕ → ℝ) (ε : ℝ) : Prop := ∀ i < 6,
  (C i 0 = 0 ∧ C i (N + 1) = 0 ∧ C i (N + 2) = 0) ∧
  wn (N + 2) (fun n => (ξ i).1 * (S.h n * C i n) + (ξ i).2 * (S.c n * C i (n + 1)) - ∑ k ∈ range 6, (M i k).1 * C k n) ≤ ε ∧
  wn (N + 2) (fun n => (ξ i).1 * (S.k (n - 1) * C i (n - 1)) + (ξ i).2 * (S.h n * C i n) + ∑ k ∈ range 6, (M i k).2 * C k n) ≤ ε
lemma sum_add (S : Side) (N : ℕ) (C D : ℕ → ℝ) (x : V) : S.sum N (fun n => C n + D n) x = S.sum N C x + S.sum N D x := by
  simp [Side.sum, add_mul, Finset.sum_add_distrib]
lemma Res.sys {C} (R : Res S N ξ M C ε) (o : S.Ok) (h : Reg x) : Sys S.g S.L ξ M (2 * 10 ^ 29 * ε) (fun i => S.sum (N + 2) (C i)) x := fun i hi => by
  --> ⊢ ∃ A B, Jet S.g S.L ((fun i => S.sum (N + 2) (C i)) i) x A B ∧ ‖lf (ξ i) x * A - ↑S.L / 2 * lt (ξ i) x * (fun i => S.sum (N + 2) (C i)) i x - ∑ k ∈ range 6, lt (M i k) x * (fun i => S.sum (N + 2) (C i)) k x‖ ≤ 2 * 10 ^ 29 * ε ∧ ‖lt (ξ i) x * B - ↑S.L / 2 * lf (ξ i) x * (fun i => S.sum (N + 2) (C i)) i x + ∑ k ∈ range 6, lf (M i k) x * (fun i => S.sum (N + 2) (C i)) k x‖ ≤ 2 * 10 ^ 29 * ε
  obtain ⟨⟨z0, z1, z2⟩, r1, r2⟩ := R i hi
  --> z0 : C i 0 = 0;  z1 : C i (N + 1) = 0;  z2 : C i (N + 2) = 0
  --> r1 : (wn (N + 2) fun n => (ξ i).1 * (S.h n * C i n) + (ξ i).2 * (S.c n * C i (n + 1)) - ∑ k ∈ range 6, (M i k).1 * C k n) ≤ ε
  --> r2 : (wn (N + 2) fun n => (ξ i).1 * (S.k (n - 1) * C i (n - 1)) + (ξ i).2 * (S.h n * C i n) + ∑ k ∈ range 6, (M i k).2 * C k n) ≤ ε
  obtain ⟨A, B, j, a1, a2, a3, a4⟩ := o.kill_sum h.chart z0 z1 z2
  --> A B : ℂ;  j : Jet S.g S.L (S.sum (N + 2) (C i)) x A B
  --> a1 : ca x * A = (starRingEnd ℂ) (cb x) * (S.sum (N + 2) (fun n => S.h n * C i n) x + ↑S.L / 2 * S.sum (N + 2) (C i) x) + (starRingEnd ℂ) (ca x) * S.sum (N + 2) (fun n => S.k (n - 1) * C i (n - 1)) x
  --> a2 : cb x * A = (starRingEnd ℂ) (cb x) * S.sum (N + 2) (fun n => S.c n * C i (n + 1)) x + (starRingEnd ℂ) (ca x) * (S.sum (N + 2) (fun n => S.h n * C i n) x - ↑S.L / 2 * S.sum (N + 2) (C i) x)
  --> a3 : (starRingEnd ℂ) (cb x) * B = cb x * S.sum (N + 2) (fun n => S.k (n - 1) * C i (n - 1)) x - ca x * (S.sum (N + 2) (fun n => S.h n * C i n) x - ↑S.L / 2 * S.sum (N + 2) (C i) x)
  --> a4 : (starRingEnd ℂ) (ca x) * B = ca x * S.sum (N + 2) (fun n => S.c n * C i (n + 1)) x - cb x * (S.sum (N + 2) (fun n => S.h n * C i n) x + ↑S.L / 2 * S.sum (N + 2) (C i) x)
  have b1 := o.norm_sum h r1; have b2 := o.norm_sum h r2
  --> b1 : ‖S.sum (N + 2) (fun n => (ξ i).1 * (S.h n * C i n) + (ξ i).2 * (S.c n * C i (n + 1)) - ∑ k ∈ range 6, (M i k).1 * C k n) x‖ ≤ 10 ^ 29 * ε
  --> b2 : ‖S.sum (N + 2) (fun n => (ξ i).1 * (S.k (n - 1) * C i (n - 1)) + (ξ i).2 * (S.h n * C i n) + ∑ k ∈ range 6, (M i k).2 * C k n) x‖ ≤ 10 ^ 29 * ε
  have l1 (C D : ℕ → ℝ) : S.sum (N + 2) (fun n => C n - D n) x = S.sum (N + 2) C x - S.sum (N + 2) D x := by simp [Side.sum, sub_mul]
  have l2 (c : ℝ) (C : ℕ → ℝ) : S.sum (N + 2) (fun n => c * C n) x = c * S.sum (N + 2) C x := by simp [Side.sum, Finset.mul_sum, mul_assoc]
  simp only [Finset.sum_range_succ, Finset.sum_range_zero, zero_add, sum_add, l1, l2] at b1 b2 ⊢
  --> b1 : ‖↑(ξ i).1 * S.sum (N + 2) (fun n => S.h n * C i n) x + ↑(ξ i).2 * S.sum (N + 2) (fun n => S.c n * C i (n + 1)) x - (↑(M i 0).1 * S.sum (N + 2) (C 0) x + ↑(M i 1).1 * S.sum (N + 2) (C 1) x + ↑(M i 2).1 * S.sum (N + 2) (C 2) x + ↑(M i 3).1 * S.sum (N + 2) (C 3) x + ↑(M i 4).1 * S.sum (N + 2) (C 4) x + ↑(M i 5).1 * S.sum (N + 2) (C 5) x)‖ ≤ 10 ^ 29 * ε
  --> b2 : ‖↑(ξ i).1 * S.sum (N + 2) (fun n => S.k (n - 1) * C i (n - 1)) x + ↑(ξ i).2 * S.sum (N + 2) (fun n => S.h n * C i n) x + (↑(M i 0).2 * S.sum (N + 2) (C 0) x + ↑(M i 1).2 * S.sum (N + 2) (C 1) x + ↑(M i 2).2 * S.sum (N + 2) (C 2) x + ↑(M i 3).2 * S.sum (N + 2) (C 3) x + ↑(M i 4).2 * S.sum (N + 2) (C 4) x + ↑(M i 5).2 * S.sum (N + 2) (C 5) x)‖ ≤ 10 ^ 29 * ε
  --> ⊢ (long)
  obtain ⟨na, nb⟩ := ab_le h.1
  --> na : ‖ca x‖ ≤ 1;  nb : ‖cb x‖ ≤ 1  ⊢ (long)
  have fin {a b u v w : ℂ} (ha : ‖a‖ ≤ 1) (hb : ‖b‖ ≤ 1) (hu : ‖u‖ ≤ 10 ^ 29 * ε) (hv : ‖v‖ ≤ 10 ^ 29 * ε) (e : w = a * u + b * v) : ‖w‖ ≤ 2 * 10 ^ 29 * ε := by
    rw [e]; /-> ⊢ ‖a * u + b * v‖ ≤ 2 * 10 ^ 29 * ε -/ linarith [norm_add_le_of_le (norm_mul_le_of_le ha hu) (norm_mul_le_of_le hb hv)]
  exact ⟨A, B, j, fin (a := conj (cb x)) (b := conj (ca x)) (by simpa) (by simpa) b1 b2 (by simp only [lf, lt]; linear_combination (ξ i).1 * a1 + (ξ i).2 * a2),
    fin (a := -ca x) (b := cb x) (by simpa) nb b1 b2 (by simp only [lf, lt]; linear_combination (ξ i).1 * a3 - (ξ i).2 * a4)⟩

def Okv (ξ : ℝ × ℝ) : Prop := 0.36 ≤ |(|ξ.1| - |ξ.2|)| ∧ |ξ.1| ≤ 2 ∧ |ξ.2| ≤ 2
def OkM (ξ : ℕ → ℝ × ℝ) (M : ℕ → ℕ → ℝ × ℝ) : Prop := ∀ i < 6, Okv (ξ i) ∧ Okv (turn (ξ i)) ∧ |(turn (ξ i)).1| + |(turn (ξ i)).2| ≤ 2 ∧
  ∑ k ∈ range 6, (|(turn (M i k)).1| + |(turn (M i k)).2|) ≤ 9
/-- `x` is far from the six singular points of the system. -/
def Far (x : V) : Prop := R2 x ≤ 1 ∧ ∀ ξ, Okv ξ → Okv (turn ξ) → 17 / 100 ≤ ‖lf (turn ξ) x‖ ∧ 17 / 100 ≤ ‖lt (turn ξ) x‖

lemma Sys.bound (h : Sys g L (fun i => turn (ξ i)) (fun i k => turn (M i k)) ε Φ x) (o : OkM ξ M) (f : Far x) (hL : |L| ≤ 1) {m : ℝ}
    (hm : ∀ k < 6, ‖Φ k x‖ ≤ m) {i : ℕ} (hi : i < 6) : ∃ A B, Jet g L (Φ i) x A B ∧ ‖A‖ ≤ 60 * m + 6 * ε ∧ ‖B‖ ≤ 60 * m + 6 * ε := by
  obtain ⟨A, B, j, a, b⟩ := h i hi
  --> A B : ℂ;  j : Jet g L (Φ i) x A B
  --> a : ‖lf ((fun i => turn (ξ i)) i) x * A - ↑L / 2 * lt ((fun i => turn (ξ i)) i) x * Φ i x - ∑ k ∈ range 6, lt ((fun i k => turn (M i k)) i k) x * Φ k x‖ ≤ ε
  --> b : ‖lt ((fun i => turn (ξ i)) i) x * B - ↑L / 2 * lf ((fun i => turn (ξ i)) i) x * Φ i x + ∑ k ∈ range 6, lf ((fun i k => turn (M i k)) i k) x * Φ k x‖ ≤ ε
  obtain ⟨o1, o2, o3, o4⟩ := o i hi
  --> o1 : Okv (ξ i);  o2 : Okv (turn (ξ i));  o3 : |(turn (ξ i)).1| + |(turn (ξ i)).2| ≤ 2
  --> o4 : ∑ k ∈ range 6, (|(turn (M i k)).1| + |(turn (M i k)).2|) ≤ 9
  obtain ⟨f1, f2⟩ := f.2 _ o1 o2
  --> f1 : 17 / 100 ≤ ‖lf (turn (ξ i)) x‖;  f2 : 17 / 100 ≤ ‖lt (turn (ξ i)) x‖
  obtain ⟨na, nb⟩ := ab_le f.1
  --> na : ‖ca x‖ ≤ 1;  nb : ‖cb x‖ ≤ 1
  have m0 := (norm_nonneg _).trans (hm i hi)
  --> m0 : 0 ≤ m
  have key {l : ℝ × ℝ → ℂ} (hl : ∀ ξ, ‖l ξ‖ ≤ |ξ.1| + |ξ.2|) {c A s : ℂ} (hc : 17 / 100 ≤ ‖c‖) (hs : ‖s‖ = ‖∑ k ∈ range 6, l (turn (M i k)) * Φ k x‖)
      (e : ‖c * A - L / 2 * l (turn (ξ i)) * Φ i x - s‖ ≤ ε) : ‖A‖ ≤ 60 * m + 6 * ε := by
    have s1 : ‖s‖ ≤ 9 * m := by
      grw [hs, ← o4, Finset.sum_mul]; /-> ⊢ ‖∑ k ∈ range 6, l (turn (M i k)) * Φ k x‖ ≤ ∑ i_1 ∈ range 6, (|(turn (M i i_1)).1| + |(turn (M i i_1)).2|) * m -/ exact norm_sum_le_of_le _ fun k hk => norm_mul_le_of_le (hl _) (hm k (Finset.mem_range.1 hk))
    have s2 := norm_mul_le_of_le (norm_mul_le_of_le (a₁ := (L / 2 : ℂ)) (r₁ := 1 / 2) (by simp; linarith) ((hl _).trans o3)) (hm i hi)
    --> s2 : ‖↑L / 2 * l (turn (ξ i)) * Φ i x‖ ≤ 1 / 2 * 2 * m
    have := norm_add_le_of_le (norm_add_le_of_le e s1) s2
    --> this : ‖c * A - ↑L / 2 * l (turn (ξ i)) * Φ i x - s + s + ↑L / 2 * l (turn (ξ i)) * Φ i x‖ ≤ ε + 9 * m + 1 / 2 * 2 * m
    rw [sub_add_cancel, sub_add_cancel, norm_mul] at this; /-> this : ‖c‖ * ‖A‖ ≤ ε + 9 * m + 1 / 2 * 2 * m -/ nlinarith [norm_nonneg A]
  refine ⟨A, B, j, key (l := fun ξ => lt ξ x) (fun ξ => ?_) f1 rfl a, key (l := fun ξ => lf ξ x) (fun ξ => ?_) f2 (norm_neg _) (by rwa [sub_neg_eq_add])⟩
  --> h : Sys g L (fun i => turn (ξ✝ i)) (fun i k => turn (M i k)) ε Φ x;  o : OkM ξ✝ M
  --> a : ‖lf ((fun i => turn (ξ✝ i)) i) x * A - ↑L / 2 * lt ((fun i => turn (ξ✝ i)) i) x * Φ i x - …‖ ≤ ε
  --> b : ‖lt ((fun i => turn (ξ✝ i)) i) x * B - ↑L / 2 * lf ((fun i => turn (ξ✝ i)) i) x * Φ i x + …‖ ≤ ε
  --> o1 : Okv (ξ✝ i);  o2 : Okv (turn (ξ✝ i));  o3 : |(turn (ξ✝ i)).1| + |(turn (ξ✝ i)).2| ≤ 2
  --> f1 : 17 / 100 ≤ ‖lf (turn (ξ✝ i)) x‖;  f2 : 17 / 100 ≤ ‖lt (turn (ξ✝ i)) x‖
  --> key : ∀ {l : ℝ × ℝ → ℂ}, … → ∀ {c A s : ℂ}, 17 / 100 ≤ ‖c‖ → … → ‖c * A - ↑L / 2 * l (turn (ξ✝ i)) * Φ i x - s‖ ≤ ε → ‖A‖ ≤ 60 * m + 6 * ε
  --> ξ : ℝ × ℝ  ⊢ ‖lt ξ x‖ ≤ |ξ.1| + |ξ.2|
  · apply norm_sub_le_of_le <;> simp <;> exact mul_le_of_le_one_right (abs_nonneg _) ‹_›
  --> h : Sys g L (fun i => turn (ξ✝ i)) (fun i k => turn (M i k)) ε Φ x;  o : OkM ξ✝ M
  --> a : ‖lf ((fun i => turn (ξ✝ i)) i) x * A - ↑L / 2 * lt ((fun i => turn (ξ✝ i)) i) x * Φ i x - …‖ ≤ ε
  --> b : ‖lt ((fun i => turn (ξ✝ i)) i) x * B - ↑L / 2 * lf ((fun i => turn (ξ✝ i)) i) x * Φ i x + …‖ ≤ ε
  --> o1 : Okv (ξ✝ i);  o2 : Okv (turn (ξ✝ i));  o3 : |(turn (ξ✝ i)).1| + |(turn (ξ✝ i)).2| ≤ 2
  --> f1 : 17 / 100 ≤ ‖lf (turn (ξ✝ i)) x‖;  f2 : 17 / 100 ≤ ‖lt (turn (ξ✝ i)) x‖
  --> key : ∀ {l : ℝ × ℝ → ℂ}, … → ∀ {c A s : ℂ}, 17 / 100 ≤ ‖c‖ → … → ‖c * A - ↑L / 2 * l (turn (ξ✝ i)) * Φ i x - s‖ ≤ ε → ‖A‖ ≤ 60 * m + 6 * ε
  --> ξ : ℝ × ℝ  ⊢ ‖lf ξ x‖ ≤ |ξ.1| + |ξ.2|
  · apply norm_add_le_of_le <;> simp <;> exact mul_le_of_le_one_right (abs_nonneg _) ‹_›

lemma Far.coll (f : Far x) : 17 / 100 ≤ ‖ca x‖ ∧ 17 / 100 ≤ ‖ca (rot x)‖ ∧ 3 / 219 ≤ ‖Del x‖ := by
  have q : 1.72 ≤ √3 := Real.le_sqrt_of_sq_le (by norm_num)
  have t0 : turn (1, 0) = (-1 / 2, √3 / 2) := by simp [turn]
  have t1 : turn (-1 / 2, √3 / 2) = (-1 / 2, -(√3 / 2)) := by ext <;> simp only [turn] <;> linarith [s3]
  have t2 : turn (-1 / 2, -(√3 / 2)) = (1, 0) := by ext <;> simp only [turn] <;> linarith [s3]
  have o0 : Okv (1, 0) := by norm_num [Okv]
  have o1 : Okv (-1 / 2, √3 / 2) := by
    simp only [Okv]; rw [abs_of_nonneg (a := √3 / 2) (by positivity)]; refine ⟨le_trans ?_ (neg_le_abs _), by norm_num, by nlinarith [s3]⟩; norm_num; /-> ⊢ 9 / 25 ≤ √3 / 2 - 1 / 2 -/ linarith
  have o2 : Okv (-1 / 2, -(√3 / 2)) := by simpa [Okv] using o1
  have a := (f.2 _ o0 (t0 ▸ o1)).1; have b := (f.2 _ o1 (t1 ▸ o2)).1; have c := (f.2 _ o2 (t2 ▸ o0)).1
  --> a : 17 / 100 ≤ ‖lf (turn (1, 0)) x‖;  b : 17 / 100 ≤ ‖lf (turn (-1 / 2, √3 / 2)) x‖
  --> c : 17 / 100 ≤ ‖lf (turn (-1 / 2, -(√3 / 2))) x‖
  refine ⟨by simpa [t2, lf] using c, by rw [← lf_rot] at a; simpa [lf] using a, ?_⟩
  --> ⊢ 3 / 219 ≤ ‖Del x‖
  have e : Del x = -kap * 4 * lf (turn (1, 0)) x * lf (turn (-1 / 2, √3 / 2)) x * lf (turn (-1 / 2, -(√3 / 2))) x := by
    have := congrArg ofReal s3
    --> this : ↑(√3 * √3) = ↑3
    simp only [Del_ab, t0, t1, t2, lf]; push_cast at this ⊢; /-> this : ↑√3 * ↑√3 = 3  ⊢ -kap * (ca x * (ca x ^ 2 - 3 * cb x ^ 2)) = -kap * 4 * (-1 / 2 * ca x + ↑√3 / 2 * cb x) * (-1 / 2 * ca x + -(↑√3 / 2) * cb x) * (1 * ca x + 0 * cb x) -/ linear_combination -kap * ca x * cb x ^ 2 * this
  have k : 7 / 10 ≤ ‖-kap‖ := le_of_sq_le_sq (by rw [nsq]; norm_num [kap]) (norm_nonneg _)
  rw [e]; simp only [norm_mul]; grw [← a, ← b, ← c, ← k]; /-> ⊢ 3 / 219 ≤ 7 / 10 * ‖4‖ * (17 / 100) * (17 / 100) * (17 / 100) -/ norm_num

def path (x : V) (t : ℝ) : V := (x.1, t * x.2)
def North (x : V) : Prop := R2 x = 1 ∧ ‖x.2‖ ≤ ‖x.1‖
lemma North.r2 (n : North x) {t : ℝ} (ht : t ∈ Set.Icc 0 1) : 1 / 2 ≤ R2 (path x t) ∧ R2 (path x t) ≤ 1 ∧ t ≤ R2 (path x t) := by
  have a := pow_le_pow_left₀ (norm_nonneg _) n.2 2
  --> a : ‖x.2‖ ^ 2 ≤ ‖x.1‖ ^ 2
  have b := n.1; have c := sq_nonneg ‖x.2‖
  --> b : R2 x = 1;  c : 0 ≤ ‖x.2‖ ^ 2
  obtain ⟨t0, t1⟩ := ht
  --> t0 : 0 ≤ t;  t1 : t ≤ 1
  simp only [R2, path, norm_mul, norm_real, Real.norm_of_nonneg t0, mul_pow] at b ⊢
  --> b : ‖x.1‖ ^ 2 + ‖x.2‖ ^ 2 = 1
  --> ⊢ 1 / 2 ≤ ‖x.1‖ ^ 2 + t ^ 2 * ‖x.2‖ ^ 2 ∧ ‖x.1‖ ^ 2 + t ^ 2 * ‖x.2‖ ^ 2 ≤ 1 ∧ t ≤ ‖x.1‖ ^ 2 + t ^ 2 * ‖x.2‖ ^ 2
  have d := mul_nonneg (sub_nonneg.2 t1) c
  --> d : 0 ≤ (1 - t) * ‖x.2‖ ^ 2
  refine ⟨by nlinarith [mul_nonneg (sq_nonneg t) c], by nlinarith, ?_⟩
  --> ⊢ t ≤ ‖x.1‖ ^ 2 + t ^ 2 * ‖x.2‖ ^ 2
  rw [show ‖x.1‖ ^ 2 = 1 - ‖x.2‖ ^ 2 by linarith]
  --> ⊢ t ≤ 1 - ‖x.2‖ ^ 2 + t ^ 2 * ‖x.2‖ ^ 2
  linarith [mul_nonneg (sub_nonneg.2 t1) (show 0 ≤ 1 - (1 + t) * ‖x.2‖ ^ 2 by linarith)]
lemma North.rot (n : North x) : North (rot x) := ⟨by rw [R2_rot, n.1], by simpa [Anyon.rot, om_norm] using n.2⟩
lemma path_rot (x : V) (t : ℝ) : path (rot x) t = rot (path x t) := by simp [path, rot, mul_left_comm]
lemma sv_path (x : V) (t : ℝ) : sv (path x t) = t * sv x := by simp [sv, path, dot]; /-> ⊢ x.1.re * (t * x.2.re) + x.1.im * (t * x.2.im) = t * (x.1.re * x.2.re + x.1.im * x.2.im) -/ ring
lemma ratio_le (h : -(1 / 100000) * R2 x ≤ sv x) : ‖ca x‖ ≤ 1.0001 * ‖cb x‖ :=
  le_of_sq_le_sq (by rw [mul_pow, ca_sq, cb_sq, ← sv]; linarith [R2_nonneg x]) (by positivity)
lemma North.ratio (n : North x) (a : -(1 / 100000) ≤ sv x) {t : ℝ} (ht : t ∈ Set.Icc 0 1) : ‖ca (path x t)‖ ≤ 1.0001 * ‖cb (path x t)‖ :=
  ratio_le (by rw [sv_path]; /-> ⊢ -(1 / 100000) * R2 (path x t) ≤ t * sv x -/ nlinarith [(n.r2 ht).2.2, ht.1])
lemma North.mid (n : North x) (a : -(1 / 100000) ≤ sv x) (b : sv x ≤ 1 / 100000) {t : ℝ} (ht : t ∈ Set.Icc 0 1) {ξ : ℝ × ℝ} (o : Okv ξ) :
    17 / 100 ≤ ‖lf ξ (path x t)‖ ∧ 17 / 100 ≤ ‖lt ξ (path x t)‖ := by
  have key {ξ : ℝ × ℝ} (o : Okv ξ) : 17 / 100 ≤ ‖lf ξ (path x t)‖ := by
    have r := (n.r2 ht).1
    --> r : 1 / 2 ≤ R2 (path x t)
    have ea := ca_sq (path x t); have eb := cb_sq (path x t); rw [← sv, sv_path] at ea eb
    --> ea : ‖ca (path x t)‖ ^ 2 = R2 (path x t) / 2 - t * sv x
    --> eb : ‖cb (path x t)‖ ^ 2 = R2 (path x t) / 2 + t * sv x
    have s : -(1 / 100000) ≤ t * sv x ∧ t * sv x ≤ 1 / 100000 := by constructor <;> nlinarith [ht.1, ht.2]
    generalize path x t = y at *
    --> y : V;  r : 1 / 2 ≤ R2 y;  ea : ‖ca y‖ ^ 2 = R2 y / 2 - t * sv x
    --> eb : ‖cb y‖ ^ 2 = R2 y / 2 + t * sv x  ⊢ 17 / 100 ≤ ‖lf ξ y‖
    have a0 : 0.49 ≤ ‖ca y‖ := le_of_sq_le_sq (by linarith) (norm_nonneg _)
    have b0 := norm_nonneg (cb y)
    --> b0 : 0 ≤ ‖cb y‖
    have d : |‖ca y‖ - ‖cb y‖| ≤ 1 / 1000 := abs_le.2 (by constructor <;> nlinarith)
    have h1 := abs_norm_sub_norm_le (ξ.1 * ca y) (-(ξ.2 * cb y))
    --> h1 : |‖↑ξ.1 * ca y‖ - ‖-(↑ξ.2 * cb y)‖| ≤ ‖↑ξ.1 * ca y - -(↑ξ.2 * cb y)‖
    rw [sub_neg_eq_add, ← lf] at h1; simp at h1
    --> h1 : ||ξ.1| * ‖ca y‖ - |ξ.2| * ‖cb y‖| ≤ ‖lf ξ y‖
    have h2 := abs_sub (|ξ.1| * ‖ca y‖ - |ξ.2| * ‖cb y‖) (|ξ.2| * (‖ca y‖ - ‖cb y‖))
    --> h2 : ||ξ.1| * ‖ca y‖ - |ξ.2| * ‖cb y‖ - |ξ.2| * (‖ca y‖ - ‖cb y‖)| ≤ ||ξ.1| * ‖ca y‖ - |ξ.2| * ‖cb y‖| + ||ξ.2| * (‖ca y‖ - ‖cb y‖)|
    rw [show |ξ.1| * ‖ca y‖ - |ξ.2| * ‖cb y‖ - |ξ.2| * (‖ca y‖ - ‖cb y‖) = (|ξ.1| - |ξ.2|) * ‖ca y‖ by ring, abs_mul, abs_mul, abs_abs, abs_norm] at h2
    --> h2 : ||ξ.1| - |ξ.2|| * ‖ca y‖ ≤ ||ξ.1| * ‖ca y‖ - |ξ.2| * ‖cb y‖| + |ξ.2| * |‖ca y‖ - ‖cb y‖|
    linarith [mul_le_mul o.1 a0 (by norm_num) (abs_nonneg _), mul_le_mul o.2.2 d (abs_nonneg _) zero_le_two]
  refine ⟨key o, ?_⟩
  --> ⊢ 17 / 100 ≤ ‖lt ξ (path x t)‖
  rw [← norm_neg, ← lf_perp, RCLike.norm_conj]; /-> ⊢ 17 / 100 ≤ ‖lf (perp ξ) (path x t)‖ -/ exact key ⟨by simpa [perp, abs_sub_comm] using o.1, o.2.2, by simpa [perp] using o.2.1⟩
lemma North.far (n : North x) (a : -(1 / 100000) ≤ sv x) (b : -(1 / 100000) ≤ sv (Anyon.rot x)) (c : sv x ≤ 1 / 100000 ∨ sv (Anyon.rot x) ≤ 1 / 100000)
    {t : ℝ} (ht : t ∈ Set.Icc 0 1) : Far (path x t) ∧ Reg (path x t) ∧ Reg (Anyon.rot (path x t)) := by
  have f : Far (path x t) := ⟨(n.r2 ht).2.1, fun ξ o o' => c.elim (fun c => n.mid a c ht o')
    fun c => by simpa only [path_rot, lf_rot, lt_rot] using n.rot.mid b c ht o⟩
  exact ⟨f, ⟨f.1, f.coll.1, n.ratio a ht⟩, (R2_rot _).trans_le f.1, f.coll.2.1, path_rot x t ▸ n.rot.ratio b ht⟩

lemma Sys.along {t : ℝ} (h : Sys g L (fun i => turn (ξ i)) (fun i k => turn (M i k)) ε Φ (path x t)) (o : OkM ξ M) (f : Far (path x t))
    (hL : |L| ≤ 1) (hg : |g| ≤ 1) (n : North x) (ht : t ∈ Set.Icc 0 1) :
    DifferentiableAt ℝ (fun t (i : Fin 6) => Φ i (path x t)) t ∧
    ‖deriv (fun t (i : Fin 6) => Φ i (path x t)) t‖ ≤ ‖x.2‖ * (461 * ‖fun i : Fin 6 => Φ i (path x t)‖ + 24 * ε) := by
  set m := ‖fun i : Fin 6 => Φ i (path x t)‖
  --> ⊢ … ∧ … ≤ ‖x.2‖ * (461 * m + 24 * ε)
  have hm (k) (hk : k < 6) : ‖Φ k (path x t)‖ ≤ m := norm_le_pi_norm (fun i : Fin 6 => Φ i (path x t)) ⟨k, hk⟩
  have dp : HasDerivAt (path x) (0, x.2) t := ((hasDerivAt_const t x.1).prodMk ((hasDerivAt_id' t).ofReal_comp.mul_const x.2)).congr_deriv (by simp)
  obtain ⟨u1, v1⟩ := le_one n.1
  --> u1 : ‖x.1‖ ≤ 1;  v1 : ‖x.2‖ ≤ 1
  have r := (n.r2 ht).1.trans (le_abs_self _)
  --> r : 1 / 2 ≤ |R2 (path x t)|
  have t1 : |t| ≤ 1 := abs_le.2 ⟨by linarith [ht.1], ht.2⟩
  have b1 : ‖ze (path x t) (0, x.2)‖ ≤ 2 * ‖x.2‖ := by
    rw [ze, norm_div, norm_real, Real.norm_eq_abs]; grw [← r]; simp [path]; grw [u1]; /-> ⊢ 1 * ‖x.2‖ * 2 ≤ 2 * ‖x.2‖ -/ linarith
  have b2 : ‖ta (path x t) (0, x.2)‖ ≤ ‖x.2‖ := by
    rw [ta, norm_div, norm_real, Real.norm_eq_abs, div_le_iff₀ (by linarith)]
    --> ⊢ ‖(starRingEnd ℂ) (path x t).1 * (0, x.2).1 + (starRingEnd ℂ) (path x t).2 * (0, x.2).2‖ ≤ ‖x.2‖ * |R2 (path x t)|
    grw [← le_abs_self (R2 _), ← (n.r2 ht).2.2]; simp [path, abs_of_nonneg ht.1]; /-> ⊢ t * ‖x.2‖ * ‖x.2‖ ≤ ‖x.2‖ * t -/ nlinarith [mul_nonneg ht.1 (norm_nonneg x.2)]
  have b3 : |Ag (path x t) (0, x.2)| ≤ 219 * ‖x.2‖ := by
    rw [Ag]; grw [abs_im_le_norm, norm_div, ← f.coll.2.2]
    --> ⊢ ‖3 * ((path x t).1 ^ 2 * (0, x.2).1 - (path x t).2 ^ 2 * (0, x.2).2)‖ / (3 / 219) ≤ 219 * ‖x.2‖
    have : (|t| * ‖x.2‖) ^ 2 ≤ 1 := by grw [t1, v1]; /-> ⊢ (1 * 1) ^ 2 ≤ 1 -/ norm_num
    simp [path]; grw [this]; /-> ⊢ 3 * (1 * ‖x.2‖) / (3 / 219) ≤ 219 * ‖x.2‖ -/ linarith
  have (i : Fin 6) : ∃ d, HasDerivAt (fun t => Φ i (path x t)) d t ∧ ‖d‖ ≤ ‖x.2‖ * (461 * m + 24 * ε) := by
    obtain ⟨A, B, j, a, b⟩ := h.bound o f hL hm i.2
    --> A B : ℂ;  j : Jet g L (Φ ↑i) (path x t) A B;  a : ‖A‖ ≤ 60 * m + 6 * ε;  b : ‖B‖ ≤ 60 * m + 6 * ε
    refine ⟨_, (SD.has j).comp_hasDerivAt t dp, ?_⟩
    --> ⊢ ‖(fderiv ℝ (Φ ↑i) (path x t)) (0, x.2)‖ ≤ ‖x.2‖ * (461 * m + 24 * ε)
    rw [SD.eq j]
    --> ⊢ ‖ze (path x t) (0, x.2) * A + (starRingEnd ℂ) (ze (path x t) (0, x.2)) * B + (↑L * (ta (path x t) (0, x.2) - (starRingEnd ℂ) (ta (path x t) (0, x.2))) / 2 - I * ↑g * ↑(Ag (path x t) (0, x.2))) * Φ (↑i) (path x t)‖ ≤ ‖x.2‖ * (461 * m + 24 * ε)
    refine (norm_add_le_of_le (norm_add_le_of_le (norm_mul_le_of_le b1 a) (norm_mul_le_of_le ((RCLike.norm_conj _).le.trans b1) b))
      (norm_mul_le_of_le (r₁ := 220 * ‖x.2‖) ?_ (hm i i.2))).trans (by nlinarith [mul_nonneg (norm_nonneg x.2) (show 0 ≤ m from norm_nonneg _)])
    --> ⊢ ‖… - I * ↑g * ↑(Ag (path x t) (0, x.2))‖ ≤ 220 * ‖x.2‖
    grw [norm_sub_le]; simp only [norm_div, norm_mul, norm_real, Real.norm_eq_abs, norm_I, Complex.norm_ofNat]
    --> ⊢ |L| * ‖ta (path x t) (0, x.2) - …‖ / 2 + 1 * |g| * |Ag (path x t) (0, x.2)| ≤ 220 * ‖x.2‖
    grw [norm_sub_le, RCLike.norm_conj, hL, hg, b2, b3]; /-> ⊢ 1 * (‖x.2‖ + ‖x.2‖) / 2 + 1 * 1 * (219 * ‖x.2‖) ≤ 220 * ‖x.2‖ -/ linarith
  choose d hd nd using this
  --> d : Fin 6 → ℂ;  hd : ∀ (i : Fin 6), HasDerivAt (fun t => Φ (↑i) (path x t)) (d i) t
  --> nd : ∀ (i : Fin 6), ‖d i‖ ≤ ‖x.2‖ * (461 * m + 24 * ε)
  have H := hasDerivAt_pi (φ := fun t (i : Fin 6) => Φ i (path x t)) |>.2 hd
  --> H : HasDerivAt (fun t i => Φ (↑i) (path x t)) d t
  exact ⟨H.differentiableAt, by rw [H.deriv]; /-> ⊢ ‖d‖ ≤ ‖x.2‖ * (461 * m + 24 * ε) -/ exact (pi_norm_le_iff_of_nonempty _).2 nd⟩

end Anyon
end

/-! ## Agreement at the equilateral triangle spreads over the whole seam -/
noncomputable section
namespace Anyon
open Complex ComplexConjugate Filter Topology
open Finset (range)

def S0 (α μ : ℝ) : Side := ⟨α, -3, μ⟩
def S1 (α μ : ℝ) : Side := ⟨-α, 3, μ⟩
def Side.pv (S : Side) (N : ℕ) (C : ℕ → ℝ) : ℂ := Real.exp (-S.L / 2 * Real.log 2) * ∑ n ∈ range N, C n * ((-I) ^ n * S.r n (1 / 2))
def nx (i : ℕ) : ℕ := 3 * (i / 3) + (i + 1) % 3
def both (α μ : ℝ) (N : ℕ) (C D : ℕ → ℝ) (x : V) : ℂ := (S0 α μ).sum N C x + conj ((S1 α μ).sum N D x)
/-- The value at the equilateral triangle. -/
def pole (α μ : ℝ) (N : ℕ) (C D : ℕ → ℝ) : ℂ := (S0 α μ).pv N C + conj ((S1 α μ).pv N D)

structure Cert (α μ ε : ℝ) (N : ℕ) (ξ : ℕ → ℝ × ℝ) (M : ℕ → ℕ → ℝ × ℝ) (C D : ℕ → ℕ → ℝ) : Prop where
  okM : OkM ξ M
  r0 : Res (S0 α μ) N ξ M C ε
  r1 : Res (S1 α μ) N (fun i => perp (ξ i)) (fun i k => perp (M i k)) D ε
  r2 : Res (S0 α μ) N (fun i => turn (ξ i)) (fun i k => turn (M i k)) (fun i => C (nx i)) ε
  r3 : Res (S1 α μ) N (fun i => perp (turn (ξ i))) (fun i k => perp (turn (M i k))) (fun i => D (nx i)) ε
  size : ∀ i < 6, wn (N + 2) (C i) ≤ 10 ^ 97 ∧ wn (N + 2) (D i) ≤ 10 ^ 97
  z0 : ∀ n, n % 2 = 1 ∨ n < 2 → C 0 n + C 1 n + C 2 n = 0
  z1 : ∀ n, n % 2 = 1 ∨ n < 4 → D 0 n + D 1 n + D 2 n = 0
  agree : ∀ i < 6, ‖pole α μ (N + 2) (C (nx i)) (D (nx i)) - pole α μ (N + 2) (C i) (D i)‖ ≤ ε
  big : 0.9 ≤ ‖pole α μ (N + 2) (C 0) (D 0) + pole α μ (N + 2) (C 1) (D 1) + pole α μ (N + 2) (C 2) (D 2)‖

variable {α μ ε : ℝ} {x : V} {S : Side} {N : ℕ}
def Par (α μ : ℝ) : Prop := 0.7 ≤ α ∧ α ≤ 0.9999 ∧ 2 ≤ μ ∧ μ ≤ 2.2
lemma Par.ok (p : Par α μ) : (S0 α μ).Ok ∧ (S1 α μ).Ok := by
  obtain ⟨a, b, c, d⟩ := p
  --> a : 0.7 ≤ α;  b : α ≤ 0.9999;  c : 2 ≤ μ;  d : μ ≤ 2.2
  have k (n : ℕ) : (n : ℝ) = 0 ∨ (n : ℝ) = 1 ∨ 2 ≤ (n : ℝ) := by norm_cast; /-> ⊢ n = 0 ∨ n = 1 ∨ 2 ≤ n -/ omega
  constructor <;> refine ⟨⟨?_, ?_, ?_, ?_, ?_, fun n => ?_⟩, ?_, ?_⟩ <;> simp only [Side.A, Side.B, Side.L, S0, S1] <;> push_cast <;>
    first | linarith | (rw [abs_le]; constructor <;> linarith) | (rw [le_abs]; rcases k n with h | h | h <;> first | (left; linarith) | (right; linarith))
lemma F_scale (S : Side) (n : ℕ) (h : ca x ≠ 0) (k : cb x ≠ 0) {t : ℂ} (ht : t ≠ 0) : S.F n (t • x) = (t / ‖t‖) ^ S.j * S.F n x := by
  have a : ca (t • x) = t * ca x := by simp [ca]; /-> ⊢ kap * (t * x.1 - t * x.2) = t * (kap * (x.1 - x.2)) -/ ring
  have b : cb (t • x) = t * cb x := by simp [cb]; /-> ⊢ I * kap * (t * x.1 + t * x.2) = t * (I * kap * (x.1 + x.2)) -/ ring
  have r : R2 (t • x) = ‖t‖ ^ 2 * R2 x := by simp [R2]; /-> ⊢ (‖t‖ * ‖x.1‖) ^ 2 + (‖t‖ * ‖x.2‖) ^ 2 = ‖t‖ ^ 2 * (‖x.1‖ ^ 2 + ‖x.2‖ ^ 2) -/ ring
  have z : cz (t • x) = cz x := by rw [cz, a, b, mul_div_mul_left _ _ ht, cz]
  have y : cy (t • x) = cy x := by
    have : conj t ≠ 0 := by simpa
    simp [cy, a, r, nsq_coe]; /-> ⊢ t * ca x * ((starRingEnd ℂ) t * (starRingEnd ℂ) (ca x)) / (t * (starRingEnd ℂ) t * ↑(R2 x)) = ca x * (starRingEnd ℂ) (ca x) / ↑(R2 x) -/ field_simp
  have r0 : R2 x ≠ 0 := by rw [R2_ab]; /-> ⊢ ‖ca x‖ ^ 2 + ‖cb x‖ ^ 2 ≠ 0 -/ positivity
  have e : ex S.g (3 * S.g + S.j) (t • x) = ex S.g (3 * S.g + S.j) x - S.j * Real.log ‖t‖ := by
    simp (disch := positivity) only [ex, a, b, r, z, norm_mul, Real.log_pow, Real.log_mul]; push_cast; /-> ⊢ ↑S.g * (1 / 2 * (2 * (↑(Real.log ‖t‖) + ↑(Real.log ‖ca x‖))) + 2 * (↑(Real.log ‖t‖) + ↑(Real.log ‖cb x‖))) - (3 * ↑S.g + ↑S.j) / 2 * (2 * ↑(Real.log ‖t‖) + ↑(Real.log (R2 x))) - I * ↑S.g * ↑(log (3 - cz x ^ 2)).im = ↑S.g * (1 / 2 * (2 * ↑(Real.log ‖ca x‖)) + 2 * ↑(Real.log ‖cb x‖)) - (3 * ↑S.g + ↑S.j) / 2 * ↑(Real.log (R2 x)) - I * ↑S.g * ↑(log (3 - cz x ^ 2)).im - ↑S.j * ↑(Real.log ‖t‖) -/ ring
  simp only [Side.F, pref, z, y, b, e, Complex.exp_sub, Complex.exp_int_mul, ← ofReal_exp, Real.exp_log (norm_pos_iff.2 ht), div_zpow, mul_zpow]; /-> ⊢ cexp (ex S.g (3 * S.g + ↑S.j) x) / ↑‖t‖ ^ S.j * (t ^ S.j * cb x ^ S.j) / cz x ^ 2 * cz x ^ n * S.r n (cy x) = t ^ S.j / ↑‖t‖ ^ S.j * (cexp (ex S.g (3 * S.g + ↑S.j) x) * cb x ^ S.j / cz x ^ 2 * cz x ^ n * S.r n (cy x)) -/ ring
lemma F_pole (S : Side) (n : ℕ) {u : ℂ} (hu : u ≠ 0) :
    S.F n (u, 0) = -(I * kap * u / ‖I * kap * u‖) ^ S.j * Real.exp (-S.L / 2 * Real.log 2) * ((-I) ^ n * S.r n (1 / 2)) := by
  have a : ca (1 - I, 0) = -I := by apply Complex.ext <;> norm_num [ca, kap]
  have b : cb (1 - I, 0) = 1 := by apply Complex.ext <;> norm_num [cb, kap]
  have r : R2 (1 - I, 0) = 2 := by norm_num [R2_ab, a, b]
  have e : (u, 0) = (I * kap * u) • ((1 - I, 0) : V) := by
    simp only [cb] at b; ext <;> simp; /-> b : I * kap * (1 - I + 0) = 1  ⊢ u = I * kap * u * (1 - I) -/ linear_combination -u * b
  rw [e, F_scale S n (by simp [a]) (by simp [b]) (by simp [hu]; /-> ⊢ ¬kap = 0 -/ simp [kap, Complex.ext_iff])]
  --> ⊢ … * S.F n (1 - I, 0) = -(I * kap * u / ↑‖I * kap * u‖) ^ S.j * ↑(Real.exp (-S.L / 2 * Real.log 2)) * ((-I) ^ n * S.r n (1 / 2))
  have e : ex S.g (3 * S.g + S.j) (1 - I, 0) = (-S.L / 2 * Real.log 2 : ℝ) := by norm_num [ex, cz, a, b, r, log_im, Side.L]; /-> ⊢ -((3 * ↑S.g + ↑S.j) / 2 * log 2) = (-↑S.j + -(3 * ↑S.g)) / 2 * log 2 -/ ring
  simp only [Side.F, pref, e, ← ofReal_exp]; generalize Real.exp _ = c
  --> c : ℝ
  --> ⊢ … * (↑c * cb (1 - I, 0) ^ S.j / cz (1 - I, 0) ^ 2 * cz (1 - I, 0) ^ n * S.r n (cy (1 - I, 0))) = … * ↑c * ((-I) ^ n * S.r n (1 / 2))
  generalize (I * kap * u / ‖I * kap * u‖) = w
  --> w : ℂ  ⊢ w ^ S.j * … = -w ^ S.j * ↑c * ((-I) ^ n * S.r n (1 / 2))
  simp [cz, cy, a, b, r]; /-> ⊢ w ^ S.j * (↑c / -1 * (-I) ^ n * S.r n 2⁻¹) = -(w ^ S.j * ↑c * ((-I) ^ n * S.r n 2⁻¹)) -/ ring
lemma both_pole (α μ : ℝ) {u : ℂ} (hu : u ≠ 0) : ∃ w : ℂ, ‖w‖ = 1 ∧ ∀ N C D,
    both α μ N C D (u, 0) = w * pole α μ N C D ∧ both α μ N C D (rot (u, 0)) = w * pole α μ N C D := by
  have k : kap ≠ 0 := by simp [kap, Complex.ext_iff]
  have key {u : ℂ} (hu : u ≠ 0) (N C D) : both α μ N C D (u, 0) = -conj ((I * kap * u / ‖I * kap * u‖) ^ 3) * pole α μ N C D := by
    have e (S : Side) (C) : S.sum N C (u, 0) = -(I * kap * u / ‖I * kap * u‖) ^ S.j * S.pv N C := by
      simp only [Side.sum, Side.pv, F_pole S _ hu, Finset.mul_sum]; congr 1; ext n; /-> n : ℕ  ⊢ ↑(C n) * (… * ↑(Real.exp (-S.L / 2 * Real.log 2)) * ((-I) ^ n * S.r n (1 / 2))) = -(I * kap * u / ↑‖I * kap * u‖) ^ S.j * (↑(Real.exp (-S.L / 2 * Real.log 2)) * (↑(C n) * ((-I) ^ n * S.r n (1 / 2)))) -/ ring
    have n : ‖I * kap * u / ‖I * kap * u‖‖ = 1 := by simp [k, hu]
    rw [both, e, e, pole]; generalize I * kap * u / ‖I * kap * u‖ = w at n
    --> w : ℂ;  n : ‖w‖ = 1
    --> ⊢ -w ^ (S0 α μ).j * (S0 α μ).pv N C + (starRingEnd ℂ) (-w ^ (S1 α μ).j * (S1 α μ).pv N D) = -(starRingEnd ℂ) (w ^ 3) * ((S0 α μ).pv N C + (starRingEnd ℂ) ((S1 α μ).pv N D))
    rw [show (S0 α μ).j = -3 from rfl, show (S1 α μ).j = 3 from rfl]; simp [← inv_eq_conj n, zpow_ofNat]; /-> ⊢ -((w ^ 3)⁻¹ * (S0 α μ).pv N C) + -((w ^ 3)⁻¹ * (starRingEnd ℂ) ((S1 α μ).pv N D)) = -((w ^ 3)⁻¹ * …) -/ ring
  refine ⟨_, ?_, fun N C D => ⟨key hu N C D, ?_⟩⟩
  --> ⊢ ‖-(starRingEnd ℂ) ((I * kap * u / ↑‖I * kap * u‖) ^ 3)‖ = 1
  · simp [k, hu]
  --> N : ℕ;  C D : ℕ → ℝ
  --> ⊢ both α μ N C D (rot (u, 0)) = -(starRingEnd ℂ) ((I * kap * u / ↑‖I * kap * u‖) ^ 3) * pole α μ N C D
  · rw [show rot (u, 0) = (om * u, 0) by simp [rot], key (mul_ne_zero (fun h => by simpa [h] using om_norm) hu)]
    --> ⊢ -(starRingEnd ℂ) ((I * kap * (om * u) / ↑‖I * kap * (om * u)‖) ^ 3) * pole α μ N C D = …
    simp only [div_pow, mul_pow, norm_mul, om_norm, om_cube, one_mul]
lemma sum_swap (S : Side) {C : ℕ → ℝ} (z : ∀ n, n % 2 = 1 → C n = 0) (x : V) : S.sum N C x.swap = S.sum N C x := by
  have a : ca x.swap = -ca x := by simp [ca]; /-> ⊢ kap * (x.2 - x.1) = -(kap * (x.1 - x.2)) -/ ring
  have b : cb x.swap = cb x := by simp [cb, add_comm]
  refine Finset.sum_congr rfl fun n _ => ?_
  --> n : ℕ;  x✝ : n ∈ range N  ⊢ ↑(C n) * S.F n (Prod.swap x) = ↑(C n) * S.F n x
  rcases n.even_or_odd with h | h
  --> h : Even n
  · simp [Side.F, pref, ex, cz, cy, a, b, R2_swap, neg_div, h.neg_pow]
  --> h : Odd n
  · simp [z n (Nat.odd_iff.1 h)]
lemma Side.Ok.decay (o : S.Ok) {C : ℕ → ℝ} (z : ∀ n : ℕ, C n = 0 ∨ 2 / 3 ≤ S.g - 2 + n) (h : Chart x) {t : ℝ} (t0 : 0 < t) (t1 : t ≤ 1)
    (hz : ‖cz x‖ ≤ t ^ 3) : ‖S.sum N C x‖ ≤ (∑ n ∈ range N, |C n|) * (t ^ 2 * 2 * 10 ^ 26) := by
  rw [Finset.sum_mul]; refine norm_sum_le_of_le _ fun n _ => ?_
  --> n : ℕ;  x✝ : n ∈ range N  ⊢ ‖↑(C n) * S.F n x‖ ≤ |C n| * (t ^ 2 * 2 * 10 ^ 26)
  rcases z n with e | e
  --> e : C n = 0
  · simp [e]
  --> e : 2 / 3 ≤ S.g - 2 + ↑n
  refine norm_mul_le_of_le (by simp) ((o.norm_F h n).trans ?_)
  --> ⊢ ‖cz x‖ ^ (S.g - 2 + ↑n) * 2 * 10 ^ 26 ≤ t ^ 2 * 2 * 10 ^ 26
  gcongr ?_ * _ * _
  --> ⊢ ‖cz x‖ ^ (S.g - 2 + ↑n) ≤ t ^ 2
  refine (Real.rpow_le_rpow_of_exponent_ge h.z (hz.trans (pow_le_one₀ t0.le t1)) e).trans ?_
  --> ⊢ ‖cz x‖ ^ (2 / 3) ≤ t ^ 2
  grw [hz]; rw [← Real.rpow_natCast, ← Real.rpow_mul t0.le]; /-> ⊢ t ^ (↑3 * (2 / 3)) ≤ t ^ 2 -/ norm_num
lemma chart_of (hd : Del x ≠ 0) (h : -(1 / 100000) ≤ sv x / R2 x) : Chart x := by
  have := ratio_le ((le_div_iff₀ ((R2_nonneg x).lt_of_ne' (R2_ne hd))).1 h)
  --> this : ‖ca x‖ ≤ 1.0001 * ‖cb x‖
  have a : 0 < ‖ca x‖ := norm_pos_iff.2 fun h => hd (by simp [Del_ab, h])
  exact ⟨a, by nlinarith⟩

theorem Cert.local {ξ M C D} (c : Cert α μ ε N ξ M C D) (p : Par α μ) (e0 : 0 ≤ ε) (e1 : ε ≤ 1) :
    ∃ h, Local α (μ * (μ + 2)) (10 ^ 236 * ε) (1 / 10 ^ 131) h := by
  obtain ⟨o0, o1⟩ := p.ok
  --> o0 : (S0 α μ).Ok;  o1 : (S1 α μ).Ok
  have eg : -(S1 α μ).g = α := neg_neg α
  have eL : -(S1 α μ).L = (S0 α μ).L := by simp [Side.L, S0, S1]; /-> ⊢ -3 + 3 * α = 3 * α + -3 -/ ring
  let Φ (i : ℕ) := both α μ (N + 2) (C i) (D i)
  obtain ⟨h, hh⟩ : ∃ h, h = both α μ (N + 2) (fun n => C 0 n + C 1 n + C 2 n) (fun n => D 0 n + D 1 n + D 2 n) := ⟨_, rfl⟩
  have hs : h = fun x => Φ 0 x + Φ 1 x + Φ 2 x := by ext x; simp only [hh, Φ, both, sum_add, map_add]; /-> x : V  ⊢ (long) -/ ring
  have sys {ξ M C D} (a : Res (S0 α μ) N ξ M C ε) (b : Res (S1 α μ) N (fun i => perp (ξ i)) (fun i k => perp (M i k)) D ε) {x} (hx : Reg x) :
      Sys α (S0 α μ).L ξ M (4 * 10 ^ 29 * ε) (fun i => both α μ (N + 2) (C i) (D i)) x := by
    have := (b.sys o1 hx).cj; rw [eg, eL] at this
    --> this : Sys α (S0 α μ).L ξ M (2 * 10 ^ 29 * ε) (fun i x => (starRingEnd ℂ) ((S1 α μ).sum (N + 2) (D i) x)) x
    rw [show 4 * 10 ^ 29 * ε = 2 * 10 ^ 29 * ε + 2 * 10 ^ 29 * ε by ring]; /-> ⊢ Sys α (S0 α μ).L ξ M (2 * 10 ^ 29 * ε + 2 * 10 ^ 29 * ε) (fun i => both α μ (N + 2) (C i) (D i)) x -/ exact (a.sys o0 hx).add this
  have u0 {x : V} (n : North x) : x.1 ≠ 0 := fun z => by obtain ⟨a, b⟩ := n; simp [z] at b; /-> x : V;  z : x.1 = 0;  a : R2 x = 1;  b : x.2 = 0  ⊢ False -/ simp [R2, z, b] at a
  have p0 (x : V) : path x 0 = (x.1, 0) := by simp [path]
  have p1 (x : V) : path x 1 = x := by simp [path]
  have one : (1 : ℝ) ∈ Set.Icc 0 1 := by simp
  refine ⟨h, fun x hd s => ?_, fun x => ?_, fun t ht x a b => ?_, fun x hx n a b d => ?_, ?_, fun x hx s => ?_⟩
  --> x : V;  hd : Del x ≠ 0;  s : -(1 / 100000) ≤ sv x / R2 x
  --> ⊢ ContDiffAt ℝ (↑⊤) h x ∧ ∑ k, Dk α k (Dk α k h) x + ↑(μ * (μ + 2)) * h x = 0
  · have := (o1.sol_sum (N + 2) fun n => D 0 n + D 1 n + D 2 n).cj; rw [eg, eL] at this
    --> this : Sol α (S0 α μ).L ((S1 α μ).μ * ((S1 α μ).μ + 2)) fun x => (starRingEnd ℂ) ((S1 α μ).sum (N + 2) (fun n => D 0 n + D 1 n + D 2 n) x)
    have := ((o0.sol_sum (N + 2) fun n => C 0 n + C 1 n + C 2 n).add this 1).eig (chart_of hd s)
    simp only [one_mul] at this; rw [hh]; /-> ⊢ ContDiffAt ℝ (↑⊤) (both α μ (N + 2) (fun n => C 0 n + C 1 n + C 2 n) fun n => D 0 n + D 1 n + D 2 n) x ∧ ∑ k, Dk α k (Dk α k (both α μ (N + 2) (fun n => C 0 n + C 1 n + C 2 n) fun n => D 0 n + D 1 n + D 2 n)) x + ↑(μ * (μ + 2)) * both α μ (N + 2) (fun n => C 0 n + C 1 n + C 2 n) (fun n => D 0 n + D 1 n + D 2 n) x = 0 -/ exact this
  --> x : V  ⊢ h (Prod.swap x) = h x
  · rw [hh, both, both, sum_swap _ fun n h => c.z0 n (.inl h), sum_swap _ fun n h => c.z1 n (.inl h)]
  --> t : ℝ;  ht : 0 < t;  x : V;  a : Del x ≠ 0;  b : -(1 / 100000) ≤ sv x / R2 x  ⊢ h (t • x) = h x
  · have k := chart_of a b
    --> k : Chart x
    have (S : Side) (n) : S.F n (t • x) = S.F n x := by
      simpa [abs_of_pos ht, ht.ne'] using F_scale S n k.a k.b (ofReal_ne_zero.2 ht.ne')
    simp only [hh, both, Side.sum, this]
  --> x : V;  hx : R2 x = 1;  n : ‖x.2‖ ≤ ‖x.1‖;  a : -(1 / 100000) ≤ sv x;  b : -(1 / 100000) ≤ sv (rot x)
  --> d : sv x ≤ 1 / 100000 ∨ sv (rot x) ≤ 1 / 100000
  --> ⊢ ‖h x - h (rot x)‖ ≤ 10 ^ 236 * ε ∧ ∀ (k : Fin 3), ‖Dk α k h x - Dk α k h (rot x)‖ ≤ 10 ^ 236 * ε
  · replace n : North x := ⟨hx, n⟩
    let G (i : ℕ) (x : V) := Φ (nx i) x + -1 * Φ i (rot x)
    have S {t} (ht : t ∈ Set.Icc 0 1) : Sys α _ _ _ _ G (path x t) :=
      (sys c.r2 c.r3 (n.far a b d ht).2.1).add (sys c.r0 c.r1 (n.far a b d ht).2.2).rot.neg
    --> S : ∀ {t : ℝ}, t ∈ Set.Icc 0 1 → Sys α (S0 α μ).L (fun i => turn (ξ i)) (fun i k => turn (M i k)) (4 * 10 ^ 29 * ε + 4 * 10 ^ 29 * ε) G (path x t)
    have A {t} (ht : t ∈ Set.Icc 0 1) := (S ht).along c.okM (n.far a b d ht).1 o0.L o0.g n ht
    --> A : ∀ {t : ℝ}, t ∈ Set.Icc 0 1 → DifferentiableAt ℝ (fun t i => G (↑i) (path x t)) t ∧ ‖deriv (fun t i => G (↑i) (path x t)) t‖ ≤ ‖x.2‖ * (461 * ‖fun i => G (↑i) (path x t)‖ + 24 * (4 * 10 ^ 29 * ε + 4 * 10 ^ 29 * ε))
    have gr := norm_le_gronwallBound_of_norm_deriv_right_le (f := fun t (i : Fin 6) => G i (path x t)) (δ := ε) (K := 461) (ε := 461 * (10 ^ 29 * ε))
      (fun t ht => (A ht).1.continuousAt.continuousWithinAt) (fun t ht => (A (Set.Ico_subset_Icc_self ht)).1.hasDerivAt.hasDerivWithinAt)
      ((pi_norm_le_iff_of_nonneg e0).2 fun i => by
        --> i : Fin 6  ⊢ ‖G (↑i) (path x 0)‖ ≤ ε
        obtain ⟨w, w1, hw⟩ := both_pole α μ (u0 n)
        --> w : ℂ;  w1 : ‖w‖ = 1
        --> hw : ∀ (N : ℕ) (C D : ℕ → ℝ), both α μ N C D (x.1, 0) = w * pole α μ N C D ∧ both α μ N C D (rot (x.1, 0)) = w * pole α μ N C D
        simpa [G, Φ, p0, hw, ← sub_eq_add_neg, ← mul_sub, w1] using c.agree i i.2)
      (fun t ht => by grw [(A (Set.Ico_subset_Icc_self ht)).2, (le_one hx).2]; linarith) 1 one
    --> gr : ‖fun i => G (↑i) (path x 1)‖ ≤ gronwallBound ε 461 (461 * (10 ^ 29 * ε)) (1 - 0)
    have ex : Real.exp 461 ≤ 10 ^ 201 := by
      rw [show (461 : ℝ) = (230 : ℕ) + (231 : ℕ) by norm_num, Real.exp_add, ← Real.exp_one_pow 230, ← Real.exp_one_pow 231]
      --> ⊢ Real.exp 1 ^ 230 * Real.exp 1 ^ 231 ≤ 10 ^ 201
      calc _ ≤ (2.7182818286 : ℝ) ^ 230 * 2.7182818286 ^ 231 := by have := Real.exp_one_lt_d9.le; /-> this : Real.exp 1 ≤ 2.7182818286 -/ gcongr
        _ ≤ _ := by norm_num
    have m (k) (hk : k < 6) : ‖G k x‖ ≤ 10 ^ 231 * ε := by
      simp only [p1, gronwallBound_of_K_ne_0 (show (461 : ℝ) ≠ 0 by norm_num), sub_zero, mul_one] at gr
      --> gr : ‖fun i => G (↑i) x‖ ≤ ε * Real.exp 461 + 461 * (10 ^ 29 * ε) / 461 * (Real.exp 461 - 1)
      refine ((norm_le_pi_norm (fun i : Fin 6 => G i x) ⟨k, hk⟩).trans gr).trans ?_
      --> ⊢ ε * Real.exp 461 + 461 * (10 ^ 29 * ε) / 461 * (Real.exp 461 - 1) ≤ 10 ^ 231 * ε
      grw [ex]; /-> ⊢ ε * 10 ^ 201 + 461 * (10 ^ 29 * ε) / 461 * (10 ^ 201 - 1) ≤ 10 ^ 231 * ε -/ linarith
    have S1 := S one; have f1 := n.far a b d one; rw [p1] at S1 f1
    --> S1 : Sys α (S0 α μ).L (fun i => turn (ξ i)) (fun i k => turn (M i k)) (4 * 10 ^ 29 * ε + 4 * 10 ^ 29 * ε) G x
    --> f1 : Far x ∧ Reg x ∧ Reg (rot x)
    have B (i) (hi : i < 6) := S1.bound c.okM f1.1 o0.L m hi
    --> B : ∀ i < 6, ∃ A B, Jet α (S0 α μ).L (G i) x A B ∧ ‖A‖ ≤ 60 * (10 ^ 231 * ε) + 6 * (4 * 10 ^ 29 * ε + 4 * 10 ^ 29 * ε) ∧ ‖B‖ ≤ 60 * (10 ^ 231 * ε) + 6 * (4 * 10 ^ 29 * ε + 4 * 10 ^ 29 * ε)
    obtain ⟨A0, B0, j0, a0, b0⟩ := B 0 (by omega); obtain ⟨A1, B1, j1, a1, b1⟩ := B 1 (by omega); obtain ⟨A2, B2, j2, a2, b2⟩ := B 2 (by omega)
    --> A0 B0 : ℂ;  j0 : Jet α (S0 α μ).L (G 0) x A0 B0
    --> a0 : ‖A0‖ ≤ 60 * (10 ^ 231 * ε) + 6 * (4 * 10 ^ 29 * ε + 4 * 10 ^ 29 * ε)
    --> b0 : ‖B0‖ ≤ 60 * (10 ^ 231 * ε) + 6 * (4 * 10 ^ 29 * ε + 4 * 10 ^ 29 * ε);  A1 B1 : ℂ
    --> j1 : Jet α (S0 α μ).L (G 1) x A1 B1
    --> a1 : ‖A1‖ ≤ 60 * (10 ^ 231 * ε) + 6 * (4 * 10 ^ 29 * ε + 4 * 10 ^ 29 * ε)
    --> b1 : ‖B1‖ ≤ 60 * (10 ^ 231 * ε) + 6 * (4 * 10 ^ 29 * ε + 4 * 10 ^ 29 * ε);  A2 B2 : ℂ
    --> j2 : Jet α (S0 α μ).L (G 2) x A2 B2
    --> a2 : ‖A2‖ ≤ 60 * (10 ^ 231 * ε) + 6 * (4 * 10 ^ 29 * ε + 4 * 10 ^ 29 * ε)
    --> b2 : ‖B2‖ ≤ 60 * (10 ^ 231 * ε) + 6 * (4 * 10 ^ 29 * ε + 4 * 10 ^ 29 * ε)
    have e (y) : G 0 y + G 1 y + G 2 y = h y - h (rot y) := by simp [G, hs, nx]; /-> ⊢ Φ 1 y + -Φ 0 (rot y) + (Φ 2 y + -Φ 1 (rot y)) + (Φ 0 y + -Φ 2 (rot y)) = Φ 0 y + Φ 1 y + Φ 2 y - (Φ 0 (rot y) + Φ 1 (rot y) + Φ 2 (rot y)) -/ ring
    have j := (j0.add j1).add j2
    --> j : Jet α (S0 α μ).L (fun x => G 0 x + G 1 x + G 2 x) x (A0 + A1 + A2) (B0 + B1 + B2)
    have nh := norm_add_le_of_le (norm_add_le_of_le (m 0 (by omega)) (m 1 (by omega))) (m 2 (by omega))
    --> nh : ‖G 0 x + G 1 x + G 2 x‖ ≤ 10 ^ 231 * ε + 10 ^ 231 * ε + 10 ^ 231 * ε
    have na := norm_add_le_of_le (norm_add_le_of_le a0 a1) a2
    --> na : ‖A0 + A1 + A2‖ ≤ 60 * (10 ^ 231 * ε) + 6 * (4 * 10 ^ 29 * ε + 4 * 10 ^ 29 * ε) + (60 * (10 ^ 231 * ε) + 6 * (4 * 10 ^ 29 * ε + 4 * 10 ^ 29 * ε)) + (60 * (10 ^ 231 * ε) + 6 * (4 * 10 ^ 29 * ε + 4 * 10 ^ 29 * ε))
    have nb := norm_add_le_of_le (norm_add_le_of_le b0 b1) b2
    --> nb : ‖B0 + B1 + B2‖ ≤ 60 * (10 ^ 231 * ε) + 6 * (4 * 10 ^ 29 * ε + 4 * 10 ^ 29 * ε) + (60 * (10 ^ 231 * ε) + 6 * (4 * 10 ^ 29 * ε + 4 * 10 ^ 29 * ε)) + (60 * (10 ^ 231 * ε) + 6 * (4 * 10 ^ 29 * ε + 4 * 10 ^ 29 * ε))
    simp only [e] at j nh
    --> j : Jet α (S0 α μ).L (fun x => h x - h (rot x)) x (A0 + A1 + A2) (B0 + B1 + B2)
    --> nh : ‖h x - h (rot x)‖ ≤ 10 ^ 231 * ε + 10 ^ 231 * ε + 10 ^ 231 * ε
    refine ⟨by linarith, fun k => ?_⟩
    --> k : Fin 3
    have sm {x} (r : Reg x) : ContDiffAt ℝ (⊤ : ℕ∞) h x := by
      choose _ _ j _ using sys c.r0 c.r1 r
      --> A✝ B✝ : (i : ℕ) → i < 6 → ℂ
      --> j : ∀ (i : ℕ) (a : i < 6), Jet α (S0 α μ).L ((fun i => both α μ (N + 2) (C i) (D i)) i) x (A✝ i a) (B✝ i a)
      --> a✝ : ∀ (i : ℕ) (a : i < 6), ‖lf (ξ i) x * A✝ i a - ↑(S0 α μ).L / 2 * lt (ξ i) x * (fun i => both α μ (N + 2) (C i) (D i)) i x - ∑ k ∈ range 6, lt (M i k) x * (fun i => both α μ (N + 2) (C i) (D i)) k x‖ ≤ 4 * 10 ^ 29 * ε ∧ ‖lt (ξ i) x * B✝ i a - ↑(S0 α μ).L / 2 * lf (ξ i) x * (fun i => both α μ (N + 2) (C i) (D i)) i x + ∑ k ∈ range 6, lf (M i k) x * (fun i => both α μ (N + 2) (C i) (D i)) k x‖ ≤ 4 * 10 ^ 29 * ε
      rw [hs]; /-> ⊢ ContDiffAt ℝ (↑⊤) (fun x => Φ 0 x + Φ 1 x + Φ 2 x) x -/ exact SD.sm (((j 0 (by omega)).add (j 1 (by omega))).add (j 2 (by omega)))
    have : Dk α k h x - Dk α k h (rot x) = Dk α k (fun y => h y - h (rot y)) x := by
      simp only [Dk, Dc, ((SD.of (sm f1.2.1)).sub ((SD.of (sm f1.2.2)).comp (sd_rot x))).eq, ← Y_rot, Ag_rot]; /-> ⊢ (fderiv ℝ h x) (Y k x) + I * ↑(α * Ag x (Y k x)) * h x - ((fderiv ℝ h (rot x)) (rot (Y k x)) + I * ↑(α * Ag x (Y k x)) * h (rot x)) = (fderiv ℝ h x) (Y k x) - (fderiv ℝ h (rot x)) (rot (Y k x)) + I * ↑(α * Ag x (Y k x)) * (h x - h (rot x)) -/ ring
    rw [this, j.dk (by simp [hx])]
    --> ⊢ ‖![I * ↑(S0 α μ).L * (h x - h (rot x)), A0 + A1 + A2 + (B0 + B1 + B2), I * (A0 + A1 + A2 - (B0 + B1 + B2))] k‖ ≤ 10 ^ 236 * ε
    fin_cases k <;> simp
    --> this : Dk α ((fun i => i) ⟨0, ⋯⟩) h x - Dk α ((fun i => i) ⟨0, ⋯⟩) h (rot x) = Dk α ((fun i => i) ⟨0, ⋯⟩) (fun y => h y - h (rot y)) x
    --> ⊢ |(S0 α μ).L| * ‖h x - h (rot x)‖ ≤ 10 ^ 236 * ε
    · grw [o0.L]; /-> ⊢ 1 * ‖h x - h (rot x)‖ ≤ 10 ^ 236 * ε -/ linarith
    --> this : Dk α ((fun i => i) ⟨1, ⋯⟩) h x - Dk α ((fun i => i) ⟨1, ⋯⟩) h (rot x) = Dk α ((fun i => i) ⟨1, ⋯⟩) (fun y => h y - h (rot y)) x
    --> ⊢ ‖A0 + A1 + A2 + (B0 + B1 + B2)‖ ≤ 10 ^ 236 * ε
    · linarith [norm_add_le_of_le na nb]
    --> this : Dk α ((fun i => i) ⟨2, ⋯⟩) h x - Dk α ((fun i => i) ⟨2, ⋯⟩) h (rot x) = Dk α ((fun i => i) ⟨2, ⋯⟩) (fun y => h y - h (rot y)) x
    --> ⊢ ‖A0 + A1 + A2 - (B0 + B1 + B2)‖ ≤ 10 ^ 236 * ε
    · linarith [norm_sub_le_of_le na nb]
  --> ⊢ ∃ C, 0 ≤ C ∧ ∀ (x : V), R2 x = 1 → Del x ≠ 0 → -(1 / 100000) ≤ sv x → ∀ (t : ℝ), 0 < t → t ≤ 1 / 2 → ‖Del x‖ ≤ t ^ 3 → ‖h x‖ ≤ C * t ^ 2
  · refine ⟨(∑ n ∈ range (N + 2), |C 0 n + C 1 n + C 2 n| + ∑ n ∈ range (N + 2), |D 0 n + D 1 n + D 2 n|) * (8 * 10 ^ 26), by positivity,
      fun x hx hd s t t0 t1 n => ?_⟩
    --> x : V;  hx : R2 x = 1;  hd : Del x ≠ 0;  s : -(1 / 100000) ≤ sv x;  t : ℝ;  t0 : 0 < t
    --> t1 : t ≤ 1 / 2;  n : ‖Del x‖ ≤ t ^ 3
    --> ⊢ ‖h x‖ ≤ (∑ n ∈ range (N + 2), |C 0 n + C 1 n + C 2 n| + ∑ n ∈ range (N + 2), |D 0 n + D 1 n + D 2 n|) * (8 * 10 ^ 26) * t ^ 2
    have k := chart_of hd (by rwa [hx, div_one])
    --> k : Chart x
    have hz : ‖cz x‖ ≤ (2 * t) ^ 3 := by
      have ea := ca_sq x; have eb := cb_sq x; rw [← sv] at ea eb
      --> ea : ‖ca x‖ ^ 2 = R2 x / 2 - sv x;  eb : ‖cb x‖ ^ 2 = R2 x / 2 + sv x
      have b : 1 / 2 ≤ ‖cb x‖ := le_of_sq_le_sq (by linarith) (norm_nonneg _)
      have k1 : 1 / 2 ≤ ‖-kap‖ := le_of_sq_le_sq (by rw [nsq]; norm_num [kap]) (norm_nonneg _)
      have k2 : 1 / 2 ≤ ‖ca x ^ 2 - 3 * cb x ^ 2‖ := by rw [norm_sub_rev]; refine le_trans ?_ (norm_sub_norm_le _ _); simp; /-> ⊢ 2⁻¹ ≤ 3 * ‖cb x‖ ^ 2 - ‖ca x‖ ^ 2 -/ linarith
      rw [Del_ab, norm_mul, norm_mul] at n; grw [← k1, ← k2] at n
      --> n : 1 / 2 * (‖ca x‖ * (1 / 2)) ≤ t ^ 3
      rw [cz, norm_div]; grw [← b]; /-> ⊢ ‖ca x‖ / (1 / 2) ≤ (2 * t) ^ 3 -/ linarith
    rw [hh]
    --> ⊢ ‖both α μ (N + 2) (fun n => C 0 n + C 1 n + C 2 n) (fun n => D 0 n + D 1 n + D 2 n) x‖ ≤ …
    refine (norm_add_le_of_le (o0.decay (fun n => ?_) k (by linarith) (by linarith) hz)
      ((RCLike.norm_conj _).le.trans (o1.decay (fun n => ?_) k (by linarith) (by linarith) hz))).trans (le_of_eq (by ring))
    --> n : ℕ  ⊢ C 0 n + C 1 n + C 2 n = 0 ∨ 2 / 3 ≤ (S0 α μ).g - 2 + ↑n
    · exact (lt_or_ge n 2).imp (fun h => c.z0 n (.inr h)) fun h => by rify at h; simp only [S0]; /-> hh : h✝ = both α μ (N + 2) (fun n => C 0 n + C 1 n + C 2 n) fun n => D 0 n + D 1 n + D 2 n;  hs : h✝ = fun x => Φ 0 x + Φ 1 x + Φ 2 x;  h : 2 ≤ ↑n  ⊢ 2 / 3 ≤ α - 2 + ↑n -/ linarith [p.1]
    --> n : ℕ  ⊢ D 0 n + D 1 n + D 2 n = 0 ∨ 2 / 3 ≤ (S1 α μ).g - 2 + ↑n
    · exact (lt_or_ge n 4).imp (fun h => c.z1 n (.inr h)) fun h => by rify at h; simp only [S1]; /-> hh : h✝ = both α μ (N + 2) (fun n => C 0 n + C 1 n + C 2 n) fun n => D 0 n + D 1 n + D 2 n;  hs : h✝ = fun x => Φ 0 x + Φ 1 x + Φ 2 x;  h : 4 ≤ ↑n  ⊢ 2 / 3 ≤ -α - 2 + ↑n -/ linarith [p.2.1]
  --> x : V;  hx : R2 x = 1;  s : ‖x.2‖ ≤ 1 / 10 ^ 131  ⊢ 3 / 4 ≤ ‖h x‖
  · have n : North x := ⟨hx, le_of_sq_le_sq (by unfold R2 at hx; nlinarith [norm_nonneg x.2]) (norm_nonneg _)⟩
    have sb (x) (hx : R2 x = 1) (n : ‖x.2‖ ≤ 1 / 10 ^ 131) : -(1 / 100000) ≤ sv x ∧ sv x ≤ 1 / 100000 := abs_le.1 (by
      --> hx✝ : R2 x✝ = 1;  s : ‖x✝.2‖ ≤ 1 / 10 ^ 131;  n✝ : North x✝;  n : ‖x.2‖ ≤ 1 / 10 ^ 131
      --> ⊢ |sv x| ≤ 1 / 100000
      rw [sv]; grw [dot_le, (le_one hx).1, n]; /-> ⊢ 1 * (1 / 10 ^ 131) ≤ 1 / 100000 -/ norm_num)
    have f {t} (ht : t ∈ Set.Icc 0 1) := n.far (sb x hx s).1 (sb _ n.rot.1 (by simpa [rot, om_norm] using s)).1 (.inl (sb x hx s).2) ht
    --> f : ∀ {t : ℝ}, t ∈ Set.Icc 0 1 → Far (path x t) ∧ Reg (path x t) ∧ Reg (rot (path x t))
    have A {t} (ht : t ∈ Set.Icc 0 1) := (sys c.r2 c.r3 (f ht).2.1).along c.okM (f ht).1 o0.L o0.g n ht
    --> A : ∀ {t : ℝ}, t ∈ Set.Icc 0 1 → DifferentiableAt ℝ (fun t i => both α μ (N + 2) (C (nx ↑i)) (D (nx ↑i)) (path x t)) t ∧ ‖deriv (fun t i => both α μ (N + 2) (C (nx ↑i)) (D (nx ↑i)) (path x t)) t‖ ≤ ‖x.2‖ * (461 * ‖fun i => both α μ (N + 2) (C (nx ↑i)) (D (nx ↑i)) (path x t)‖ + 24 * (4 * 10 ^ 29 * ε))
    have mv := norm_image_sub_le_of_norm_deriv_le_segment_01' (C := 1 / 50) (fun t ht => (A ht).1.hasDerivAt.hasDerivWithinAt) fun t ht => by
      --> t : ℝ;  ht : t ∈ Set.Ico 0 1
      --> ⊢ ‖deriv (fun t i => both α μ (N + 2) (C (nx ↑i)) (D (nx ↑i)) (path x t)) t‖ ≤ 1 / 50
      replace ht := Set.Ico_subset_Icc_self ht
      --> ht : t ∈ Set.Icc 0 1
      have : ‖fun i : Fin 6 => both α μ (N + 2) (C (nx i)) (D (nx i)) (path x t)‖ ≤ 10 ^ 29 * 10 ^ 97 + 10 ^ 29 * 10 ^ 97 :=
        (pi_norm_le_iff_of_nonempty _).2 fun i => by
          --> i : Fin 6
          --> ⊢ ‖both α μ (N + 2) (C (nx ↑i)) (D (nx ↑i)) (path x t)‖ ≤ 10 ^ 29 * 10 ^ 97 + 10 ^ 29 * 10 ^ 97
          have := c.size (nx i) (by unfold nx; /-> ⊢ 3 * (↑i / 3) + (↑i + 1) % 3 < 6 -/ omega)
          --> this : wn (N + 2) (C (nx ↑i)) ≤ 10 ^ 97 ∧ wn (N + 2) (D (nx ↑i)) ≤ 10 ^ 97
          exact norm_add_le_of_le (o0.norm_sum (f ht).2.1 this.1) ((RCLike.norm_conj _).le.trans (o1.norm_sum (f ht).2.1 this.2))
      grw [(A ht).2, this, s, e1]; /-> ⊢ 1 / 10 ^ 131 * (461 * (10 ^ 29 * 10 ^ 97 + 10 ^ 29 * 10 ^ 97) + 24 * (4 * 10 ^ 29 * 1)) ≤ 1 / 50 -/ norm_num
    --> mv : ‖(fun i => both α μ (N + 2) (C (nx ↑i)) (D (nx ↑i)) (path x 1)) - fun i => both α μ (N + 2) (C (nx ↑i)) (D (nx ↑i)) (path x 0)‖ ≤ 1 / 50
    obtain ⟨w, w1, hw⟩ := both_pole α μ (u0 n)
    --> w : ℂ;  w1 : ‖w‖ = 1
    --> hw : ∀ (N : ℕ) (C D : ℕ → ℝ), both α μ N C D (x.1, 0) = w * pole α μ N C D ∧ both α μ N C D (rot (x.1, 0)) = w * pole α μ N C D
    have m := (pi_norm_le_iff_of_nonempty _).1 mv
    --> m : ∀ (b : Fin 6), ‖((fun i => both α μ (N + 2) (C (nx ↑i)) (D (nx ↑i)) (path x 1)) - fun i => both α μ (N + 2) (C (nx ↑i)) (D (nx ↑i)) (path x 0)) b‖ ≤ 1 / 50
    simp only [Pi.sub_apply, p0, p1, hw] at m
    --> m : ∀ (b : Fin 6), ‖both α μ (N + 2) (C (nx ↑b)) (D (nx ↑b)) x - w * pole α μ (N + 2) (C (nx ↑b)) (D (nx ↑b))‖ ≤ 1 / 50
    have := norm_sub_le_of_le (le_refl ‖h x‖) (norm_add_le_of_le (norm_add_le_of_le (m 0) (m 1)) (m 2))
    --> this : ‖h x - (both α μ (N + 2) (C (nx ↑0)) (D (nx ↑0)) x - w * pole α μ (N + 2) (C (nx ↑0)) (D (nx ↑0)) + (both α μ (N + 2) (C (nx ↑1)) (D (nx ↑1)) x - w * pole α μ (N + 2) (C (nx ↑1)) (D (nx ↑1))) + (both α μ (N + 2) (C (nx ↑2)) (D (nx ↑2)) x - w * pole α μ (N + 2) (C (nx ↑2)) (D (nx ↑2))))‖ ≤ ‖h x‖ + (1 / 50 + 1 / 50 + 1 / 50)
    have b := c.big; rw [← one_mul ‖_‖, ← w1, ← norm_mul] at b
    --> b : 0.9 ≤ ‖w * (pole α μ (N + 2) (C 0) (D 0) + pole α μ (N + 2) (C 1) (D 1) + pole α μ (N + 2) (C 2) (D 2))‖
    linarith [b.trans (le_of_eq_of_le (by congr 1; simp [hs, Φ, nx]; ring) this)]

end Anyon
end

/-! ## A certificate and a gap enclose the ground-state energy -/
namespace Anyon
theorem Cert.claim {μ ε Λ lo hi : ℝ} {N ξ M C D} (c : Cert statistics μ ε N ξ M C D) (p : Par statistics μ) (gap : Gap statistics Λ)
    (h : 0 < ε ∧ μ * (μ + 2) + 2 * (10 ^ 255 * 10 ^ 255 * ε) ≤ Λ ∧ Λ ≤ 10 ∧ 3 ≤ lo ∧ lo + 10 ^ 255 * 10 ^ 255 * ε ≤ 3 + μ ∧
      3 + μ + 10 ^ 255 * 10 ^ 255 * ε ≤ hi ∧ hi ≤ 7) : Claim lo ∧ ¬Claim hi := by
  obtain ⟨e0, h1, h2, h3, h4, h5, h6⟩ := h
  --> e0 : 0 < ε;  h1 : μ * (μ + 2) + 2 * (10 ^ 255 * 10 ^ 255 * ε) ≤ Λ;  h2 : Λ ≤ 10;  h3 : 3 ≤ lo
  --> h4 : lo + 10 ^ 255 * 10 ^ 255 * ε ≤ 3 + μ;  h5 : 3 + μ + 10 ^ 255 * 10 ^ 255 * ε ≤ hi;  h6 : hi ≤ 7
  have m := p.2.2.1
  --> m : 2 ≤ μ
  obtain ⟨f, H⟩ := c.local p e0.le (by linarith)
  --> f : V → ℂ;  H : Local statistics (μ * (μ + 2)) (10 ^ 236 * ε) (1 / 10 ^ 131) f
  have T := H.trial (by positivity) (by linarith) (by norm_num)
  --> T : Trial statistics (μ * (μ + 2)) (10 ^ 9 * (10 ^ 236 * ε)) (1 / 10 ^ 131) (gl f) fun k => gl (Dk statistics k f)
  rw [show 10 ^ 9 * (10 ^ 236 * ε) = 10 ^ 255 * 10 ^ 252 * ε * (1 / 10 ^ 131) ^ 2 by ring] at T
  --> T : Trial statistics (μ * (μ + 2)) (10 ^ 255 * 10 ^ 252 * ε * (1 / 10 ^ 131) ^ 2) (1 / 10 ^ 131) (gl f) fun k => gl (Dk statistics k f)
  exact enclose T gap (by positivity) (by positivity) (by norm_num) (by linarith) h2 m h3 (by linarith) (by linarith) h6
end Anyon

/-! ## The cubic conserved charge gives the closed system (the identities were found by computer algebra) -/
noncomputable section
namespace Anyon
open Complex ComplexConjugate
open Finset (range)

abbrev Sn := ℤ → ℝ
def Ab (x B : ℝ) : Prop := |x| ≤ B
def Bd (d : ℕ) (B : ℝ) (v : Sn) : Prop := ∀ n : ℤ, n.natAbs + d ≤ 800100 → |v n| ≤ B
/-- The generators of the rotations of shape space, with the Casimir `J`. -/
structure Rep (J : ℝ) where
  (X P M : Sn →ₗ[ℝ] Sn)
  px : ∀ v, P (X v) = X (P v) - P v
  mx : ∀ v, M (X v) = X (M v) + M v
  mp : ∀ v, M (P v) = X (X v) + X v - J • v
  pm : ∀ v, P (M v) = X (X v) - X v - J • v
  bX : ∀ {d B v}, Bd d B v → Bd (d + 1) (10 ^ 6 * B) (X v)
  bP : ∀ {d B v}, Bd d B v → Bd (d + 1) (10 ^ 6 * B) (P v)
  bM : ∀ {d B v}, Bd d B v → Bd (d + 1) (10 ^ 6 * B) (M v)
section
variable {x y B C : ℝ} {d e : ℕ} {v w : Sn}
lemma Ab.add (h : Ab x B) (k : Ab y C) : Ab (x + y) (B + C) := norm_add_le_of_le (E := ℝ) h k
lemma Ab.sub (h : Ab x B) (k : Ab y C) : Ab (x - y) (B + C) := norm_sub_le_of_le (E := ℝ) h k
lemma Ab.mul (h : Ab x B) (k : Ab y C) : Ab (x * y) (B * C) := norm_mul_le_of_le (α := ℝ) h k
lemma Ab.neg (h : Ab x B) : Ab (-x) B := (abs_neg x).trans_le h
lemma Ab.pow (h : Ab x B) : Ab (x ^ d) (B ^ d) := (abs_pow x d).trans_le (pow_le_pow_left₀ (abs_nonneg _) h d)
lemma Ab.div (h : Ab x B) : Ab (x / y) (B / |y|) := (abs_div x y).trans_le (div_le_div_of_nonneg_right h (abs_nonneg _))
lemma Ab.self : Ab x |x| := le_refl |x|
lemma Ab.s3 : Ab √3 2 := abs_le.2 (by constructor <;> nlinarith [Anyon.s3])
lemma Ab.le (h : Ab x B) (k : B ≤ C) : |x| ≤ C := le_trans h k
lemma Bd.add (h : Bd d B v) (k : Bd e C w) : Bd (max d e) (B + C) (v + w) := fun n _ => Ab.add (h n (by omega)) (k n (by omega))
lemma Bd.sub (h : Bd d B v) (k : Bd e C w) : Bd (max d e) (B + C) (v - w) := fun n _ => Ab.sub (h n (by omega)) (k n (by omega))
lemma Bd.smul (k : Ab x C) (h : Bd d B v) : Bd d (C * B) (x • v) := fun n a => k.mul (h n a)
lemma Bd.le (h : Bd d B v) (a : d ≤ e) (k : B ≤ C) : Bd e C v := fun n _ => (h n (by omega)).trans k
end
macro "crude" : tactic => `(tactic| repeat with_reducible first
  | assumption | apply Bd.add | apply Bd.sub | apply Bd.smul | apply Rep.bX | apply Rep.bP | apply Rep.bM
  | apply Ab.add | apply Ab.sub | apply Ab.mul | apply Ab.neg | apply Ab.pow | apply Ab.div | apply Ab.s3 | apply Ab.self)

namespace Rep
variable {J : ℝ} (R : Rep J) (a ν b : ℝ) (c : Sn)
/-- The conserved charge, less its eigenvalue. -/
def K : Sn := (-b : ℝ) • c + (-(3 * J - 1) / 2 : ℝ) • R.X c + (3 * a / 2 : ℝ) • R.X (R.X c) + (3 * (a + 1) / 4 : ℝ) • R.P (R.P c) + (3 * (a - 1) / 4 : ℝ) • R.M (R.M c) + (-3 / 4 : ℝ) • R.X (R.P (R.P c)) + (-3 / 4 : ℝ) • R.X (R.M (R.M c)) + (5 / 2 : ℝ) • R.X (R.X (R.X c))
def u0 (a ν : ℝ) (c : Sn) : Sn := (3 * (-J + 3 * a ^ 2 + 5 * a + 2) : ℝ) • c + (6 * (2 * a + 1) : ℝ) • R.X c + (6 : ℝ) • R.X (R.X c) + (-2 : ℝ) • R.P (R.P c)
def v0 (a ν : ℝ) (c : Sn) : Sn := (2 * (-5 * J + 18 * a ^ 2 + 3 * a * ν + 12 * a + 2 * ν + 12) : ℝ) • R.P c + (-6 * a * ν : ℝ) • R.M c + (2 * (15 * a - ν - 11) : ℝ) • R.X (R.P c) + (6 * (a + ν) : ℝ) • R.X (R.M c) + (20 : ℝ) • R.X (R.X (R.P c)) + (-6 : ℝ) • R.X (R.X (R.M c)) + (-6 : ℝ) • R.P (R.P (R.P c))
def e1 (a ν : ℝ) (c : Sn) : Sn := (3 * (a + 1) * (3 * a + 2) : ℝ) • c + (-3 * (2 * a + 1) : ℝ) • R.X c + (-3 : ℝ) • R.X (R.X c) + (1 : ℝ) • R.P (R.P c)
def e2 (a ν : ℝ) (c : Sn) : Sn := (3 * a + 2 : ℝ) • R.P c + (-3 * a : ℝ) • R.M c + (-1 : ℝ) • R.X (R.P c) + (3 : ℝ) • R.X (R.M c)
def f1 (a ν : ℝ) (c : Sn) : Sn := (-4 * J + 9 * a ^ 2 - 3 * a * ν + 15 * a - 2 * ν + 6 : ℝ) • R.P c + (3 * a * (9 * a + ν + 9) : ℝ) • R.M c + (-15 * a + ν - 7 : ℝ) • R.X (R.P c) + (-3 * (a + ν + 9) : ℝ) • R.X (R.M c) + (8 : ℝ) • R.X (R.X (R.P c)) + (-24 : ℝ) • R.X (R.X (R.M c))
def f2 (a ν : ℝ) (c : Sn) : Sn := (-J * (3 * a - ν - 1) : ℝ) • c + (-18 * a ^ 2 - 6 * a * ν - 21 * a - 3 * ν - 7 : ℝ) • R.X c + (3 * (3 * a - ν - 1) : ℝ) • R.X (R.X c) + (3 * a + ν + 3 : ℝ) • R.P (R.P c) + (-6 * (a - 1) : ℝ) • R.M (R.M c) + (-2 : ℝ) • R.X (R.P (R.P c)) + (6 : ℝ) • R.X (R.M (R.M c)) + (4 : ℝ) • R.X (R.X (R.X c))
def six : ℕ → Sn
  | 0 => R.u0 a ν c | 1 => R.e1 a ν c + √3 • R.e2 a ν c | 2 => R.e1 a ν c - √3 • R.e2 a ν c
  | 3 => R.v0 a ν c | 4 => R.f1 a ν c + √3 • R.f2 a ν c | _ => R.f1 a ν c - √3 • R.f2 a ν c
end Rep
def bOf (a J ν : ℝ) : ℝ := (-15 * J * a - 11 * J + 27 * a ^ 3 + 72 * a ^ 2 + 63 * a + 18 - ν * (9 * a ^ 2 + 15 * a + 6 - J)) / 8
def xi6 (i : ℕ) : ℝ × ℝ := turn^[i % 3] (if i / 3 = 0 then (1, 0) else (0, 1))
def row (a p q r : ℝ) : ℕ → ℕ → ℝ × ℝ
  | 0, 0 => (a + 1, 0) | 0, 1 => (-p, √3 * p) | 0, 2 => (-p, -(√3 * p)) | 0, 3 => (0, -(1 / 3)) | 0, 4 => (√3 / 24, 1 / 24) | 0, _ => (-(√3 / 24), 1 / 24)
  | _, 0 => (r, 0) | _, 1 => (-q, √3 * q) | _, 2 => (-q, -(√3 * q)) | _, 3 => (0, -(a + 2)) | _, 4 => (√3 * p, p) | _, _ => (-(√3 * p), p)
def M6 (a p q r : ℝ) (i k : ℕ) : ℝ × ℝ := turn^[i % 3] (row a p q r (i / 3) (3 * (k / 3) + (k + 2 * i) % 3))
def MM (a J ν : ℝ) := M6 a ((a + ν + 1) / 8) ((8 * J + 9 * a ^ 2 + 18 * a * ν + 18 * a + ν ^ 2 + 26 * ν + 9) / 24)
  ((-10 * J + 9 * a ^ 2 + 27 * a + ν ^ 2 - ν + 18) / 3)
def Box (a J ν : ℝ) : Prop := 1 / 20000 ≤ a ∧ a ≤ 0.15 ∧ 2 ≤ J ∧ J ≤ 2.31 ∧ -1.1 ≤ ν ∧ ν ≤ -0.9

variable {a J ν η : ℝ} {c : Sn}
lemma Box.ab (h : Box a J ν) : Ab a 1 ∧ Ab J 3 ∧ Ab ν 2 := by
  obtain ⟨_, _, _, _, _, _⟩ := h; /-> left✝⁴ : 1 / 20000 ≤ a;  left✝³ : a ≤ 0.15;  left✝² : 2 ≤ J;  left✝¹ : J ≤ 2.31;  left✝ : -1.1 ≤ ν;  right✝ : ν ≤ -0.9 -/ refine ⟨?_, ?_, ?_⟩ <;> exact abs_le.2 ⟨by linarith, by linarith⟩
lemma turn3 (v : ℝ × ℝ) : turn (turn (turn v)) = v := by have := s3; /-> this : √3 * √3 = 3 -/ ext <;> simp only [turn] <;> grind
lemma xi6_nx {i : ℕ} (hi : i < 6) : turn (xi6 i) = xi6 (nx i) := by interval_cases i <;> simp [xi6, nx, turn3]
lemma MM_nx {i k : ℕ} (hi : i < 6) (hk : k < 6) : turn (MM a J ν i k) = MM a J ν (nx i) (nx k) := by
  interval_cases i <;> interval_cases k <;> simp [MM, M6, nx, turn3]
lemma Box.okM (h : Box a J ν) : OkM xi6 (MM a J ν) := by
  have q : 1.72 ≤ √3 := Real.le_sqrt_of_sq_le (by norm_num)
  have q' : √3 ≤ 2 := (le_abs_self _).trans Ab.s3
  have t2 (v : ℝ × ℝ) : turn (turn v) = (-v.1 / 2 + √3 / 2 * v.2, -(√3 / 2 * v.1) - v.2 / 2) := by
    have := s3; ext <;> simp only [turn] <;> grind
  have tn (i : ℕ) (v : ℝ × ℝ) {B C} (h : Ab v.1 B) (k : Ab v.2 C) : |(turn (turn^[i % 3] v)).1| + |(turn (turn^[i % 3] v)).2| ≤ 3 / 2 * (B + C) := by
    have h0 := (abs_nonneg _).trans h; have k0 := (abs_nonneg _).trans k
    --> h0 : 0 ≤ B;  k0 : 0 ≤ C
    have : i % 3 < 3 := by omega
    interval_cases i % 3 <;> simp only [Function.iterate_succ, Function.iterate_zero, Function.comp, id, turn3] <;> (try rw [t2]) <;> (try simp only [turn]) <;>
      (apply le_trans; apply add_le_add <;> (apply Ab.le; crude; rfl); norm_num; linarith)
  have ok (i) (hi : i < 6) : Okv (xi6 i) := by
    have e : |√3 / 2| = √3 / 2 := abs_of_nonneg (by positivity)
    interval_cases i <;> simp [xi6, t2] <;> norm_num [turn, Okv, e, le_abs] <;> (refine ⟨?_, by linarith⟩; first | (left; linarith) | (right; linarith))
  refine fun i hi => ⟨ok i hi, xi6_nx hi ▸ ok _ (by unfold nx; omega), (tn i _ .self .self).trans (by split_ifs <;> norm_num), ?_⟩
  --> i : ℕ;  hi : i < 6  ⊢ ∑ k ∈ range 6, (|(turn (MM a J ν i k)).1| + |(turn (MM a J ν i k)).2|) ≤ 9
  have key {p q r : ℝ} (ha : Ab a 0.15) (hp : Ab p 0.04) (hq : Ab q 0.3) (hr : Ab r 1.6) :
      ∑ k ∈ range 6, (|(turn (M6 a p q r i k)).1| + |(turn (M6 a p q r i k)).2|) ≤ 9 := by
    refine (Finset.sum_le_sum fun k _ => tn i _ .self .self).trans ?_
    --> ⊢ ∑ i_1 ∈ range 6, 3 / 2 * (|(row a p q r (i / 3) (3 * (i_1 / 3) + (i_1 + 2 * i) % 3)).1| + |(row a p q r (i / 3) (3 * (i_1 / 3) + (i_1 + 2 * i) % 3)).2|) ≤ 9
    have a1 := Ab.s3.mul hp; have a2 := Ab.s3.mul hq; have a3 := Ab.s3.div (y := 24)
    --> a1 : Ab (√3 * p) (2 * 4e-2);  a2 : Ab (√3 * q) (2 * 0.3);  a3 : Ab (√3 / 24) (2 / |24|)
    have a4 := ha.add (.self (x := 1)); have a5 := ha.add (.self (x := 2))
    --> a4 : Ab (a + 1) (0.15 + |1|);  a5 : Ab (a + 2) (0.15 + |2|)
    unfold Ab at *
    --> tn : ∀ (i : ℕ) (v : ℝ × ℝ) {B C : ℝ}, |v.1| ≤ B → |v.2| ≤ C → …;  ha : |a| ≤ 0.15;  hp : |p| ≤ 4e-2
    --> hq : |q| ≤ 0.3;  hr : |r| ≤ 1.6;  a1 : |√3 * p| ≤ 2 * 4e-2;  a2 : |√3 * q| ≤ 2 * 0.3
    --> a3 : |√3 / 24| ≤ 2 / |24|;  a4 : |a + 1| ≤ 0.15 + |1|;  a5 : |a + 2| ≤ 0.15 + |2|
    rw [abs_of_pos (a := (24 : ℝ)) (by norm_num)] at a3; rw [abs_one] at a4; rw [abs_two] at a5
    --> a3 : |√3 / 24| ≤ 2 / 24;  a4 : |a + 1| ≤ 0.15 + 1;  a5 : |a + 2| ≤ 0.15 + 2
    have a6 : |(1 / 3 : ℝ)| = 1 / 3 := by norm_num
    interval_cases i <;> simp only [Finset.sum_range_succ, Finset.sum_range_zero, Nat.reduceDiv, Nat.reduceMul, Nat.reduceAdd, Nat.reduceMod, row, abs_neg, abs_zero] <;> linarith
  obtain ⟨_, _, _, _, _, _⟩ := h
  --> left✝⁴ : 1 / 20000 ≤ a;  left✝³ : a ≤ 0.15;  left✝² : 2 ≤ J;  left✝¹ : J ≤ 2.31;  left✝ : -1.1 ≤ ν
  --> right✝ : ν ≤ -0.9
  apply key <;> exact abs_le.2 ⟨by nlinarith, by nlinarith⟩

lemma Rep.size (R : Rep J) (h : Box a J ν) (hc : Bd 0 (10 ^ 30) c) {i : ℕ} (hi : i < 6) : Bd 9 (10 ^ 52) (R.six a ν c i) := by
  obtain ⟨_, _, _⟩ := h.ab
  --> left✝¹ : Ab a 1;  left✝ : Ab J 3;  right✝ : Ab ν 2
  interval_cases i <;> simp only [six, u0, e1, e2, v0, f1, f2] <;> (apply Bd.le; crude; decide; norm_num)

set_option maxHeartbeats 4000000 in
lemma Rep.closed_of (R : Rep J) (h : Box a J ν) (G : Sn → Prop) (key : ∀ (w x y z : ℝ) {v : Sn},
      v = w • R.K a (bOf a J ν) c + x • R.X (R.K a (bOf a J ν) c) + y • R.P (R.K a (bOf a J ν) c) + z • R.M (R.K a (bOf a J ν) c) →
      Ab w 1000 → Ab x 1000 → Ab y 1000 → Ab z 1000 → G v) {i : ℕ} (hi : i < 6) :
    G ((xi6 i).1 • R.X (R.six a ν c i) + (xi6 i).2 • R.M (R.six a ν c i) - ∑ k ∈ range 6, (MM a J ν i k).1 • R.six a ν c k) ∧
    G ((xi6 i).1 • R.P (R.six a ν c i) + (xi6 i).2 • R.X (R.six a ν c i) + ∑ k ∈ range 6, (MM a J ν i k).2 • R.six a ν c k) := by
  obtain ⟨_, _, _⟩ := h.ab
  --> left✝¹ : Ab a 1;  left✝ : Ab J 3;  right✝ : Ab ν 2
  have q2 : √3 ^ 2 = 3 := by simp
  have q3 : √3 ^ 3 = 3 * √3 := by rw [pow_succ, q2]
  have q4 : √3 ^ 4 = 9 := by linear_combination (√3 ^ 2 + 3) * q2
  interval_cases i <;> [refine ⟨key (2) (0) (0) (0) ?_ ?_ ?_ ?_ ?_, key (0) (0) (0) (0) ?_ ?_ ?_ ?_ ?_⟩;
    refine ⟨key (-1) (0) (0) (0) ?_ ?_ ?_ ?_ ?_, key (-√3) (0) (0) (0) ?_ ?_ ?_ ?_ ?_⟩;
    refine ⟨key (-1) (0) (0) (0) ?_ ?_ ?_ ?_ ?_, key (√3) (0) (0) (0) ?_ ?_ ?_ ?_ ?_⟩;
    refine ⟨key (2 * (3 * a - ν + 7)) (8) (0) (0) ?_ ?_ ?_ ?_ ?_, key (0) (0) (8) (0) ?_ ?_ ?_ ?_ ?_⟩;
    refine ⟨key (-3 * a + ν - 7) (-4) (0) (4 * √3) ?_ ?_ ?_ ?_ ?_, key (-√3 * (3 * a - ν + 7)) (4 * √3) (-4) (0) ?_ ?_ ?_ ?_ ?_⟩;
    refine ⟨key (-3 * a + ν - 7) (-4) (0) (-4 * √3) ?_ ?_ ?_ ?_ ?_, key (√3 * (3 * a - ν + 7)) (-4 * √3) (-4) (0) ?_ ?_ ?_ ?_ ?_⟩]
  any_goals (show Ab _ _; apply Ab.le; crude; norm_num)
  --> hi : 0 < 6
  --> ⊢ (xi6 0).1 • R.X (R.six a ν c 0) + (xi6 0).2 • R.M (R.six a ν c 0) - ∑ k ∈ range 6, (MM a J ν 0 k).1 • R.six a ν c k = 2 • R.K a (bOf a J ν) c + 0 • R.X (R.K a (bOf a J ν) c) + 0 • R.P (R.K a (bOf a J ν) c) + 0 • R.M (R.K a (bOf a J ν) c)
  all_goals
    simp only [Finset.sum_range_succ, Finset.sum_range_zero, MM, M6, xi6, Nat.reduceDiv, Nat.reduceMul, Nat.reduceAdd, Nat.reduceMod, row, six,
      Function.iterate_succ, Function.iterate_zero, Function.comp, id, turn, one_ne_zero, if_true, if_false]
    simp only [u0, e1, e2, v0, f1, f2, K, bOf, map_add, map_sub, map_smul, px, mx, mp, pm]
    match_scalars <;> first | ring1 | (ring_nf; simp only [q2, q3, q4] <;> ring1)

lemma Rep.closed (R : Rep J) (h : Box a J ν) (e0 : 0 ≤ η) (hc : Bd 0 η (R.K a (bOf a J ν) c)) {i : ℕ} (hi : i < 6) :
    Bd 9 (10 ^ 10 * η) ((xi6 i).1 • R.X (R.six a ν c i) + (xi6 i).2 • R.M (R.six a ν c i) - ∑ k ∈ range 6, (MM a J ν i k).1 • R.six a ν c k) ∧
    Bd 9 (10 ^ 10 * η) ((xi6 i).1 • R.P (R.six a ν c i) + (xi6 i).2 • R.X (R.six a ν c i) + ∑ k ∈ range 6, (MM a J ν i k).2 • R.six a ν c k) :=
  R.closed_of h _ (fun w x y z v e _ _ _ _ => by rw [e]; apply Bd.le; crude; decide; linarith) hi

def m2 (a J : ℝ) : ℝ := J / 2 - 9 * a ^ 2 / 2
def m3 (a J b : ℝ) : ℝ := -3 * J * a / 8 + 27 * a ^ 3 / 4 + b / 4
def m4 (a J b : ℝ) : ℝ := 3 * J ^ 2 / 8 - 27 * J * a ^ 2 / 4 - J / 4 + 243 * a ^ 4 / 8 + 45 * a ^ 2 / 8
/-- Six numbers that vanish, summed over the two families, for a solution with threefold symmetry. -/
def Rep.test (R : Rep J) (a b : ℝ) (f : Sn →ₗ[ℝ] ℂ) (c : Sn) : Fin 6 → ℂ :=
  ![f (R.X c), f (R.X (R.X c)) - m2 a J * f c, f (R.X (R.X (R.X c))) - m3 a J b * f c, f (R.X (R.X (R.X (R.X c)))) - m4 a J b * f c,
    f (R.K a b c), f (R.X (R.K a b c))]
def Rep.Eval (R : Rep J) (a : ℝ) (f : Sn →ₗ[ℝ] ℂ) (c : Sn) : Prop :=
  ∀ v ∈ [c, R.P c, R.M c, R.P (R.P c)], ∀ e : ℕ, f (R.M (R.X^[e] v)) + f (R.P (R.X^[e] v)) = -6 * a * I * f (R.X^[e] v)

set_option maxHeartbeats 4000000 in
lemma Rep.agree {R R' : Rep J} {f f' c'} (h : Box a J ν) (E : R.Eval a f c) (E' : R'.Eval a f' c')
    (z : ∀ j, ‖R.test a (bOf a J ν) f c j + R'.test a (bOf a J ν) f' c' j‖ ≤ η) {i : ℕ} (hi : i < 6) :
    ‖f (R.six a ν c (nx i)) + f' (R'.six a ν c' (nx i)) - (f (R.six a ν c i) + f' (R'.six a ν c' i))‖ ≤ 10 ^ 14 * η := by
  obtain ⟨_, _, _⟩ := h.ab
  --> left✝¹ : Ab a 1;  left✝ : Ab J 3;  right✝ : Ab ν 2
  have e0 := (norm_nonneg _).trans (z 0)
  --> e0 : 0 ≤ η
  have key (D : Rep J → Sn → Sn) (u : ℂ) (hu : ‖u‖ = 1) (w : Fin 6 → ℝ) (hw : ∀ j, |w j| ≤ 10 ^ 7)
      (e : ∀ (R : Rep J) f c, R.Eval a f c → u * a * f (D R c) = ∑ j, w j * R.test a (bOf a J ν) f c j) : ‖f (D R c) + f' (D R' c')‖ ≤ 10 ^ 13 * η := by
    have := norm_sum_le_of_le Finset.univ fun j _ => norm_mul_le_of_le ((norm_real (w j)).trans_le (hw j)) (z j)
    --> this : ‖∑ b, ↑(w b) * (R.test a (bOf a J ν) f c b + R'.test a (bOf a J ν) f' c' b)‖ ≤ ∑ b, 10 ^ 7 * η
    simp only [mul_add, Finset.sum_add_distrib] at this
    --> this : ‖∑ x, ↑(w x) * R.test a (bOf a J ν) f c x + ∑ x, ↑(w x) * R'.test a (bOf a J ν) f' c' x‖ ≤ ∑ b, 10 ^ 7 * η
    rw [← e _ _ _ E, ← e _ _ _ E', ← mul_add] at this; simp [hu] at this
    --> this : |a| * ‖f (D R c) + f' (D R' c')‖ ≤ 6 * (10 ^ 7 * η)
    nlinarith [h.1, le_abs_self a, norm_nonneg (f (D R c) + f' (D R' c'))]
  have d0 := key (fun R c => R.u0 a ν c - R.e1 a ν c) 1 (by simp) ![-2 * a * (-3 * J + 27 * a ^ 2 - 9 * a - 4), 12 * a, -8 * a, 0, 2 * a, 0]
    (by simp only [Fin.forall_fin_succ, Matrix.cons_val_zero, Matrix.cons_val_succ, IsEmpty.forall_iff, and_true]; and_intros <;> (apply Ab.le; crude; norm_num)) fun R f c E => by
    --> E✝ : R✝.Eval a f✝ c✝
    --> z : ∀ (j : Fin 6), ‖R✝.test a (bOf a J ν) f✝ c✝ j + R'.test a (bOf a J ν) f' c' j‖ ≤ η
    --> key : ∀ (D : Rep J → Sn → Sn) (u : ℂ), ‖u‖ = 1 → ∀ (w : Fin 6 → ℝ), (∀ (j : Fin 6), |w j| ≤ 10 ^ 7) → … → ‖f✝ (D R✝ c✝) + f' (D R' c')‖ ≤ 10 ^ 13 * η
    --> ⊢ 1 * ↑a * f (R.u0 a ν c - R.e1 a ν c) = ∑ j, ↑(![-2 * a * (-3 * J + 27 * a ^ 2 - 9 * a - 4), 12 * a, -8 * a, 0, 2 * a, 0] j) * R.test a (bOf a J ν) f c j
    linear_combination (norm := skip) (9 * I * a ^ 2 * (a + 1) : ℂ) * E (c) (by simp) 0 +
      (-9 * I * a ^ 2 : ℂ) * E (c) (by simp) 1 +
      (-3 * a * (a + 2) / 2 : ℂ) * E (R.P c) (by simp) 0 +
      (3 * a / 2 : ℂ) * E (R.P c) (by simp) 1 +
      (-3 * a ^ 2 / 2 : ℂ) * E (R.M c) (by simp) 0 +
      (3 * a / 2 : ℂ) * E (R.M c) (by simp) 1
    simp [Fin.sum_univ_six, test, m2, m3, m4, u0, e1, e2, v0, f1, f2, K, bOf, px, mx, mp, pm]
    first | ring1 | (ring_nf; simp only [I_sq, I_pow_three, I_pow_four]; ring1)
  --> d0 : ‖f (R.u0 a ν c - R.e1 a ν c) + f' (R'.u0 a ν c' - R'.e1 a ν c')‖ ≤ 10 ^ 13 * η
  have d1 := key (fun R c => R.e2 a ν c) I (by simp) ![-(-87 * J * a + J * ν - 83 * J + 783 * a ^ 3 - 9 * a ^ 2 * ν + 396 * a ^ 2 - 15 * a * ν + 127 * a - 6 * ν + 66) / 54, 4 * (-3 * J + 27 * a ^ 2 + 8) / 27, -8 * (5 * a + 6) / 27, 16 / 27, 2 * (5 * a + 6) / 27, -4 / 27]
    (by simp only [Fin.forall_fin_succ, Matrix.cons_val_zero, Matrix.cons_val_succ, IsEmpty.forall_iff, and_true]; and_intros <;> (apply Ab.le; crude; norm_num)) fun R f c E => by
    --> E✝ : R✝.Eval a f✝ c✝
    --> z : ∀ (j : Fin 6), ‖R✝.test a (bOf a J ν) f✝ c✝ j + R'.test a (bOf a J ν) f' c' j‖ ≤ η
    --> key : ∀ (D : Rep J → Sn → Sn) (u : ℂ), ‖u‖ = 1 → ∀ (w : Fin 6 → ℝ), (∀ (j : Fin 6), |w j| ≤ 10 ^ 7) → … → ‖f✝ (D R✝ c✝) + f' (D R' c')‖ ≤ 10 ^ 13 * η
    --> d0 : ‖f✝ (R✝.u0 a ν c✝ - R✝.e1 a ν c✝) + f' (R'.u0 a ν c' - R'.e1 a ν c')‖ ≤ 10 ^ 13 * η
    --> ⊢ I * ↑a * f (R.e2 a ν c) = ∑ j, ↑(![-(-87 * J * a + J * ν - 83 * J + 783 * a ^ 3 - 9 * a ^ 2 * ν + 396 * a ^ 2 - 15 * a * ν + 127 * a - 6 * ν + 66) / 54, 4 * (-3 * J + 27 * a ^ 2 + 8) / 27, -8 * (5 * a + 6) / 27, 16 / 27, 2 * (5 * a + 6) / 27, -4 / 27] j) * R.test a (bOf a J ν) f c j
    linear_combination (norm := skip) (I * a * (a + 1) * (5 * a + 1) / 3 : ℂ) * E (c) (by simp) 0 +
      (-I * a * (7 * a + 3) / 3 : ℂ) * E (c) (by simp) 1 +
      (2 * I * a / 3 : ℂ) * E (c) (by simp) 2 +
      (-a * (5 * a + 4) / 18 : ℂ) * E (R.P c) (by simp) 0 +
      ((7 * a + 4) / 18 : ℂ) * E (R.P c) (by simp) 1 +
      (-1 / 9 : ℂ) * E (R.P c) (by simp) 2 +
      (-a * (5 * a + 8) / 18 : ℂ) * E (R.M c) (by simp) 0 +
      ((7 * a + 8) / 18 : ℂ) * E (R.M c) (by simp) 1 +
      (-1 / 9 : ℂ) * E (R.M c) (by simp) 2
    simp [Fin.sum_univ_six, test, m2, m3, m4, u0, e1, e2, v0, f1, f2, K, bOf, px, mx, mp, pm]
    first | ring1 | (ring_nf; simp only [I_sq, I_pow_three, I_pow_four]; ring1)
  --> d1 : ‖f (R.e2 a ν c) + f' (R'.e2 a ν c')‖ ≤ 10 ^ 13 * η
  have d2 := key (fun R c => R.v0 a ν c - R.f1 a ν c) I (by simp) ![-(72 * J ^ 2 - 2331 * J * a ^ 2 - 90 * J * a * ν - 570 * J * a + J * ν ^ 2 - 86 * J * ν - 231 * J + 15147 * a ^ 4 + 810 * a ^ 3 * ν + 2295 * a ^ 3 - 9 * a ^ 2 * ν ^ 2 + 468 * a ^ 2 * ν + 1023 * a ^ 2 - 15 * a * ν ^ 2 + 190 * a * ν + 141 * a - 6 * ν ^ 2 + 84 * ν + 90) / 18, -4 * (-9 * J * a + 3 * J * ν - 9 * J + 81 * a ^ 3 - 27 * a ^ 2 * ν - 243 * a ^ 2 + 24 * a - 8 * ν + 24) / 9, -8 * (-6 * J + 147 * a ^ 2 + 5 * a * ν + 57 * a + 6 * ν + 18) / 9, -16 * (3 * a - ν + 3) / 9, 2 * (-6 * J + 147 * a ^ 2 + 5 * a * ν + 57 * a + 6 * ν + 18) / 9, 4 * (3 * a - ν + 3) / 9]
    (by simp only [Fin.forall_fin_succ, Matrix.cons_val_zero, Matrix.cons_val_succ, IsEmpty.forall_iff, and_true]; and_intros <;> (apply Ab.le; crude; norm_num)) fun R f c E => by
    --> E✝ : R✝.Eval a f✝ c✝
    --> z : ∀ (j : Fin 6), ‖R✝.test a (bOf a J ν) f✝ c✝ j + R'.test a (bOf a J ν) f' c' j‖ ≤ η
    --> key : ∀ (D : Rep J → Sn → Sn) (u : ℂ), ‖u‖ = 1 → ∀ (w : Fin 6 → ℝ), (∀ (j : Fin 6), |w j| ≤ 10 ^ 7) → … → ‖f✝ (D R✝ c✝) + f' (D R' c')‖ ≤ 10 ^ 13 * η
    --> d0 : ‖f✝ (R✝.u0 a ν c✝ - R✝.e1 a ν c✝) + f' (R'.u0 a ν c' - R'.e1 a ν c')‖ ≤ 10 ^ 13 * η
    --> d1 : ‖f✝ (R✝.e2 a ν c✝) + f' (R'.e2 a ν c')‖ ≤ 10 ^ 13 * η  ⊢ (long)
    linear_combination (norm := skip) (I * a * (a + 1) * (-6 * J + 147 * a ^ 2 + 5 * a * ν + 18 * a + ν - 3) : ℂ) * E (c) (by simp) 0 +
      (-I * a * (-6 * J + 141 * a ^ 2 + 7 * a * ν + 24 * a + 3 * ν + 9) : ℂ) * E (c) (by simp) 1 +
      (-2 * I * a * (3 * a - ν - 6) : ℂ) * E (c) (by simp) 2 +
      (-a * (-6 * J + 147 * a ^ 2 + 5 * a * ν + 279 * a + 4 * ν + 24) / 6 : ℂ) * E (R.P c) (by simp) 0 +
      ((-6 * J + 141 * a ^ 2 + 7 * a * ν + 57 * a + 4 * ν + 24) / 6 : ℂ) * E (R.P c) (by simp) 1 +
      ((3 * a - ν + 3) / 3 : ℂ) * E (R.P c) (by simp) 2 +
      (-a * (-6 * J + 147 * a ^ 2 + 5 * a * ν + 51 * a + 8 * ν + 12) / 6 : ℂ) * E (R.M c) (by simp) 0 +
      ((-6 * J + 141 * a ^ 2 + 7 * a * ν + 45 * a + 8 * ν + 12) / 6 : ℂ) * E (R.M c) (by simp) 1 +
      ((3 * a - ν + 3) / 3 : ℂ) * E (R.M c) (by simp) 2 +
      (-6 * I * a : ℂ) * E (R.P (R.P c)) (by simp) 0
    simp [Fin.sum_univ_six, test, m2, m3, m4, u0, e1, e2, v0, f1, f2, K, bOf, px, mx, mp, pm]
    first | ring1 | (ring_nf; simp only [I_sq, I_pow_three, I_pow_four]; ring1)
  --> d2 : ‖f (R.v0 a ν c - R.f1 a ν c) + f' (R'.v0 a ν c' - R'.f1 a ν c')‖ ≤ 10 ^ 13 * η
  have d3 := key (fun R c => R.f2 a ν c) 1 (by simp) ![4 * a * (-30 * J * a - 4 * J * ν - 19 * J + 270 * a ^ 3 + 36 * a ^ 2 * ν + 36 * a ^ 2 - 21 * a * ν - 13 * a - 9 * ν - 3) / 9, -4 * a * (-12 * J + 108 * a ^ 2 - 27 * a + 9 * ν + 5) / 9, 8 * a * (11 * a + 3 * ν + 15) / 9, -64 * a / 9, -2 * a * (11 * a + 3 * ν + 15) / 9, 16 * a / 9]
    (by simp only [Fin.forall_fin_succ, Matrix.cons_val_zero, Matrix.cons_val_succ, IsEmpty.forall_iff, and_true]; and_intros <;> (apply Ab.le; crude; norm_num)) fun R f c E => by
    --> E✝ : R✝.Eval a f✝ c✝
    --> z : ∀ (j : Fin 6), ‖R✝.test a (bOf a J ν) f✝ c✝ j + R'.test a (bOf a J ν) f' c' j‖ ≤ η
    --> key : ∀ (D : Rep J → Sn → Sn) (u : ℂ), ‖u‖ = 1 → ∀ (w : Fin 6 → ℝ), (∀ (j : Fin 6), |w j| ≤ 10 ^ 7) → … → ‖f✝ (D R✝ c✝) + f' (D R' c')‖ ≤ 10 ^ 13 * η
    --> d0 : ‖f✝ (R✝.u0 a ν c✝ - R✝.e1 a ν c✝) + f' (R'.u0 a ν c' - R'.e1 a ν c')‖ ≤ 10 ^ 13 * η
    --> d1 : ‖f✝ (R✝.e2 a ν c✝) + f' (R'.e2 a ν c')‖ ≤ 10 ^ 13 * η
    --> d2 : ‖f✝ (R✝.v0 a ν c✝ - R✝.f1 a ν c✝) + f' (R'.v0 a ν c' - R'.f1 a ν c')‖ ≤ 10 ^ 13 * η
    --> ⊢ 1 * ↑a * f (R.f2 a ν c) = ∑ j, ↑(![4 * a * (-30 * J * a - 4 * J * ν - 19 * J + 270 * a ^ 3 + 36 * a ^ 2 * ν + 36 * a ^ 2 - 21 * a * ν - 13 * a - 9 * ν - 3) / 9, -4 * a * (-12 * J + 108 * a ^ 2 - 27 * a + 9 * ν + 5) / 9, 8 * a * (11 * a + 3 * ν + 15) / 9, -64 * a / 9, -2 * a * (11 * a + 3 * ν + 15) / 9, 16 * a / 9] j) * R.test a (bOf a J ν) f c j
    linear_combination (norm := skip) (-I * a ^ 2 * (a + 1) * (11 * a + 3 * ν - 5) : ℂ) * E (c) (by simp) 0 +
      (I * a ^ 2 * (19 * a + 3 * ν + 3) : ℂ) * E (c) (by simp) 1 +
      (-8 * I * a ^ 2 : ℂ) * E (c) (by simp) 2 +
      (a * (a + 2) * (11 * a + 3 * ν + 3) / 6 : ℂ) * E (R.P c) (by simp) 0 +
      (-a * (19 * a + 3 * ν + 19) / 6 : ℂ) * E (R.P c) (by simp) 1 +
      (4 * a / 3 : ℂ) * E (R.P c) (by simp) 2 +
      (a ^ 2 * (11 * a + 3 * ν - 13) / 6 : ℂ) * E (R.M c) (by simp) 0 +
      (-a * (19 * a + 3 * ν - 13) / 6 : ℂ) * E (R.M c) (by simp) 1 +
      (4 * a / 3 : ℂ) * E (R.M c) (by simp) 2
    simp [Fin.sum_univ_six, test, m2, m3, m4, u0, e1, e2, v0, f1, f2, K, bOf, px, mx, mp, pm]
    first | ring1 | (ring_nf; simp only [I_sq, I_pow_three, I_pow_four]; ring1)
  --> d3 : ‖f (R.f2 a ν c) + f' (R'.f2 a ν c')‖ ≤ 10 ^ 13 * η
  have s : ‖(√3 : ℂ)‖ ≤ 2 := (norm_real _).trans_le Ab.s3
  have fin {x y z : ℂ} (hx : ‖x‖ ≤ 10 ^ 13 * η) (hy : ‖y‖ ≤ 10 ^ 13 * η) (u v : ℂ) (hu : ‖u‖ ≤ 2) (hv : ‖v‖ ≤ 2) (e : z = u * x + v * (√3 * y)) : ‖z‖ ≤ 10 ^ 14 * η := by
    rw [e]; /-> ⊢ ‖u * x + v * (↑√3 * y)‖ ≤ 10 ^ 14 * η -/ linarith [norm_add_le_of_le (norm_mul_le_of_le hu hx) (norm_mul_le_of_le hv (norm_mul_le_of_le s hy))]
  interval_cases i <;> [apply fin d0 d1 (-1) 1; apply fin d0 d1 0 (-2); apply fin d0 d1 1 1; apply fin d2 d3 (-1) 1; apply fin d2 d3 0 (-2); apply fin d2 d3 1 1] <;>
    simp [nx, six] <;> ring

end Anyon
end

/-! ## From two three-term recurrences and five moments to a certificate -/
noncomputable section
namespace Anyon
open Complex ComplexConjugate
open Finset (range)

def Side.J (S : Side) : ℝ := S.μ / 2 * (S.μ / 2 + 1)
def uu (J h : ℝ) : ℝ := h * (h + 1) - J
def Side.cZ (S : Side) (n : ℤ) : ℝ := S.g - 1 + n
def Side.hZ (S : Side) (n : ℤ) : ℝ := S.cZ n - 1 - S.L / 2
def Side.kZ (S : Side) (n : ℤ) : ℝ := uu S.J (S.hZ n) / S.cZ n
def shiftOp (w : ℤ → ℝ) (t : ℤ → ℤ) : Sn →ₗ[ℝ] Sn := ⟨⟨fun v n => w n * v (t n), fun _ _ => funext fun _ => mul_add _ _ _⟩, fun _ _ => funext fun _ => mul_left_comm _ _ _⟩
@[simp] lemma shiftOp_apply (w t v n) : shiftOp w t v n = w n * v (t n) := rfl

variable {S : Side} {J η : ℝ} {N : ℕ}
lemma Side.uu_eq (S : Side) (n : ℤ) : uu S.J (S.hZ n) = (S.cZ n - S.A) * (S.cZ n - S.B) := by simp only [uu, Side.J, Side.hZ, Side.A, Side.B]; /-> ⊢ (S.cZ n - 1 - S.L / 2) * (S.cZ n - 1 - S.L / 2 + 1) - S.μ / 2 * (S.μ / 2 + 1) = (S.cZ n - ((S.μ + S.L) / 2 + 1)) * (S.cZ n - (S.L - S.μ) / 2) -/ ring
lemma Side.c_eq (S : Side) (n : ℕ) : S.c n = S.cZ n := rfl
lemma Side.h_eq (S : Side) (n : ℕ) : S.h n = S.hZ n := rfl
lemma Side.k_eq (S : Side) (n : ℕ) : S.k n = S.kZ n := by rw [Side.kZ, S.uu_eq]; /-> ⊢ S.k n = (S.cZ ↑n - S.A) * (S.cZ ↑n - S.B) / S.cZ ↑n -/ rfl
lemma Side.Ok.far (o : S.Ok) (n : ℤ) : 1 / 10000 ≤ |S.cZ n| := by
  rcases n with n | n
  --> n : ℕ  ⊢ 1 / 10000 ≤ |S.cZ (Int.ofNat n)|
  · exact o.tame.far n
  --> n : ℕ  ⊢ 1 / 10000 ≤ |S.cZ (Int.negSucc n)|
  · refine le_trans ?_ (neg_le_abs _); simp only [Side.cZ, Int.cast_negSucc]; push_cast; /-> ⊢ 1 / 10000 ≤ -(S.g - 1 + -(↑n + 1)) -/ linarith [(abs_le.1 o.g).2, n.cast_nonneg (α := ℝ)]
lemma Side.Ok.ne (o : S.Ok) (n : ℤ) : S.cZ n ≠ 0 := abs_pos.1 (by linarith [o.far n])
lemma Side.Ok.small (o : S.Ok) {n : ℤ} (h : n.natAbs ≤ 800100) : Ab (S.cZ n) (10 ^ 6) ∧ Ab (S.hZ n) (10 ^ 6) ∧ Ab (S.kZ n) (10 ^ 6) := by
  have : Ab n 800100 := abs_le.2 (by norm_cast; /-> ⊢ Int.negSucc 800099 ≤ n ∧ n ≤ 800100 -/ omega)
  have : Ab S.g 1 := o.g
  have : Ab S.L 1 := o.L
  have : Ab S.A 4 := abs_le.2 ⟨by linarith [o.tame.a0], o.tame.a1⟩
  have : Ab S.B 4 := abs_le.2 ⟨o.tame.b0, by linarith [o.tame.b1]⟩
  have : Ab (S.cZ n)⁻¹ 10000 := by rw [Ab, abs_inv]; grw [← o.far n]; /-> ⊢ (1 / 10000)⁻¹ ≤ 10000 -/ norm_num
  have : Ab (S.cZ n) 800102 := by unfold Side.cZ; apply Ab.le; crude; /-> ⊢ 1 + |1| + 800100 ≤ 800102 -/ norm_num
  rw [show S.kZ n = S.cZ n - S.A - S.B + S.A * S.B * (S.cZ n)⁻¹ by have := o.ne n; rw [Side.kZ, S.uu_eq]; field_simp; ring, Side.hZ]
  --> ⊢ Ab (S.cZ n) (10 ^ 6) ∧ Ab (S.cZ n - 1 - S.L / 2) (10 ^ 6) ∧ Ab (S.cZ n - S.A - S.B + S.A * S.B * (S.cZ n)⁻¹) (10 ^ 6)
  refine ⟨?_, ?_, ?_⟩ <;> (apply Ab.le; crude; norm_num)
def Side.Ok.rep (o : S.Ok) (hJ : S.J = J) : Rep J where
  X := shiftOp S.hZ id
  P := shiftOp (fun n => S.kZ (n - 1)) (· - 1)
  M := shiftOp S.cZ (· + 1)
  px v := by ext n; simp [Side.hZ, Side.cZ]; /-> n : ℤ  ⊢ S.kZ (n - 1) * ((S.g - 1 + (↑n - 1) - 1 - S.L / 2) * v (n - 1)) = (S.g - 1 + ↑n - 1 - S.L / 2) * (S.kZ (n - 1) * v (n - 1)) - S.kZ (n - 1) * v (n - 1) -/ ring
  mx v := by ext n; simp [Side.hZ, Side.cZ]; /-> n : ℤ  ⊢ (S.g - 1 + ↑n) * ((S.g + ↑n - 1 - S.L / 2) * v (n + 1)) = (S.g - 1 + ↑n - 1 - S.L / 2) * ((S.g - 1 + ↑n) * v (n + 1)) + (S.g - 1 + ↑n) * v (n + 1) -/ ring
  mp v := by ext n; have := o.ne n; simp [Side.kZ, uu, hJ]; /-> n : ℤ;  this : S.cZ n ≠ 0  ⊢ S.cZ n * ((S.hZ n * (S.hZ n + 1) - J) / S.cZ n * v n) = S.hZ n * (S.hZ n * v n) + S.hZ n * v n - J * v n -/ field_simp
  pm v := by ext n; have := o.ne (n - 1); simp [Side.kZ, uu, hJ]; field_simp; simp only [Side.hZ, Side.cZ]; push_cast; /-> n : ℤ;  this : S.cZ (n - 1) ≠ 0  ⊢ ((S.g - 1 + (↑n - 1) - 1 - S.L / 2) * (S.g - 1 + (↑n - 1) - 1 - S.L / 2 + 1) - J) * v n = v n * ((S.g - 1 + ↑n - 1 - S.L / 2) * (S.g - 1 + ↑n - 1 - S.L / 2 - 1) - J) -/ ring
  bX h n _ := (o.small (by omega)).2.1.mul (h n (by omega))
  bP h n _ := (o.small (by omega)).2.2.mul (h (n - 1) (by omega))
  bM h n _ := (o.small (by omega)).1.mul (h (n + 1) (by omega))
def Rep.flip (R : Rep J) : Rep J where
  X := -R.X
  P := R.M
  M := R.P
  px v := by simp [R.mx]; /-> ⊢ -R.M v + -R.X (R.M v) = -R.X (R.M v) - R.M v -/ ring
  mx v := by simp [R.px]; /-> ⊢ R.P v - R.X (R.P v) = -R.X (R.P v) + R.P v -/ ring
  mp v := by simp [R.pm]; /-> ⊢ R.X (R.X v) - R.X v = R.X (R.X v) + -R.X v -/ ring
  pm v := by simp [R.mp]
  bX h n a := by simpa using R.bX h n a
  bP := R.bM
  bM := R.bP
lemma Rep.flip_K (R : Rep J) (a b : ℝ) (c : Sn) : R.flip.K a b c = -R.K (-a) (-b) c := by
  simp only [K, flip, LinearMap.neg_apply, map_neg]; module
def Side.ev (S : Side) (N : ℕ) : Sn →ₗ[ℝ] ℂ := ⟨⟨fun v => S.pv (N + 2) fun n => v n, fun v w => by simp [Side.pv, add_mul, mul_add, Finset.sum_add_distrib]⟩,
  fun t v => by simp only [Side.pv, real_smul, Finset.mul_sum]; /-> ⊢ ∑ i ∈ range (N + 2), ↑(Real.exp (-S.L / 2 * Real.log 2)) * (↑((t • v) ↑i) * ((-I) ^ i * S.r i (1 / 2))) = ∑ i ∈ range (N + 2), ↑((RingHom.id ℝ) t) * (↑(Real.exp (-S.L / 2 * Real.log 2)) * (↑(v ↑i) * ((-I) ^ i * S.r i (1 / 2)))) -/ exact Finset.sum_congr rfl fun n _ => by simp; /-> n : ℕ;  x✝ : n ∈ range (N + 2)  ⊢ cexp (-↑S.L / 2 * log 2) * (↑t * ↑(v ↑n) * ((-I) ^ n * S.r n 2⁻¹)) = ↑t * (cexp (-↑S.L / 2 * log 2) * (↑(v ↑n) * ((-I) ^ n * S.r n 2⁻¹))) -/ ring⟩
lemma Side.ev_eq (S : Side) (N : ℕ) (v : Sn) : S.ev N v = S.pv (N + 2) fun n => v n := rfl
def Supp (N : ℕ) (v : Sn) : Prop := ∀ n : ℤ, n ≤ 0 ∨ N < n → v n = 0
lemma Side.Ok.lrel (o : S.Ok) (hJ : S.J = J) {v : Sn} (z : Supp N v) : S.ev N ((o.rep hJ).M v) + S.ev N ((o.rep hJ).P v) = S.L * I * S.ev N v := by
  simp only [Side.ev_eq, Side.pv, Side.Ok.rep, shiftOp_apply]
  --> ⊢ ↑(Real.exp (-S.L / 2 * Real.log 2)) * ∑ n ∈ range (N + 2), ↑(S.cZ ↑n * v (↑n + 1)) * ((-I) ^ n * S.r n (1 / 2)) + ↑(Real.exp (-S.L / 2 * Real.log 2)) * ∑ n ∈ range (N + 2), ↑(S.kZ (↑n - 1) * v (↑n - 1)) * ((-I) ^ n * S.r n (1 / 2)) = ↑S.L * I * (↑(Real.exp (-S.L / 2 * Real.log 2)) * ∑ x ∈ range (N + 2), ↑(v ↑x) * ((-I) ^ x * S.r x (1 / 2)))
  rw [← mul_add, mul_left_comm (S.L * I : ℂ)]; congr 1
  --> ⊢ … + … = ↑S.L * I * …
  conv_lhs => congr; rw [Finset.sum_range_succ, Finset.sum_range_succ]; rfl; rw [Finset.sum_range_succ', Finset.sum_range_succ']
  conv_rhs => rw [Finset.sum_range_succ, Finset.sum_range_succ']
  simp (disch := omega) only [z _, mul_zero, ofReal_zero, zero_mul, add_zero]
  --> ⊢ ∑ x ∈ range N, ↑(S.cZ ↑x * v (↑x + 1)) * ((-I) ^ x * S.r x (1 / 2)) + ∑ k ∈ range N, ↑(S.kZ (↑(k + 1 + 1) - 1) * v (↑(k + 1 + 1) - 1)) * ((-I) ^ (k + 1 + 1) * S.r (k + 1 + 1) (1 / 2)) = ↑S.L * I * ∑ k ∈ range N, ↑(v ↑(k + 1)) * ((-I) ^ (k + 1) * S.r (k + 1) (1 / 2))
  rw [← Finset.sum_add_distrib, Finset.mul_sum]; refine Finset.sum_congr rfl fun n _ => ?_
  --> n : ℕ;  x✝ : n ∈ range N
  --> ⊢ ↑(S.cZ ↑n * v (↑n + 1)) * ((-I) ^ n * S.r n (1 / 2)) + ↑(S.kZ (↑(n + 1 + 1) - 1) * v (↑(n + 1 + 1) - 1)) * ((-I) ^ (n + 1 + 1) * S.r (n + 1 + 1) (1 / 2)) = ↑S.L * I * (↑(v ↑(n + 1)) * ((-I) ^ (n + 1) * S.r (n + 1) (1 / 2)))
  have a := o.rel1 n (y := 1 / 2) (by norm_num); have b := o.rel2 (n + 1) (y := 1 / 2) (by norm_num)
  --> a : ↑(S.c n) * S.r n (1 / 2) = 1 / 2 * deriv (S.r (n + 1)) (1 / 2) + ↑(S.c n) * S.r (n + 1) (1 / 2)
  --> b : ↑(S.k (n + 1)) * S.r (n + 1 + 1) (1 / 2) = (1 - 1 / 2) * deriv (S.r (n + 1)) (1 / 2) + (↑(S.c (n + 1)) - 1 - ↑S.L) * S.r (n + 1) (1 / 2)
  rw [Side.c_succ, S.k_eq] at b; rw [S.c_eq] at a b; push_cast at b ⊢; simp only [add_sub_cancel_right, pow_succ]
  --> a : ↑(S.cZ ↑n) * S.r n (1 / 2) = 1 / 2 * deriv (S.r (n + 1)) (1 / 2) + ↑(S.cZ ↑n) * S.r (n + 1) (1 / 2)
  --> b : ↑(S.kZ (↑n + 1)) * S.r (n + 1 + 1) (1 / 2) = … + (↑(S.cZ ↑n) + 1 - 1 - ↑S.L) * S.r (n + 1) (1 / 2)
  --> ⊢ ↑(S.cZ ↑n) * ↑(v (↑n + 1)) * ((-I) ^ n * S.r n (1 / 2)) + ↑(S.kZ (↑n + 1)) * ↑(v (↑n + 1)) * ((-I) ^ n * -I * -I * S.r (n + 1 + 1) (1 / 2)) = ↑S.L * I * (↑(v (↑n + 1)) * ((-I) ^ n * -I * S.r (n + 1) (1 / 2)))
  linear_combination (-I) ^ n * (a - b) * v (n + 1) + (-I) ^ n * v (n + 1) * (S.kZ (n + 1) * S.r (n + 1 + 1) (1 / 2) + S.L * S.r (n + 1) (1 / 2)) * I_sq
lemma exp_two {t : ℝ} (h : |t| ≤ 1) : Ab (Real.exp (t / 2 * Real.log 2)) 2 := by
  rw [Ab, Real.abs_exp, ← Real.le_log_iff_exp_le two_pos]; /-> ⊢ t / 2 * Real.log 2 ≤ Real.log 2 -/ nlinarith [Real.log_pos one_lt_two, le_abs_self t]
lemma Side.Ok.ev_le (o : S.Ok) (hN : N = 800020) {d B v} (h : Bd d B v) (hd : d ≤ 9) : ‖S.ev N v‖ ≤ 2 * 10 ^ 32 * B := by
  have := (abs_nonneg _).trans (h 0 (by omega))
  --> this : 0 ≤ B
  refine (norm_mul_le_of_le ((norm_real _).trans_le (exp_two ((abs_neg _).trans_le o.L))) (norm_sum_le_of_le (n := fun _ => B * 10 ^ 26) (range (N + 2)) fun (n : ℕ) hn =>
    norm_mul_le_of_le ((norm_real _).trans_le (h n (by rw [Finset.mem_range] at hn; omega))) ?_)).trans ?_
  --> n : ℕ;  hn : n ∈ range (N + 2)  ⊢ ‖(-I) ^ n * S.r n (1 / 2)‖ ≤ 10 ^ 26
  · simpa [Side.r] using (o.t n).bound (w := 1 / 2) (by norm_num)
  --> ⊢ 2 * ∑ b ∈ range (N + 2), B * 10 ^ 26 ≤ 2 * 10 ^ 32 * B
  · rw [Finset.sum_const, Finset.card_range, nsmul_eq_mul, hN]; push_cast; /-> ⊢ 2 * (800022 * (B * 10 ^ 26)) ≤ 2 * 10 ^ 32 * B -/ linarith
lemma Bd.wn (hN : N = 800020) {B v} (h : Bd 9 B v) {C : ℕ → ℝ} (e : ∀ n : ℕ, |C n| = |v n|) : wn (N + 2) C ≤ 10 ^ 45 * B := by
  have := (abs_nonneg _).trans (h 0 (by omega))
  --> this : 0 ≤ B
  refine (Finset.sum_le_sum (g := fun _ => B * 3 ^ 81) fun n hn => ?_).trans ?_
  --> n : ℕ;  hn : n ∈ range (N + 2)  ⊢ |C n| * 1.0001 ^ n ≤ B * 3 ^ 81
  · rw [Finset.mem_range] at hn
    --> hn : n < N + 2
    refine mul_le_mul ((e n).trans_le (h n (by omega))) ?_ (by positivity) this
    --> ⊢ 1.0001 ^ n ≤ 3 ^ 81
    grw [show (1.0001 : ℝ) ≤ Real.exp 0.0001 by linarith [Real.add_one_le_exp 0.0001], ← Real.exp_one_lt_three]
    --> ⊢ Real.exp 1e-4 ^ n ≤ Real.exp 1 ^ 81
    rw [← Real.exp_nat_mul, ← Real.exp_nat_mul]; gcongr 1; rify at hn hN; push_cast; /-> hn : ↑n < ↑N + 2;  hN : ↑N = 800020  ⊢ ↑n * 1e-4 ≤ 81 * 1 -/ linarith
  --> ⊢ ∑ i ∈ range (N + 2), B * 3 ^ 81 ≤ 10 ^ 45 * B
  · rw [Finset.sum_const, Finset.card_range, nsmul_eq_mul, hN]; push_cast; /-> ⊢ 800022 * (B * 3 ^ 81) ≤ 10 ^ 45 * B -/ linarith

def hk (s : ℝ) (k : ℕ) : ℝ := 1 + s + 2 * k
def sk (k : ℕ) : ℝ := (2 * k + 3) ^ 2
def Uk (s J : ℝ) (k : ℕ) : ℝ := uu J (hk s k) * uu J (hk s k + 1)
def dk (s J b : ℝ) (k : ℕ) : ℝ := 5 / 2 * hk s k ^ 3 + 3 * s / 2 * hk s k ^ 2 + hk s k / 2 - 3 / 2 * J * hk s k - b
/-- The three-term recurrence of the conserved charge. -/
def res (s J b : ℝ) (p : ℕ → ℝ) (k : ℕ) : ℝ :=
  dk s J b k * p k - 3 * (k + 1) / 2 * (Uk s J k / sk k) * p (k + 1) - 3 * k / 2 * (2 * k + 1) ^ 2 * p (k - 1)
def Side.phi (S : Side) (m k : ℕ) : ℝ := ∏ j ∈ range k, S.kZ (2 * m + 2 * j) * S.kZ (2 * m + 2 * j + 1) / sk j
def Side.Rk (S : Side) (m k : ℕ) : ℂ := S.phi m k * S.r (2 * m + 2 * k) (1 / 2)
/-- The lowest mode of the family `S` has the index `2 * m`. -/
structure Start (S : Side) (m : ℕ) (s J : ℝ) : Prop where
  o : S.Ok
  hJ : S.J = J
  g : S.g = 3 - 2 * s - 2 * m
  L : S.L = -6 * s
  box : m ≤ 2 ∧ -0.15 ≤ s ∧ s ≤ 0.15 ∧ 2 ≤ J ∧ J ≤ 2.31
/-- What the arithmetic has to show for each family. -/
def Summ (s J b η : ℝ) (R : ℕ → ℂ) (T : ℕ → ℝ) : Prop := ∃ p : ℕ → ℝ, (∀ j, 400000 ≤ j → p j = 0) ∧ (∀ j, |p j| ≤ 10 ^ 20 ∧ |res s J b p j| ≤ η) ∧
  ∀ e < 5, ∃ t : ℂ, HasSum (fun j => (-1) ^ j * ((hk s j ^ e * p j : ℝ) * R j)) t ∧ ‖t - T e‖ ≤ η

variable {m : ℕ} {s b : ℝ}
lemma sk_pos (k : ℕ) : 0 < sk k := by unfold sk; /-> ⊢ 0 < (2 * ↑k + 3) ^ 2 -/ positivity
lemma Start.h (H : Start S m s J) (n : ℤ) : S.hZ n = 1 + s + n - 2 * m := by rw [Side.hZ, Side.cZ, H.g, H.L]; /-> ⊢ 3 - 2 * s - 2 * ↑m - 1 + ↑n - 1 - -6 * s / 2 = 1 + s + ↑n - 2 * ↑m -/ ring
lemma Start.k (H : Start S m s J) (n : ℤ) : S.kZ n = uu J (1 + s + n - 2 * m) / S.cZ n := by rw [Side.kZ, H.h, H.hJ]
lemma phi_succ (S : Side) (m k : ℕ) : S.phi m (k + 1) = S.phi m k * (S.kZ (2 * m + 2 * k) * S.kZ (2 * m + 2 * k + 1) / sk k) := Finset.prod_range_succ _ _
lemma Start.phi (H : Start S m s J) (k : ℕ) : Ab (S.phi m k) 1 := by
  obtain ⟨-, _, _, _, _⟩ := H.box
  --> left✝² : -0.15 ≤ s;  left✝¹ : s ≤ 0.15;  left✝ : 2 ≤ J;  right✝ : J ≤ 2.31
  have b (n : ℤ) (t : ℝ) (t0 : 0 ≤ t) (e : n = 2 * m + t) : Ab (S.kZ n) (t + 2) := by
    rw [Ab, H.k, Side.cZ, H.g, e, abs_div, abs_of_pos (a := _ + _) (by linarith), div_le_iff₀ (by linarith), abs_le, uu]; /-> ⊢ -((t + 2) * (3 - 2 * s - 2 * ↑m - 1 + (2 * ↑m + t))) ≤ (1 + s + (2 * ↑m + t) - 2 * ↑m) * (1 + s + (2 * ↑m + t) - 2 * ↑m + 1) - J ∧ (1 + s + (2 * ↑m + t) - 2 * ↑m) * (1 + s + (2 * ↑m + t) - 2 * ↑m + 1) - J ≤ (t + 2) * (3 - 2 * s - 2 * ↑m - 1 + (2 * ↑m + t)) -/ constructor <;> nlinarith
  rw [Ab, Side.phi, Finset.abs_prod]; refine Finset.prod_le_one (fun _ _ => abs_nonneg _) fun j _ => ?_
  --> j : ℕ;  x✝ : j ∈ range k  ⊢ |S.kZ (2 * ↑m + 2 * ↑j) * S.kZ (2 * ↑m + 2 * ↑j + 1) / sk j| ≤ 1
  have j0 := j.cast_nonneg (α := ℝ)
  --> j0 : 0 ≤ ↑j
  refine ((b _ (2 * j) (by positivity) (by simp)).mul (b _ (2 * j + 1) (by positivity) (by simp; ring))).div.le ?_
  --> ⊢ (2 * ↑j + 2) * (2 * ↑j + 1 + 2) / |sk j| ≤ 1
  rw [abs_of_pos (sk_pos j), div_le_one (sk_pos j), sk]; /-> ⊢ (2 * ↑j + 2) * (2 * ↑j + 1 + 2) ≤ (2 * ↑j + 3) ^ 2 -/ linarith
lemma Start.vec (H : Start S m s J) (hN : N = 800020) {T} (h : Summ s J b η (S.Rk m) T) {A : ℝ} (hA : Ab A (10 ^ 9)) : ∃ c : Sn,
    (∀ n : ℤ, n < 2 * m ∨ n % 2 = 1 ∨ 800010 < n → c n = 0) ∧ Bd 0 (10 ^ 30) c ∧ Bd 0 (10 ^ 10 * η) ((H.o.rep H.hJ).K s b c) ∧
    ∀ e < 5, ‖S.ev N ((H.o.rep H.hJ).X^[e] c) - A * T e‖ ≤ 10 ^ 9 * η := by
  obtain ⟨p, pz, pb, ps⟩ := h
  --> p : ℕ → ℝ;  pz : ∀ (j : ℕ), 400000 ≤ j → p j = 0
  --> pb : ∀ (j : ℕ), |p j| ≤ 10 ^ 20 ∧ |res s J b p j| ≤ η
  --> ps : ∀ e < 5, ∃ t, HasSum (fun j => (-1) ^ j * (↑(hk s j ^ e * p j) * S.Rk m j)) t ∧ ‖t - ↑(T e)‖ ≤ η
  have e0 := (abs_nonneg _).trans (pb 0).2
  --> e0 : 0 ≤ η
  have m2 := H.box.1
  --> m2 : m ≤ 2
  obtain ⟨B, hB, eB⟩ : ∃ B, Ab B (10 ^ 9 * 2) ∧ A = Real.exp (-S.L / 2 * Real.log 2) * B * (-1) ^ m :=
    ⟨_, Ab.mul (x := A * (-1) ^ m) (by simpa [Ab] using hA) (exp_two H.o.L), by
      --> ⊢ A = Real.exp (-S.L / 2 * Real.log 2) * (A * (-1) ^ m * Real.exp (S.L / 2 * Real.log 2)) * (-1) ^ m
      rw [mul_left_comm, ← Real.exp_add]; /-> ⊢ A = A * (-1) ^ m * Real.exp (-S.L / 2 * Real.log 2 + S.L / 2 * Real.log 2) * (-1) ^ m -/ simp [neg_div, mul_assoc, ← mul_pow]⟩
  obtain ⟨c, z, ev⟩ : ∃ c : Sn, (∀ n : ℤ, n < 2 * m ∨ n % 2 = 1 ∨ 800010 < n → c n = 0) ∧ ∀ (k : ℕ) (n : ℤ), n = 2 * m + 2 * k → c n = B * S.phi m k * p k := by
    refine ⟨fun n => if n < 2 * m ∨ n % 2 = 1 then 0 else B * S.phi m (n / 2 - m).toNat * p (n / 2 - m).toNat, fun n h => ?_, fun k n h => ?_⟩ <;> beta_reduce
    --> n : ℤ;  h : n < 2 * ↑m ∨ n % 2 = 1 ∨ 800010 < n
    --> ⊢ (if n < 2 * ↑m ∨ n % 2 = 1 then 0 else B * S.phi m (n / 2 - ↑m).toNat * p (n / 2 - ↑m).toNat) = 0
    · split_ifs; rfl; /-> h✝ : ¬(n < 2 * ↑m ∨ n % 2 = 1)  ⊢ B * S.phi m (n / 2 - ↑m).toNat * p (n / 2 - ↑m).toNat = 0 -/ rw [pz _ (by omega), mul_zero]
    --> k : ℕ;  n : ℤ;  h : n = 2 * ↑m + 2 * ↑k
    --> ⊢ (if n < 2 * ↑m ∨ n % 2 = 1 then 0 else B * S.phi m (n / 2 - ↑m).toNat * p (n / 2 - ↑m).toNat) = B * S.phi m k * p k
    · rw [if_neg (by omega), show (n / 2 - m).toNat = k by omega]
  have cs (n : ℤ) : (n < 2 * m ∨ n % 2 = 1) ∨ ∃ k : ℕ, n = 2 * m + 2 * k := or_iff_not_imp_left.2 fun _ => ⟨(n / 2 - m).toNat, by omega⟩
  refine ⟨c, z, fun n _ => ?_, fun n _ => ?_, fun e he => ?_⟩
  --> n : ℤ;  x✝ : n.natAbs + 0 ≤ 800100  ⊢ |c n| ≤ 10 ^ 30
  · rcases cs n with h | ⟨k, h⟩
    --> h : n < 2 * ↑m ∨ n % 2 = 1
    · rw [z n (by omega)]; /-> ⊢ |0| ≤ 10 ^ 30 -/ norm_num
    --> k : ℕ;  h : n = 2 * ↑m + 2 * ↑k
    · rw [ev k n h]; /-> ⊢ |B * S.phi m k * p k| ≤ 10 ^ 30 -/ exact ((hB.mul (H.phi k)).mul (pb k).1).le (by norm_num)
  --> n : ℤ;  x✝ : n.natAbs + 0 ≤ 800100  ⊢ |(⋯.rep ⋯).K s b c n| ≤ 10 ^ 10 * η
  · rcases cs n with h | ⟨k, h⟩
    --> h : n < 2 * ↑m ∨ n % 2 = 1
    · refine le_of_eq_of_le (abs_eq_zero.2 ?_) (by positivity)
      --> ⊢ (⋯.rep ⋯).K s b c n = 0
      by_cases k : n = 2 * m - 2 <;> simp (disch := omega) only [Rep.K, Side.Ok.rep, shiftOp_apply, Pi.add_apply, Pi.smul_apply, smul_eq_mul, id, z _, mul_zero, add_zero]
      --> k : n = 2 * ↑m - 2
      --> ⊢ 0 + 3 * (s - 1) / 4 * (S.cZ n * (S.cZ (n + 1) * c (n + 1 + 1))) + -3 / 4 * (S.hZ n * (S.cZ n * (S.cZ (n + 1) * c (n + 1 + 1)))) = 0
      rw [H.h, k]; push_cast; /-> ⊢ 0 + 3 * (s - 1) / 4 * (S.cZ (2 * ↑m - 2) * (S.cZ (2 * ↑m - 2 + 1) * c (2 * ↑m - 2 + 1 + 1))) + -3 / 4 * ((1 + s + (2 * ↑m - 2) - 2 * ↑m) * (S.cZ (2 * ↑m - 2) * (S.cZ (2 * ↑m - 2 + 1) * c (2 * ↑m - 2 + 1 + 1)))) = 0 -/ ring
    --> k : ℕ;  h : n = 2 * ↑m + 2 * ↑k
    refine le_of_eq_of_le (congrArg _ ?_) (((hB.mul (H.phi k)).mul (pb k).2).le (by linarith))
    --> ⊢ (⋯.rep ⋯).K s b c n = B * S.phi m k * res s J b p k
    have up : S.cZ n * (S.cZ (n + 1) * c (n + 1 + 1)) = B * S.phi m k * (Uk s J k / sk k) * p (k + 1) := by
      have := H.o.ne n; have := H.o.ne (n + 1)
      --> this✝ : S.cZ n ≠ 0;  this : S.cZ (n + 1) ≠ 0
      rw [ev (k + 1) _ (by omega), phi_succ, ← h, H.k, H.k]; field_simp; simp only [h, Uk, uu, hk]; push_cast; /-> ⊢ B * S.phi m k * ((1 + s + (2 * ↑m + 2 * ↑k) - 2 * ↑m) * (1 + s + (2 * ↑m + 2 * ↑k) - 2 * ↑m + 1) - J) * ((1 + s + (2 * ↑m + 2 * ↑k + 1) - 2 * ↑m) * (1 + s + (2 * ↑m + 2 * ↑k + 1) - 2 * ↑m + 1) - J) * p (k + 1) / sk k = B * S.phi m k * p (k + 1) * (((1 + s + 2 * ↑k) * (1 + s + 2 * ↑k + 1) - J) * ((1 + s + 2 * ↑k + 1) * (1 + s + 2 * ↑k + 1 + 1) - J)) / sk k -/ ring
    have dn : k * (S.kZ (n - 1) * (S.kZ (n - 1 - 1) * c (n - 1 - 1))) = B * S.phi m k * k * (2 * k + 1) ^ 2 * p (k - 1) := by
      rcases k with _ | k; /-> h : n = 2 * ↑m + 2 * ↑0;  up : S.cZ n * (S.cZ (n + 1) * c (n + 1 + 1)) = B * S.phi m 0 * (Uk s J 0 / sk 0) * p (0 + 1)  ⊢ ↑0 * (S.kZ (n - 1) * (S.kZ (n - 1 - 1) * c (n - 1 - 1))) = B * S.phi m 0 * ↑0 * (2 * ↑0 + 1) ^ 2 * p (0 - 1) -/ · simp
      --> h : n = 2 * ↑m + 2 * ↑(k + 1)
      --> up : S.cZ n * (S.cZ (n + 1) * c (n + 1 + 1)) = B * S.phi m (k + 1) * (Uk s J (k + 1) / sk (k + 1)) * p (k + 1 + 1)
      --> ⊢ ↑(k + 1) * … = B * S.phi m (k + 1) * ↑(k + 1) * (2 * ↑(k + 1) + 1) ^ 2 * p (k + 1 - 1)
      rw [ev k _ (by omega), phi_succ, show n - 1 = 2 * m + 2 * k + 1 by omega]; simp [sk]; field_simp; /-> ⊢ S.kZ (2 * ↑m + 2 * ↑k + 1) * S.kZ (2 * ↑m + 2 * ↑k) * B * S.phi m k * p k * (↑k * 2 + 3) ^ 2 = S.kZ (2 * ↑m + 2 * ↑k + 1) * S.kZ (2 * ↑m + 2 * ↑k) * B * S.phi m k * p k * ((↑k + 1) * 2 + 1) ^ 2 -/ ring
    simp only [Rep.K, Side.Ok.rep, shiftOp_apply, Pi.add_apply, Pi.smul_apply, smul_eq_mul, id, up, ev k n h, res, dk,
      show S.hZ n = hk s k by rw [H.h, h, hk]; push_cast; ring, hk]
    linear_combination -3 / 2 * dn
  --> e : ℕ;  he : e < 5
  · obtain ⟨t, st, bt⟩ := ps e he
    --> t : ℂ;  st : HasSum (fun j => (-1) ^ j * (↑(hk s j ^ e * p j) * S.Rk m j)) t;  bt : ‖t - ↑(T e)‖ ≤ η
    have x (e : ℕ) (n) : ((H.o.rep H.hJ).X^[e] c) n = S.hZ n ^ e * c n := by
      induction e with
      --> he : e < 5;  st : HasSum (fun j => (-1) ^ j * (↑(hk s j ^ e * p j) * S.Rk m j)) t
      --> bt : ‖t - ↑(T e)‖ ≤ η  ⊢ (⇑(⋯.rep ⋯).X)^[0] c n = S.hZ n ^ 0 * c n
      | zero => simp
      --> ih : (⇑(⋯.rep ⋯).X)^[e] c n = S.hZ n ^ e * c n  ⊢ (⇑(⋯.rep ⋯).X)^[e + 1] c n = S.hZ n ^ (e + 1) * c n
      | succ e ih => rw [Function.iterate_succ_apply', pow_succ', mul_assoc, ← ih]; /-> ⊢ (⋯.rep ⋯).X ((⇑(⋯.rep ⋯).X)^[e] c) n = S.hZ n * (⇑(⋯.rep ⋯).X)^[e] c n -/ rfl
    have s1 := hasSum_sum_of_ne_finset_zero (L := .unconditional ℕ) (s := range (N + 2)) (f := fun n : ℕ => (S.hZ n ^ e * c n : ℝ) * ((-I) ^ n * S.r n (1 / 2)))
      fun n hn => by rw [Finset.mem_range] at hn; /-> n : ℕ;  hn : ¬n < N + 2  ⊢ ↑(S.hZ ↑n ^ e * c ↑n) * ((-I) ^ n * S.r n (1 / 2)) = 0 -/ simp [z n (by omega)]
    --> s1 : HasSum (fun n => ↑(S.hZ ↑n ^ e * c ↑n) * ((-I) ^ n * S.r n (1 / 2))) (∑ b ∈ range (N + 2), ↑(S.hZ ↑b ^ e * c ↑b) * ((-I) ^ b * S.r b (1 / 2)))
    rw [← Function.Injective.hasSum_iff (g := fun k : ℕ => 2 * m + 2 * k) (fun _ _ h => by simpa using h)
      fun n hn => by simp [z n (by by_contra! k; exact hn ⟨n / 2 - m, by beta_reduce; omega⟩)]] at s1
    --> s1 : HasSum (… ∘ fun k => 2 * m + 2 * k) …
    have := s1.unique ((st.mul_left (B * (-1) ^ m : ℂ)).congr_fun fun k => by
      --> k : ℕ
      --> ⊢ ((fun n => ↑(S.hZ ↑n ^ e * c ↑n) * ((-I) ^ n * S.r n (1 / 2))) ∘ fun k => 2 * m + 2 * k) k = ↑B * (-1) ^ m * ((-1) ^ k * (↑(hk s k ^ e * p k) * S.Rk m k))
      simp only [Function.comp, ev k (2 * m + 2 * k : ℕ) (by omega), show S.hZ (2 * m + 2 * k : ℕ) = hk s k by rw [H.h, hk]; push_cast; /-> ⊢ 1 + s + (2 * ↑m + 2 * ↑k) - 2 * ↑m = 1 + s + 2 * ↑k -/ ring,
        pow_add, pow_mul, neg_sq, I_sq, Side.Rk]; push_cast; /-> ⊢ ↑(hk s k) ^ e * (↑B * ↑(S.phi m k) * ↑(p k)) * ((-1) ^ m * (-1) ^ k * S.r (2 * m + 2 * k) (1 / 2)) = ↑B * (-1) ^ m * ((-1) ^ k * (↑(hk s k) ^ e * ↑(p k) * (↑(S.phi m k) * S.r (2 * m + 2 * k) (1 / 2)))) -/ ring)
    --> this : ∑ b ∈ range (N + 2), ↑(S.hZ ↑b ^ e * c ↑b) * ((-I) ^ b * S.r b (1 / 2)) = ↑B * (-1) ^ m * t
    refine le_of_eq_of_le (congrArg _ ?_) (norm_mul_le_of_le ((norm_real A).trans_le hA) bt)
    --> ⊢ (S.ev N) ((⇑(⋯.rep ⋯).X)^[e] c) - ↑A * ↑(T e) = ↑A * (t - ↑(T e))
    simp only [Side.ev_eq, Side.pv, x, this, eB]; push_cast; /-> ⊢ cexp (-↑S.L / 2 * ↑(Real.log 2)) * (↑B * (-1) ^ m * t) - cexp (-↑S.L / 2 * ↑(Real.log 2)) * ↑B * (-1) ^ m * ↑(T e) = cexp (-↑S.L / 2 * ↑(Real.log 2)) * ↑B * (-1) ^ m * (t - ↑(T e)) -/ ring

lemma Res.turn {S : Side} {f : ℝ × ℝ → ℝ × ℝ} {a ν ε C} (h : Res S N (fun i => f (xi6 i)) (fun i k => f (MM a J ν i k)) C ε) :
    Res S N (fun i => f (turn (xi6 i))) (fun i k => f (turn (MM a J ν i k))) (fun i => C (nx i)) ε := fun i hi => by
  have e (g : ℝ × ℝ → ℝ) (n) : ∑ k ∈ range 6, g (f (Anyon.turn (MM a J ν i k))) * C (nx k) n = ∑ k ∈ range 6, g (f (MM a J ν (nx i) k)) * C k n := by
    simp (disch := omega) only [Finset.sum_range_succ, Finset.sum_range_zero, MM_nx]
    generalize nx i = j; simp [nx]; /-> j : ℕ  ⊢ g (f (MM a J ν j 1)) * C 1 n + g (f (MM a J ν j 2)) * C 2 n + g (f (MM a J ν j 0)) * C 0 n + g (f (MM a J ν j 4)) * C 4 n + g (f (MM a J ν j 5)) * C 5 n + g (f (MM a J ν j 3)) * C 3 n = g (f (MM a J ν j 0)) * C 0 n + g (f (MM a J ν j 1)) * C 1 n + g (f (MM a J ν j 2)) * C 2 n + g (f (MM a J ν j 3)) * C 3 n + g (f (MM a J ν j 4)) * C 4 n + g (f (MM a J ν j 5)) * C 5 n -/ ring
  simpa only [xi6_nx hi, e Prod.fst, e Prod.snd] using h (nx i) (by unfold nx; /-> ⊢ 3 * (i / 3) + (i + 1) % 3 < 6 -/ omega)

set_option maxHeartbeats 4000000 in
theorem cert_of_summ {α μ a ν A B : ℝ} {T U t : ℕ → ℝ} (H : Start (S0 α μ) 1 a J) (G : Start (S1 α μ) 2 (-a) J) (box : Box a J ν)
    (h : Summ a J (bOf a J ν) η ((S0 α μ).Rk 1) T) (g : Summ (-a) J (-bOf a J ν) η ((S1 α μ).Rk 2) U) (hA : Ab A (10 ^ 9)) (hB : Ab B (10 ^ 9))
    (ht : ∀ e, t e = A * T e + (-1) ^ e * (B * U e)) (e1 : η ≤ 1 / 10 ^ 10) (t0 : 1 / 2 ≤ t 0) (t1 : |t 1 - 0 * t 0| ≤ η)
    (t2 : |t 2 - m2 a J * t 0| ≤ η) (t3 : |t 3 - m3 a J (bOf a J ν) * t 0| ≤ η) (t4 : |t 4 - m4 a J (bOf a J ν) * t 0| ≤ η) :
    ∃ N C D, Cert α μ (10 ^ 65 * η) N xi6 (MM a J ν) C D := by
  obtain ⟨N, hN⟩ : ∃ N : ℕ, N = 800020 := ⟨_, rfl⟩
  have e0 := (abs_nonneg _).trans t1
  --> e0 : 0 ≤ η
  obtain ⟨c, cz, cb, ck, cm⟩ := H.vec hN h hA
  --> c : Sn;  cz : ∀ (n : ℤ), n < 2 * ↑1 ∨ n % 2 = 1 ∨ 800010 < n → c n = 0;  cb : Bd 0 (10 ^ 30) c
  --> ck : Bd 0 (10 ^ 10 * η) ((⋯.rep ⋯).K a (bOf a J ν) c)
  --> cm : ∀ e < 5, ‖((S0 α μ).ev N) ((⇑(⋯.rep ⋯).X)^[e] c) - ↑A * ↑(T e)‖ ≤ 10 ^ 9 * η
  obtain ⟨d, dz, db, dk, dm⟩ := G.vec hN g hB
  --> d : Sn;  dz : ∀ (n : ℤ), n < 2 * ↑2 ∨ n % 2 = 1 ∨ 800010 < n → d n = 0;  db : Bd 0 (10 ^ 30) d
  --> dk : Bd 0 (10 ^ 10 * η) ((⋯.rep ⋯).K (-a) (-bOf a J ν) d)
  --> dm : ∀ e < 5, ‖((S1 α μ).ev N) ((⇑(⋯.rep ⋯).X)^[e] d) - ↑B * ↑(U e)‖ ≤ 10 ^ 9 * η
  let R := H.o.rep H.hJ
  let Q := (G.o.rep G.hJ).flip
  let f := (S0 α μ).ev N
  let f' : Sn →ₗ[ℝ] ℂ := conjAe.toLinearMap ∘ₗ (S1 α μ).ev N
  have ef (v) : f' v = conj ((S1 α μ).ev N v) := rfl
  replace dk : Bd 0 (10 ^ 10 * η) (Q.K a (bOf a J ν) d) := fun n hn => by simpa [Q, Rep.flip_K] using dk n hn
  have E : R.Eval a f c := fun v hv e => by
    --> v : Sn;  hv : v ∈ [c, R.P c, R.M c, R.P (R.P c)];  e : ℕ
    --> ⊢ f (R.M ((⇑R.X)^[e] v)) + f (R.P ((⇑R.X)^[e] v)) = -6 * ↑a * I * f ((⇑R.X)^[e] v)
    have : Supp N (R.X^[e] v) := by
      refine Function.Iterate.rec (Supp N) (fun n hn => ?_) (fun v h n hn => by simp [R, Side.Ok.rep, h n hn]) e
      --> n : ℤ;  hn : n ≤ 0 ∨ ↑N < n  ⊢ v n = 0
      simp only [List.mem_cons, List.not_mem_nil, or_false] at hv
      --> hv : v = c ∨ v = R.P c ∨ v = R.M c ∨ v = R.P (R.P c)
      rcases hv with h | h | h | h <;> simp (disch := omega) only [h, R, Side.Ok.rep, shiftOp_apply, cz _, mul_zero]
    rw [H.o.lrel H.hJ this, H.L]; push_cast; /-> ⊢ -6 * ↑a * I * ((S0 α μ).ev N) ((⇑R.X)^[e] v) = -6 * ↑a * I * f ((⇑R.X)^[e] v) -/ rfl
  have E' : Q.Eval a f' d := fun v hv e => by
    --> v : Sn;  hv : v ∈ [d, Q.P d, Q.M d, Q.P (Q.P d)];  e : ℕ
    --> ⊢ f' (Q.M ((⇑Q.X)^[e] v)) + f' (Q.P ((⇑Q.X)^[e] v)) = -6 * ↑a * I * f' ((⇑Q.X)^[e] v)
    have : Supp N (Q.X^[e] v) := by
      refine Function.Iterate.rec (Supp N) (fun n hn => ?_) (fun v h n hn => by simp [Q, Rep.flip, Side.Ok.rep, h n hn]) e
      --> n : ℤ;  hn : n ≤ 0 ∨ ↑N < n  ⊢ v n = 0
      simp only [List.mem_cons, List.not_mem_nil, or_false] at hv
      --> hv : v = d ∨ v = Q.P d ∨ v = Q.M d ∨ v = Q.P (Q.P d)
      rcases hv with h | h | h | h <;> simp (disch := omega) only [h, Q, Rep.flip, Side.Ok.rep, shiftOp_apply, dz _, mul_zero]
    rw [ef, ef, ef, add_comm, ← map_add]; refine (congrArg conj (G.o.lrel G.hJ this)).trans ?_; /-> ⊢ (starRingEnd ℂ) (↑(S1 α μ).L * I * ((S1 α μ).ev N) ((⇑Q.X)^[e] v)) = -6 * ↑a * I * (starRingEnd ℂ) (((S1 α μ).ev N) ((⇑Q.X)^[e] v)) -/ simp [G.L, map_ofNat]
  have mom (e) (he : e < 5) : ‖f (R.X^[e] c) + f' (Q.X^[e] d) - t e‖ ≤ 10 ^ 9 * η + 1 * (10 ^ 9 * η) := by
    refine le_of_eq_of_le (congrArg _ ?_) (norm_add_le_of_le (cm e he) (norm_mul_le_of_le (a₁ := (-1) ^ e) (by simp) ((RCLike.norm_conj _).trans_le (dm e he))))
    --> ⊢ … = ((S0 α μ).ev N) ((⇑(⋯.rep ⋯).X)^[e] c) - ↑A * ↑(T e) + (-1) ^ e * (starRingEnd ℂ) (((S1 α μ).ev N) ((⇑(⋯.rep ⋯).X)^[e] d) - ↑B * ↑(U e))
    interval_cases e <;> simp [ef, ht, Q, Rep.flip, f, R] <;> ring
  have tst (e) (he : e < 5) {w : ℝ} (k : |t e - w * t 0| ≤ η) (hw : Ab w 100) : ‖f (R.X^[e] c) - w * f c + (f' (Q.X^[e] d) - w * f' d)‖ ≤ 10 ^ 49 * η := by
    refine le_of_eq_of_le (congrArg _ ?_) ((norm_add_le_of_le (norm_sub_le_of_le (mom e he) (norm_mul_le_of_le ((norm_real w).trans_le hw) (mom 0 (by omega))))
      ((norm_real _).trans_le k)).trans (by linarith))
    --> ⊢ … = f ((⇑R.X)^[e] c) + f' ((⇑Q.X)^[e] d) - ↑(t e) - ↑w * (f ((⇑R.X)^[0] c) + f' ((⇑Q.X)^[0] d) - ↑(t 0)) + ↑(t e - w * t 0)
    simp; /-> ⊢ … = … - ↑w * (f c + f' d - ↑(t 0)) + (↑(t e) - ↑w * ↑(t 0)) -/ ring
  have sup (i) (hi : i < 6) (n : ℤ) (hn : n = -1 ∨ n = 0 ∨ N < n) : R.six a ν c i n = 0 ∧ Q.six a ν d i n = 0 := by
    have h0 : (S0 α μ).hZ 0 = a - 1 := by rw [H.h]; push_cast; /-> ⊢ 1 + a + 0 - 2 * 1 = a - 1 -/ ring
    have : R.f2 a ν c n = 0 := by
      by_cases k : n = 0 <;> simp (disch := omega) only [Rep.f2, R, Side.Ok.rep, shiftOp_apply, Pi.add_apply, Pi.smul_apply, smul_eq_mul, id, cz _, mul_zero, add_zero]
      --> k : n = 0
      --> ⊢ 0 + -6 * (a - 1) * ((S0 α μ).cZ n * ((S0 α μ).cZ (n + 1) * c (n + 1 + 1))) + 6 * ((S0 α μ).hZ n * ((S0 α μ).cZ n * ((S0 α μ).cZ (n + 1) * c (n + 1 + 1)))) = 0
      rw [k, h0]; /-> ⊢ 0 + -6 * (a - 1) * ((S0 α μ).cZ 0 * ((S0 α μ).cZ (0 + 1) * c (0 + 1 + 1))) + 6 * ((a - 1) * ((S0 α μ).cZ 0 * ((S0 α μ).cZ (0 + 1) * c (0 + 1 + 1)))) = 0 -/ ring
    interval_cases i <;> simp only [Rep.six, Pi.add_apply, Pi.sub_apply, Pi.smul_apply, this] <;>
      simp (disch := omega) only [Rep.u0, Rep.e1, Rep.e2, Rep.v0, Rep.f1, Rep.f2, R, Q, Rep.flip, Side.Ok.rep, shiftOp_apply, Pi.add_apply, Pi.smul_apply,
        LinearMap.neg_apply, Pi.neg_apply, smul_eq_mul, id, cz _, dz _, mul_zero, add_zero, neg_zero, sub_zero, and_self]
  have tot (R : Rep J) (c) : R.six a ν c 0 + R.six a ν c 1 + R.six a ν c 2 = (3 * (9 * a ^ 2 + 15 * a + 6 - J)) • c := by
    simp only [Rep.six, Rep.u0, Rep.e1]; /-> ⊢ (3 * (-J + 3 * a ^ 2 + 5 * a + 2)) • c + (6 * (2 * a + 1)) • R.X c + 6 • R.X (R.X c) + -2 • R.P (R.P c) + ((3 * (a + 1) * (3 * a + 2)) • c + (-3 * (2 * a + 1)) • R.X c + -3 • R.X (R.X c) + 1 • R.P (R.P c) + √3 • R.e2 a ν c) + ((3 * (a + 1) * (3 * a + 2)) • c + (-3 * (2 * a + 1)) • R.X c + -3 • R.X (R.X c) + 1 • R.P (R.P c) - √3 • R.e2 a ν c) = … -/ module
  have low (S : Side) (v : Sn) (z0 : v 0 = 0) (z1 : v (-1) = 0) (n : ℕ) : S.k (n - 1) * v (n - 1 : ℕ) = S.kZ (n - 1) * v (n - 1) := by
    cases n <;> simp [z0, z1, S.k_eq]
  have r0 : Res (S0 α μ) N xi6 (MM a J ν) (fun i n => R.six a ν c i n) (10 ^ 65 * η) := fun i hi => by
    --> i : ℕ;  hi : i < 6  ⊢ (long)
    have z (n hn) := (sup i hi n hn).1
    --> z : ∀ (n : ℤ), n = -1 ∨ n = 0 ∨ ↑N < n → R.six a ν c i n = 0  ⊢ (long)
    obtain ⟨x, y⟩ := R.closed box (by positivity) ck hi
    --> x : Bd 9 (10 ^ 10 * (10 ^ 10 * η)) ((xi6 i).1 • R.X (R.six a ν c i) + (xi6 i).2 • R.M (R.six a ν c i) - ∑ k ∈ range 6, (MM a J ν i k).1 • R.six a ν c k)
    --> y : Bd 9 (10 ^ 10 * (10 ^ 10 * η)) ((xi6 i).1 • R.P (R.six a ν c i) + (xi6 i).2 • R.X (R.six a ν c i) + ∑ k ∈ range 6, (MM a J ν i k).2 • R.six a ν c k)
    --> ⊢ (long)
    refine ⟨⟨z _ (by omega), z _ (by omega), z _ (by omega)⟩, (x.wn hN fun n => ?_).trans (by linarith), (y.wn hN fun n => ?_).trans (by linarith)⟩ <;>
      simp only [low _ _ (z 0 (by omega)) (z _ (by omega)), Pi.add_apply, Pi.sub_apply, Finset.sum_apply] <;> rfl
  have r1 : Res (S1 α μ) N (fun i => perp (xi6 i)) (fun i k => perp (MM a J ν i k)) (fun i n => Q.six a ν d i n) (10 ^ 65 * η) := fun i hi => by
    --> i : ℕ;  hi : i < 6  ⊢ (long)
    have z (n hn) := (sup i hi n hn).2
    --> z : ∀ (n : ℤ), n = -1 ∨ n = 0 ∨ ↑N < n → Q.six a ν d i n = 0  ⊢ (long)
    obtain ⟨x, y⟩ := Q.closed box (by positivity) dk hi
    --> x : Bd 9 (10 ^ 10 * (10 ^ 10 * η)) ((xi6 i).1 • Q.X (Q.six a ν d i) + (xi6 i).2 • Q.M (Q.six a ν d i) - ∑ k ∈ range 6, (MM a J ν i k).1 • Q.six a ν d k)
    --> y : Bd 9 (10 ^ 10 * (10 ^ 10 * η)) ((xi6 i).1 • Q.P (Q.six a ν d i) + (xi6 i).2 • Q.X (Q.six a ν d i) + ∑ k ∈ range 6, (MM a J ν i k).2 • Q.six a ν d k)
    --> ⊢ (long)
    have q (v : Sn) (n) : Q.X v n = -((S1 α μ).hZ n * v n) ∧ Q.P v n = (S1 α μ).cZ n * v (n + 1) ∧ Q.M v n = (S1 α μ).kZ (n - 1) * v (n - 1) := ⟨rfl, rfl, rfl⟩
    refine ⟨⟨z _ (by omega), z _ (by omega), z _ (by omega)⟩, (y.wn hN fun n => ?_).trans (by linarith), (x.wn hN fun n => ?_).trans (by linarith)⟩ <;>
      simp only [low _ _ (z 0 (by omega)) (z _ (by omega))] <;> [rw [← abs_neg]; skip] <;> congr 1 <;> simp [q, perp, Side.h_eq, Side.c_eq] <;> ring
  obtain ⟨_, _, _⟩ := box.ab
  --> left✝¹ : Ab a 1;  left✝ : Ab J 3;  right✝ : Ab ν 2
  refine ⟨N, _, _, box.okM, r0, r1, Res.turn (f := id) r0, r1.turn, fun i hi => ⟨((R.size box cb hi).wn hN fun _ => rfl).trans (by norm_num),
    ((Q.size box db hi).wn hN fun _ => rfl).trans (by norm_num)⟩, fun n hn => (congrFun (tot R c) n).trans (by simp [cz n (by omega)]),
    fun n hn => (congrFun (tot Q d) n).trans (by simp [dz n (by omega)]),
    fun i hi => (Rep.agree (η := 10 ^ 49 * η) box E E' (fun j => ?_) hi).trans (by linarith), ?_⟩
  --> i : ℕ;  hi : i < 6;  j : Fin 6
  --> ⊢ ‖R.test a (bOf a J ν) f c j + Q.test a (bOf a J ν) f' d j‖ ≤ 10 ^ 49 * η
  · fin_cases j
    --> ⊢ ‖R.test a (bOf a J ν) f c ((fun i => i) ⟨0, ⋯⟩) + Q.test a (bOf a J ν) f' d ((fun i => i) ⟨0, ⋯⟩)‖ ≤ 10 ^ 49 * η
    · simpa [Rep.test] using tst 1 (by omega) t1 (by simp [Ab])
    --> ⊢ ‖R.test a (bOf a J ν) f c ((fun i => i) ⟨1, ⋯⟩) + Q.test a (bOf a J ν) f' d ((fun i => i) ⟨1, ⋯⟩)‖ ≤ 10 ^ 49 * η
    · exact tst 2 (by omega) t2 (by unfold m2; apply Ab.le; crude; /-> ⊢ 3 / |2| + |9| * 1 ^ 2 / |2| ≤ 100 -/ norm_num)
    --> ⊢ ‖R.test a (bOf a J ν) f c ((fun i => i) ⟨2, ⋯⟩) + Q.test a (bOf a J ν) f' d ((fun i => i) ⟨2, ⋯⟩)‖ ≤ 10 ^ 49 * η
    · exact tst 3 (by omega) t3 (by unfold m3 bOf; apply Ab.le; crude; /-> ⊢ |3| * 3 * 1 / |8| + |27| * 1 ^ 3 / |4| + (|15| * 3 * 1 + |11| * 3 + |27| * 1 ^ 3 + |72| * 1 ^ 2 + |63| * 1 + |18| + 2 * (|9| * 1 ^ 2 + |15| * 1 + |6| + 3)) / |8| / |4| ≤ 100 -/ norm_num)
    --> ⊢ ‖R.test a (bOf a J ν) f c ((fun i => i) ⟨3, ⋯⟩) + Q.test a (bOf a J ν) f' d ((fun i => i) ⟨3, ⋯⟩)‖ ≤ 10 ^ 49 * η
    · exact tst 4 (by omega) t4 (by unfold m4; apply Ab.le; crude; /-> ⊢ |3| * 3 ^ 2 / |8| + |27| * 3 * 1 ^ 2 / |4| + 3 / |4| + |243| * 1 ^ 4 / |8| + |45| * 1 ^ 2 / |8| ≤ 100 -/ norm_num)
    --> ⊢ ‖R.test a (bOf a J ν) f c ((fun i => i) ⟨4, ⋯⟩) + Q.test a (bOf a J ν) f' d ((fun i => i) ⟨4, ⋯⟩)‖ ≤ 10 ^ 49 * η
    · exact (norm_add_le_of_le (H.o.ev_le hN ck (by omega)) ((RCLike.norm_conj _).trans_le (G.o.ev_le hN dk (by omega)))).trans (by linarith)
    --> ⊢ ‖R.test a (bOf a J ν) f c ((fun i => i) ⟨5, ⋯⟩) + Q.test a (bOf a J ν) f' d ((fun i => i) ⟨5, ⋯⟩)‖ ≤ 10 ^ 49 * η
    · exact (norm_add_le_of_le (H.o.ev_le hN (R.bX ck) (by omega)) ((RCLike.norm_conj _).trans_le (G.o.ev_le hN (Q.bX dk) (by omega)))).trans (by linarith)
  --> ⊢ 0.9 ≤ ‖((pole α μ (N + 2) (fun n => R.six a ν c 0 ↑n) fun n => Q.six a ν d 0 ↑n) + pole α μ (N + 2) (fun n => R.six a ν c 1 ↑n) fun n => Q.six a ν d 1 ↑n) + pole α μ (N + 2) (fun n => R.six a ν c 2 ↑n) fun n => Q.six a ν d 2 ↑n‖
  · have x := congrArg f (tot R c); have y := congrArg f' (tot Q d); simp only [map_add, map_smul, real_smul] at x y
    --> x : f (R.six a ν c 0) + f (R.six a ν c 1) + f (R.six a ν c 2) = ↑(3 * (9 * a ^ 2 + 15 * a + 6 - J)) * f c
    --> y : f' (Q.six a ν d 0) + f' (Q.six a ν d 1) + f' (Q.six a ν d 2) = ↑(3 * (9 * a ^ 2 + 15 * a + 6 - J)) * f' d
    refine le_of_le_of_eq (b := ‖(3 * (9 * a ^ 2 + 15 * a + 6 - J) : ℝ) * (f c + f' d)‖) (le_trans ?_ (re_le_norm _)) (congrArg _ ?_)
    --> ⊢ 0.9 ≤ (↑(3 * (9 * a ^ 2 + 15 * a + 6 - J)) * (f c + f' d)).re
    · have := (abs_le.1 ((abs_re_le_norm _).trans (mom 0 (by omega)))).1
      --> this : -(10 ^ 9 * η + 1 * (10 ^ 9 * η)) ≤ (f ((⇑R.X)^[0] c) + f' ((⇑Q.X)^[0] d) - ↑(t 0)).re
      simp only [Function.iterate_zero, id, sub_re, ofReal_re] at this
      --> this : -(10 ^ 9 * η + 1 * (10 ^ 9 * η)) ≤ (f c + f' d).re - t 0
      rw [re_ofReal_mul]; obtain ⟨_, _, _, _, _⟩ := box
      --> left✝³ : 1 / 20000 ≤ a;  left✝² : a ≤ 0.15;  left✝¹ : 2 ≤ J;  left✝ : J ≤ 2.31
      --> right✝ : -1.1 ≤ ν ∧ ν ≤ -0.9  ⊢ 0.9 ≤ 3 * (9 * a ^ 2 + 15 * a + 6 - J) * (f c + f' d).re
      have p : 9 ≤ 3 * (9 * a ^ 2 + 15 * a + 6 - J) := by linarith [sq_nonneg a]
      exact le_trans (by norm_num) (mul_le_mul p (show 1 / 10 ≤ (f c + f' d).re by linarith) (by norm_num) (by linarith))
    --> ⊢ ↑(3 * (9 * a ^ 2 + 15 * a + 6 - J)) * (f c + f' d) = …
    · change _ = f (R.six a ν c 0) + f' (Q.six a ν d 0) + (f (R.six a ν c 1) + f' (Q.six a ν d 1)) + (f (R.six a ν c 2) + f' (Q.six a ν d 2))
      --> ⊢ … = f (R.six a ν c 0) + f' (Q.six a ν d 0) + (f (R.six a ν c 1) + f' (Q.six a ν d 1)) + (f (R.six a ν c 2) + f' (Q.six a ν d 2))
      linear_combination -x - y

end Anyon
end

/-! ## Fixed-point arithmetic for the kernel -/
namespace Anyon
scoped infixl:65 " +' " => Nat.add
scoped infixl:70 " *' " => Nat.mul

/-- The precision `P` in bits, `t = 10000 + 20000 s`, and `J` and `b + 4` times `2 ^ P`. -/
structure Pm where (P t : ℕ) (J B : ℤ)
/-- A checkpoint: the index, the number and level of the blocks that led to it, the bits dropped, and the two numbers. -/
structure St where
  (k g m sh : ℕ) (r0 r1 : ℤ)
  deriving Inhabited
structure Ctx where (t LL Pc Z : ℕ) (J1 J2 B : ℤ)

noncomputable section
def kmul (a b : ℤ) : ℤ := Int.rec (fun m => Int.rec (fun n => .ofNat (m *' n)) (fun _ => a * b) b) (fun _ => a * b) a
def ksc (m : ℕ) (b : ℤ) : ℤ := Int.rec (fun n => .ofNat (m *' n)) (fun _ => m * b) b
def kadd (a b : ℤ) : ℤ := Int.rec (fun m => Int.rec (fun n => .ofNat (m +' n)) (fun _ => a + b) b) (fun _ => a + b) a
def ksub (a b : ℤ) : ℤ :=
  Int.rec (fun m => Int.rec (fun n => Bool.rec (a - b) (.ofNat (Nat.sub m n)) (Nat.ble n m)) (fun _ => a - b) b) (fun _ => a - b) a
def kdiv (a : ℤ) (d : ℕ) : ℤ := Int.rec (fun m => .ofNat (Nat.div m d)) (fun _ => a / d) a
def kshr (a : ℤ) (p : ℕ) : ℤ := Int.rec (fun m => .ofNat (Nat.shiftRight m p)) (fun m => .negSucc (Nat.shiftRight m p)) a
def chk (a : ℤ) (B : ℕ) (k : Bool) : Bool := Bool.rec false k (Int.rec (fun m => Nat.ble m B) (fun m => Nat.ble (m +' 1) B) a)
def comb (p : ℕ) (A x B y : ℤ) (d : ℕ) : ℤ := kdiv (kshr (ksub (kmul A x) (kmul B y)) p) d

namespace Ctx
variable (C : Ctx)
def H (k : ℕ) : ℕ := nat_lit 10000 +' C.t +' nat_lit 40000 *' k
end Ctx

def provided (k c : Bool) : Bool := Bool.rec false k c

namespace Pm
variable (Q : Pm)
def ctx (sh : ℕ) : Ctx := ⟨Q.t, 36 * ((Q.t : ℤ) - 10000).natAbs ^ 2, Q.P - sh, 2 ^ (Q.P - sh), kshr Q.J sh, kshr (kmul Q.J Q.J) (Q.P + sh), kshr Q.B sh⟩
end Pm
end

inductive Chain (f : St → St → Bool) (a : St) : St → Prop
  | nil : Chain f a a
  | snoc (b c : St) : Chain f a b → f b c = true → Chain f a c

open Lean in
/-- Declares the checkpoints, one theorem for each stretch between them, and `name : Chain f name.first name.last`. -/
def declareChain (name : Name) (f : Expr) (states : Array St) : CoreM Unit := do
  let int : ℤ → Expr | .ofNat n => .app (mkConst ``Int.ofNat) (mkRawNatLit n) | .negSucc n => .app (mkConst ``Int.negSucc) (mkRawNatLit n)
  let nm (i : ℕ) := name.str (if i = 0 then "first" else if i + 1 = states.size then "last" else s!"state{i}")
  let first := mkConst (nm 0)
  let mut proof := mkApp2 (mkConst ``Chain.nil) f first
  for i in [0:states.size] do
    let s := states[i]!
    let value := mkAppN (mkConst ``St.mk) (#[s.k, s.g, s.m, s.sh].map mkRawNatLit ++ #[s.r0, s.r1].map int)
    addDecl (.defnDecl { name := nm i, levelParams := [], type := mkConst ``St, value, hints := .abbrev, safety := .safe })
    if 0 < i then
      let h := name.str s!"step{i}"; let b := mkConst (nm (i - 1)); let c := mkConst (nm i)
      let type := mkApp3 (mkConst ``Eq [1]) (mkConst ``Bool) (mkApp2 f b c) (mkConst ``Bool.true)
      addDecl (.thmDecl { name := h, levelParams := [], type, value := mkApp2 (mkConst ``Eq.refl [1]) (mkConst ``Bool) (mkConst ``Bool.true) })
      proof := mkApp6 (mkConst ``Chain.snoc) f first b c proof (mkConst h)
  addDecl (.thmDecl { name, levelParams := [], type := mkApp3 (mkConst ``Chain) f first (mkConst (nm (states.size - 1))), value := proof })

end Anyon

/-! ## The rounding errors of the fixed-point arithmetic -/
noncomputable section
namespace Anyon
open Complex
open Finset (range)

@[simp] lemma kmul_eq (a b) : kmul a b = a * b := by cases a <;> cases b <;> rfl
@[simp] lemma ksc_eq (a b) : ksc a b = a * b := by cases b <;> rfl
@[simp] lemma kadd_eq (a b) : kadd a b = a + b := by cases a <;> cases b <;> rfl
@[simp] lemma kdiv_eq (a d) : kdiv a d = a / d := by cases a <;> rfl
@[simp] lemma ksub_eq (a b) : ksub a b = a - b := by
  rcases a with m | m <;> rcases b with n | n <;> try rfl
  --> m n : ℕ  ⊢ ksub (Int.ofNat m) (Int.ofNat n) = Int.ofNat m - Int.ofNat n
  simp only [ksub]; cases h : Nat.ble n m; rfl; /-> h : n.ble m = true  ⊢ Bool.rec (Int.ofNat m - Int.ofNat n) (Int.ofNat (m.sub n)) true = Int.ofNat m - Int.ofNat n -/ exact Int.ofNat_sub (Nat.le_of_ble_eq_true h)
lemma kshr_eq (a p) : kshr a p = a / (2 ^ p : ℕ) := by rw [← Int.shiftRight_eq_div_pow]; /-> ⊢ kshr a p = a >>> p -/ cases a <;> rfl
lemma chk_eq (a B k) : chk a B k = true ↔ Ab a B ∧ k = true := by
  have : chk a B k = (Nat.ble a.natAbs B && k) := by
    have e (c) : Bool.rec false k c = (c && k) := by cases c <;> rfl
    rw [← e]; /-> ⊢ chk a B k = Bool.rec false k (a.natAbs.ble B) -/ cases a <;> rfl
  rw [this, Bool.and_eq_true, Nat.ble_eq, ← Nat.cast_le (α := ℝ)]; /-> ⊢ ↑a.natAbs ≤ ↑B ∧ k = true ↔ Ab ↑a ↑B ∧ k = true -/ simp [Ab]
lemma div_err (a : ℤ) (d : ℕ) : Ab ((a / d : ℤ) - a / d) 1 := by
  have := Int.floor_div_natCast (a : ℝ) d; rw [Int.floor_intCast] at this
  --> this : ⌊↑a / ↑d⌋ = a / ↑d
  rw [← this, Ab, abs_le]; /-> ⊢ -1 ≤ ↑⌊↑a / ↑d⌋ - ↑a / ↑d ∧ ↑⌊↑a / ↑d⌋ - ↑a / ↑d ≤ 1 -/ constructor <;> linarith [Int.floor_le (a / d : ℝ), Int.lt_floor_add_one (a / d : ℝ)]
lemma shr_err (a : ℤ) (p : ℕ) : Ab (kshr a p - a / 2 ^ p) 1 := by simpa [kshr_eq] using div_err a (2 ^ p)
lemma Ab.to {x y B C : ℝ} (h : Ab x B) (e : y = x) (k : B ≤ C) : Ab y C := e ▸ h.le k
lemma Ab.pos {x : ℝ} (h : 0 ≤ x) : Ab x x := (abs_of_nonneg h).le
lemma Ab.nat {n : ℕ} {B : ℝ} (h : (n : ℝ) ≤ B) : Ab n B := (Ab.pos n.cast_nonneg).le h
lemma Ab.coe {x B : ℝ} (h : Ab x B) : ‖(x : ℂ)‖ ≤ B := (norm_real x).trans_le h
lemma comb_err {p d : ℕ} {A x B y : ℤ} {a b e X : ℝ} (hA : Ab (A - 2 ^ p * a) e) (hB : Ab (B - 2 ^ p * b) e)
    (hx : Ab (x / 2 ^ p) X) (hy : Ab (y / 2 ^ p) X) : Ab (comb p A x B y d - (a * x - b * y) / d) (2 * e * X + 2) := by
  refine ((div_err (kshr (A * x - B * y) p) d).add (((shr_err (A * x - B * y) p).add ((hA.mul hx).sub (hB.mul hy))).mul
    ((Ab.pos (by positivity)).le (Nat.cast_inv_le_one d)))).to ?_ (by linarith)
  --> ⊢ ↑(comb p A x B y d) - (a * ↑x - b * ↑y) / ↑d = ↑(kshr (A * x - B * y) p / ↑d) - ↑(kshr (A * x - B * y) p) / ↑d + (↑(kshr (A * x - B * y) p) - ↑(A * x - B * y) / 2 ^ p + ((↑A - 2 ^ p * a) * (↑x / 2 ^ p) - (↑B - 2 ^ p * b) * (↑y / 2 ^ p))) * (↑d)⁻¹
  simp only [comb, kmul_eq, ksub_eq, kdiv_eq, div_eq_mul_inv _ (d : ℝ)]; generalize (d : ℝ)⁻¹ = i; push_cast; field_simp; /-> i : ℝ  ⊢ (↑(kshr (A * x - B * y) p / ↑d) - (a * ↑x - b * ↑y) * i) * 2 ^ p = (↑(kshr (A * x - B * y) p / ↑d) - i * ↑(kshr (A * x - B * y) p)) * 2 ^ p + i * (↑(kshr (A * x - B * y) p) * 2 ^ p - (↑x * ↑A - ↑y * ↑B) + (↑x * (↑A - a * 2 ^ p) - ↑y * (↑B - b * 2 ^ p))) -/ ring

structure Ctx.Ok (C : Ctx) (s J b : ℝ) : Prop where
  Z : (C.Z : ℝ) = 2 ^ C.Pc
  t : (C.t : ℝ) = 10000 + 20000 * s
  LL : (C.LL : ℝ) = 36 * (20000 * s) ^ 2
  s : s ≤ 1
  J1 : Ab (C.J1 - 2 ^ C.Pc * J) 1
  J2 : Ab (C.J2 - 2 ^ C.Pc * J ^ 2) 1
  B : Ab (C.B - 2 ^ C.Pc * (b + 4)) 1
def Vk (s J : ℝ) (k : ℕ) : ℝ := 2 * (hk s k + 2) ^ 2 + 36 * s ^ 2 - 2 * J

variable {C : Ctx} {s J b δ : ℝ} {S : Side} {m : ℕ} {R : ℕ → ℂ}
lemma Ctx.Ok.H (o : C.Ok s J b) (k : ℕ) : (C.H k : ℝ) = 20000 * hk s k := by simp [Ctx.H, o.t, hk]; /-> ⊢ 10000 + (10000 + 20000 * s) + 40000 * ↑k = 20000 * (1 + s + 2 * ↑k) -/ ring

lemma Side.Ok.half (o : S.Ok) (n : ℕ) : S.kZ n * S.kZ (n + 1) * S.r (n + 2) (1 / 2) = uu S.J (S.hZ n) * S.r n (1 / 2) - S.L * (S.kZ n * S.r (n + 1) (1 / 2)) := by
  have a := o.rel1 n (y := 1 / 2) (by norm_num); have b := o.rel2 (n + 1) (y := 1 / 2) (by norm_num)
  --> a : ↑(S.c n) * S.r n (1 / 2) = 1 / 2 * deriv (S.r (n + 1)) (1 / 2) + ↑(S.c n) * S.r (n + 1) (1 / 2)
  --> b : ↑(S.k (n + 1)) * S.r (n + 1 + 1) (1 / 2) = (1 - 1 / 2) * deriv (S.r (n + 1)) (1 / 2) + (↑(S.c (n + 1)) - 1 - ↑S.L) * S.r (n + 1) (1 / 2)
  rw [Side.c_succ, S.k_eq] at b; rw [S.c_eq] at a b
  --> a : ↑(S.cZ ↑n) * S.r n (1 / 2) = 1 / 2 * deriv (S.r (n + 1)) (1 / 2) + ↑(S.cZ ↑n) * S.r (n + 1) (1 / 2)
  --> b : ↑(S.kZ ↑(n + 1)) * S.r (n + 1 + 1) (1 / 2) = … + (↑(S.cZ ↑n + 1) - 1 - ↑S.L) * S.r (n + 1) (1 / 2)
  rw [show uu S.J (S.hZ n) = S.kZ n * S.cZ n from (div_mul_cancel₀ _ (o.ne n)).symm]; push_cast at b ⊢; /-> b : ↑(S.kZ (↑n + 1)) * S.r (n + 1 + 1) (1 / 2) = … + (↑(S.cZ ↑n) + 1 - 1 - ↑S.L) * S.r (n + 1) (1 / 2)  ⊢ … = ↑(S.kZ ↑n) * ↑(S.cZ ↑n) * S.r n (1 / 2) - … -/ linear_combination S.kZ n * (b - a)
lemma Start.recur (H : Start S m s J) (k : ℕ) :
    S.Rk m (k + 1 + 1) = (Vk s J k / sk (k + 1) : ℝ) * S.Rk m (k + 1) - (Uk s J k / (sk k * sk (k + 1)) : ℝ) * S.Rk m k := by
  have a := H.o.half (2 * m + 2 * k); have b := H.o.half (2 * m + 2 * k + 1); have c := H.o.half (2 * m + 2 * k + 2)
  --> a : ↑(S.kZ ↑(2 * m + 2 * k)) * ↑(S.kZ (↑(2 * m + 2 * k) + 1)) * S.r (2 * m + 2 * k + 2) (1 / 2) = ↑(uu S.J (S.hZ ↑(2 * m + 2 * k))) * S.r (2 * m + 2 * k) (1 / 2) - ↑S.L * (↑(S.kZ ↑(2 * m + 2 * k)) * S.r (2 * m + 2 * k + 1) (1 / 2))
  --> b : ↑(S.kZ ↑(2 * m + 2 * k + 1)) * ↑(S.kZ (↑(2 * m + 2 * k + 1) + 1)) * S.r (2 * m + 2 * k + 1 + 2) (1 / 2) = ↑(uu S.J (S.hZ ↑(2 * m + 2 * k + 1))) * S.r (2 * m + 2 * k + 1) (1 / 2) - ↑S.L * (↑(S.kZ ↑(2 * m + 2 * k + 1)) * S.r (2 * m + 2 * k + 1 + 1) (1 / 2))
  --> c : ↑(S.kZ ↑(2 * m + 2 * k + 2)) * ↑(S.kZ (↑(2 * m + 2 * k + 2) + 1)) * S.r (2 * m + 2 * k + 2 + 2) (1 / 2) = ↑(uu S.J (S.hZ ↑(2 * m + 2 * k + 2))) * S.r (2 * m + 2 * k + 2) (1 / 2) - ↑S.L * (↑(S.kZ ↑(2 * m + 2 * k + 2)) * S.r (2 * m + 2 * k + 2 + 1) (1 / 2))
  have := ofReal_ne_zero.2 (sk_pos k).ne'; have := ofReal_ne_zero.2 (sk_pos (k + 1)).ne'
  --> this✝ : ↑(sk k) ≠ 0;  this : ↑(sk (k + 1)) ≠ 0
  simp only [H.h, H.hJ, H.L, uu] at a b c; simp only [Side.Rk, phi_succ, Vk, Uk, uu, hk]; push_cast at a b c ⊢
  --> a : ↑(S.kZ (2 * ↑m + 2 * ↑k)) * ↑(S.kZ (2 * ↑m + 2 * ↑k + 1)) * S.r (2 * m + 2 * k + 2) (1 / 2) = ((1 + ↑s + (2 * ↑m + 2 * ↑k) - 2 * ↑m) * (1 + ↑s + (2 * ↑m + 2 * ↑k) - 2 * ↑m + 1) - ↑J) * S.r (2 * m + 2 * k) (1 / 2) - -6 * ↑s * (↑(S.kZ (2 * ↑m + 2 * ↑k)) * S.r (2 * m + 2 * k + 1) (1 / 2))
  --> b : ↑(S.kZ (2 * ↑m + 2 * ↑k + 1)) * ↑(S.kZ (2 * ↑m + 2 * ↑k + 1 + 1)) * S.r (2 * m + 2 * k + 1 + 2) (1 / 2) = ((1 + ↑s + (2 * ↑m + 2 * ↑k + 1) - 2 * ↑m) * (1 + ↑s + (2 * ↑m + 2 * ↑k + 1) - 2 * ↑m + 1) - ↑J) * S.r (2 * m + 2 * k + 1) (1 / 2) - -6 * ↑s * (↑(S.kZ (2 * ↑m + 2 * ↑k + 1)) * S.r (2 * m + 2 * k + 1 + 1) (1 / 2))
  --> c : ↑(S.kZ (2 * ↑m + 2 * ↑k + 2)) * ↑(S.kZ (2 * ↑m + 2 * ↑k + 2 + 1)) * S.r (2 * m + 2 * k + 2 + 2) (1 / 2) = ((1 + ↑s + (2 * ↑m + 2 * ↑k + 2) - 2 * ↑m) * (1 + ↑s + (2 * ↑m + 2 * ↑k + 2) - 2 * ↑m + 1) - ↑J) * S.r (2 * m + 2 * k + 2) (1 / 2) - -6 * ↑s * (↑(S.kZ (2 * ↑m + 2 * ↑k + 2)) * S.r (2 * m + 2 * k + 2 + 1) (1 / 2))
  --> ⊢ (long)
  linear_combination (norm := (field_simp; ring_nf)) S.phi m k / (sk k * sk (k + 1) : ℂ) * (S.kZ (2 * m + 2 * k) * S.kZ (2 * m + 2 * k + 1) * c +
    6 * s * S.kZ (2 * m + 2 * k) * b - ((2 + s + 2 * k) * (3 + s + 2 * k) - J : ℂ) * a)

structure Pm.Ok (Q : Pm) (s J b δ : ℝ) : Prop where
  t : (Q.t : ℝ) = 10000 + 20000 * s
  J : (Q.J : ℝ) = 2 ^ Q.P * J
  B : (Q.B : ℝ) = 2 ^ Q.P * (b + 4)
  δ : δ = (2 ^ Q.P)⁻¹

end Anyon
end

/-! ## The minimal solutions of the two recurrences, as continued fractions -/
noncomputable section
namespace Anyon
open Filter Topology
open Finset (range)

def CF (a x : ℕ → ℝ) (k0 : ℕ) : Prop := ∀ k, k0 ≤ k → 0 ≤ x k ∧ x k ≤ 1 / 5 ∧ x k * (1 - x (k + 1)) = a k
lemma CF.exists {a : ℕ → ℝ} (h : ∀ k, 1 ≤ k → 0 ≤ a k ∧ a k ≤ 4 / 25) : ∃ x, CF a x 1 := by
  let y : ℕ → ℕ → ℝ := fun n => Nat.rec (fun _ => 0) (fun _ y k => a k / (1 - y (k + 1))) n
  have e (n k) : y (n + 1) k = a k / (1 - y n (k + 1)) := rfl
  have b (n) : ∀ k, 1 ≤ k → 0 ≤ y n k ∧ y n k ≤ 1 / 5 := by
    induction n with
    --> ⊢ ∀ (k : ℕ), 1 ≤ k → 0 ≤ y 0 k ∧ y 0 k ≤ 1 / 5
    | zero => simp [y]
    --> ih : ∀ (k : ℕ), 1 ≤ k → 0 ≤ y n k ∧ y n k ≤ 1 / 5
    --> ⊢ ∀ (k : ℕ), 1 ≤ k → 0 ≤ y (n + 1) k ∧ y (n + 1) k ≤ 1 / 5
    | succ n ih => intro k hk; have := ih (k + 1) (by omega); have := h k hk; rw [e, le_div_iff₀ (by linarith), div_le_iff₀ (by linarith)]; /-> k : ℕ;  hk : 1 ≤ k;  this✝ : 0 ≤ y n (k + 1) ∧ y n (k + 1) ≤ 1 / 5;  this : 0 ≤ a k ∧ a k ≤ 4 / 25  ⊢ 0 * (1 - y n (k + 1)) ≤ a k ∧ a k ≤ 1 / 5 * (1 - y n (k + 1)) -/ constructor <;> linarith
  have m (n) : ∀ k, 1 ≤ k → y n k ≤ y (n + 1) k := by
    induction n with
    --> ⊢ ∀ (k : ℕ), 1 ≤ k → y 0 k ≤ y (0 + 1) k
    | zero => exact fun k hk => (b 1 k hk).1
    --> ih : ∀ (k : ℕ), 1 ≤ k → y n k ≤ y (n + 1) k  ⊢ ∀ (k : ℕ), 1 ≤ k → y (n + 1) k ≤ y (n + 1 + 1) k
    | succ n ih => intro k hk; /-> k : ℕ;  hk : 1 ≤ k -/ exact div_le_div_of_nonneg_left (h k hk).1 (by linarith [b (n + 1) (k + 1) (by omega)]) (by linarith [ih (k + 1) (by omega)])
  have t (k hk) := tendsto_atTop_ciSup (f := (y · k)) (monotone_nat_of_le_succ fun n => m n k hk) ⟨1 / 5, Set.forall_mem_range.2 fun n => (b n k hk).2⟩
  --> t : ∀ (k : ℕ), 1 ≤ k → Tendsto (fun x => y x k) atTop (𝓝 (⨆ i, y i k))
  refine ⟨fun k => ⨆ n, y n k, fun k hk => ⟨ge_of_tendsto' (t k hk) fun n => (b n k hk).1, le_of_tendsto' (t k hk) fun n => (b n k hk).2,
    tendsto_nhds_unique (((t k hk).comp (tendsto_add_atTop_nat 1)).mul ((t (k + 1) (by omega)).const_sub 1)) (tendsto_const_nhds.congr fun n => ?_)⟩⟩
  --> k : ℕ;  hk : 1 ≤ k;  n : ℕ  ⊢ a k = ((fun x => y x k) ∘ fun a => a + 1) n * (1 - y n (k + 1))
  exact (div_mul_cancel₀ _ (by linarith [b n (k + 1) (by omega)])).symm
lemma CF.le {a x a' x' : ℕ → ℝ} {k0 : ℕ} {ε : ℝ} (h : CF a x k0) (h' : CF a' x' k0) (e0 : 0 ≤ ε) (e : ∀ k, k0 ≤ k → a k - a' k ≤ ε) : x k0 - x' k0 ≤ 2 * ε := by
  have (n : ℕ) : ∀ k, k0 ≤ k → x k - x' k ≤ 2 * ε + (1 / 4) ^ n := by
    induction n with
    --> ⊢ ∀ (k : ℕ), k0 ≤ k → x k - x' k ≤ 2 * ε + (1 / 4) ^ 0
    | zero => intro k hk; rw [pow_zero]; /-> k : ℕ;  hk : k0 ≤ k  ⊢ x k - x' k ≤ 2 * ε + 1 -/ linarith [h k hk, h' k hk]
    | succ n ih =>
      --> ih : ∀ (k : ℕ), k0 ≤ k → x k - x' k ≤ 2 * ε + (1 / 4) ^ n
      --> ⊢ ∀ (k : ℕ), k0 ≤ k → x k - x' k ≤ 2 * ε + (1 / 4) ^ (n + 1)
      intro k hk; have p : (0 : ℝ) ≤ (1 / 4) ^ n := by positivity
      --> k : ℕ;  hk : k0 ≤ k
      obtain ⟨a0, a1, a2⟩ := h' k hk; rw [pow_succ]; by_contra! c
      --> a0 : 0 ≤ x' k;  a1 : x' k ≤ 1 / 5;  a2 : x' k * (1 - x' (k + 1)) = a' k
      --> c : 2 * ε + (1 / 4) ^ n * (1 / 4) < x k - x' k  ⊢ False
      have := mul_le_mul_of_nonneg_left (ih (k + 1) (by omega)) a0
      --> this : x' k * (x (k + 1) - x' (k + 1)) ≤ x' k * (2 * ε + (1 / 4) ^ n)
      have := mul_le_mul_of_nonneg_left (h (k + 1) (by omega)).2.1 (show 0 ≤ x k - x' k by linarith)
      --> this : (x k - x' k) * x (k + 1) ≤ (x k - x' k) * (1 / 5)
      have := mul_le_mul_of_nonneg_right a1 (show 0 ≤ 2 * ε + (1 / 4) ^ n by linarith)
      --> this : x' k * (2 * ε + (1 / 4) ^ n) ≤ 1 / 5 * (2 * ε + (1 / 4) ^ n)
      linarith [(h k hk).2.2, e k hk]
  simpa using ge_of_tendsto' ((tendsto_pow_atTop_nhds_zero_of_lt_one (by norm_num) (by norm_num)).const_add _) fun n => this n k0 le_rfl

def Dom (s J b : ℝ) : Prop := -0.15 ≤ s ∧ s ≤ 0.15 ∧ 2 ≤ J ∧ J ≤ 2.31 ∧ -1 ≤ b ∧ b ≤ 1
def ak (s J b : ℝ) (k : ℕ) : ℝ := 9 / 4 * (k + 1) ^ 2 * Uk s J k / (dk s J b k * dk s J b (k + 1))
variable {s J b J' b' Δ : ℝ} {x x' : ℕ → ℝ} {k : ℕ}
lemma Dom.est (D : Dom s J b) (h : 1 ≤ k) : 2.85 ≤ hk s k ∧ 5 / 2 * hk s k ^ 3 - 0.225 * hk s k ^ 2 - 3 * hk s k - 1 ≤ dk s J b k ∧
    dk s J b k ≤ 5 / 2 * (2 * k + 1.2) ^ 3 ∧ 12 * hk s k + 12 ≤ dk s J b k ∧ 8 ≤ uu J (hk s k) ∧ 8 ≤ uu J (hk s k + 1) := by
  obtain ⟨s0, s1, J0, J1, b0, b1⟩ := D; rify at h
  --> s0 : -0.15 ≤ s;  s1 : s ≤ 0.15;  J0 : 2 ≤ J;  J1 : J ≤ 2.31;  b0 : -1 ≤ b;  b1 : b ≤ 1;  h : 1 ≤ ↑k
  have a : 2.85 ≤ hk s k := by unfold hk; /-> ⊢ 2.85 ≤ 1 + s + 2 * ↑k -/ linarith
  have c : hk s k + 0.05 ≤ 2 * k + 1.2 := by unfold hk; /-> ⊢ 1 + s + 2 * ↑k + 5e-2 ≤ 2 * ↑k + 1.2 -/ linarith
  unfold dk uu; generalize hk s k = t at a c
  --> t : ℝ;  a : 2.85 ≤ t;  c : t + 5e-2 ≤ 2 * ↑k + 1.2
  --> ⊢ 2.85 ≤ t ∧ 5 / 2 * t ^ 3 - 0.225 * t ^ 2 - 3 * t - 1 ≤ 5 / 2 * t ^ 3 + 3 * s / 2 * t ^ 2 + t / 2 - 3 / 2 * J * t - b ∧ 5 / 2 * t ^ 3 + 3 * s / 2 * t ^ 2 + t / 2 - 3 / 2 * J * t - b ≤ 5 / 2 * (2 * ↑k + 1.2) ^ 3 ∧ 12 * t + 12 ≤ 5 / 2 * t ^ 3 + 3 * s / 2 * t ^ 2 + t / 2 - 3 / 2 * J * t - b ∧ 8 ≤ t * (t + 1) - J ∧ 8 ≤ (t + 1) * (t + 1 + 1) - J
  have l : 5 / 2 * t ^ 3 - 0.225 * t ^ 2 - 3 * t - 1 ≤ 5 / 2 * t ^ 3 + 3 * s / 2 * t ^ 2 + t / 2 - 3 / 2 * J * t - b := by nlinarith [sq_nonneg t]
  refine ⟨a, l, by grw [← c]; nlinarith [sq_nonneg t], ?_, by nlinarith, by nlinarith⟩
  --> ⊢ 12 * t + 12 ≤ 5 / 2 * t ^ 3 + 3 * s / 2 * t ^ 2 + t / 2 - 3 / 2 * J * t - b
  linarith [pow_nonneg (sub_nonneg.2 a) 2, pow_nonneg (sub_nonneg.2 a) 3]
lemma Dom.pos (D : Dom s J b) (h : 1 ≤ k) : 0 < dk s J b k := by linarith [D.est h]
lemma Dom.ak (D : Dom s J b) (h : 1 ≤ k) : 0 ≤ ak s J b k ∧ ak s J b k ≤ 0.09 + 0.07 / k := by
  obtain ⟨a, l, -, -, u, v⟩ := D.est h
  --> a : 2.85 ≤ hk s k;  l : 5 / 2 * hk s k ^ 3 - 0.225 * hk s k ^ 2 - 3 * hk s k - 1 ≤ dk s J b k
  --> u : 8 ≤ uu J (hk s k);  v : 8 ≤ uu J (hk s k + 1)
  have l' := (D.est (k := k + 1) (by omega)).2.1
  --> l' : 5 / 2 * hk s (k + 1) ^ 3 - 0.225 * hk s (k + 1) ^ 2 - 3 * hk s (k + 1) - 1 ≤ dk s J b (k + 1)
  have p := D.pos h; have q := D.pos (k := k + 1) (by omega)
  --> p : 0 < dk s J b k;  q : 0 < dk s J b (k + 1)
  have u0 : 0 ≤ uu J (hk s k) := by linarith
  have v0 : 0 ≤ uu J (hk s k + 1) := by linarith
  refine ⟨by unfold Anyon.ak Uk; positivity, ?_⟩
  --> ⊢ Anyon.ak s J b k ≤ 9e-2 + 7e-2 / ↑k
  obtain ⟨t, t0, e⟩ := exists_nonneg_add_of_le a
  --> t : ℝ;  t0 : 0 ≤ t;  e : 2.85 + t = hk s k
  have kk : (k : ℝ) ≤ 1 + t / 2 := by unfold hk at e; /-> e : 2.85 + t = 1 + s + 2 * ↑k -/ linarith [D.1]
  rw [show hk s (k + 1) = hk s k + 2 by simp [hk]; ring, ← e] at l'; rw [← e] at l
  --> l : 5 / 2 * (2.85 + t) ^ 3 - 0.225 * (2.85 + t) ^ 2 - 3 * (2.85 + t) - 1 ≤ dk s J b k
  --> l' : 5 / 2 * (2.85 + t + 2) ^ 3 - 0.225 * (2.85 + t + 2) ^ 2 - 3 * (2.85 + t + 2) - 1 ≤ dk s J b (k + 1)
  replace l : 46 + 56 * t + 21 * t ^ 2 + 5 / 2 * t ^ 3 ≤ dk s J b k := by linarith [sq_nonneg t]
  replace l' : 264 + 171 * t + 36 * t ^ 2 + 5 / 2 * t ^ 3 ≤ dk s J b (k + 1) := by linarith [sq_nonneg t]
  have u1 : uu J (hk s k) ≤ 9 + 6.7 * t + t ^ 2 := by rw [← e, uu]; /-> ⊢ (2.85 + t) * (2.85 + t + 1) - J ≤ 9 + 6.7 * t + t ^ 2 -/ linarith [D.2.2.1]
  have v1 : uu J (hk s k + 1) ≤ 17 + 8.7 * t + t ^ 2 := by rw [← e, uu]; /-> ⊢ (2.85 + t + 1) * (2.85 + t + 1 + 1) - J ≤ 17 + 8.7 * t + t ^ 2 -/ linarith [D.2.2.1]
  calc _ ≤ 9 / 4 * (1 + t / 2 + 1) ^ 2 * ((9 + 6.7 * t + t ^ 2) * (17 + 8.7 * t + t ^ 2)) /
        ((46 + 56 * t + 21 * t ^ 2 + 5 / 2 * t ^ 3) * (264 + 171 * t + 36 * t ^ 2 + 5 / 2 * t ^ 3)) := by unfold Anyon.ak Uk; /-> ⊢ 9 / 4 * (↑k + 1) ^ 2 * (uu J (hk s k) * uu J (hk s k + 1)) / (dk s J b k * dk s J b (k + 1)) ≤ … -/ gcongr
    _ ≤ 0.09 + 0.07 / (1 + t / 2) := by
      field_simp; have p := pow_nonneg t0; /-> p : ∀ (n : ℕ), 0 ≤ t ^ n  ⊢ 9 * (2 + t) * (2 + t + 2) ^ 2 * (9 + t * 6.7 + t ^ 2) * (17 + t * 8.7 + t ^ 2) ≤ 4 * (2 * (46 + t * 56 + t ^ 2 * 21) + t ^ 3 * 5) * (2 * (264 + t * 171 + t ^ 2 * 36) + t ^ 3 * 5) * ((2 + t) * 9e-2 + 2 * 7e-2) -/ linarith [p 2, p 3, p 4, p 5, p 6]
    _ ≤ _ := by gcongr
lemma Dom.cf (D : Dom s J b) : ∃ x, CF (Anyon.ak s J b) x 1 :=
  CF.exists fun k h => ⟨(D.ak h).1, (D.ak h).2.trans (by grw [← h]; /-> ⊢ 9e-2 + 7e-2 / ↑1 ≤ 4 / 25 -/ norm_num)⟩
lemma Dom.tail (D : Dom s J b) (c : CF (Anyon.ak s J b) x 1) (h : 1 ≤ k) : dk s J b k * x k ≤ 2 * (k + 2) ^ 3 := by
  have := CF.le (k0 := k) (x := x) (a' := fun _ => 0.09) (x' := fun _ => 0.1) (ε := 0.07 / k) (fun j hj => c j (h.trans hj)) (fun _ _ => by norm_num) (by positivity)
    fun j hj => by grw [(D.ak (h.trans hj)).2, ← hj]; /-> j : ℕ;  hj : k ≤ j  ⊢ 9e-2 + 7e-2 / ↑k - 9e-2 ≤ 7e-2 / ↑k -/ simp
  --> this : x k - 0.1 ≤ 2 * (7e-2 / ↑k)
  refine (mul_le_mul (D.est h).2.2.1 (sub_le_iff_le_add.1 this) (c k h).1 (by positivity)).trans ?_
  --> ⊢ 5 / 2 * (2 * ↑k + 1.2) ^ 3 * (2 * (7e-2 / ↑k) + 0.1) ≤ 2 * (↑k + 2) ^ 3
  have k0 : (0 : ℝ) < k := by positivity
  rify at h; field_simp; /-> h : 1 ≤ ↑k  ⊢ 5 * (2 * ↑k + 1.2) ^ 3 * (2 * 7e-2 + ↑k * 0.1) ≤ 2 ^ 2 * ↑k * (↑k + 2) ^ 3 -/ linarith [pow_pos k0 2, pow_pos k0 3]

/-- The defect in the first equation of the recurrence. -/
def Fk (s J b x : ℝ) : ℝ := dk s J b 0 - 9 / 4 * Uk s J 0 / (dk s J b 1 * (1 - x))
lemma Dom.lip (D : Dom s J b) (D' : Dom s J' b') (c : CF (Anyon.ak s J b) x 1) (c' : CF (Anyon.ak s J' b') x' 1) (hJ : |J - J'| ≤ Δ) (hb : |b - b'| ≤ Δ) :
    x 1 - x' 1 ≤ 2 * (0.08 * Δ) := by
  have d0 := (abs_nonneg _).trans hJ
  --> d0 : 0 ≤ Δ
  refine c.le c' (by positivity) fun k h => ?_
  --> k : ℕ;  h : 1 ≤ k  ⊢ Anyon.ak s J b k - Anyon.ak s J' b' k ≤ 8e-2 * Δ
  obtain ⟨j0, j1⟩ := abs_le.1 hJ; obtain ⟨b0, b1⟩ := abs_le.1 hb
  --> j0 : -Δ ≤ J - J';  j1 : J - J' ≤ Δ;  b0 : -Δ ≤ b - b';  b1 : b - b' ≤ Δ
  have r {u v : ℝ} (p : 0 ≤ v) (e : u ≤ v * (Δ / 8 + 1)) : u ≤ v * Real.exp (Δ / 8) := by grw [e, Real.add_one_le_exp]
  have d {k} (h : 1 ≤ k) : dk s J' b' k / Real.exp (Δ / 8) ≤ dk s J b k := (div_le_iff₀ (Real.exp_pos _)).2 (r (D.pos h).le (by
    --> h✝ : 1 ≤ k✝  ⊢ dk s J' b' k ≤ dk s J b k * (Δ / 8 + 1)
    obtain ⟨a, -, -, e, -⟩ := D.est h
    --> a : 2.85 ≤ hk s k;  e : 12 * hk s k + 12 ≤ dk s J b k
    have : dk s J' b' k = dk s J b k + 3 / 2 * (J - J') * hk s k + (b - b') := by unfold dk; /-> ⊢ 5 / 2 * hk s k ^ 3 + 3 * s / 2 * hk s k ^ 2 + hk s k / 2 - 3 / 2 * J' * hk s k - b' = 5 / 2 * hk s k ^ 3 + 3 * s / 2 * hk s k ^ 2 + hk s k / 2 - 3 / 2 * J * hk s k - b + 3 / 2 * (J - J') * hk s k + (b - b') -/ ring
    nlinarith))
  obtain ⟨-, -, -, -, u, v⟩ := D'.est h
  --> u : 8 ≤ uu J' (hk s k);  v : 8 ≤ uu J' (hk s k + 1)
  have v0 : 0 ≤ uu J (hk s k + 1) := by linarith [D.est h]
  have w {t} (e : 8 ≤ uu J' t) : uu J t ≤ uu J' t * Real.exp (Δ / 8) := r (by linarith) (by have : uu J t = uu J' t - (J - J') := (by unfold uu; ring); /-> t : ℝ;  e : 8 ≤ uu J' t  ⊢ uu J t ≤ uu J' t * (Δ / 8 + 1) -/ nlinarith)
  have := D.pos h; have := D.pos (k := k + 1) (by omega)
  --> this✝ : 0 < dk s J b k;  this : 0 < dk s J b (k + 1)
  have p := D'.pos h; have q := D'.pos (k := k + 1) (by omega)
  --> p : 0 < dk s J' b' k;  q : 0 < dk s J' b' (k + 1)
  have : Anyon.ak s J b k * Real.exp (-(4 * (Δ / 8))) ≤ Anyon.ak s J' b' k := by
    unfold Anyon.ak Uk; grw [w u, w v, ← d h, ← d (k := k + 1) (by omega)]
    --> ⊢ 9 / 4 * (↑k + 1) ^ 2 * (uu J' (hk s k) * Real.exp (Δ / 8) * (uu J' (hk s k + 1) * Real.exp (Δ / 8))) / (dk s J' b' k / Real.exp (Δ / 8) * (dk s J' b' (k + 1) / Real.exp (Δ / 8))) * Real.exp (-(4 * (Δ / 8))) ≤ 9 / 4 * (↑k + 1) ^ 2 * (uu J' (hk s k) * uu J' (hk s k + 1)) / (dk s J' b' k * dk s J' b' (k + 1))
    rw [Real.exp_neg, show Real.exp (4 * (Δ / 8)) = Real.exp (Δ / 8) ^ 4 from Real.exp_nat_mul _ 4]; apply le_of_eq; /-> ⊢ … * (Real.exp (Δ / 8) ^ 4)⁻¹ = … -/ field_simp
  have a0 := (D.ak h).1; have a1 : Anyon.ak s J b k ≤ 0.16 := (D.ak h).2.trans (by grw [← h]; /-> a0 : 0 ≤ Anyon.ak s J b k  ⊢ 9e-2 + 7e-2 / ↑1 ≤ 0.16 -/ norm_num)
  --> a0 : 0 ≤ Anyon.ak s J b k
  grw [← Real.add_one_le_exp] at this; /-> this : Anyon.ak s J b k * (-(4 * (Δ / 8)) + 1) ≤ Anyon.ak s J' b' k -/ nlinarith only [this, a1, d0]
lemma Dom.lipF (D : Dom s J b) (D' : Dom s J' b') (c : CF (Anyon.ak s J b) x 1) (c' : CF (Anyon.ak s J' b') x' 1) (hJ : Ab (J - J') Δ) (hb : Ab (b - b') Δ) :
    Ab (Fk s J b (x 1) - Fk s J' b' (x' 1) + 3 / 2 * (1 + s) * (J - J') + (b - b')) (Δ / 2) := by
  have d0 := (abs_nonneg _).trans hJ
  --> d0 : 0 ≤ Δ
  have hx : Ab (x 1 - x' 1) (2 * (0.08 * Δ)) := abs_sub_le_iff.2 ⟨D.lip D' c c' hJ hb, D'.lip D c' c (abs_sub_comm J _ ▸ hJ) (abs_sub_comm b _ ▸ hb)⟩
  have all {J b x} (D : Dom s J b) (c : CF (Anyon.ak s J b) x 1) : 0 < dk s J b 1 ∧ 0 < 1 - x 1 ∧ Ab (dk s J b 1 * (1 - x 1))⁻¹ (1 / 36.9) ∧ Ab (1 - x 1) 1 ∧ Ab (dk s J b 1) 82 ∧
      Ab (uu J (hk s 0)) 0.74 ∧ Ab (uu J (hk s 0 + 1)) 4.8 := by
    obtain ⟨a, -, u, l, -⟩ := D.est le_rfl; obtain ⟨x0, x1, -⟩ := c 1 le_rfl; obtain ⟨_, _, _, _, -⟩ := D
    --> D : Dom s J✝ b✝;  a : 2.85 ≤ hk s 1;  u : dk s J b 1 ≤ 5 / 2 * (2 * ↑1 + 1.2) ^ 3
    --> l : 12 * hk s 1 + 12 ≤ dk s J b 1;  x0 : 0 ≤ x 1;  x1 : x 1 ≤ 1 / 5;  left✝³ : -0.15 ≤ s
    --> left✝² : s ≤ 0.15;  left✝¹ : 2 ≤ J;  left✝ : J ≤ 2.31
    have y : 36.9 ≤ dk s J b 1 * (1 - x 1) := by nlinarith
    push_cast at u
    --> u : dk s J b 1 ≤ 5 / 2 * (2 * 1 + 1.2) ^ 3
    refine ⟨by linarith, by linarith, (Ab.pos (by positivity)).le (by rw [one_div]; gcongr), (Ab.pos (by linarith)).le (by linarith), (Ab.pos (by linarith)).le (by linarith), ?_, ?_⟩ <;>
      (rw [Ab, abs_le, uu, hk]; push_cast; constructor <;> nlinarith)
  obtain ⟨_, _, i, o, d, u, v⟩ := all D c; obtain ⟨_, _, i', o', d', u', v'⟩ := all D' c'
  --> left✝³ : 0 < dk s J b 1;  left✝² : 0 < 1 - x 1;  i : Ab (dk s J b 1 * (1 - x 1))⁻¹ (1 / 36.9)
  --> o : Ab (1 - x 1) 1;  d : Ab (dk s J b 1) 82;  u : Ab (uu J (hk s 0)) 0.74
  --> v : Ab (uu J (hk s 0 + 1)) 4.8;  left✝¹ : 0 < dk s J' b' 1;  left✝ : 0 < 1 - x' 1
  --> i' : Ab (dk s J' b' 1 * (1 - x' 1))⁻¹ (1 / 36.9);  o' : Ab (1 - x' 1) 1;  d' : Ab (dk s J' b' 1) 82
  --> u' : Ab (uu J' (hk s 0)) 0.74;  v' : Ab (uu J' (hk s 0 + 1)) 4.8
  have h : Ab (3 / 2 * (3 + s)) 4.8 := abs_le.2 ⟨by linarith [D.1], by linarith [D.2.1]⟩
  have dU : Ab (Uk s J' 0 - Uk s J 0) _ := ((u.add v').mul hJ).to (by unfold Uk uu; ring) le_rfl
  --> dU : Ab (Uk s J' 0 - Uk s J 0) ((0.74 + 4.8) * Δ)
  have dy : Ab (dk s J' b' 1 * (1 - x' 1) - dk s J b 1 * (1 - x 1)) _ := ((((h.mul hJ).add hb).mul o').add (d.mul hx)).to (by unfold dk hk; push_cast; ring) le_rfl
  --> dy : Ab (dk s J' b' 1 * (1 - x' 1) - dk s J b 1 * (1 - x 1)) ((4.8 * Δ + Δ) * 1 + 82 * (2 * (8e-2 * Δ)))
  refine ((Ab.self (x := 9 / 4)).mul ((dU.mul i').sub ((((u.mul v).mul dy).mul i).mul i'))).to ?_ (by norm_num; /-> ⊢ 9 / 4 * (277 / 50 * Δ * (10 / 369) + 444 / 125 * (24 / 5 * Δ + Δ + 82 * (2 * (2 / 25 * Δ))) * (10 / 369) * (10 / 369)) ≤ Δ / 2 -/ linarith)
  --> ⊢ … + (b - b') = 9 / 4 * ((Uk s J' 0 - Uk s J 0) * (dk s J' b' 1 * (1 - x' 1))⁻¹ - uu J (hk s 0) * uu J (hk s 0 + 1) * (dk s J' b' 1 * (1 - x' 1) - dk s J b 1 * (1 - x 1)) * (dk s J b 1 * (1 - x 1))⁻¹ * (dk s J' b' 1 * (1 - x' 1))⁻¹)
  rw [Fk, Fk, ← Uk, show dk s J' b' 0 = dk s J b 0 + 3 / 2 * (1 + s) * (J - J') + (b - b') by unfold dk hk; push_cast; ring]; field_simp; ring

/-- Near a point where both defects are small, there is one where both vanish. -/
theorem exact_root {η : ℝ} (e0 : 0 ≤ η) (D : ∀ J' b', |J' - J| ≤ 2 * η → |b' - b| ≤ 2 * η → Dom s J' b')
    (f : ∀ x, CF (ak s J b) x 1 → Ab (Fk s J b (x 1)) η) (g : ∀ x, CF (ak (-s) J (-b)) x 1 → Ab (Fk (-s) J (-b) (x 1)) η) :
    ∃ J' b' x y, |J' - J| ≤ 2 * η ∧ |b' - b| ≤ 2 * η ∧ CF (ak s J' b') x 1 ∧ CF (ak (-s) J' (-b')) y 1 ∧ Fk s J' b' (x 1) = 0 ∧ Fk (-s) J' (-b') (y 1) = 0 := by
  let B := Metric.closedBall (J, b) (2 * η)
  have m {p} (h : p ∈ B) : |p.1 - J| ≤ 2 * η ∧ |p.2 - b| ≤ 2 * η := max_le_iff.1 h
  have d1 (p) (h : p ∈ B) := D _ _ (m h).1 (m h).2
  --> d1 : ∀ p ∈ B, Dom s p.1 p.2
  have d2 (p) (h : p ∈ B) : Dom (-s) p.1 (-p.2) := by have := d1 p h; unfold Dom at *; /-> D : ∀ (J' b' : ℝ), |J' - J| ≤ 2 * η → |b' - b| ≤ 2 * η → -0.15 ≤ s ∧ s ≤ 0.15 ∧ 2 ≤ J' ∧ J' ≤ 2.31 ∧ -1 ≤ b' ∧ b' ≤ 1;  d1 : ∀ p ∈ B, -0.15 ≤ s ∧ s ≤ 0.15 ∧ 2 ≤ p.1 ∧ p.1 ≤ 2.31 ∧ -1 ≤ p.2 ∧ p.2 ≤ 1;  this : -0.15 ≤ s ∧ s ≤ 0.15 ∧ 2 ≤ p.1 ∧ p.1 ≤ 2.31 ∧ -1 ≤ p.2 ∧ p.2 ≤ 1  ⊢ -0.15 ≤ -s ∧ -s ≤ 0.15 ∧ 2 ≤ p.1 ∧ p.1 ≤ 2.31 ∧ -1 ≤ -p.2 ∧ -p.2 ≤ 1 -/ and_intros <;> linarith
  have mem : (J, b) ∈ B := Metric.mem_closedBall_self (by positivity)
  choose! x hx using fun p h => (d1 p h).cf
  --> x : ℝ × ℝ → ℕ → ℝ;  hx : ∀ p ∈ B, CF (ak s p.1 p.2) (x p) 1
  choose! y hy using fun p h => (d2 p h).cf
  --> y : ℝ × ℝ → ℕ → ℝ;  hy : ∀ p ∈ B, CF (ak (-s) p.1 (-p.2)) (y p) 1
  let T (p : ℝ × ℝ) := (p.1 + (Fk s p.1 p.2 (x p 1) + Fk (-s) p.1 (-p.2) (y p 1)) / 3, p.2 + ((1 - s) * Fk s p.1 p.2 (x p 1) - (1 + s) * Fk (-s) p.1 (-p.2) (y p 1)) / 2)
  have key {u v e : ℝ} (hu : Ab u e) (hv : Ab v e) {p q : ℝ × ℝ} (a : p.1 - q.1 = (u + v) / 3) (c : p.2 - q.2 = ((1 - s) * u - (1 + s) * v) / 2) : dist p q ≤ e := by
    obtain ⟨_, _, -⟩ := d1 _ mem
    --> left✝¹ : -0.15 ≤ s;  left✝ : s ≤ 0.15
    exact max_le ((hu.add hv).div.to a (by norm_num; /-> ⊢ (e + e) / 3 ≤ e -/ linarith [(abs_nonneg _).trans hu]))
      ((((Ab.pos (by linarith)).mul hu).sub ((Ab.pos (by linarith)).mul hv)).div.to c (by norm_num; /-> ⊢ ((1 - s) * e + (1 + s) * e) / 2 ≤ e -/ linarith))
  have lip (p) (hp : p ∈ B) (q) (hq : q ∈ B) : dist (T p) (T q) ≤ dist p q / 2 :=
    key ((d1 p hp).lipF (Δ := dist p q) (d1 q hq) (hx p hp) (hx q hq) (le_max_left _ _) (le_max_right _ _))
      ((d2 p hp).lipF (d2 q hq) (hy p hp) (hy q hq) (le_max_left _ _) ((Ab.neg (x := p.2 - q.2) (B := dist p q) (le_max_right _ _)).to (by ring) le_rfl))
      (by simp only [T]; ring) (by simp only [T]; ring)
  have st := key (f _ (hx _ mem)) (g _ (hy _ mem)) (p := T (J, b)) (q := (J, b)) (by simp [T]) (by simp [T])
  --> st : dist (T (J, b)) (J, b) ≤ η
  have maps : Set.MapsTo T B B := fun p hp => (dist_triangle _ (T (J, b)) _).trans (by linarith [lip p hp _ mem, Metric.mem_closedBall.1 hp])
  obtain ⟨p, hp, e, -⟩ := ContractingWith.exists_fixedPoint' (K := 1 / 2) Metric.isClosed_closedBall.isComplete maps
    ⟨by norm_num, LipschitzWith.of_dist_le_mul fun p q => (lip p p.2 q q.2).trans_eq (by simp [Subtype.dist_eq, div_eq_inv_mul])⟩ mem (edist_ne_top _ _)
  --> p : ℝ × ℝ;  hp : p ∈ B;  e : Function.IsFixedPt T p
  obtain ⟨e1, e2⟩ := Prod.ext_iff.1 e; simp only [T] at e1 e2
  --> e1 : p.1 + (Fk s p.1 p.2 (x p 1) + Fk (-s) p.1 (-p.2) (y p 1)) / 3 = p.1
  --> e2 : p.2 + ((1 - s) * Fk s p.1 p.2 (x p 1) - (1 + s) * Fk (-s) p.1 (-p.2) (y p 1)) / 2 = p.2
  exact ⟨_, _, _, _, (m hp).1, (m hp).2, hx p hp, hy p hp, by linear_combination 3 / 2 * (1 + s) * e1 + e2, by linear_combination 3 / 2 * (1 - s) * e1 - e2⟩

def ratio (s J b : ℝ) (x : ℕ → ℝ) (k : ℕ) : ℝ := 3 * (k + 1) / 2 * sk k / (dk s J b (k + 1) * (1 - x (k + 1)))
def pk (s J b : ℝ) (x : ℕ → ℝ) (k : ℕ) : ℝ := ∏ j ∈ range k, ratio s J b x j
lemma pk_succ (k : ℕ) : pk s J b x (k + 1) = pk s J b x k * ratio s J b x k := Finset.prod_range_succ _ _
lemma Dom.ratio (D : Dom s J b) (c : CF (Anyon.ak s J b) x 1) (k : ℕ) : Ab (ratio s J b x k) (2 / 5) ∧ Ab (ratio s J b x k) (1 / 3 + 1 / (k + 1)) := by
  have h : 1 ≤ k + 1 := by omega
  have k0 := k.cast_nonneg (α := ℝ); have p := pow_nonneg k0
  --> k0 : 0 ≤ ↑k;  p : ∀ (n : ℕ), 0 ≤ ↑k ^ n
  have l : 46 + 113 * k + 84 * k ^ 2 + 20 * k ^ 3 ≤ dk s J b (k + 1) := by
    obtain ⟨t, t0, e⟩ := exists_nonneg_add_of_le (show 2.85 + 2 * k ≤ hk s (k + 1) by unfold hk; push_cast; /-> ⊢ 2.85 + 2 * ↑k ≤ 1 + s + 2 * (↑k + 1) -/ linarith [D.1])
    --> t : ℝ;  t0 : 0 ≤ t;  e : 2.85 + 2 * ↑k + t = hk s (k + 1)
    refine le_trans ?_ (D.est h).2.1; rw [← e, ← sub_nonneg]; ring_nf; /-> ⊢ 0 ≤ 1981 / 4000 + ↑k * (109 / 400) + ↑k * t * (423 / 5) + ↑k * t ^ 2 * 15 + ↑k ^ 2 * (3 / 5) + ↑k ^ 2 * t * 30 + t * (45309 / 800) + t ^ 2 * (423 / 20) + t ^ 3 * (5 / 2) -/ positivity
  have t := D.tail c h; have x1 := mul_le_mul_of_nonneg_left (c _ h).2.1 (D.pos h).le
  --> t : dk s J b (k + 1) * x (k + 1) ≤ 2 * (↑(k + 1) + 2) ^ 3
  --> x1 : dk s J b (k + 1) * x (k + 1) ≤ dk s J b (k + 1) * (1 / 5)
  have y : 0 < dk s J b (k + 1) * (1 - x (k + 1)) := by linarith [D.pos h]
  push_cast at t; unfold Anyon.ratio sk
  --> t : dk s J b (k + 1) * x (k + 1) ≤ 2 * (↑k + 1 + 2) ^ 3
  --> ⊢ Ab (3 * (↑k + 1) / 2 * (2 * ↑k + 3) ^ 2 / (dk s J b (k + 1) * (1 - x (k + 1)))) (2 / 5) ∧ Ab (3 * (↑k + 1) / 2 * (2 * ↑k + 3) ^ 2 / (dk s J b (k + 1) * (1 - x (k + 1)))) (1 / 3 + 1 / (↑k + 1))
  constructor <;> refine (Ab.pos (by positivity)).le ((div_le_iff₀ y).2 ?_)
  --> ⊢ 3 * (↑k + 1) / 2 * (2 * ↑k + 3) ^ 2 ≤ 2 / 5 * (dk s J b (k + 1) * (1 - x (k + 1)))
  · linarith [p 2, p 3]
  --> ⊢ 3 * (↑k + 1) / 2 * (2 * ↑k + 3) ^ 2 ≤ (1 / 3 + 1 / (↑k + 1)) * (dk s J b (k + 1) * (1 - x (k + 1)))
  · rcases k.eq_zero_or_pos with rfl | k1; /-> h : 1 ≤ 0 + 1;  k0 : 0 ≤ ↑0;  p : ∀ (n : ℕ), 0 ≤ ↑0 ^ n;  l : 46 + 113 * ↑0 + 84 * ↑0 ^ 2 + 20 * ↑0 ^ 3 ≤ dk s J b (0 + 1);  x1 : dk s J b (0 + 1) * x (0 + 1) ≤ dk s J b (0 + 1) * (1 / 5);  y : 0 < dk s J b (0 + 1) * (1 - x (0 + 1));  t : dk s J b (0 + 1) * x (0 + 1) ≤ 2 * (↑0 + 1 + 2) ^ 3  ⊢ 3 * (↑0 + 1) / 2 * (2 * ↑0 + 3) ^ 2 ≤ (1 / 3 + 1 / (↑0 + 1)) * (dk s J b (0 + 1) * (1 - x (0 + 1))) -/ · norm_num at l x1 ⊢; /-> l : 46 ≤ dk s J b 1;  x1 : dk s J b 1 * x 1 ≤ dk s J b 1 * (1 / 5)  ⊢ 27 / 2 ≤ 4 / 3 * (dk s J b 1 * (1 - x 1)) -/ linarith
    --> k1 : k > 0
    grw [← show 18 * k ^ 3 + 66 * k ^ 2 + 51 * k ≤ dk s J b (k + 1) * (1 - x (k + 1)) by linarith [Nat.one_le_cast (α := ℝ) |>.2 k1]]
    --> ⊢ 3 * (↑k + 1) / 2 * (2 * ↑k + 3) ^ 2 ≤ (1 / 3 + 1 / (↑k + 1)) * (18 * ↑k ^ 3 + 66 * ↑k ^ 2 + 51 * ↑k)
    field_simp; /-> ⊢ 3 ^ 2 * (↑k + 1) ^ 2 * (↑k * 2 + 3) ^ 2 ≤ ↑k * 2 * (↑k + 1 + 3) * (↑k * (↑k * 18 + 66) + 51) -/ linarith [p 2, p 3, Nat.one_le_cast (α := ℝ) |>.2 k1]
lemma Dom.pk (D : Dom s J b) (c : CF (Anyon.ak s J b) x 1) (k : ℕ) : Ab (pk s J b x k) ((2 / 5) ^ k) := by
  induction k with
  --> ⊢ Ab (Anyon.pk s J b x 0) ((2 / 5) ^ 0)
  | zero => simp [Ab, Anyon.pk]
  --> ih : Ab (Anyon.pk s J b x k) ((2 / 5) ^ k)  ⊢ Ab (Anyon.pk s J b x (k + 1)) ((2 / 5) ^ (k + 1))
  | succ k ih => rw [pk_succ]; /-> ⊢ Ab (Anyon.pk s J b x k * Anyon.ratio s J b x k) ((2 / 5) ^ (k + 1)) -/ exact ih.mul (D.ratio c k).1
lemma Dom.res (D : Dom s J b) (c : CF (Anyon.ak s J b) x 1) (z : Fk s J b (x 1) = 0) (k : ℕ) : res s J b (Anyon.pk s J b x) k = 0 := by
  have n (k) : dk s J b (k + 1) ≠ 0 ∧ 1 - x (k + 1) ≠ 0 ∧ sk k ≠ 0 := ⟨(D.pos (by omega)).ne', by linarith [c (k + 1) (by omega)], (sk_pos k).ne'⟩
  obtain ⟨_, _, _⟩ := n k
  --> left✝¹ : dk s J b (k + 1) ≠ 0;  left✝ : 1 - x (k + 1) ≠ 0;  right✝ : sk k ≠ 0
  rcases k with _ | k
  --> left✝¹ : dk s J b (0 + 1) ≠ 0;  left✝ : 1 - x (0 + 1) ≠ 0;  right✝ : sk 0 ≠ 0
  --> ⊢ Anyon.res s J b (Anyon.pk s J b x) 0 = 0
  · rw [← z]; simp [Anyon.res, Anyon.pk, Anyon.ratio, Fk]; field_simp; /-> ⊢ 3 ^ 2 * Uk s J 0 * 4 = 2 ^ 2 * Uk s J 0 * 9 -/ ring
  --> left✝¹ : dk s J b (k + 1 + 1) ≠ 0;  left✝ : 1 - x (k + 1 + 1) ≠ 0;  right✝ : sk (k + 1) ≠ 0
  --> ⊢ Anyon.res s J b (Anyon.pk s J b x) (k + 1) = 0
  obtain ⟨_, _, _⟩ := n k
  have e := (c (k + 1) (by omega)).2.2; rw [Anyon.ak, eq_div_iff (mul_ne_zero ‹_› ‹_›)] at e
  --> e : x (k + 1) * (1 - x (k + 1 + 1)) * (dk s J b (k + 1) * dk s J b (k + 1 + 1)) = 9 / 4 * (↑(k + 1) + 1) ^ 2 * Uk s J (k + 1)
  simp only [Anyon.res, Nat.add_sub_cancel, pk_succ, Anyon.ratio, show (2 * (k + 1 : ℕ) + 1 : ℝ) ^ 2 = sk k by unfold sk; push_cast; ring]; push_cast at e ⊢
  --> e : … = 9 / 4 * (↑k + 1 + 1) ^ 2 * Uk s J (k + 1)
  --> ⊢ dk s J b (k + 1) * (Anyon.pk s J b x k * (3 * (↑k + 1) / 2 * sk k / (dk s J b (k + 1) * (1 - x (k + 1))))) - 3 * (↑k + 1 + 1) / 2 * (Uk s J (k + 1) / sk (k + 1)) * (Anyon.pk s J b x k * (3 * (↑k + 1) / 2 * sk k / (dk s J b (k + 1) * (1 - x (k + 1)))) * (3 * (↑k + 1 + 1) / 2 * sk (k + 1) / (dk s J b (k + 1 + 1) * (1 - x (k + 1 + 1))))) - 3 * (↑k + 1) / 2 * sk k * Anyon.pk s J b x k = 0
  linear_combination (norm := (field_simp; ring)) Anyon.pk s J b x k * (3 * (k + 1) / 2 * sk k) / (dk s J b (k + 1) * (1 - x (k + 1)) * dk s J b (k + 1 + 1) * (1 - x (k + 1 + 1))) * e

end Anyon
end

/-! ## The closed system has a conserved form, and its regular solutions have limits at a collision -/
noncomputable section
namespace Anyon
open Complex ComplexConjugate Filter Topology Set
open scoped Real

abbrev C6 := Fin 6 → ℂ
def zf (ξ : ℝ × ℝ) (z : ℂ) : ℂ := ξ.1 * z + ξ.2
def zt (ξ : ℝ × ℝ) (z : ℂ) : ℂ := ξ.1 - ξ.2 * conj z
def zm (i : Fin 6) (z : ℂ) : ℂ := zf (xi6 i) z * zt (xi6 i) z
def zR (z : ℂ) : ℂ := 1 + z * conj z
def zg (a : ℝ) (z : ℂ) : ℂ := -3 * a * conj z / zR z - (1 - 2 * a) * z / (z ^ 2 - 3)
def cA (a J ν : ℝ) (i k : Fin 6) (z : ℂ) : ℂ := zt (MM a J ν i k) z / (zf (xi6 i) z * zR z) + if i = k then -3 * a * zt (xi6 i) z / (zf (xi6 i) z * zR z) + zg a z else 0
def cB (a J ν : ℝ) (i k : Fin 6) (z : ℂ) : ℂ := -zf (MM a J ν i k) z / (zt (xi6 i) z * zR z) + if i = k then -3 * a * zf (xi6 i) z / (zt (xi6 i) z * zR z) - conj (zg a z) else 0
/-- The derivative of the six functions at `z` along `w`. -/
def rhs (a J ν : ℝ) (z w : ℂ) (Φ : C6) : C6 := fun i => ∑ k, (w * cA a J ν i k z + conj w * cB a J ν i k z) * Φ k - I * ((1 - 2 * a) * (w / z).im : ℝ) * Φ i
def Bf (z : ℂ) (Φ Ψ : C6) : ℂ := (∑ i, zm i z * Φ i * conj (Ψ (i + 3))) / zR z
def mir (Φ : C6) : C6 := fun i => ![1, 1, 1, -1, -1, -1] i * conj (Φ (![0, 2, 1, 3, 5, 4] i))
def Om : Set ℂ := {z | 0 ≤ z.re ∧ z.re ≤ 1 / 10 ∧ 0 ≤ z.im ∧ z.im ≤ 1 ∧ 0 < z.re + z.im}
def Mer : Set ℂ := Om ∩ {z | z.re = 0}
def SolOn (a J ν : ℝ) (S : Set ℂ) (Φ : ℂ → C6) : Prop := ∀ z ∈ S, ∀ z' ∈ S, ∀ t ∈ Icc (0 : ℝ) 1, ∀ i,
  HasDerivAt (fun t : ℝ => Φ (z + t * (z' - z)) i) (rhs a J ν (z + t * (z' - z)) (z' - z) (Φ (z + t * (z' - z))) i) t

variable {a J ν : ℝ} {z z' w : ℂ} {f g : ℂ → C6} {S : Set ℂ}
lemma convex_Om : Convex ℝ Om := (convex_halfSpace_re_ge _).inter ((convex_halfSpace_re_le _).inter ((convex_halfSpace_im_ge _).inter
  ((convex_halfSpace_im_le _).inter (convex_halfSpace_gt (reLm + imLm).isLinear _))))
lemma seg (c : Convex ℝ S) (h : z ∈ S) (k : z' ∈ S) {t : ℝ} (ht : t ∈ Icc 0 1) : z + t * (z' - z) ∈ S := c.add_smul_sub_mem h k ht
lemma has_seg (z w : ℂ) (t : ℝ) : HasDerivAt (fun t : ℝ => z + t * w) w t := by simpa using ((hasDerivAt_id' t).ofReal_comp.mul_const w).const_add z
lemma mer_mem {r : ℝ} (h : 0 < r) (k : r ≤ 1) : r * I ∈ Mer := by simp [Mer, Om, h, h.le, k]
lemma I_mem : I ∈ Mer := by simpa using mer_mem one_pos le_rfl
lemma zR_ne (z : ℂ) : zR z ≠ 0 := by rw [zR, ← nsq_coe]; norm_cast; /-> ⊢ ¬1 + ‖z‖ ^ 2 = 0 -/ positivity
lemma conj_zR (z : ℂ) : conj (zR z) = zR z := by simp [zR, mul_comm]
lemma xi6_eq (i : Fin 6) : xi6 i = ![(1, 0), (-1 / 2, √3 / 2), (-1 / 2, -√3 / 2), (0, 1), (-√3 / 2, -1 / 2), (√3 / 2, -1 / 2)] i := by
  have := s3; fin_cases i <;> simp [xi6, turn] <;> grind
lemma Om_ne (h : z ∈ Om) (i : Fin 6) : z ≠ 0 ∧ z ^ 2 - 3 ≠ 0 ∧ zf (xi6 i) z ≠ 0 ∧ zt (xi6 i) z ≠ 0 := by
  obtain ⟨a, b, -, -, c⟩ := h
  --> a : 0 ≤ z.re;  b : z.re ≤ 1 / 10;  c : 0 < z.re + z.im
  have z0 : z ≠ 0 := fun h => by simp [h] at c
  have q : 1 ≤ √3 := by simp
  have q' : √3 ≤ 2 := (le_abs_self _).trans Ab.s3
  refine ⟨z0, fun h => by have := congrArg re h; simp [sq] at this; nlinarith, ?_⟩
  --> ⊢ zf (xi6 ↑i) z ≠ 0 ∧ zt (xi6 ↑i) z ≠ 0
  rw [xi6_eq]; /-> ⊢ zf (![(1, 0), (-1 / 2, √3 / 2), (-1 / 2, -√3 / 2), (0, 1), (-√3 / 2, -1 / 2), (√3 / 2, -1 / 2)] i) z ≠ 0 ∧ zt (![(1, 0), (-1 / 2, √3 / 2), (-1 / 2, -√3 / 2), (0, 1), (-√3 / 2, -1 / 2), (√3 / 2, -1 / 2)] i) z ≠ 0 -/ fin_cases i <;> simp [zf, zt, z0] <;> constructor <;> (intro h; have := congrArg re h; simp at this; nlinarith)
def cleared (a J ν : ℝ) (z w : ℂ) (Φ : C6) (i : Fin 6) : ℂ := w * zt (xi6 i) z * (-3 * a * zt (xi6 i) z * Φ i + ∑ k : Fin 6, zt (MM a J ν i k) z * Φ k) +
  conj w * zf (xi6 i) z * (-3 * a * zf (xi6 i) z * Φ i - ∑ k : Fin 6, zf (MM a J ν i k) z * Φ k)
lemma rhs_eq (h : z ∈ Om) (w : ℂ) (Φ : C6) (i : Fin 6) :
    rhs a J ν z w Φ i = cleared a J ν z w Φ i / (zm i z * zR z) + I * (2 * (w * zg a z).im - (1 - 2 * a) * (w / z).im : ℝ) * Φ i := by
  obtain ⟨-, -, _, _⟩ := Om_ne h i; have := zR_ne z
  --> left✝ : zf (xi6 ↑i) z ≠ 0;  right✝ : zt (xi6 ↑i) z ≠ 0;  this : zR z ≠ 0
  simp only [rhs, cA, cB, mul_add, add_mul, Finset.sum_add_distrib, mul_ite, ite_mul, mul_zero, zero_mul, Fintype.sum_ite_eq]
  --> ⊢ ∑ x, w * (zt (MM a J ν ↑i ↑x) z / (zf (xi6 ↑i) z * zR z)) * Φ x + (w * (-3 * ↑a * zt (xi6 ↑i) z / (zf (xi6 ↑i) z * zR z)) * Φ i + w * zg a z * Φ i) + (∑ x, (starRingEnd ℂ) w * (-zf (MM a J ν ↑i ↑x) z / (zt (xi6 ↑i) z * zR z)) * Φ x + (starRingEnd ℂ) w * (-3 * ↑a * zf (xi6 ↑i) z / (zt (xi6 ↑i) z * zR z) - (starRingEnd ℂ) (zg a z)) * Φ i) - I * ↑((1 - 2 * a) * (w / z).im) * Φ i = …
  simp only [cleared, Fin.sum_univ_six, zm]; push_cast
  linear_combination (norm := (push_cast; simp only [map_mul]; field_simp; ring)) Φ i * sub_conj (w * zg a z)
set_option maxHeartbeats 4000000 in
lemma cleared_conserved (z w : ℂ) (Φ Ψ : C6) : ∑ i : Fin 6, ((((xi6 i).1 * w * zt (xi6 i) z - zf (xi6 i) z * ((xi6 i).2 * conj w)) * zR z - zm i z * (w * conj z + z * conj w)) *
    Φ i * conj (Ψ (i + 3)) + cleared a J ν z w Φ i * conj (Ψ (i + 3)) - Φ i * conj (cleared a J ν z w Ψ (i + 3))) = 0 := by
  have q2 : (√3 : ℂ) ^ 2 = 3 := by norm_cast; /-> ⊢ √3 ^ 2 = 3 -/ simp
  simp only [cleared, zm, xi6_eq, MM]; generalize (a + ν + 1) / 8 = p; generalize _ / (24 : ℝ) = q; generalize _ / (3 : ℝ) = r
  --> p q r : ℝ  ⊢ (long)
  simp [Fin.sum_univ_six, M6, row, turn, zf, zt, zR, map_ofNat]; generalize (√3 : ℂ) = s at q2; generalize conj z = z'; generalize conj w = w'
  --> s : ℂ;  q2 : s ^ 2 = 3;  z' w' : ℂ  ⊢ (long)
  have e (n) : s ^ (n + 2) = 3 * s ^ n := by rw [pow_add, q2, mul_comm]
  ring_nf; simp only [q2, show s ^ 3 = _ from e 1, show s ^ 4 = _ from e 2, show s ^ 5 = _ from e 3]; ring
set_option maxHeartbeats 4000000 in
lemma rhs_mir (h : z ∈ Mer) (hw : w.re = 0) (Φ : C6) : rhs a J ν z w (mir Φ) = mir (rhs a J ν z w Φ) := by
  have c {z : ℂ} (h : z.re = 0) : conj z = -z := by simp [Complex.ext_iff, h]
  have g : (w * zg a z).im = 0 := conj_eq_iff_im.1 (by simp [zg, conj_zR, c hw, c h.2, map_ofNat]; /-> ⊢ -(w * (-(3 * ↑a * z) / zR z - -((1 - 2 * ↑a) * z) / (z ^ 2 - 3))) = w * (3 * ↑a * z / zR z - (1 - 2 * ↑a) * z / (z ^ 2 - 3)) -/ ring)
  have g' : (w / z).im = 0 := conj_eq_iff_im.1 (by simp [c hw, c h.2])
  have q2 : (√3 : ℂ) ^ 2 = 3 := by norm_cast; simp
  have e (n) : (√3 : ℂ) ^ (n + 2) = 3 * √3 ^ n := by rw [pow_add, q2, mul_comm]
  ext i; rw [mir, rhs_eq h.1, rhs_eq h.1]; simp only [g, g', mul_zero, sub_zero, ofReal_zero, zero_mul, add_zero, map_div₀, map_mul, conj_zR, ← mul_div_assoc]
  --> i : Fin 6
  --> ⊢ cleared a J ν z w (mir Φ) i / (zm i z * zR z) = ![1, 1, 1, -1, -1, -1] i * (starRingEnd ℂ) (cleared a J ν z w Φ (![0, 2, 1, 3, 5, 4] i)) / ((starRingEnd ℂ) (zm (![0, 2, 1, 3, 5, 4] i) z) * zR z)
  rw [← neg_div_neg_eq, ← neg_mul]; simp only [cleared, zm, xi6_eq, MM]; generalize (a + ν + 1) / 8 = p; generalize _ / (24 : ℝ) = q; generalize _ / (3 : ℝ) = r
  --> p q r : ℝ  ⊢ (long)
  refine congrArg₂ (· / ·) ?_ (congrArg (· * _) ?_) <;> fin_cases i <;> simp [Fin.sum_univ_six, mir, M6, row, turn, zf, zt, map_ofNat, c hw, c h.2] <;>
    first | ring1 | (ring_nf; simp only [q2, show (√3 : ℂ) ^ 3 = _ from e 1, show (√3 : ℂ) ^ 4 = _ from e 2, show (√3 : ℂ) ^ 5 = _ from e 3] <;> ring1)

lemma SolOn.mono (h : SolOn a J ν Om f) : SolOn a J ν Mer f := fun z a z' b => h z a.1 z' b.1
lemma SolOn.lin (h : SolOn a J ν S f) (k : SolOn a J ν S g) (p q : ℂ) : SolOn a J ν S fun z i => p * f z i + q * g z i := fun z a z' b t ht i =>
  (((h z a z' b t ht i).const_mul p).add ((k z a z' b t ht i).const_mul q)).congr_deriv (by simp only [rhs, Fin.sum_univ_six]; ring)
lemma SolOn.mir (h : SolOn a J ν Mer f) : SolOn a J ν Mer fun z => mir (f z) := fun z a z' b t ht i => by
  --> ⊢ HasDerivAt (fun t => (fun z => Anyon.mir (f z)) (z + ↑t * (z' - z)) i) (rhs a✝ J ν (z + ↑t * (z' - z)) (z' - z) ((fun z => Anyon.mir (f z)) (z + ↑t * (z' - z))) i) t
  rw [rhs_mir (seg (S := Mer) (convex_Om.inter (convex_hyperplane reLm.isLinear _)) a b ht) (by rw [sub_re, a.2, b.2, sub_zero])]
  --> ⊢ HasDerivAt … (Anyon.mir (rhs a✝ J ν (z + ↑t * (z' - z)) (z' - z) (f (z + ↑t * (z' - z)))) i) t
  exact (h z a z' b t ht _).star.const_mul _
lemma SolOn.conserved (h : SolOn a J ν S f) (k : SolOn a J ν S g) (s : S ⊆ Om) (hz : z ∈ S) (hz' : z' ∈ S) : Bf z' (f z') (g z') = Bf z (f z) (g z) := by
  have d (t) (ht : t ∈ Icc 0 1) : HasDerivAt (fun t : ℝ => Bf (z + t * (z' - z)) (f (z + t * (z' - z))) (g (z + t * (z' - z)))) 0 t := by
    have l := has_seg z (z' - z) t
    --> l : HasDerivAt (fun t => z + ↑t * (z' - z)) (z' - z) t
    refine ((HasDerivAt.fun_sum fun (i : Fin 6) _ => ((((l.const_mul _).add_const _).fun_mul ((l.star.const_mul _).const_sub _)).fun_mul (h z hz z' hz' t ht i)).fun_mul
      (k z hz z' hz' t ht (i + 3)).star).fun_div ((l.fun_mul l.star).const_add 1) (zR_ne _)).congr_deriv ?_
    have m := seg convex_Om (s hz) (s hz') ht
    --> m : z + ↑t * (z' - z) ∈ Om  ⊢ (long)
    generalize z + t * (z' - z) = y at m; generalize z' - z = w
    --> y : ℂ;  m : y ∈ Om;  w : ℂ  ⊢ (long)
    rw [div_eq_zero_iff, Finset.sum_mul, Finset.sum_mul, ← Finset.sum_sub_distrib]; left
    refine (Finset.sum_congr rfl fun i _ => ?_).trans (cleared_conserved (a := a) (J := J) (ν := ν) y w (f y) (g y))
    --> i : Fin 6;  x✝ : i ∈ Finset.univ  ⊢ (long)
    have c : conj (zm (i + 3) y) = -zm i y := by simp only [zm, xi6_eq]; fin_cases i <;> simp [zf, zt, map_ofNat] <;> ring
    obtain ⟨-, -, _, _⟩ := Om_ne m i; have := zR_ne y
    --> left✝ : zf (xi6 ↑i) y ≠ 0;  right✝ : zt (xi6 ↑i) y ≠ 0;  this : zR y ≠ 0  ⊢ (long)
    simp only [rhs_eq m, star_def, map_add, map_div₀, map_mul, c, conj_zR, conj_ofReal, conj_I]; rw [← zR, ← zf, ← zt, zm]; field_simp; ring
  simpa using constant_of_has_deriv_right_zero (fun t ht => (d t ht).continuousAt.continuousWithinAt) (fun t ht => (d t (Ico_subset_Icc_self ht)).hasDerivWithinAt) 1 (by simp)
lemma gronwall {φ φ' : ℝ → C6} {K : ℝ} (K0 : 0 ≤ K) (d : ∀ t ∈ Icc 0 1, ∀ i, HasDerivAt (φ · i) (φ' t i) t) (b : ∀ t ∈ Icc 0 1, ∀ i, ‖φ' t i‖ ≤ K * ‖φ t‖) :
    ‖φ 1 - φ 0‖ ≤ K * (‖φ 0‖ * Real.exp K) := by
  replace d (t ht) := hasDerivAt_pi.2 (d t ht)
  --> d : ∀ t ∈ Icc 0 1, HasDerivAt φ (φ' t) t
  replace b (t) (ht : t ∈ Ico 0 1) := (pi_norm_le_iff_of_nonempty _).2 (b t (Ico_subset_Icc_self ht))
  --> b : ∀ t ∈ Ico 0 1, ‖φ' t‖ ≤ K * ‖φ t‖
  refine norm_image_sub_le_of_norm_deriv_le_segment_01' (fun t ht => (d t ht).hasDerivWithinAt) fun t ht => ?_
  --> t : ℝ;  ht : t ∈ Ico 0 1  ⊢ ‖φ' t‖ ≤ K * (‖φ 0‖ * rexp K)
  grw [b t ht, norm_le_gronwallBound_of_norm_deriv_right_le (K := K) (ε := 0) (fun t ht => (d t ht).continuousAt.continuousWithinAt)
    (fun t ht => (d t (Ico_subset_Icc_self ht)).hasDerivWithinAt) le_rfl (by simpa only [add_zero]) t (Ico_subset_Icc_self ht), gronwallBound_ε0, ht.2]; /-> ⊢ K * (‖φ 0‖ * rexp (K * (1 - 0))) ≤ K * (‖φ 0‖ * rexp K) -/ simp
def cK (a J ν : ℝ) (i : Fin 6) (z : ℂ) : ℝ := ∑ k, (‖cA a J ν i k z‖ + ‖cB a J ν i k z‖)
lemma cK_le (z w : ℂ) (Φ : C6) (i : Fin 6) : ‖∑ k, (w * cA a J ν i k z + conj w * cB a J ν i k z) * Φ k‖ ≤ cK a J ν i z * (‖w‖ * ‖Φ‖) := by
  rw [cK, Finset.sum_mul]; /-> ⊢ … ≤ ∑ i_1, (‖cA a J ν i i_1 z‖ + ‖cB a J ν i i_1 z‖) * (‖w‖ * ‖Φ‖) -/ exact norm_sum_le_of_le _ fun k _ => (norm_mul_le_of_le (norm_add_le _ _) (norm_le_pi_norm Φ k)).trans_eq (by simp only [norm_mul, RCLike.norm_conj]; /-> k : Fin 6;  x✝ : k ∈ Finset.univ  ⊢ (‖w‖ * ‖cA a J ν i k z‖ + ‖w‖ * ‖cB a J ν i k z‖) * ‖Φ‖ = (‖cA a J ν i k z‖ + ‖cB a J ν i k z‖) * (‖w‖ * ‖Φ‖) -/ ring)
lemma cont_cK {i : Fin 6} (h : z ^ 2 - 3 ≠ 0 ∧ zf (xi6 i) z ≠ 0 ∧ zt (xi6 i) z ≠ 0) : ContinuousAt (cK a J ν i) z := by
  obtain ⟨_, p, q⟩ := h; have r := zR_ne z; have := mul_ne_zero p r; have := mul_ne_zero q r
  --> left✝ : z ^ 2 - 3 ≠ 0;  p : zf (xi6 ↑i) z ≠ 0;  q : zt (xi6 ↑i) z ≠ 0;  r : zR z ≠ 0
  --> this✝ : zf (xi6 ↑i) z * zR z ≠ 0;  this : zt (xi6 ↑i) z * zR z ≠ 0
  refine tendsto_finsetSum _ fun k _ => ContinuousAt.tendsto ?_
  --> k : Fin 6;  x✝ : k ∈ Finset.univ  ⊢ ContinuousAt (fun b => ‖cA a J ν i k b‖ + ‖cB a J ν i k b‖) z
  unfold cA cB zg zf zt zR; split_ifs <;> fun_prop (disch := assumption)
lemma SolOn.unique (h : SolOn a J ν Mer f) (hz : z ∈ Mer) (hz' : z' ∈ Mer) (e : f z = 0) : f z' = 0 := by
  obtain ⟨K, hK⟩ := (isCompact_Icc (a := (0 : ℝ)) (b := 1)).exists_bound_of_continuousOn
    (f := fun t i => cK a J ν i (z + t * (z' - z)) * ‖z' - z‖ + ‖I * ((1 - 2 * a) * ((z' - z) / (z + t * (z' - z))).im : ℝ)‖) fun t ht =>
    (continuousAt_pi.2 fun i => by
      --> t : ℝ;  ht : t ∈ Icc 0 1;  i : Fin 6
      --> ⊢ ContinuousAt (fun y => cK a J ν i (z + ↑y * (z' - z)) * ‖z' - z‖ + ‖I * ↑((1 - 2 * a) * ((z' - z) / (z + ↑y * (z' - z))).im)‖) t
      obtain ⟨_, n⟩ := Om_ne (seg convex_Om hz.1 hz'.1 ht) i
      --> left✝ : z + ↑t * (z' - z) ≠ 0
      --> n : (z + ↑t * (z' - z)) ^ 2 - 3 ≠ 0 ∧ zf (xi6 ↑i) (z + ↑t * (z' - z)) ≠ 0 ∧ zt (xi6 ↑i) (z + ↑t * (z' - z)) ≠ 0
      exact (((cont_cK n).comp (f := fun t : ℝ => z + t * (z' - z)) (by fun_prop)).mul continuousAt_const).add (by fun_prop (disch := assumption))).continuousWithinAt
  --> K : ℝ
  --> hK : ∀ x ∈ Icc 0 1, ‖fun i => cK a J ν i (z + ↑x * (z' - z)) * ‖z' - z‖ + ‖I * ↑((1 - 2 * a) * ((z' - z) / (z + ↑x * (z' - z))).im)‖‖ ≤ K
  simpa [e] using gronwall (φ := fun t => f (z + t * (z' - z))) ((norm_nonneg _).trans (hK 0 (by simp))) (h z hz z' hz') fun t ht i => by
    --> t : ℝ;  ht : t ∈ Icc 0 1;  i : Fin 6
    --> ⊢ ‖rhs a J ν (z + ↑t * (z' - z)) (z' - z) (f (z + ↑t * (z' - z))) i‖ ≤ K * ‖f (z + ↑t * (z' - z))‖
    grw [← (le_abs_self _).trans ((norm_le_pi_norm _ i).trans (hK t ht))]
    --> ⊢ … ≤ (cK a J ν i (z + ↑t * (z' - z)) * ‖z' - z‖ + ‖I * ↑((1 - 2 * a) * ((z' - z) / (z + ↑t * (z' - z))).im)‖) * ‖f (z + ↑t * (z' - z))‖
    exact (norm_sub_le_of_le (cK_le _ _ _ i) (norm_mul_le_of_le le_rfl (norm_le_pi_norm _ i))).trans_eq (by ring)

def oth (Φ : C6) : C6 := fun k => if k = 0 ∨ k = 3 then 0 else Φ k
def U0 : Ultrafilter ℝ := .of (𝓝[>] 0)
lemma U0_lim : Tendsto (fun r : ℝ => r) U0 (𝓝 0) := (Ultrafilter.of_le _).trans nhdsWithin_le_nhds
lemma U0_ev {r : ℝ} (h : 0 < r) : ∀ᶠ t in U0, 0 < t ∧ t < r := Ultrafilter.of_le _ (Ioo_mem_nhdsGT h)
/-- A solution without a singular part has a limit at the collision, whose phase is set by the flux. -/
lemma SolOn.limit (h : SolOn a J ν Om g) (real : ∀ r : ℝ, (r : ℂ) ∈ Om → ∀ k, (g r k).im = 0) (dom : g =O[𝓝[Om] 0] fun z => oth (g z)) :
    ∃ g0 : C6, Tendsto (fun r : ℝ => g (r * I)) U0 (𝓝 g0) ∧ (∀ k, (cis ((1 - 2 * a) * (π / 2)) * oth g0 k).im = 0) ∧ (oth g0 = 0 → g I = 0) := by
  let H (z : ℂ) : C6 := cis ((1 - 2 * a) * (Complex.log z).im) • oth (g z)
  have nH (z) : ‖H z‖ = ‖oth (g z)‖ := by simp [H, norm_smul]
  obtain ⟨C, C0, hC⟩ := dom.exists_pos
  --> C : ℝ;  C0 : C > 0;  hC : Asymptotics.IsBigOWith C (𝓝[Om] 0) g fun z => oth (g z)
  obtain ⟨K, K0, hK⟩ : ∃ K, 0 < K ∧ ∀ᶠ z in 𝓝 0, ∀ i, ¬(i = 0 ∨ i = 3) → cK a J ν i z < K := by
    refine ⟨‖fun i => cK a J ν i 0‖ + 1, by positivity, eventually_all.2 fun i => eventually_imp_distrib_left.2 fun hi => (cont_cK ?_).eventually
      (gt_mem_nhds (((le_abs_self _).trans (norm_le_pi_norm (fun i => cK a J ν i 0) i)).trans_lt (lt_add_one _)))⟩
    --> i : Fin 6;  hi : ¬(i = 0 ∨ i = 3)  ⊢ 0 ^ 2 - 3 ≠ 0 ∧ zf (xi6 ↑i) 0 ≠ 0 ∧ zt (xi6 ↑i) 0 ≠ 0
    rw [xi6_eq]; /-> ⊢ 0 ^ 2 - 3 ≠ 0 ∧ zf (![(1, 0), (-1 / 2, √3 / 2), (-1 / 2, -√3 / 2), (0, 1), (-√3 / 2, -1 / 2), (√3 / 2, -1 / 2)] i) 0 ≠ 0 ∧ zt (![(1, 0), (-1 / 2, √3 / 2), (-1 / 2, -√3 / 2), (0, 1), (-√3 / 2, -1 / 2), (√3 / 2, -1 / 2)] i) 0 ≠ 0 -/ fin_cases i <;> simp [zf, zt] at hi ⊢
  obtain ⟨r, r0, hr⟩ := Metric.nhdsWithin_basis_ball.eventually_iff.1 (hC.bound.and (hK.filter_mono nhdsWithin_le_nhds))
  --> r : ℝ;  r0 : 0 < r
  --> hr : ∀ ⦃x : ℂ⦄, x ∈ Metric.ball 0 r ∩ Om → ‖g x‖ ≤ C * ‖oth (g x)‖ ∧ ∀ (i : Fin 6), ¬(i = 0 ∨ i = 3) → cK a J ν i x < K
  obtain ⟨L, L0, lip⟩ : ∃ L, 0 < L ∧ ∀ z ∈ Metric.ball 0 r ∩ Om, ∀ z' ∈ Metric.ball 0 r ∩ Om, ‖H z' - H z‖ ≤ L * (‖z'‖ + ‖z‖) * ‖H z‖ := by
    refine ⟨K * C * Real.exp (K * C * (r + r)), by positivity, fun z hz z' hz' => ?_⟩
    --> z : ℂ;  hz : z ∈ Metric.ball 0 r ∩ Om;  z' : ℂ;  hz' : z' ∈ Metric.ball 0 r ∩ Om
    --> ⊢ ‖H z' - H z‖ ≤ K * C * rexp (K * C * (r + r)) * (‖z'‖ + ‖z‖) * ‖H z‖
    have m {t} (ht) := seg (t := t) ((convex_ball 0 r).inter convex_Om) hz hz' ht
    --> m : ∀ {t : ℝ}, t ∈ Icc 0 1 → z + ↑t * (z' - z) ∈ Metric.ball 0 r ∩ Om
    have := gronwall (φ := fun t => H (z + t * (z' - z))) (K := K * C * (‖z'‖ + ‖z‖)) (φ' := fun t i => (fun y => cis ((1 - 2 * a) * (Complex.log y).im) *
      oth (fun i => ∑ k, ((z' - z) * cA a J ν i k y + conj (z' - z) * cB a J ν i k y) * g y k) i) (z + t * (z' - z))) (by positivity) (fun t ht i => ?_) fun t ht i => ?_
    --> this : ‖H (z + ↑1 * (z' - z)) - H (z + ↑0 * (z' - z))‖ ≤ K * C * (‖z'‖ + ‖z‖) * (‖H (z + ↑0 * (z' - z))‖ * rexp (K * C * (‖z'‖ + ‖z‖)))
    · simp only [ofReal_one, ofReal_zero, one_mul, zero_mul, add_zero, add_sub_cancel] at this
      --> this : ‖H z' - H z‖ ≤ K * C * (‖z'‖ + ‖z‖) * (‖H z‖ * rexp (K * C * (‖z'‖ + ‖z‖)))
      grw [this, ← add_le_add (mem_ball_zero_iff.1 hz'.1).le (mem_ball_zero_iff.1 hz.1).le]; apply le_of_eq; /-> ⊢ K * C * (‖z'‖ + ‖z‖) * (‖H z‖ * rexp (K * C * (‖z'‖ + ‖z‖))) = K * C * rexp (K * C * (‖z'‖ + ‖z‖)) * (‖z'‖ + ‖z‖) * ‖H z‖ -/ ring
    --> t : ℝ;  ht : t ∈ Icc 0 1;  i : Fin 6
    --> ⊢ HasDerivAt (fun x => H (z + ↑x * (z' - z)) i) ((fun y => cis ((1 - 2 * a) * (log y).im) * oth (fun i => ∑ k, ((z' - z) * cA a J ν i k y + (starRingEnd ℂ) (z' - z) * cB a J ν i k y) * g y k) i) (z + ↑t * (z' - z))) t
    · simp only [H, Pi.smul_apply, oth, smul_eq_mul]; split_ifs; /-> h✝ : i = 0 ∨ i = 3  ⊢ HasDerivAt (fun x => cis ((1 - 2 * a) * (log (z + ↑x * (z' - z))).im) * 0) (cis ((1 - 2 * a) * (log (z + ↑t * (z' - z))).im) * 0) t -/ · simpa using hasDerivAt_const t (0 : ℂ)
      --> h✝ : ¬(i = 0 ∨ i = 3)
      --> ⊢ HasDerivAt (fun x => cis ((1 - 2 * a) * (log (z + ↑x * (z' - z))).im) * g (z + ↑x * (z' - z)) i) (cis ((1 - 2 * a) * (log (z + ↑t * (z' - z))).im) * ∑ k, ((z' - z) * cA a J ν i k (z + ↑t * (z' - z)) + (starRingEnd ℂ) (z' - z) * cB a J ν i k (z + ↑t * (z' - z))) * g (z + ↑t * (z' - z)) k) t
      have s : z + t * (z' - z) ∈ slitPlane := by have := (m ht).2.2.2.2.2; rw [mem_slitPlane_iff]; by_contra! k; /-> this : 0 < (z + ↑t * (z' - z)).re + (z + ↑t * (z' - z)).im;  k : (z + ↑t * (z' - z)).re ≤ 0 ∧ (z + ↑t * (z' - z)).im = 0  ⊢ False -/ linarith
      refine (((has_cis _).scomp t ((imCLM.hasFDerivAt.comp_hasDerivAt t ((has_seg z _ t).clog_real s)).const_mul (1 - 2 * a))).mul (h z hz.2 z' hz'.2 t ht i)).congr_deriv ?_
      --> ⊢ ((1 - 2 * a) * imCLM ((z' - z) / (z + ↑t * (z' - z)))) • (I * cis ((1 - 2 * a) * (⇑imCLM ∘ fun t => log (z + ↑t * (z' - z))) t)) * g (z + ↑t * (z' - z)) i + (cis ∘ fun y => (1 - 2 * a) * (⇑imCLM ∘ fun t => log (z + ↑t * (z' - z))) y) t * rhs a J ν (z + ↑t * (z' - z)) (z' - z) (g (z + ↑t * (z' - z))) i = … * …
      simp [rhs]; ring
    --> t : ℝ;  ht : t ∈ Icc 0 1;  i : Fin 6
    --> ⊢ ‖(fun y => cis ((1 - 2 * a) * (log y).im) * oth (fun i => ∑ k, ((z' - z) * cA a J ν i k y + (starRingEnd ℂ) (z' - z) * cB a J ν i k y) * g y k) i) (z + ↑t * (z' - z))‖ ≤ K * C * (‖z'‖ + ‖z‖) * ‖H (z + ↑t * (z' - z))‖
    · simp only [nH, norm_mul, norm_cis, one_mul]; rw [oth]; split_ifs; /-> h✝ : i = 0 ∨ i = 3  ⊢ ‖0‖ ≤ K * C * (‖z'‖ + ‖z‖) * ‖oth (g (z + ↑t * (z' - z)))‖ -/ · rw [norm_zero]; /-> ⊢ 0 ≤ K * C * (‖z'‖ + ‖z‖) * ‖oth (g (z + ↑t * (z' - z)))‖ -/ positivity
      --> h✝ : ¬(i = 0 ∨ i = 3)
      --> ⊢ ‖∑ k, ((z' - z) * cA a J ν i k (z + ↑t * (z' - z)) + (starRingEnd ℂ) (z' - z) * cB a J ν i k (z + ↑t * (z' - z))) * g (z + ↑t * (z' - z)) k‖ ≤ K * C * (‖z'‖ + ‖z‖) * ‖oth (g (z + ↑t * (z' - z)))‖
      grw [cK_le, (hr (m ht)).2 i ‹_›, (hr (m ht)).1, norm_sub_le]; apply le_of_eq; /-> ⊢ K * ((‖z'‖ + ‖z‖) * (C * ‖oth (g (z + ↑t * (z' - z)))‖)) = … -/ ring
  have le (z) (hz : z ∈ Metric.ball 0 r ∩ Om) (z') (hz' : z' ∈ Metric.ball 0 r ∩ Om) : ‖H z'‖ ≤ (1 + L * (r + r)) * ‖H z‖ := by
    grw [norm_le_insert' (H z') (H z), lip z hz z' hz', mem_ball_zero_iff.1 hz'.1, mem_ball_zero_iff.1 hz.1]; apply le_of_eq; /-> ⊢ ‖H z‖ + L * (r + r) * ‖H z‖ = (1 + L * (r + r)) * ‖H z‖ -/ ring
  have ev : ∀ᶠ t : ℝ in U0, 0 < t ∧ t * I ∈ Metric.ball 0 r ∩ Om ∧ (t : ℂ) ∈ Metric.ball 0 r ∩ Om := by
    filter_upwards [U0_ev r0, U0_ev (r := 10⁻¹) (by norm_num)] with t p q; simp [Om, p.1, p.1.le, abs_of_pos, p.2, q.2.le]; /-> t : ℝ;  p : 0 < t ∧ t < r;  q : 0 < t ∧ t < 10⁻¹  ⊢ t ≤ 1 -/ linarith
  obtain ⟨t, -, ht, -⟩ := ev.exists
  --> t : ℝ;  ht : ↑t * I ∈ Metric.ball 0 r ∩ Om
  obtain ⟨g0, -, T⟩ := (isCompact_closedBall (0 : C6) (C * ((1 + L * (r + r)) * ‖H (t * I)‖))).ultrafilter_le_nhds' (U0.map fun r : ℝ => g (r * I))
    (ev.mono fun u hu => mem_closedBall_zero_iff.2 (by grw [(hr hu.2.1).1, ← nH, le _ ht _ hu.2.1]))
  --> g0 : C6;  T : ↑(Ultrafilter.map (fun r => g (↑r * I)) U0) ≤ 𝓝 g0
  replace T : Tendsto (fun r : ℝ => g (r * I)) U0 (𝓝 g0) := T
  have O := (Continuous.tendsto (f := oth) (continuous_pi fun k => by unfold oth; split_ifs <;> fun_prop) _).comp T
  --> O : Tendsto (oth ∘ fun r => g (↑r * I)) (↑U0) (𝓝 (oth g0))
  refine ⟨g0, T, fun k => ?_, fun z => h.mono.unique (z := t * I) ⟨ht.2, by simp⟩ I_mem ?_⟩
  --> k : Fin 6  ⊢ (cis ((1 - 2 * a) * (π / 2)) * oth g0 k).im = 0
  · refine abs_nonpos_iff.1 ((le_of_tendsto_of_tendsto ((continuous_im.tendsto _).comp ((tendsto_pi_nhds.1 O k).const_mul _)).abs
      (((U0_lim.add U0_lim).const_mul L).mul O.norm) (ev.mono fun u hu => ?_)).trans_eq (by simp))
    --> u : ℝ;  hu : 0 < u ∧ ↑u * I ∈ Metric.ball 0 r ∩ Om ∧ ↑u ∈ Metric.ball 0 r ∩ Om
    --> ⊢ (fun x => |(im ∘ fun x => cis ((1 - 2 * a) * (π / 2)) * (oth ∘ fun r => g (↑r * I)) x k) x|) u ≤ (fun x => L * (x + x) * ‖(oth ∘ fun r => g (↑r * I)) x‖) u
    have := (abs_im_le_norm _).trans ((norm_le_pi_norm _ k).trans (lip _ hu.2.1 _ hu.2.2))
    --> this : |((H ↑u - H (↑u * I)) k).im| ≤ L * (‖↑u‖ + ‖↑u * I‖) * ‖H (↑u * I)‖
    have re : (oth (g u) k).im = 0 := by unfold oth; split_ifs; /-> h✝ : k = 0 ∨ k = 3  ⊢ im 0 = 0 -/ exacts [rfl, real u hu.2.2.2 k]
    rw [nH] at this
    --> this : |((H ↑u - H (↑u * I)) k).im| ≤ L * (‖↑u‖ + ‖↑u * I‖) * ‖oth (g (↑u * I))‖
    simpa [H, log_im, arg_real_mul _ hu.1, arg_ofReal_of_nonneg hu.1.le, show cis 0 = 1 by simp [cis], re, abs_of_pos hu.1, -mul_im] using this
  --> z : oth g0 = 0  ⊢ g (↑t * I) = 0
  · have := ge_of_tendsto (O.norm.const_mul (1 + L * (r + r))) (ev.mono fun u hu => nH (u * I) ▸ le _ hu.2.1 _ ht)
    --> this : ‖H (↑t * I)‖ ≤ (1 + L * (r + r)) * ‖oth g0‖
    refine norm_le_zero_iff.1 ?_; grw [(hr ht).1, ← nH, this]; /-> ⊢ C * ((1 + L * (r + r)) * ‖oth g0‖) ≤ 0 -/ simp [z]

/-- The leading powers of the two families at the collision. -/
def Lead (f g : ℂ → C6) (B : ℝ) : Prop := ∃ (κ : ℂ → ℂ) (u v : Fin 6 → ℂ → ℂ), (∀ k, ContinuousAt (u k) 0) ∧ (∀ k, ContinuousAt (v k) 0) ∧ u 0 0 * v 3 0 = B ∧
  ∀ z ∈ Om, κ z ≠ 0 ∧ ∀ k, f z k = κ z * (if k = 0 then 1 else z) * u k z ∧ g z k = conj ((κ z * z)⁻¹ * (if k = 3 then 1 else z) * v k z)
lemma zm_0 (z : ℂ) : zm 0 z = z := by simp [zm, xi6, zf, zt]
lemma zm_3 (z : ℂ) : zm 3 z = -conj z := by simp [zm, xi6, zf, zt]
@[fun_prop] lemma cont_zm (i : Fin 6) : Continuous (zm i) := by unfold zm zf zt; /-> ⊢ Continuous fun z => (↑(xi6 ↑i).1 * z + ↑(xi6 ↑i).2) * (↑(xi6 ↑i).1 - ↑(xi6 ↑i).2 * (starRingEnd ℂ) z) -/ fun_prop
@[fun_prop] lemma cont_zR : Continuous zR := by unfold zR; /-> ⊢ Continuous fun z => 1 + z * (starRingEnd ℂ) z -/ fun_prop
lemma lim_eq {F : ℂ → ℂ} {c d : ℂ} (T : Tendsto (fun r : ℝ => F (r * I)) U0 (𝓝 d)) (e : ∀ z ∈ Mer, F z = c) : d = c :=
  tendsto_nhds_unique T (tendsto_const_nhds.congr' ((U0_ev one_pos).mono fun r h => (e _ (mer_mem h.1 h.2.le)).symm))
lemma U0_I : Tendsto (fun r : ℝ => r * I) U0 (𝓝 0) := by simpa using U0_lim.ofReal.mul_const I
lemma Lead.value {B : ℝ} (l : Lead f g B) (h : SolOn a J ν Om f) (k : SolOn a J ν Om g) : Bf I (f I) (g I) = B := by
  obtain ⟨κ, u, v, cu, cv, e, l⟩ := l
  --> κ : ℂ → ℂ;  u v : Fin 6 → ℂ → ℂ;  cu : ∀ (k : Fin 6), ContinuousAt (u k) 0
  --> cv : ∀ (k : Fin 6), ContinuousAt (v k) 0;  e : u 0 0 * v 3 0 = ↑B
  --> l : ∀ z ∈ Om, κ z ≠ 0 ∧ ∀ (k : Fin 6), f z k = (κ z * if k = 0 then 1 else z) * u k z ∧ g z k = (starRingEnd ℂ) (((κ z * z)⁻¹ * if k = 3 then 1 else z) * v k z)
  let F (z) := (u 0 z * v 3 z + z * ∑ i ∈ {1, 2, 3, 4, 5}, zm i z * u i z * v (i + 3) z) / zR z
  have c : ContinuousAt F 0 := (((cu 0).mul (cv 3)).add (continuousAt_id.mul (tendsto_finsetSum _ fun i _ => ((cont_zm i).continuousAt.mul (cu i)).mul (cv _)))).div cont_zR.continuousAt (zR_ne 0)
  refine (lim_eq (c.tendsto.comp U0_I) fun z hz => ?_).symm.trans (by simp [F, zR, e])
  --> z : ℂ;  hz : z ∈ Mer  ⊢ F z = Bf I (f I) (g I)
  have := (l z hz.1).1; have := (Om_ne hz.1 0).1
  --> this✝ : κ z ≠ 0;  this : z ≠ 0
  rw [h.conserved k le_rfl hz.1 I_mem.1]; refine congrArg (· / zR z) ?_; simp [Fin.sum_univ_six, (l z hz.1).2, zm_0]; field_simp; /-> ⊢ u 0 z * v 3 z + z * (zm 1 z * u 1 z * v 4 z + (zm 2 z * u 2 z * v 5 z + (zm 3 z * u 3 z * v 0 z + (zm 4 z * u 4 z * v 1 z + zm 5 z * u 5 z * v 2 z)))) = u 0 z * v 3 z + z * zm 1 z * u 1 z * v 4 z + z * zm 2 z * u 2 z * v 5 z + z * zm 3 z * u 3 z * v 0 z + z * zm 4 z * u 4 z * v 1 z + z * zm 5 z * u 5 z * v 2 z -/ ring
lemma Lead.dom {B : ℝ} (l : Lead f g B) (B0 : B ≠ 0) {G : ℂ → C6} (h : ∀ z ∈ Om, Bf z (G z) (f z) = 0 ∧ Bf z (G z) (g z) = 0) : G =O[𝓝[Om] 0] fun z => oth (G z) := by
  obtain ⟨κ, u, v, cu, cv, e, l⟩ := l
  --> κ : ℂ → ℂ;  u v : Fin 6 → ℂ → ℂ;  cu : ∀ (k : Fin 6), ContinuousAt (u k) 0
  --> cv : ∀ (k : Fin 6), ContinuousAt (v k) 0;  e : u 0 0 * v 3 0 = ↑B
  --> l : ∀ z ∈ Om, κ z ≠ 0 ∧ ∀ (k : Fin 6), f z k = (κ z * if k = 0 then 1 else z) * u k z ∧ g z k = (starRingEnd ℂ) (((κ z * z)⁻¹ * if k = 3 then 1 else z) * v k z)
  obtain ⟨u0, v0⟩ := mul_ne_zero_iff.1 (e ▸ ofReal_ne_zero.2 B0)
  --> u0 : u 0 0 ≠ 0;  v0 : v 3 0 ≠ 0
  obtain ⟨p, q, cp, cq, det, eq⟩ : ∃ p q : Fin 6 → ℂ → ℂ, (∀ k, ContinuousAt (p k) 0) ∧ (∀ k, ContinuousAt (q k) 0) ∧ p 0 0 * q 3 0 - p 3 0 * q 0 0 ≠ 0 ∧
      ∀ z ∈ Om, ∑ k, p k z * G z k = 0 ∧ ∑ k, q k z * G z k = 0 := by
    refine ⟨fun k z => (if k = 3 then -1 else zm k z) * conj (u (k + 3) z), fun k z => (if k = 0 then 1 else zm k z) * v (k + 3) z,
      fun k => by beta_reduce; split_ifs <;> fun_prop, fun k => by beta_reduce; split_ifs <;> fun_prop, by simp [zm_0, u0, v0], fun z hz => ?_⟩
    --> z : ℂ;  hz : z ∈ Om
    --> ⊢ ∑ k, (fun k z => (if k = 3 then -1 else zm k z) * (starRingEnd ℂ) (u (k + 3) z)) k z * G z k = 0 ∧ ∑ k, (fun k z => (if k = 0 then 1 else zm k z) * v (k + 3) z) k z * G z k = 0
    have k0 := (l z hz).1; have z0 := (Om_ne hz 0).1; have := zR_ne z
    --> k0 : κ z ≠ 0;  z0 : z ≠ 0;  this : zR z ≠ 0
    have : conj (κ z) ≠ 0 := by simpa
    have : conj z ≠ 0 := by simpa
    constructor <;> [linear_combination (norm := skip) zR z / (conj (κ z) * conj z) * (h z hz).1; linear_combination (norm := skip) zR z * κ z * (h z hz).2] <;>
      (simp [Bf, Fin.sum_univ_six, (l z hz).2, zm_0, zm_3]; field_simp; ring)
  have O {c : Fin 6 → ℂ → ℂ} (cc : ∀ k, ContinuousAt (c k) 0) : (fun z => ∑ k, c k z * oth (G z) k) =O[𝓝[Om] 0] fun z => oth (G z) :=
    Asymptotics.IsBigO.fun_sum fun k _ => by
      --> c : Fin 6 → ℂ → ℂ;  cc : ∀ (k : Fin 6), ContinuousAt (c k) 0;  k : Fin 6;  x✝ : k ∈ Finset.univ
      --> ⊢ (fun z => c k z * oth (G z) k) =O[𝓝[Om] 0] fun z => oth (G z)
      simpa using (((cc k).mono_left (nhdsWithin_le_nhds (s := Om))).isBigO_one ℂ).smul (Asymptotics.isBigO_pi.1 (Asymptotics.isBigO_refl (fun z => oth (G z)) _) k)
  have cd : ContinuousAt (fun z => p 0 z * q 3 z - p 3 z * q 0 z) 0 := by fun_prop
  refine Asymptotics.isBigO_pi.2 fun i => (O (c := fun k z => if i = 0 then (p 3 z * q k z - p k z * q 3 z) / (p 0 z * q 3 z - p 3 z * q 0 z) else
    if i = 3 then (p k z * q 0 z - p 0 z * q k z) / (p 0 z * q 3 z - p 3 z * q 0 z) else if i = k then 1 else 0) fun k => by split_ifs <;> fun_prop (disch := assumption)).congr' ?_ .rfl
  --> i : Fin 6
  --> ⊢ (fun z => ∑ k, (if i = 0 then (p 3 z * q k z - p k z * q 3 z) / (p 0 z * q 3 z - p 3 z * q 0 z) else if i = 3 then (p k z * q 0 z - p 0 z * q k z) / (p 0 z * q 3 z - p 3 z * q 0 z) else if i = k then 1 else 0) * oth (G z) k) =ᶠ[𝓝[Om] 0] fun x => G x i
  filter_upwards [nhdsWithin_le_nhds (cd.eventually_ne det), self_mem_nhdsWithin] with z (d : _ ≠ _) hz
  --> z : ℂ;  d : p 0 z * q 3 z - p 3 z * q 0 z ≠ 0;  hz : z ∈ Om
  --> ⊢ ∑ k, (if i = 0 then (p 3 z * q k z - p k z * q 3 z) / (p 0 z * q 3 z - p 3 z * q 0 z) else if i = 3 then (p k z * q 0 z - p 0 z * q k z) / (p 0 z * q 3 z - p 3 z * q 0 z) else if i = k then 1 else 0) * oth (G z) k = G z i
  obtain ⟨x, y⟩ := eq z hz; rw [Fin.sum_univ_six] at x y
  --> x : p 0 z * G z 0 + p 1 z * G z 1 + p 2 z * G z 2 + p 3 z * G z 3 + p 4 z * G z 4 + p 5 z * G z 5 = 0
  --> y : q 0 z * G z 0 + q 1 z * G z 1 + q 2 z * G z 2 + q 3 z * G z 3 + q 4 z * G z 4 + q 5 z * G z 5 = 0
  by_cases i0 : i = 0
  --> i0 : i = 0
  · simp only [i0, if_true, div_mul_eq_mul_div, ← Finset.sum_div, div_eq_iff d]; simp [Fin.sum_univ_six, oth]; /-> ⊢ (p 3 z * q 1 z - p 1 z * q 3 z) * G z 1 + (p 3 z * q 2 z - p 2 z * q 3 z) * G z 2 + (p 3 z * q 4 z - p 4 z * q 3 z) * G z 4 + (p 3 z * q 5 z - p 5 z * q 3 z) * G z 5 = G z 0 * (p 0 z * q 3 z - p 3 z * q 0 z) -/ linear_combination p 3 z * y - q 3 z * x
  --> i0 : ¬i = 0
  by_cases i3 : i = 3
  --> i3 : i = 3
  · simp only [if_neg i0, if_pos i3, div_mul_eq_mul_div, ← Finset.sum_div, div_eq_iff d]; simp [Fin.sum_univ_six, oth, i3]; /-> ⊢ (p 1 z * q 0 z - p 0 z * q 1 z) * G z 1 + (p 2 z * q 0 z - p 0 z * q 2 z) * G z 2 + (p 4 z * q 0 z - p 0 z * q 4 z) * G z 4 + (p 5 z * q 0 z - p 0 z * q 5 z) * G z 5 = G z 3 * (p 0 z * q 3 z - p 3 z * q 0 z) -/ linear_combination q 0 z * x - p 0 z * y
  --> i3 : ¬i = 3
  simp only [if_neg i0, if_neg i3, ite_mul, zero_mul, Fintype.sum_ite_eq]; /-> ⊢ 1 * oth (G z) i = G z i -/ simp [oth, i0, i3]

end Anyon
end

/-! ## The conserved form forces the two families to fit together at the equilateral triangle -/
noncomputable section
namespace Anyon
open Complex ComplexConjugate Filter Topology Set
open scoped Real
variable {a J ν : ℝ}

/-- The six values, from their Fourier components under the cyclic permutation of the anyons. -/
def four (u : C6) : C6 := ![u 0 + u 1 + u 2, u 0 + om * u 1 + conj om * u 2, u 0 + conj om * u 1 + om * u 2,
  I * (u 3 + u 4 + u 5), I * (u 3 + om * u 4 + conj om * u 5), I * (u 3 + conj om * u 4 + om * u 5)]
def pre : Fin 6 → Fin 6 := ![2, 0, 1, 5, 3, 4]
lemma Bf_four (u v : C6) : Bf I (four u) (four v) = 3 / 2 * (u 0 * conj (v 3) + u 1 * conj (v 4) + u 2 * conj (v 5) - u 3 * conj (v 0) - u 4 * conj (v 1) - u 5 * conj (v 2)) := by
  have m (i) : zm i I = I := by have := s3; simp only [zm, xi6_eq]; /-> this : √3 * √3 = 3  ⊢ zf (![(1, 0), (-1 / 2, √3 / 2), (-1 / 2, -√3 / 2), (0, 1), (-√3 / 2, -1 / 2), (√3 / 2, -1 / 2)] i) I * zt (![(1, 0), (-1 / 2, √3 / 2), (-1 / 2, -√3 / 2), (0, 1), (-√3 / 2, -1 / 2), (√3 / 2, -1 / 2)] i) I = I -/ fin_cases i <;> simp [zf, zt, Complex.ext_iff] <;> grind
  have := om_sum; have := I_sq
  --> this✝ : om ^ 2 + om + 1 = 0;  this : I ^ 2 = -1
  simp [Bf, m, four, Fin.sum_univ_six, zR]; simp only [om_conj']; grind
lemma mir_four (u : C6) : mir (four u) = four fun k => conj (u k) := by ext i; /-> i : Fin 6  ⊢ mir (four u) i = four (fun k => (starRingEnd ℂ) (u k)) i -/ fin_cases i <;> simp [mir, four]

theorem fit {f f' F F' : ℂ → C6} {B : ℝ} {u v : Fin 6 → ℝ} (a0 : 0 < a) (a1 : a ≤ 0.15) (l : Lead f f' B) (B0 : B ≠ 0)
    (sf : SolOn a J ν Om f) (sf' : SolOn a J ν Om f') (sF : SolOn a J ν Om F) (sF' : SolOn a J ν Om F')
    (real : ∀ r : ℝ, (r : ℂ) ∈ Om → ∀ k, (f r k).im = 0 ∧ (f' r k).im = 0 ∧ (F r k).im = 0 ∧ (F' r k).im = 0)
    (eu : f I = four fun k => u k) (ev : f' I = four fun k => v k) (eF : F I = f I ∘ pre) (eF' : F' I = f' I ∘ pre)
    (ne : 9 / 2 * (u 1 * v 4 - u 4 * v 1) ≠ B) : ∃ x y : ℝ, (x ≠ 0 ∨ y ≠ 0) ∧ x * u 1 + y * v 1 = 0 ∧ x * u 2 + y * v 2 = 0 ∧ x * u 4 + y * v 4 = 0 ∧ x * u 5 + y * v 5 = 0 := by
  have os := om_sum; have p0 := Real.pi_pos
  --> os : om ^ 2 + om + 1 = 0;  p0 : 0 < π
  let G (t x y : ℝ) (z : ℂ) : C6 := fun i => 1 * (x * F z i + y * F' z i) + -t * (x * f z i + y * f' z i)
  have sG (t x y) : SolOn a J ν Om (G t x y) := (sF.lin sF' _ _).lin (sf.lin sf' _ _) _ _
  have rG (t x y r : ℝ) (hr : (r : ℂ) ∈ Om) (k) : (G t x y (r : ℝ) k).im = 0 := by simp [G, real r hr k]
  have eG (t x y : ℝ) : G t x y I = four fun k => (![1, conj om, om, 1, conj om, om] k - t) * (x * u k + y * v k) := by
    ext i; simp only [G, eF, eF', eu, ev]; clear * - os; /-> i : Fin 6  ⊢ 1 * (↑x * ((four fun k => ↑(u k)) ∘ pre) i + ↑y * ((four fun k => ↑(v k)) ∘ pre) i) + -↑t * (↑x * four (fun k => ↑(u k)) i + ↑y * four (fun k => ↑(v k)) i) = four (fun k => …) i -/ fin_cases i <;> simp [four, pre, om_conj'] <;> grind
  have b0 := congrArg re (l.value sf sf'); rw [eu, ev, Bf_four] at b0; simp at b0
  --> b0 : 3 / 2 * (u 0 * v 3 + u 1 * v 4 + u 2 * v 5 - u 3 * v 0 - u 4 * v 1 - u 5 * v 2) = B
  have w : u 2 * v 5 - u 5 * v 2 = u 1 * v 4 - u 4 * v 1 := by
    have m : ((1 / 10 : ℝ) : ℂ) ∈ Om := by norm_num [Om]
    have e := congrArg im ((sG 0 1 0).conserved sf' le_rfl m I_mem.1)
    --> e : (Bf I (G 0 1 0 I) (f' I)).im = (Bf (↑(1 / 10)) (G 0 1 0 ↑(1 / 10)) (f' ↑(1 / 10))).im
    rw [conj_eq_iff_im (z := Bf (1 / 10 : ℝ) _ _) |>.1 (by
      --> ⊢ (starRingEnd ℂ) (Bf (↑(1 / 10)) (G 0 1 0 ↑(1 / 10)) (f' ↑(1 / 10))) = Bf (↑(1 / 10)) (G 0 1 0 ↑(1 / 10)) (f' ↑(1 / 10))
      simp only [Bf, map_div₀, map_sum, map_mul, conj_zR, zm, zf, zt, map_add, map_sub, conj_ofReal, fun k => conj_eq_iff_im.2 (rG 0 1 0 _ m k),
        fun k => conj_eq_iff_im.2 (real _ m k).2.1]), eG, ev, Bf_four] at e
    simp [om] at e; /-> e : -(√3 / 2 * u 1 * v 4) + √3 / 2 * u 2 * v 5 + √3 / 2 * u 4 * v 1 - √3 / 2 * u 5 * v 2 = 0 -/ exact mul_left_cancel₀ (a := √3) (by simp) (by linear_combination 2 * e)
  obtain ⟨t, ht⟩ : ∃ t, B - 9 / 2 * (u 1 * v 4 - u 4 * v 1) = t * B := ⟨_, (div_mul_cancel₀ _ B0).symm⟩
  have w' := congrArg ofReal w; have b' := congrArg ofReal b0; have t' := congrArg ofReal ht; push_cast at w' b' t'
  --> w' : ↑(u 2) * ↑(v 5) - ↑(u 5) * ↑(v 2) = ↑(u 1) * ↑(v 4) - ↑(u 4) * ↑(v 1)
  --> b' : 3 / 2 * (↑(u 0) * ↑(v 3) + ↑(u 1) * ↑(v 4) + ↑(u 2) * ↑(v 5) - ↑(u 3) * ↑(v 0) - ↑(u 4) * ↑(v 1) - ↑(u 5) * ↑(v 2)) = ↑B
  --> t' : ↑B - 9 / 2 * (↑(u 1) * ↑(v 4) - ↑(u 4) * ↑(v 1)) = ↑t * ↑B
  have lim (x y) := (sG t x y).limit (rG t x y) (l.dom B0 fun z hz => by
    --> x y : ℝ;  z : ℂ;  hz : z ∈ Om  ⊢ Bf z (G t x y z) (f z) = 0 ∧ Bf z (G t x y z) (f' z) = 0
    rw [(sG t x y).conserved sf le_rfl I_mem.1 hz, (sG t x y).conserved sf' le_rfl I_mem.1 hz, eG, eu, ev, Bf_four, Bf_four]
    clear * - w' b' t'; simp [om_conj']; grind)
  --> lim : ∀ (x y : ℝ), ∃ g0, Tendsto (fun r => G t x y (↑r * I)) (↑U0) (𝓝 g0) ∧ (∀ (k : Fin 6), (cis ((1 - 2 * a) * (π / 2)) * oth g0 k).im = 0) ∧ (oth g0 = 0 → G t x y I = 0)
  obtain ⟨θ, eθ⟩ : ∃ θ, (1 - 2 * a) * (π / 2) = θ := ⟨_, rfl⟩
  have θ0 : π / 3 < θ := by nlinarith only [eθ, a1, p0]
  have θ1 : θ < π / 2 := by nlinarith only [eθ, a0, p0]
  simp only [eθ] at lim
  --> lim : ∀ (x y : ℝ), ∃ g0, … ∧ (∀ (k : Fin 6), (cis θ * oth g0 k).im = 0) ∧ (oth g0 = 0 → G t x y I = 0)
  have un {g : C6} (h : ∀ k, (cis θ * g k).im = 0) : ∃ r : Fin 6 → ℝ, ∀ k, g k = cis (-θ) * r k :=
    ⟨fun k => (cis θ * g k).re, fun k => by rw [conj_eq_iff_re.1 (conj_eq_iff_im.2 (h k)), ← mul_assoc, ← cis_add]; /-> g : C6;  h : ∀ (k : Fin 6), (cis θ * g k).im = 0;  k : Fin 6  ⊢ g k = cis (-θ + θ) * g k -/ simp [cis]⟩
  have cm : Continuous mir := by unfold mir; /-> ⊢ Continuous fun Φ i => ![1, 1, 1, -1, -1, -1] i * (starRingEnd ℂ) (Φ (![0, 2, 1, 3, 5, 4] i)) -/ fun_prop
  obtain rfl : t = 1 := by
    obtain ⟨g, T, r, -⟩ := lim 1 0; obtain ⟨g', T', r', -⟩ := lim 0 1
    --> g : C6;  T : Tendsto (fun r => G t 1 0 (↑r * I)) (↑U0) (𝓝 g)
    --> r : ∀ (k : Fin 6), (cis θ * oth g k).im = 0;  g' : C6
    --> T' : Tendsto (fun r => G t 0 1 (↑r * I)) (↑U0) (𝓝 g');  r' : ∀ (k : Fin 6), (cis θ * oth g' k).im = 0
    obtain ⟨r, hr⟩ := un r; obtain ⟨r', hr'⟩ := un r'
    --> r : Fin 6 → ℝ;  hr : ∀ (k : Fin 6), oth g k = cis (-θ) * ↑(r k);  r' : Fin 6 → ℝ
    --> hr' : ∀ (k : Fin 6), oth g' k = cis (-θ) * ↑(r' k)
    have cB : Continuous fun p : ℂ × C6 × C6 => Bf p.1 p.2.1 (mir p.2.2) := Continuous.div (by fun_prop) (by fun_prop) fun _ => zR_ne _
    have tB := (cB.tendsto _).comp (U0_I.prodMk_nhds (T.prodMk_nhds T')); simp only [Function.comp_def] at tB
    --> tB : Tendsto (fun x => Bf (↑x * I) (G t 1 0 (↑x * I)) (mir (G t 0 1 (↑x * I)))) (↑U0) (𝓝 (Bf 0 g (mir g')))
    have e := lim_eq (F := fun z => Bf z (G t 1 0 z) (mir (G t 0 1 z))) (c := Bf I (G t 1 0 I) (mir (G t 0 1 I))) tB
      fun z hz => by have := (sG t 1 0).mono.conserved (sG t 0 1).mono.mir inter_subset_left I_mem hz; /-> z : ℂ;  hz : z ∈ Mer;  this : Bf z (G t 1 0 z) (mir (G t 0 1 z)) = Bf I (G t 1 0 I) (mir (G t 0 1 I))  ⊢ Bf z (G t 1 0 z) (mir (G t 0 1 z)) = Bf I (G t 1 0 I) (mir (G t 0 1 I)) -/ exact this
    --> e : Bf 0 g (mir g') = Bf I (G t 1 0 I) (mir (G t 0 1 I))
    have e1 : Bf I (G t 1 0 I) (mir (G t 0 1 I)) = (t * B * (1 - t) : ℝ) := by
      rw [eG, eG, mir_four, Bf_four]; clear * - w' b' t' os; simp; simp only [om_conj']; /-> ⊢ 3 / 2 * ((1 - ↑t) * ↑(u 0) * ((1 - ↑t) * ↑(v 3)) + (-1 - om - ↑t) * ↑(u 1) * ((-1 - om - ↑t) * ↑(v 4)) + (om - ↑t) * ↑(u 2) * ((om - ↑t) * ↑(v 5)) - (1 - ↑t) * ↑(u 3) * ((1 - ↑t) * ↑(v 0)) - (-1 - om - ↑t) * ↑(u 4) * ((-1 - om - ↑t) * ↑(v 1)) - (om - ↑t) * ↑(u 5) * ((om - ↑t) * ↑(v 2))) = ↑t * ↑B * (1 - ↑t) -/ grind
    have e2 : Bf 0 g (mir g') = Bf 0 (oth g) (mir (oth g')) := by simp [Bf, Fin.sum_univ_six, zm_0, zm_3, mir, oth]
    obtain ⟨c, e3⟩ : ∃ c : ℝ, Bf 0 (oth g) (mir (oth g')) = cis (-θ + -θ) * c :=
      ⟨√3 / 4 * (r 1 * r' 5 - r 2 * r' 4 + r 4 * r' 2 - r 5 * r' 1), by simp only [Bf, zm, xi6_eq, cis_add]; simp [Fin.sum_univ_six, mir, hr, hr', zf, zt, zR]; /-> ⊢ -(↑√3 / 2 * (-1 / 2) * (cis (-θ) * ↑(r 1)) * (cis (-θ) * ↑(r' 5))) + -(-↑√3 / 2 * (-1 / 2) * (cis (-θ) * ↑(r 2)) * (cis (-θ) * ↑(r' 4))) + -1 / 2 * (-↑√3 / 2) * (cis (-θ) * ↑(r 4)) * (cis (-θ) * ↑(r' 2)) + -1 / 2 * (↑√3 / 2) * (cis (-θ) * ↑(r 5)) * (cis (-θ) * ↑(r' 1)) = cis (-θ) * cis (-θ) * (↑√3 / 4 * (↑(r 1) * ↑(r' 5) - ↑(r 2) * ↑(r' 4) + ↑(r 4) * ↑(r' 2) - ↑(r 5) * ↑(r' 1))) -/ ring⟩
    simp only [e1, e2, e3] at e
    --> e : cis (-θ + -θ) * ↑c = ↑(t * B * (1 - t))
    have s : Real.sin (-θ + -θ) ≠ 0 := (Real.sin_neg_of_neg_of_neg_pi_lt (by linarith) (by linarith)).ne
    have c0 : c = 0 := by simpa [s] using congrArg im e
    rw [c0, ofReal_zero, mul_zero, eq_comm, ofReal_eq_zero, ← ht] at e
    --> e : (B - 9 / 2 * (u 1 * v 4 - u 4 * v 1)) * (1 - t) = 0
    exact Eq.symm <| sub_eq_zero.1 ((mul_eq_zero.1 e).resolve_left (sub_ne_zero.2 ne.symm))
  obtain ⟨x, y, n, x2, x5⟩ : ∃ x y : ℝ, (x ≠ 0 ∨ y ≠ 0) ∧ x * u 2 + y * v 2 = 0 ∧ x * u 5 + y * v 5 = 0 := by
    by_cases! p : u 2 ≠ 0; /-> p : u 2 ≠ 0 -/ · exact ⟨-v 2, u 2, .inr p, by ring, by linarith⟩
    --> p : u 2 = 0
    by_cases! q : u 5 ≠ 0; /-> q : u 5 ≠ 0 -/ · exact ⟨-v 5, u 5, .inr q, by linarith, by ring⟩
    --> q : u 5 = 0
    exact ⟨1, 0, by simp [p, q]⟩
  have y2 := congrArg ofReal x2; have y5 := congrArg ofReal x5; push_cast at y2 y5
  --> y2 : ↑x * ↑(u 2) + ↑y * ↑(v 2) = 0;  y5 : ↑x * ↑(u 5) + ↑y * ↑(v 5) = 0
  obtain ⟨g, T, r, zero⟩ := lim x y; obtain ⟨r, hr⟩ := un r
  --> g : C6;  T : Tendsto (fun r => G 1 x y (↑r * I)) (↑U0) (𝓝 g)
  --> r✝ : ∀ (k : Fin 6), (cis θ * oth g k).im = 0;  zero : oth g = 0 → G 1 x y I = 0;  r : Fin 6 → ℝ
  --> hr : ∀ (k : Fin 6), oth g k = cis (-θ) * ↑(r k)
  have e (k) : 1 * mir g k + om * g k = 0 := lim_eq (F := fun z => 1 * mir (G 1 x y z) k + om * G 1 x y z k)
    (((tendsto_pi_nhds.1 ((cm.tendsto _).comp T) k).const_mul _).add ((tendsto_pi_nhds.1 T k).const_mul _)) fun z hz =>
    congrFun (((sG 1 x y).mono.mir.lin (sG 1 x y).mono 1 om).unique I_mem hz (by
      --> k : Fin 6;  z : ℂ;  hz : z ∈ Mer  ⊢ (fun i => 1 * mir (G 1 x y I) i + om * G 1 x y I i) = 0
      ext i; rw [eG, mir_four]; clear * - os y2 y5; fin_cases i <;> simp [four, y2, y5] <;> simp only [om_conj'] <;> grind)) k
  have key {p q : ℝ} (h : cis θ * p + om * (cis (-θ) * q) = 0) : p = 0 := by
    have o : om = cis (2 * π / 3) := by rw [show 2 * π / 3 = π - π / 3 by ring]; /-> ⊢ om = cis (π - π / 3) -/ apply Complex.ext <;> norm_num [om]
    have s : Real.sin (θ - 2 * π / 3 + θ) ≠ 0 := (Real.sin_pos_of_pos_of_lt_pi (by linarith) (by linarith)).ne'
    have := congrArg (fun z => (cis (θ - 2 * π / 3) * z).im) h
    --> this : (cis (θ - 2 * π / 3) * (cis θ * ↑p + om * (cis (-θ) * ↑q))).im = (cis (θ - 2 * π / 3) * 0).im
    simpa [o, mul_add, ← mul_assoc, ← cis_add, s, show θ - 2 * π / 3 + (2 * π / 3 + -θ) = 0 by ring] using this
  have k1 := @key (r 1) (r 2); have k2 := @key (r 2) (r 1); have k4 := @key (-r 4) (r 5); have k5 := @key (-r 5) (r 4)
  --> k1 : cis θ * ↑(r 1) + om * (cis (-θ) * ↑(r 2)) = 0 → r 1 = 0
  --> k2 : cis θ * ↑(r 2) + om * (cis (-θ) * ↑(r 1)) = 0 → r 2 = 0
  --> k4 : cis θ * ↑(-r 4) + om * (cis (-θ) * ↑(r 5)) = 0 → -r 4 = 0
  --> k5 : cis θ * ↑(-r 5) + om * (cis (-θ) * ↑(r 4)) = 0 → -r 5 = 0
  have cj (k) : cis θ * r k = conj (oth g k) := by simp [hr, cis_neg]
  simp only [ofReal_neg, mul_neg, cj, ← hr, neg_eq_zero] at k1 k2 k4 k5
  --> k1 : (starRingEnd ℂ) (oth g 1) + om * oth g 2 = 0 → r 1 = 0
  --> k2 : (starRingEnd ℂ) (oth g 2) + om * oth g 1 = 0 → r 2 = 0
  --> k4 : -(starRingEnd ℂ) (oth g 4) + om * oth g 5 = 0 → r 4 = 0
  --> k5 : -(starRingEnd ℂ) (oth g 5) + om * oth g 4 = 0 → r 5 = 0
  have z := zero (by
    --> ⊢ oth g = 0
    ext k; fin_cases k
    --> ⊢ oth g ((fun i => i) ⟨0, ⋯⟩) = 0 ((fun i => i) ⟨0, ⋯⟩)
    · rfl
    --> ⊢ oth g ((fun i => i) ⟨1, ⋯⟩) = 0 ((fun i => i) ⟨1, ⋯⟩)
    · simp [hr, k1 (by simpa [mir, oth] using e 2)]
    --> ⊢ oth g ((fun i => i) ⟨2, ⋯⟩) = 0 ((fun i => i) ⟨2, ⋯⟩)
    · simp [hr, k2 (by simpa [mir, oth] using e 1)]
    --> ⊢ oth g ((fun i => i) ⟨3, ⋯⟩) = 0 ((fun i => i) ⟨3, ⋯⟩)
    · rfl
    --> ⊢ oth g ((fun i => i) ⟨4, ⋯⟩) = 0 ((fun i => i) ⟨4, ⋯⟩)
    · simp [hr, k4 (by simpa [mir, oth] using e 5)]
    --> ⊢ oth g ((fun i => i) ⟨5, ⋯⟩) = 0 ((fun i => i) ⟨5, ⋯⟩)
    · simp [hr, k5 (by simpa [mir, oth] using e 4)])
  --> z : G 1 x y I = 0
  have pr (w : C6) := (congrArg (fun g => Bf I g (four w)) z).trans (show Bf I 0 _ = 0 by simp [Bf])
  --> pr : ∀ (w : C6), Bf I (G 1 x y I) (four w) = 0
  simp only [eG, Bf_four] at pr
  have o : conj om - 1 ≠ 0 := by norm_num [om, Complex.ext_iff]
  exact ⟨x, y, n, ofReal_injective (by simpa [o] using pr ![0, 0, 0, 0, 1, 0]), x2, ofReal_injective (by simpa [o] using pr ![0, 1, 0, 0, 0, 0]), x5⟩

end Anyon
end

/-! ## The values at the equilateral triangle in terms of five moments (found by computer algebra) -/
noncomputable section
namespace Anyon
open Complex
variable {a J ν : ℝ} {R : Rep J} {f : Sn →ₗ[ℝ] ℂ} {c : Sn} {t : ℕ → ℝ}
def Dv0 (a J ν : ℝ) (t : ℕ → ℝ) : ℝ := (a * (-27 * J * a + J * ν - 35 * J + 243 * a ^ 3 - 9 * a ^ 2 * ν + 288 * a ^ 2 - 15 * a * ν + 63 * a - 6 * ν + 18) / 4) * t 0 + (-2 * a * (-3 * J + 27 * a ^ 2 - 9 * a - 4)) * t 1 + (12 * a) * t 2 + (-8 * a) * t 3
lemma Rep.Eval.d0 (E : R.Eval a f c) (K : R.K a (bOf a J ν) c = 0) (T : ∀ e < 5, f (R.X^[e] c) = t e) : 1 * a * f (R.u0 a ν c - R.e1 a ν c) = Dv0 a J ν t := by
  linear_combination (norm := skip) (9 * I * a ^ 2 * (a + 1) : ℂ) * E (c) (by simp) 0 +
    (-9 * I * a ^ 2 : ℂ) * E (c) (by simp) 1 +
    (-3 * a * (a + 2) / 2 : ℂ) * E (R.P c) (by simp) 0 +
    (3 * a / 2 : ℂ) * E (R.P c) (by simp) 1 +
    (-3 * a ^ 2 / 2 : ℂ) * E (R.M c) (by simp) 0 +
    (3 * a / 2 : ℂ) * E (R.M c) (by simp) 1 +
    (a * (-27 * J * a + J * ν - 35 * J + 243 * a ^ 3 - 9 * a ^ 2 * ν + 288 * a ^ 2 - 15 * a * ν + 63 * a - 6 * ν + 18) / 4 : ℂ) * T 0 (by omega) +
    (-2 * a * (-3 * J + 27 * a ^ 2 - 9 * a - 4) : ℂ) * T 1 (by omega) +
    (12 * a : ℂ) * T 2 (by omega) +
    (-8 * a : ℂ) * T 3 (by omega) +
    (0 : ℂ) * T 4 (by omega) +
    (2 * a : ℂ) * congrArg f K + (0 : ℂ) * congrArg f (congrArg R.X K)
  simp [Dv0, u0, e1, e2, v0, f1, f2, Rep.K, bOf, px, mx, mp, pm]
  first | ring1 | (ring_nf; simp only [I_sq, I_pow_three, I_pow_four]; ring1)
def Dv1 (a J ν : ℝ) (t : ℕ → ℝ) : ℝ := ((-135 * J * a ^ 2 + 5 * J * a * ν - 217 * J * a + 6 * J * ν - 114 * J + 1215 * a ^ 4 - 45 * a ^ 3 * ν + 1818 * a ^ 3 - 129 * a ^ 2 * ν + 963 * a ^ 2 - 120 * a * ν + 468 * a - 36 * ν + 108) / 108) * t 0 + (-(-87 * J * a + J * ν - 83 * J + 783 * a ^ 3 - 9 * a ^ 2 * ν + 396 * a ^ 2 - 15 * a * ν + 127 * a - 6 * ν + 66) / 54) * t 1 + (4 * (-3 * J + 27 * a ^ 2 + 8) / 27) * t 2 + (-8 * (5 * a + 6) / 27) * t 3 + (16 / 27) * t 4
lemma Rep.Eval.d1 (E : R.Eval a f c) (K : R.K a (bOf a J ν) c = 0) (T : ∀ e < 5, f (R.X^[e] c) = t e) : I * a * f (R.e2 a ν c) = Dv1 a J ν t := by
  linear_combination (norm := skip) (I * a * (a + 1) * (5 * a + 1) / 3 : ℂ) * E (c) (by simp) 0 +
    (-I * a * (7 * a + 3) / 3 : ℂ) * E (c) (by simp) 1 +
    (2 * I * a / 3 : ℂ) * E (c) (by simp) 2 +
    (-a * (5 * a + 4) / 18 : ℂ) * E (R.P c) (by simp) 0 +
    ((7 * a + 4) / 18 : ℂ) * E (R.P c) (by simp) 1 +
    (-1 / 9 : ℂ) * E (R.P c) (by simp) 2 +
    (-a * (5 * a + 8) / 18 : ℂ) * E (R.M c) (by simp) 0 +
    ((7 * a + 8) / 18 : ℂ) * E (R.M c) (by simp) 1 +
    (-1 / 9 : ℂ) * E (R.M c) (by simp) 2 +
    ((-135 * J * a ^ 2 + 5 * J * a * ν - 217 * J * a + 6 * J * ν - 114 * J + 1215 * a ^ 4 - 45 * a ^ 3 * ν + 1818 * a ^ 3 - 129 * a ^ 2 * ν + 963 * a ^ 2 - 120 * a * ν + 468 * a - 36 * ν + 108) / 108 : ℂ) * T 0 (by omega) +
    (-(-87 * J * a + J * ν - 83 * J + 783 * a ^ 3 - 9 * a ^ 2 * ν + 396 * a ^ 2 - 15 * a * ν + 127 * a - 6 * ν + 66) / 54 : ℂ) * T 1 (by omega) +
    (4 * (-3 * J + 27 * a ^ 2 + 8) / 27 : ℂ) * T 2 (by omega) +
    (-8 * (5 * a + 6) / 27 : ℂ) * T 3 (by omega) +
    (16 / 27 : ℂ) * T 4 (by omega) +
    (2 * (5 * a + 6) / 27 : ℂ) * congrArg f K + (-4 / 27 : ℂ) * congrArg f (congrArg R.X K)
  simp [Dv1, u0, e1, e2, v0, f1, f2, Rep.K, bOf, px, mx, mp, pm]
  first | ring1 | (ring_nf; simp only [I_sq, I_pow_three, I_pow_four]; ring1)
def Dv2 (a J ν : ℝ) (t : ℕ → ℝ) : ℝ := ((162 * J ^ 2 * a - 6 * J ^ 2 * ν + 66 * J ^ 2 - 5427 * J * a ^ 3 + 66 * J * a ^ 2 * ν - 6180 * J * a ^ 2 + 5 * J * a * ν ^ 2 - 70 * J * a * ν - 1347 * J * a + 6 * J * ν ^ 2 - 60 * J * ν - 162 * J + 35721 * a ^ 5 - 108 * a ^ 4 * ν + 47763 * a ^ 4 - 45 * a ^ 3 * ν ^ 2 - 900 * a ^ 3 * ν + 17091 * a ^ 3 - 129 * a ^ 2 * ν ^ 2 - 936 * a ^ 2 * ν + 6885 * a ^ 2 - 120 * a * ν ^ 2 - 144 * a * ν + 2160 * a - 36 * ν ^ 2 + 324) / 36) * t 0 + (-(72 * J ^ 2 - 2331 * J * a ^ 2 - 90 * J * a * ν - 570 * J * a + J * ν ^ 2 - 86 * J * ν - 231 * J + 15147 * a ^ 4 + 810 * a ^ 3 * ν + 2295 * a ^ 3 - 9 * a ^ 2 * ν ^ 2 + 468 * a ^ 2 * ν + 1023 * a ^ 2 - 15 * a * ν ^ 2 + 190 * a * ν + 141 * a - 6 * ν ^ 2 + 84 * ν + 90) / 18) * t 1 + (-4 * (-9 * J * a + 3 * J * ν - 9 * J + 81 * a ^ 3 - 27 * a ^ 2 * ν - 243 * a ^ 2 + 24 * a - 8 * ν + 24) / 9) * t 2 + (-8 * (-6 * J + 147 * a ^ 2 + 5 * a * ν + 57 * a + 6 * ν + 18) / 9) * t 3 + (-16 * (3 * a - ν + 3) / 9) * t 4
lemma Rep.Eval.d2 (E : R.Eval a f c) (K : R.K a (bOf a J ν) c = 0) (T : ∀ e < 5, f (R.X^[e] c) = t e) : I * a * f (R.v0 a ν c - R.f1 a ν c) = Dv2 a J ν t := …  -- left out, as it's much like another proof
def Dv3 (a J ν : ℝ) (t : ℕ → ℝ) : ℝ := (-a * (-297 * J * a ^ 2 - 70 * J * a * ν - 310 * J * a + 3 * J * ν ^ 2 - 90 * J * ν - 141 * J + 2673 * a ^ 4 + 630 * a ^ 3 * ν + 2493 * a ^ 3 - 27 * a ^ 2 * ν ^ 2 + 564 * a ^ 2 * ν + 693 * a ^ 2 - 45 * a * ν ^ 2 - 102 * a * ν + 1143 * a - 18 * ν ^ 2 - 36 * ν + 270) / 36) * t 0 + (4 * a * (-30 * J * a - 4 * J * ν - 19 * J + 270 * a ^ 3 + 36 * a ^ 2 * ν + 36 * a ^ 2 - 21 * a * ν - 13 * a - 9 * ν - 3) / 9) * t 1 + (-4 * a * (-12 * J + 108 * a ^ 2 - 27 * a + 9 * ν + 5) / 9) * t 2 + (8 * a * (11 * a + 3 * ν + 15) / 9) * t 3 + (-64 * a / 9) * t 4
lemma Rep.Eval.d3 (E : R.Eval a f c) (K : R.K a (bOf a J ν) c = 0) (T : ∀ e < 5, f (R.X^[e] c) = t e) : 1 * a * f (R.f2 a ν c) = Dv3 a J ν t := by
  linear_combination (norm := skip) (-I * a ^ 2 * (a + 1) * (11 * a + 3 * ν - 5) : ℂ) * E (c) (by simp) 0 +
    (I * a ^ 2 * (19 * a + 3 * ν + 3) : ℂ) * E (c) (by simp) 1 +
    (-8 * I * a ^ 2 : ℂ) * E (c) (by simp) 2 +
    (a * (a + 2) * (11 * a + 3 * ν + 3) / 6 : ℂ) * E (R.P c) (by simp) 0 +
    (-a * (19 * a + 3 * ν + 19) / 6 : ℂ) * E (R.P c) (by simp) 1 +
    (4 * a / 3 : ℂ) * E (R.P c) (by simp) 2 +
    (a ^ 2 * (11 * a + 3 * ν - 13) / 6 : ℂ) * E (R.M c) (by simp) 0 +
    (-a * (19 * a + 3 * ν - 13) / 6 : ℂ) * E (R.M c) (by simp) 1 +
    (4 * a / 3 : ℂ) * E (R.M c) (by simp) 2 +
    (-a * (-297 * J * a ^ 2 - 70 * J * a * ν - 310 * J * a + 3 * J * ν ^ 2 - 90 * J * ν - 141 * J + 2673 * a ^ 4 + 630 * a ^ 3 * ν + 2493 * a ^ 3 - 27 * a ^ 2 * ν ^ 2 + 564 * a ^ 2 * ν + 693 * a ^ 2 - 45 * a * ν ^ 2 - 102 * a * ν + 1143 * a - 18 * ν ^ 2 - 36 * ν + 270) / 36 : ℂ) * T 0 (by omega) +
    (4 * a * (-30 * J * a - 4 * J * ν - 19 * J + 270 * a ^ 3 + 36 * a ^ 2 * ν + 36 * a ^ 2 - 21 * a * ν - 13 * a - 9 * ν - 3) / 9 : ℂ) * T 1 (by omega) +
    (-4 * a * (-12 * J + 108 * a ^ 2 - 27 * a + 9 * ν + 5) / 9 : ℂ) * T 2 (by omega) +
    (8 * a * (11 * a + 3 * ν + 15) / 9 : ℂ) * T 3 (by omega) +
    (-64 * a / 9 : ℂ) * T 4 (by omega) +
    (-2 * a * (11 * a + 3 * ν + 15) / 9 : ℂ) * congrArg f K + (16 * a / 9 : ℂ) * congrArg f (congrArg R.X K)
  simp [Dv3, u0, e1, e2, v0, f1, f2, Rep.K, bOf, px, mx, mp, pm]
  first | ring1 | (ring_nf; simp only [I_sq, I_pow_three, I_pow_four]; ring1)
lemma moments_of (h : a * (9 * a ^ 2 + 15 * a + 6 - J) ≠ 0) (h0 : Dv0 a J ν t = 0) (h1 : Dv1 a J ν t = 0) (h2 : Dv2 a J ν t = 0) (h3 : Dv3 a J ν t = 0) :
    t 1 = 0 ∧ t 2 = m2 a J * t 0 ∧ t 3 = m3 a J (bOf a J ν) * t 0 ∧ t 4 = m4 a J (bOf a J ν) * t 0 := by
  simp only [Dv0, Dv1, Dv2, Dv3, m2, m3, m4, bOf] at *
  --> h0 : a * (-27 * J * a + J * ν - 35 * J + 243 * a ^ 3 - 9 * a ^ 2 * ν + 288 * a ^ 2 - 15 * a * ν + 63 * a - 6 * ν + 18) / 4 * t 0 + -2 * a * (-3 * J + 27 * a ^ 2 - 9 * a - 4) * t 1 + 12 * a * t 2 + -8 * a * t 3 = 0
  --> h1 : (-135 * J * a ^ 2 + 5 * J * a * ν - 217 * J * a + 6 * J * ν - 114 * J + 1215 * a ^ 4 - 45 * a ^ 3 * ν + 1818 * a ^ 3 - 129 * a ^ 2 * ν + 963 * a ^ 2 - 120 * a * ν + 468 * a - 36 * ν + 108) / 108 * t 0 + -(-87 * J * a + J * ν - 83 * J + 783 * a ^ 3 - 9 * a ^ 2 * ν + 396 * a ^ 2 - 15 * a * ν + 127 * a - 6 * ν + 66) / 54 * t 1 + 4 * (-3 * J + 27 * a ^ 2 + 8) / 27 * t 2 + -8 * (5 * a + 6) / 27 * t 3 + 16 / 27 * t 4 = 0
  --> ⊢ t 1 = 0 ∧ t 2 = (J / 2 - 9 * a ^ 2 / 2) * t 0 ∧ t 3 = (-3 * J * a / 8 + 27 * a ^ 3 / 4 + (-15 * J * a - 11 * J + 27 * a ^ 3 + 72 * a ^ 2 + 63 * a + 18 - ν * (9 * a ^ 2 + 15 * a + 6 - J)) / 8 / 4) * t 0 ∧ t 4 = (3 * J ^ 2 / 8 - 27 * J * a ^ 2 / 4 - J / 4 + 243 * a ^ 4 / 8 + 45 * a ^ 2 / 8) * t 0
  and_intros <;> apply mul_left_cancel₀ h
  --> ⊢ a * (9 * a ^ 2 + 15 * a + 6 - J) * t 1 = a * (9 * a ^ 2 + 15 * a + 6 - J) * 0
  · linear_combination ((3 * a - ν + 3) / 12) * h0 + (-3 * a) * h1 + (0) * h2 + (-1 / 4) * h3
  --> ⊢ a * (9 * a ^ 2 + 15 * a + 6 - J) * t 2 = a * (9 * a ^ 2 + 15 * a + 6 - J) * ((J / 2 - 9 * a ^ 2 / 2) * t 0)
  · linear_combination ((-2 * J + 45 * a ^ 2 + 3 * a * ν + 15 * a + 2 * ν + 6) / 24) * h0 + (3 * a * (9 * a + ν + 5) / 8) * h1 + (-a / 8) * h2 + ((3 * a + 2) / 8) * h3
  --> ⊢ a * (9 * a ^ 2 + 15 * a + 6 - J) * t 3 = a * (9 * a ^ 2 + 15 * a + 6 - J) * (… * t 0)
  · linear_combination (-(-9 * J * a + 3 * J * ν - 9 * J + 81 * a ^ 3 - 27 * a ^ 2 * ν - 27 * a ^ 2 + 6 * a - 2 * ν + 6) / 48) * h0 + (3 * a * (-12 * J + 108 * a ^ 2 - 9 * a + 3 * ν - 1) / 16) * h1 + (-3 * a / 16) * h2 + ((-3 * J + 27 * a ^ 2 + 2) / 16) * h3
  --> ⊢ a * (9 * a ^ 2 + 15 * a + 6 - J) * t 4 = a * (9 * a ^ 2 + 15 * a + 6 - J) * (… * t 0)
  · linear_combination (-(24 * J ^ 2 - 675 * J * a ^ 2 - 66 * J * a * ν - 66 * J * a + J * ν ^ 2 - 38 * J * ν - 103 * J + 4131 * a ^ 4 + 594 * a ^ 3 * ν - 513 * a ^ 3 - 9 * a ^ 2 * ν ^ 2 + 36 * a ^ 2 * ν - 9 * a ^ 2 - 15 * a * ν ^ 2 + 246 * a * ν + 165 * a - 6 * ν ^ 2 + 100 * ν + 138) / 384) * h0 + (-3 * a * (-27 * J * a - J * ν - 4 * J + 243 * a ^ 3 + 9 * a ^ 2 * ν - 117 * a ^ 2 - 15 * a * ν - 6 * a - 8 * ν + 2) / 16) * h1 + (a * (-3 * J + 27 * a ^ 2 - 15 * a - 10) / 32) * h2 + (-(-63 * J * a + J * ν - 35 * J + 567 * a ^ 3 - 9 * a ^ 2 * ν - 36 * a ^ 2 - 15 * a * ν + 183 * a - 6 * ν + 82) / 128) * h3
end Anyon
end

/-! ## The exact series converge up to the next collision, so the conserved form applies to them -/
noncomputable section
namespace Anyon
open Complex ComplexConjugate Filter Topology
open Finset (range)

lemma ser_ex (F : ℕ → ℂ) : ∃ f : Sn →ₗ[ℝ] ℂ, ∀ (v : Sn) t, HasSum (fun n : ℕ => v n * F n) t → f v = t := by
  let P : Submodule ℝ Sn := ⟨⟨⟨{v | Summable fun n : ℕ => v n * F n}, fun a b => by simpa [add_mul] using Summable.add a b⟩, by simp⟩,
    fun c v h => by simpa [mul_assoc] using Summable.mul_left (c : ℂ) h⟩
  obtain ⟨f, hf⟩ := LinearMap.exists_extend (p := P) ⟨⟨fun v => ∑' n : ℕ, v.1 n * F n, fun a b => by simpa [add_mul] using Summable.tsum_add a.2 b.2⟩,
    fun c v => by simp [mul_assoc, tsum_mul_left]⟩
  --> f : Sn →ₗ[ℝ] ℂ
  --> hf : f ∘ₗ P.subtype = { toFun := fun v => ∑' (n : ℕ), ↑(↑v ↑n) * F n, map_add' := ⋯, map_smul' := ⋯ }
  exact ⟨f, fun v t h => (LinearMap.congr_fun hf ⟨v, h.summable⟩).trans h.tsum_eq⟩
def Side.fn (S : Side) (x : V) : Sn →ₗ[ℝ] ℂ := (ser_ex (S.F · x)).choose
def Dec (v : Sn) : Prop := ∀ ρ : ℝ, 0 < ρ → ρ ^ 2 < 3 → Tendsto (fun n : ℤ => v n * ρ ^ n) atTop (𝓝 0)

variable {v u : Sn} {S : Side} {J a ν ρ : ℝ} {x w : V}
lemma Dec.add (h : Dec v) (k : Dec u) : Dec (v + u) := fun ρ p q => by simpa [add_mul] using (h ρ p q).add (k ρ p q)
lemma Dec.sub (h : Dec v) (k : Dec u) : Dec (v - u) := fun ρ p q => by simpa [sub_mul] using (h ρ p q).sub (k ρ p q)
lemma Dec.smul (h : Dec v) : Dec (a • v) := fun ρ p q => by simpa [mul_assoc] using (h ρ p q).const_mul a
lemma Dec.to (h : Dec v) (e : ∀ n, u n = v n) : Dec u := funext e ▸ h
lemma Dec.shift (h : Dec v) (d : ℤ) : Dec fun n => v (n + d) := fun ρ p q => by
  --> ⊢ Tendsto (fun n => (fun n => v (n + d)) n * ρ ^ n) atTop (𝓝 0)
  simpa [zpow_add₀ p.ne', mul_div_assoc, (zpow_pos p d).ne'] using ((h ρ p q).comp (tendsto_atTop_add_const_right _ d tendsto_id)).div_const (ρ ^ d)
lemma wider (q : ρ ^ 2 < 3) : ∃ r, ρ < r ∧ r ^ 2 < 3 := Filter.Eventually.exists_gt (((continuous_pow 2).tendsto ρ).eventually (gt_mem_nhds q))
lemma Dec.summable (h : Dec v) (p : 0 ≤ ρ) (q : ρ ^ 2 < 3) (e : ℕ) : Summable fun n : ℕ => n ^ e * (v n * ρ ^ n) := by
  obtain ⟨r, r0, r1⟩ := wider q; have r2 := p.trans_lt r0
  --> r : ℝ;  r0 : ρ < r;  r1 : r ^ 2 < 3;  r2 : 0 < r
  refine summable_of_isBigO_nat (summable_pow_mul_geometric_of_norm_lt_one e (r := ρ / r) (by rwa [Real.norm_of_nonneg (by positivity), div_lt_one r2]))
    (((((h r r2 r1).comp tendsto_natCast_atTop_atTop).isBigO_one ℝ).mul (Asymptotics.isBigO_refl _ _)).congr (fun n => ?_) fun n => one_mul _)
  --> n : ℕ  ⊢ ((fun n => v n * r ^ n) ∘ Nat.cast) n * (↑n ^ e * (ρ / r) ^ n) = ↑n ^ e * (v ↑n * ρ ^ n)
  simp [div_pow]; /-> ⊢ v ↑n * r ^ n * (↑n ^ e * (ρ ^ n / r ^ n)) = ↑n ^ e * (v ↑n * ρ ^ n) -/ field_simp
lemma Dec.of (h : ∀ ρ : ℝ, 0 < ρ → ρ ^ 2 < 3 → Summable fun n : ℕ => v n * ρ ^ n) : Dec v := fun ρ p q => by
  --> ⊢ Tendsto (fun n => v n * ρ ^ n) atTop (𝓝 0)
  rw [← Nat.map_cast_int_atTop]; /-> ⊢ Tendsto (fun n => v n * ρ ^ n) (map Nat.cast atTop) (𝓝 0) -/ exact (h ρ p q).tendsto_atTop_zero
lemma Dec.abs (h : Dec v) (p : 0 ≤ ρ) (q : ρ ^ 2 < 3) : Summable fun n : ℕ => |v n| * ρ ^ n := by simpa [abs_of_nonneg p] using (h.summable p q 0).abs
def Rep.Keeps (R : Rep J) : Prop := (∀ v, Dec v → Dec (R.X v)) ∧ (∀ v, Dec v → Dec (R.P v)) ∧ ∀ v, Dec v → Dec (R.M v)
lemma Side.Ok.keeps (o : S.Ok) (hJ : S.J = J) : (o.rep hJ).Keeps := by
  have c {v} (h : Dec v) : Dec fun n => S.cZ n * v n := ((h.smul (a := S.g - 1)).add (Dec.of (v := fun n => n * v n) fun ρ p q => by
    --> v : Sn;  h : Dec v;  ρ : ℝ;  p : 0 < ρ;  q : ρ ^ 2 < 3  ⊢ Summable fun n => ↑↑n * v ↑n * ρ ^ n
    simpa [mul_assoc] using h.summable p.le q 1)).to fun n => add_mul _ _ _
  have i {v} (h : Dec v) : Dec fun n => v n / S.cZ n := fun ρ p q =>
    ((h ρ p q).div_atTop (tendsto_atTop_add_const_left _ (S.g - 1) tendsto_intCast_atTop_atTop)).congr fun n => mul_div_right_comm _ _ _
  refine ⟨fun v h => ((c h).sub (h.smul (a := 1 + S.L / 2))).to fun n => by simp [rep, Side.hZ]; /-> v : Sn;  h : Dec v;  n : ℤ  ⊢ (S.cZ n - 1 - S.L / 2) * v n = S.cZ n * v n - (1 + S.L / 2) * v n -/ ring,
    fun v h => ((((c h).sub (h.smul (a := S.A + S.B))).add ((i h).smul (a := S.A * S.B))).shift (-1)).to fun n => ?_, fun v h => c (h.shift 1)⟩
  --> v : Sn;  h : Dec v;  n : ℤ
  --> ⊢ (o.rep hJ).P v n = ((fun n => S.cZ n * v n) - (S.A + S.B) • v + (S.A * S.B) • fun n => v n / S.cZ n) (n + -1)
  have := o.ne (n - 1); simp [rep, Side.kZ, S.uu_eq, ← sub_eq_add_neg]; field_simp; /-> this : S.cZ (n - 1) ≠ 0  ⊢ (S.cZ (n - 1) - S.A) * (S.cZ (n - 1) - S.B) * v (n - 1) = v (n - 1) * (S.cZ (n - 1) * (S.cZ (n - 1) - (S.A + S.B)) + S.A * S.B) -/ ring
lemma Rep.Keeps.flip {R : Rep J} (k : R.Keeps) : R.flip.Keeps := ⟨fun v h => ((k.1 v h).smul (a := -1)).to (by simp [Rep.flip]), k.2.2, k.2.1⟩
lemma Rep.Keeps.six {R : Rep J} (k : R.Keeps) (h : Dec v) {i : ℕ} (hi : i < 6) : Dec (R.six a ν v i) := by
  obtain ⟨x, y, z⟩ := k
  --> x : ∀ (v : Sn), Dec v → Dec (R.X v);  y : ∀ (v : Sn), Dec v → Dec (R.P v)
  --> z : ∀ (v : Sn), Dec v → Dec (R.M v)
  interval_cases i <;> simp only [Rep.six, u0, e1, e2, v0, f1, f2] <;>
    repeat' with_reducible first | assumption | apply Dec.add | apply Dec.sub | apply Dec.smul | apply x | apply y | apply z
lemma Chart.z3 (h : Chart x) : ‖cz x‖ ^ 2 < 3 := by rw [cz, norm_div, div_pow, div_lt_iff₀ (pow_pos (norm_pos_iff.2 h.b) 2)]; exact h.2
lemma Side.Ok.term (o : S.Ok) (h : Chart x) (c : ℝ) (n : ℕ) : ‖c * S.F n x‖ ≤ |c| * ‖cz x‖ ^ n * (‖pref S.g S.j x‖ * 10 ^ 26) := by
  simp only [Side.F, Side.r, norm_mul, norm_pow, norm_real, Real.norm_eq_abs]; grw [(o.t n).bound h.y]; apply le_of_eq; /-> ⊢ |c| * (‖pref S.g S.j x‖ * ‖cz x‖ ^ n * 10 ^ 26) = |c| * ‖cz x‖ ^ n * (‖pref S.g S.j x‖ * 10 ^ 26) -/ ring
lemma Side.Ok.fn (o : S.Ok) (h : Chart x) (d : Dec v) : HasSum (fun n : ℕ => v n * S.F n x) (S.fn x v) := by
  obtain ⟨t, s⟩ := ((d.abs (norm_nonneg _) h.z3).mul_right _).of_norm_bounded fun n : ℕ => o.term h (v n) n
  --> t : ℂ;  s : HasSum (fun n => ↑(v ↑n) * S.F n x) t
  rwa [Side.fn, (ser_ex (S.F · x)).choose_spec v t s]
lemma Side.Ok.sums (o : S.Ok) (hJ : S.J = J) (h : Chart x) (d : Dec v) (z0 : v 0 = 0) (z1 : v (-1) = 0) :
    HasSum (fun n : ℕ => v (n + 1) * S.F (n + 1) x) (S.fn x v) ∧ HasSum (fun n : ℕ => v (n + 1) * (S.k (n + 1) * S.F (n + 2) x)) (S.fn x ((o.rep hJ).P v)) ∧
    HasSum (fun n : ℕ => v (n + 1) * (S.h (n + 1) * S.F (n + 1) x)) (S.fn x ((o.rep hJ).X v)) ∧ HasSum (fun n : ℕ => v (n + 1) * (S.c n * S.F n x)) (S.fn x ((o.rep hJ).M v)) := by
  obtain ⟨p, q, r⟩ := o.keeps hJ
  --> p : ∀ (v : Sn), Dec v → Dec ((o.rep hJ).X v);  q : ∀ (v : Sn), Dec v → Dec ((o.rep hJ).P v)
  --> r : ∀ (v : Sn), Dec v → Dec ((o.rep hJ).M v)
  have s {u} (d : Dec u) (k) := (hasSum_nat_add_iff' k).2 (o.fn h d)
  --> s : ∀ {u : Sn}, Dec u → ∀ (k : ℕ), HasSum (fun n => ↑(u ↑(n + k)) * S.F (n + k) x) ((S.fn x) u - ∑ i ∈ range k, ↑(u ↑i) * S.F i x)
  exact ⟨by simpa [z0] using s d 1, by simpa [rep, Finset.sum_range_succ, z0, z1, S.k_eq, add_sub_assoc, mul_assoc, mul_left_comm] using s (q v d) 2,
    by simpa [rep, z0, S.h_eq, mul_assoc, mul_left_comm] using s (p v d) 1, by simpa [rep, S.c_eq, mul_assoc, mul_left_comm] using s (r v d) 0⟩

def jet (g L : ℝ) (x w : V) (A B f : ℂ) : ℂ := ze x w * A + conj (ze x w) * B + (L * (ta x w - conj (ta x w)) / 2 - I * g * Ag x w) * f
def Ode (g L : ℝ) (ξ : ℕ → ℝ × ℝ) (M : ℕ → ℕ → ℝ × ℝ) (Φ : ℕ → V → ℂ) (x w : V) : Prop := ∀ i < 6, ∃ A B,
  HasDerivAt (fun t : ℝ => Φ i (x + t • w)) (jet g L x w A B (Φ i x)) 0 ∧
  lf (ξ i) x * A = L / 2 * lt (ξ i) x * Φ i x + ∑ k ∈ range 6, lt (M i k) x * Φ k x ∧
  lt (ξ i) x * B = L / 2 * lf (ξ i) x * Φ i x - ∑ k ∈ range 6, lf (M i k) x * Φ k x
lemma Side.Ok.ode (o : S.Ok) (hJ : S.J = J) (h : Chart x) {ξ : ℕ → ℝ × ℝ} {M : ℕ → ℕ → ℝ × ℝ} {C : ℕ → Sn} (H : ∀ i < 6, Dec (C i) ∧ C i 0 = 0 ∧ C i (-1) = 0 ∧
    (ξ i).1 • (o.rep hJ).X (C i) + (ξ i).2 • (o.rep hJ).M (C i) - ∑ k ∈ range 6, (M i k).1 • C k = 0 ∧
    (ξ i).1 • (o.rep hJ).P (C i) + (ξ i).2 • (o.rep hJ).X (C i) + ∑ k ∈ range 6, (M i k).2 • C k = 0) : Ode S.g S.L ξ M (fun i x => S.fn x (C i)) x w := fun i hi => by
  --> ⊢ ∃ A B, HasDerivAt (fun t => (fun i x => (S.fn x) (C i)) i (x + t • w)) (jet S.g S.L x w A B ((fun i x => (S.fn x) (C i)) i x)) 0 ∧ lf (ξ i) x * A = ↑S.L / 2 * lt (ξ i) x * (fun i x => (S.fn x) (C i)) i x + ∑ k ∈ range 6, lt (M i k) x * (fun i x => (S.fn x) (C i)) k x ∧ lt (ξ i) x * B = ↑S.L / 2 * lf (ξ i) x * (fun i x => (S.fn x) (C i)) i x - ∑ k ∈ range 6, lf (M i k) x * (fun i x => (S.fn x) (C i)) k x
  obtain ⟨d, z0, z1, e1, e2⟩ := H i hi
  --> d : Dec (C i);  z0 : C i 0 = 0;  z1 : C i (-1) = 0
  --> e1 : (ξ i).1 • (o.rep hJ).X (C i) + (ξ i).2 • (o.rep hJ).M (C i) - ∑ k ∈ range 6, (M i k).1 • C k = 0
  --> e2 : (ξ i).1 • (o.rep hJ).P (C i) + (ξ i).2 • (o.rep hJ).X (C i) + ∑ k ∈ range 6, (M i k).2 • C k = 0
  replace e1 := congrArg (S.fn x) e1; replace e2 := congrArg (S.fn x) e2
  --> e1 : (S.fn x) (… - ∑ k ∈ range 6, (M i k).1 • C k) = (S.fn x) 0
  --> e2 : (S.fn x) (… + ∑ k ∈ range 6, (M i k).2 • C k) = (S.fn x) 0
  simp only [Finset.sum_range_succ, Finset.sum_range_zero, map_add, map_sub, map_smul, map_zero, real_smul, lf, lt] at e1 e2 ⊢
  --> e1 : ↑(ξ i).1 * (S.fn x) ((o.rep hJ).X (C i)) + ↑(ξ i).2 * (S.fn x) ((o.rep hJ).M (C i)) - (0 + ↑(M i 0).1 * (S.fn x) (C 0) + ↑(M i 1).1 * (S.fn x) (C 1) + ↑(M i 2).1 * (S.fn x) (C 2) + ↑(M i 3).1 * (S.fn x) (C 3) + ↑(M i 4).1 * (S.fn x) (C 4) + ↑(M i 5).1 * (S.fn x) (C 5)) = 0
  --> e2 : ↑(ξ i).1 * (S.fn x) ((o.rep hJ).P (C i)) + ↑(ξ i).2 * (S.fn x) ((o.rep hJ).X (C i)) + (0 + ↑(M i 0).2 * (S.fn x) (C 0) + ↑(M i 1).2 * (S.fn x) (C 1) + ↑(M i 2).2 * (S.fn x) (C 2) + ↑(M i 3).2 * (S.fn x) (C 3) + ↑(M i 4).2 * (S.fn x) (C 4) + ↑(M i 5).2 * (S.fn x) (C 5)) = 0
  --> ⊢ (long)
  generalize C i = v at *
  --> v : Sn;  d : Dec v;  z0 : v 0 = 0;  z1 : v (-1) = 0
  --> e1 : ↑(ξ i).1 * (S.fn x) ((o.rep hJ).X v) + ↑(ξ i).2 * (S.fn x) ((o.rep hJ).M v) - … = 0
  --> e2 : ↑(ξ i).1 * (S.fn x) ((o.rep hJ).P v) + ↑(ξ i).2 * (S.fn x) ((o.rep hJ).X v) + … = 0  ⊢ (long)
  let A (x : V) (p z f : ℂ) := (conj (cb x) * (z + S.L / 2 * f) + conj (ca x) * p) / ca x
  let B (x : V) (p z f : ℂ) := (cb x * p - ca x * (z - S.L / 2 * f)) / conj (cb x)
  let D (x p z f) := jet S.g S.L x w (A x p z f) (B x p z f) f
  have lin (x p z f) : D x p z f = D x 1 0 0 * p + D x 0 1 0 * z + D x 0 0 1 * f := by simp only [D, A, B, jet]; ring
  have nb {x} (h : Chart x) : conj (cb x) ≠ 0 := by simpa using h.b
  obtain ⟨sf, sp, sz, sm⟩ := o.sums hJ h d z0 z1
  --> sf : HasSum (fun n => ↑(v (↑n + 1)) * S.F (n + 1) x) ((S.fn x) v)
  --> sp : HasSum (fun n => ↑(v (↑n + 1)) * (↑(S.k (n + 1)) * S.F (n + 2) x)) ((S.fn x) ((o.rep hJ).P v))
  --> sz : HasSum (fun n => ↑(v (↑n + 1)) * (↑(S.h (n + 1)) * S.F (n + 1) x)) ((S.fn x) ((o.rep hJ).X v))
  --> sm : HasSum (fun n => ↑(v (↑n + 1)) * (↑(S.c n) * S.F n x)) ((S.fn x) ((o.rep hJ).M v))  ⊢ (long)
  have na := h.a; have nc := nb h
  --> na : ca x ≠ 0;  nc : (starRingEnd ℂ) (cb x) ≠ 0  ⊢ (long)
  have sA := (((sz.add (sf.mul_left (S.L / 2 : ℂ))).mul_left (conj (cb x))).add (sp.mul_left (conj (ca x)))).div_const (ca x)
  --> sA : HasSum (fun i => ((starRingEnd ℂ) (cb x) * (↑(v (↑i + 1)) * (↑(S.h (i + 1)) * S.F (i + 1) x) + ↑S.L / 2 * (↑(v (↑i + 1)) * S.F (i + 1) x)) + (starRingEnd ℂ) (ca x) * (↑(v (↑i + 1)) * (↑(S.k (i + 1)) * S.F (i + 2) x))) / ca x) (((starRingEnd ℂ) (cb x) * ((S.fn x) ((o.rep hJ).X v) + ↑S.L / 2 * (S.fn x) v) + (starRingEnd ℂ) (ca x) * (S.fn x) ((o.rep hJ).P v)) / ca x)
  --> ⊢ (long)
  have sB := ((sp.mul_left (cb x)).sub ((sz.sub (sf.mul_left (S.L / 2 : ℂ))).mul_left (ca x))).div_const (conj (cb x))
  --> sB : HasSum (fun i => (cb x * (↑(v (↑i + 1)) * (↑(S.k (i + 1)) * S.F (i + 2) x)) - ca x * (↑(v (↑i + 1)) * (↑(S.h (i + 1)) * S.F (i + 1) x) - ↑S.L / 2 * (↑(v (↑i + 1)) * S.F (i + 1) x))) / (starRingEnd ℂ) (cb x)) ((cb x * (S.fn x) ((o.rep hJ).P v) - ca x * ((S.fn x) ((o.rep hJ).X v) - ↑S.L / 2 * (S.fn x) v)) / (starRingEnd ℂ) (cb x))
  --> ⊢ (long)
  have a2 := (sA.mul_left (cb x)).unique (((sm.mul_left (conj (cb x))).add ((sz.sub (sf.mul_left (S.L / 2 : ℂ))).mul_left (conj (ca x)))).congr_fun fun n => by
    --> n : ℕ
    --> ⊢ cb x * (((starRingEnd ℂ) (cb x) * (↑(v (↑n + 1)) * (↑(S.h (n + 1)) * S.F (n + 1) x) + ↑S.L / 2 * (↑(v (↑n + 1)) * S.F (n + 1) x)) + (starRingEnd ℂ) (ca x) * (↑(v (↑n + 1)) * (↑(S.k (n + 1)) * S.F (n + 2) x))) / ca x) = (starRingEnd ℂ) (cb x) * (↑(v (↑n + 1)) * (↑(S.c n) * S.F n x)) + (starRingEnd ℂ) (ca x) * (↑(v (↑n + 1)) * (↑(S.h (n + 1)) * S.F (n + 1) x) - ↑S.L / 2 * (↑(v (↑n + 1)) * S.F (n + 1) x))
    obtain ⟨_, _, -, p, q, -⟩ := o.kill n h; /-> w✝¹ w✝ : ℂ;  p : ca x * w✝¹ = (starRingEnd ℂ) (cb x) * (↑(S.h (n + 1)) * S.F (n + 1) x + ↑S.L / 2 * S.F (n + 1) x) + (starRingEnd ℂ) (ca x) * (↑(S.k (n + 1)) * S.F (n + 2) x);  q : cb x * w✝¹ = (starRingEnd ℂ) (cb x) * (↑(S.c n) * S.F n x) + (starRingEnd ℂ) (ca x) * (↑(S.h (n + 1)) * S.F (n + 1) x - ↑S.L / 2 * S.F (n + 1) x) -/ linear_combination (norm := (field_simp; ring)) v (n + 1) * (q - cb x / ca x * p))
  --> a2 : cb x * (((starRingEnd ℂ) (cb x) * ((S.fn x) ((o.rep hJ).X v) + ↑S.L / 2 * (S.fn x) v) + (starRingEnd ℂ) (ca x) * (S.fn x) ((o.rep hJ).P v)) / ca x) = (starRingEnd ℂ) (cb x) * (S.fn x) ((o.rep hJ).M v) + (starRingEnd ℂ) (ca x) * ((S.fn x) ((o.rep hJ).X v) - ↑S.L / 2 * (S.fn x) v)
  --> ⊢ (long)
  have a4 := (sB.mul_left (conj (ca x))).unique (((sm.mul_left (ca x)).sub ((sz.add (sf.mul_left (S.L / 2 : ℂ))).mul_left (cb x))).congr_fun fun n => by
    --> n : ℕ
    --> ⊢ (starRingEnd ℂ) (ca x) * ((cb x * (↑(v (↑n + 1)) * (↑(S.k (n + 1)) * S.F (n + 2) x)) - ca x * (↑(v (↑n + 1)) * (↑(S.h (n + 1)) * S.F (n + 1) x) - ↑S.L / 2 * (↑(v (↑n + 1)) * S.F (n + 1) x))) / (starRingEnd ℂ) (cb x)) = ca x * (↑(v (↑n + 1)) * (↑(S.c n) * S.F n x)) - cb x * (↑(v (↑n + 1)) * (↑(S.h (n + 1)) * S.F (n + 1) x) + ↑S.L / 2 * (↑(v (↑n + 1)) * S.F (n + 1) x))
    obtain ⟨_, _, -, -, -, p, q⟩ := o.kill n h; /-> w✝¹ w✝ : ℂ;  p : (starRingEnd ℂ) (cb x) * w✝ = cb x * (↑(S.k (n + 1)) * S.F (n + 2) x) - ca x * (↑(S.h (n + 1)) * S.F (n + 1) x - ↑S.L / 2 * S.F (n + 1) x);  q : (starRingEnd ℂ) (ca x) * w✝ = ca x * (↑(S.c n) * S.F n x) - cb x * (↑(S.h (n + 1)) * S.F (n + 1) x + ↑S.L / 2 * S.F (n + 1) x) -/ linear_combination (norm := (field_simp; ring)) v (n + 1) * (q - conj (ca x) / conj (cb x) * p))
  --> a4 : (starRingEnd ℂ) (ca x) * ((cb x * (S.fn x) ((o.rep hJ).P v) - ca x * ((S.fn x) ((o.rep hJ).X v) - ↑S.L / 2 * (S.fn x) v)) / (starRingEnd ℂ) (cb x)) = ca x * (S.fn x) ((o.rep hJ).M v) - cb x * ((S.fn x) ((o.rep hJ).X v) + ↑S.L / 2 * (S.fn x) v)
  --> ⊢ (long)
  refine ⟨A x (S.fn x ((o.rep hJ).P v)) (S.fn x ((o.rep hJ).X v)) (S.fn x v), B x (S.fn x ((o.rep hJ).P v)) (S.fn x ((o.rep hJ).X v)) (S.fn x v), ?_,
    by linear_combination (norm := (simp only [A]; field_simp; ring)) (ξ i).2 * a2 + conj (cb x) * e1 + conj (ca x) * e2,
    by linear_combination (norm := (simp only [B]; field_simp; ring)) -(ξ i).2 * a4 - ca x * e1 + cb x * e2⟩
  --> ⊢ HasDerivAt (fun t => (S.fn (x + t • w)) v) (jet S.g S.L x w (A x ((S.fn x) ((o.rep hJ).P v)) ((S.fn x) ((o.rep hJ).X v)) ((S.fn x) v)) (B x ((S.fn x) ((o.rep hJ).P v)) ((S.fn x) ((o.rep hJ).X v)) ((S.fn x) v)) ((S.fn x) v)) 0
  clear a2 a4 sA sB e1 e2 H
  have cD (p z f) : ContinuousAt (D · p z f) x := by
    have := h.r
    --> this : ↑(R2 x) ≠ 0
    have : Del x ≠ 0 := by
      rw [Del_ab]; /-> ⊢ -kap * (ca x * (ca x ^ 2 - 3 * cb x ^ 2)) ≠ 0 -/ refine mul_ne_zero (by simp [kap, Complex.ext_iff]) (mul_ne_zero h.a (sub_ne_zero.2 fun e => h.2.ne (by simpa using congrArg norm e)))
    unfold D A B jet ze ta Ag ca cb; fun_prop (disch := assumption)
  have bd {f : V → ℂ} (c : ContinuousAt f x) := c.norm.eventually (ge_mem_nhds (lt_add_one _))
  --> bd : ∀ {f : V → ℂ}, ContinuousAt f x → ∀ᶠ (x_1 : V) in 𝓝 x, ‖f x_1‖ ≤ (fun x => ‖f x‖) x + 1
  obtain ⟨r, r0, r1⟩ := wider h.z3; have r2 := (norm_nonneg _).trans r0.le
  --> r : ℝ;  r0 : ‖cz x‖ < r;  r1 : r ^ 2 < 3;  r2 : 0 ≤ r
  have line (t : ℝ) : HasDerivAt (fun t : ℝ => x + t • w) w t := by simpa using ((hasDerivAt_id' t).smul_const w).const_add x
  obtain ⟨ε, e0, near⟩ := Metric.eventually_nhds_iff_ball.1 ((show Tendsto (fun t : ℝ => x + t • w) (𝓝 0) (𝓝 x) by simpa using (line 0).continuousAt.tendsto).eventually
    (h.near.and (((SD.sm (pre_z x h)).continuousAt.norm.eventually (ge_mem_nhds r0)).and ((bd (SD.sm (pre_pref S.g S.j x h)).continuousAt).and
      ((bd (cD 1 0 0)).and ((bd (cD 0 1 0)).and (bd (cD 0 0 1))))))))
  --> ε : ℝ;  e0 : ε > 0
  --> near : ∀ y ∈ Metric.ball 0 ε, Chart (x + y • w) ∧ ‖cz (x + y • w)‖ ≤ r ∧ ‖pref S.g S.j (x + y • w)‖ ≤ (fun x => ‖pref S.g S.j x‖) x + 1 ∧ ‖D (x + y • w) 1 0 0‖ ≤ (fun x => ‖D x 1 0 0‖) x + 1 ∧ ‖D (x + y • w) 0 1 0‖ ≤ (fun x => ‖D x 0 1 0‖) x + 1 ∧ ‖D (x + y • w) 0 0 1‖ ≤ (fun x => ‖D x 0 0 1‖) x + 1
  have su {u} (d : Dec u) (k) (p z f) := (((summable_nat_add_iff k).2 (d.abs r2 r1)).mul_right ((‖pref S.g S.j x‖ + 1) * 10 ^ 26)).mul_left (‖D x p z f‖ + 1)
  --> su : ∀ {u : Sn}, Dec u → ∀ (k : ℕ) (p z f : ℂ), Summable fun i => (‖D x p z f‖ + 1) * (|u ↑(i + k)| * r ^ (i + k) * ((‖pref S.g S.j x‖ + 1) * 10 ^ 26))
  refine ((hasDerivAt_tsum_of_isPreconnected (g := fun (n : ℕ) (t : ℝ) => v (n + 1) * S.F (n + 1) (x + t • w))
    (g' := fun n t => (fun y => v (n + 1) * D y (S.k (n + 1) * S.F (n + 2) y) (S.h (n + 1) * S.F (n + 1) y) (S.F (n + 1) y)) (x + t • w))
    (((su ((o.keeps hJ).2.1 v d) 2 1 0 0).add (su ((o.keeps hJ).1 v d) 1 0 1 0)).add (su d 1 0 0 1)) Metric.isOpen_ball (convex_ball 0 ε).isPreconnected
    (fun n t ht => ?_) (fun n t ht => ?_) (Metric.mem_ball_self e0) (by simpa using sf.summable) (Metric.mem_ball_self e0)).congr_of_eventuallyEq ?_).congr_deriv ?_
  --> n : ℕ;  t : ℝ;  ht : t ∈ Metric.ball 0 ε
  --> ⊢ HasDerivAt (fun t => ↑(v (↑n + 1)) * S.F (n + 1) (x + t • w)) ((fun y => ↑(v (↑n + 1)) * D y (↑(S.k (n + 1)) * S.F (n + 2) y) (↑(S.h (n + 1)) * S.F (n + 1) y) (S.F (n + 1) y)) (x + t • w)) t
  · have c := (near t ht).1
    --> c : Chart (x + t • w)
    obtain ⟨A', B', j, p, -, q, -⟩ := o.kill n c
    --> A' B' : ℂ;  j : Jet S.g S.L (S.F (n + 1)) (x + t • w) A' B'
    --> p : ca (x + t • w) * A' = (starRingEnd ℂ) (cb (x + t • w)) * (↑(S.h (n + 1)) * S.F (n + 1) (x + t • w) + ↑S.L / 2 * S.F (n + 1) (x + t • w)) + (starRingEnd ℂ) (ca (x + t • w)) * (↑(S.k (n + 1)) * S.F (n + 2) (x + t • w))
    --> q : (starRingEnd ℂ) (cb (x + t • w)) * B' = cb (x + t • w) * (↑(S.k (n + 1)) * S.F (n + 2) (x + t • w)) - ca (x + t • w) * (↑(S.h (n + 1)) * S.F (n + 1) (x + t • w) - ↑S.L / 2 * S.F (n + 1) (x + t • w))
    refine (((SD.has j).comp_hasDerivAt t (line t)).const_mul _).congr_deriv ?_
    --> ⊢ ↑(v (↑n + 1)) * (fderiv ℝ (S.F (n + 1)) (x + t • w)) w = … (x + t • w)
    simp only [SD.eq j, D, A, B, jet, ← p, ← q, mul_div_cancel_left₀ _ c.a, mul_div_cancel_left₀ _ (nb c)]
  --> n : ℕ;  t : ℝ;  ht : t ∈ Metric.ball 0 ε
  --> ⊢ ‖(fun y => ↑(v (↑n + 1)) * D y (↑(S.k (n + 1)) * S.F (n + 2) y) (↑(S.h (n + 1)) * S.F (n + 1) y) (S.F (n + 1) y)) (x + t • w)‖ ≤ (‖D x 1 0 0‖ + 1) * (|(o.rep hJ).P v ↑(n + 2)| * r ^ (n + 2) * ((‖pref S.g S.j x‖ + 1) * 10 ^ 26)) + (‖D x 0 1 0‖ + 1) * (|(o.rep hJ).X v ↑(n + 1)| * r ^ (n + 1) * ((‖pref S.g S.j x‖ + 1) * 10 ^ 26)) + (‖D x 0 0 1‖ + 1) * (|v ↑(n + 1)| * r ^ (n + 1) * ((‖pref S.g S.j x‖ + 1) * 10 ^ 26))
  · obtain ⟨c, b0, b1, b2, b3, b4⟩ := near t ht
    --> c : Chart (x + t • w);  b0 : ‖cz (x + t • w)‖ ≤ r
    --> b1 : ‖pref S.g S.j (x + t • w)‖ ≤ (fun x => ‖pref S.g S.j x‖) x + 1
    --> b2 : ‖D (x + t • w) 1 0 0‖ ≤ (fun x => ‖D x 1 0 0‖) x + 1
    --> b3 : ‖D (x + t • w) 0 1 0‖ ≤ (fun x => ‖D x 0 1 0‖) x + 1
    --> b4 : ‖D (x + t • w) 0 0 1‖ ≤ (fun x => ‖D x 0 0 1‖) x + 1
    have b (e : ℝ) (n) : ‖e * S.F n (x + t • w)‖ ≤ |e| * r ^ n * ((‖pref S.g S.j x‖ + 1) * 10 ^ 26) := by grw [o.term c, b0, b1]
    refine le_of_eq_of_le (congrArg _ ?_) (norm_add_le_of_le (norm_add_le_of_le (norm_mul_le_of_le b2 (b _ _)) (norm_mul_le_of_le b3 (b _ _))) (norm_mul_le_of_le b4 (b _ _)))
    --> ⊢ … = D (x + t • w) 1 0 0 * (↑((o.rep hJ).P v ↑(n + 2)) * S.F (n + 2) (x + t • w)) + D (x + t • w) 0 1 0 * (↑((o.rep hJ).X v ↑(n + 1)) * S.F (n + 1) (x + t • w)) + D (x + t • w) 0 0 1 * (↑(v ↑(n + 1)) * S.F (n + 1) (x + t • w))
    beta_reduce; rw [lin]; simp [rep, S.k_eq, S.h_eq, add_sub_assoc]; ring
  --> ⊢ (fun t => (S.fn (x + t • w)) v) =ᶠ[𝓝 0] fun z => ∑' (n : ℕ), ↑(v (↑n + 1)) * S.F (n + 1) (x + z • w)
  · filter_upwards [Metric.ball_mem_nhds 0 e0] with t ht using (o.sums hJ (near t ht).1 d z0 z1).1.tsum_eq.symm
  --> ⊢ ∑' (n : ℕ), (fun y => ↑(v (↑n + 1)) * D y (↑(S.k (n + 1)) * S.F (n + 2) y) (↑(S.h (n + 1)) * S.F (n + 1) y) (S.F (n + 1) y)) (x + 0 • w) = jet S.g S.L x w … … ((S.fn x) v)
  · refine Eq.trans (HasSum.tsum_eq ((((sp.mul_left _).add (sz.mul_left _)).add (sf.mul_left _)).congr_fun fun n => ?_)) (lin _ _ _ _).symm
    --> n : ℕ
    --> ⊢ … = D x 1 0 0 * (↑(v (↑n + 1)) * (↑(S.k (n + 1)) * S.F (n + 2) x)) + D x 0 1 0 * (↑(v (↑n + 1)) * (↑(S.h (n + 1)) * S.F (n + 1) x)) + D x 0 0 1 * (↑(v (↑n + 1)) * S.F (n + 1) x)
    simp only [zero_smul, add_zero]; rw [lin]; /-> ⊢ ↑(v (↑n + 1)) * (D x 1 0 0 * (↑(S.k (n + 1)) * S.F (n + 2) x) + D x 0 1 0 * (↑(S.h (n + 1)) * S.F (n + 1) x) + D x 0 0 1 * S.F (n + 1) x) = … -/ ring

variable {g L : ℝ} {Φ : ℕ → V → ℂ}
lemma Ode.cj {ξ : ℕ → ℝ × ℝ} {M : ℕ → ℕ → ℝ × ℝ} (h : Ode g L (fun i => perp (ξ i)) (fun i k => perp (M i k)) Φ x w) : Ode (-g) (-L) ξ M (fun i x => conj (Φ i x)) x w := fun i hi => by
  obtain ⟨A, B, j, p, q⟩ := h i hi
  --> A B : ℂ;  j : HasDerivAt (fun t => Φ i (x + t • w)) (jet g L x w A B (Φ i x)) 0
  --> p : lf ((fun i => perp (ξ i)) i) x * A = ↑L / 2 * lt ((fun i => perp (ξ i)) i) x * Φ i x + ∑ k ∈ range 6, lt ((fun i k => perp (M i k)) i k) x * Φ k x
  --> q : lt ((fun i => perp (ξ i)) i) x * B = ↑L / 2 * lf ((fun i => perp (ξ i)) i) x * Φ i x - ∑ k ∈ range 6, lf ((fun i k => perp (M i k)) i k) x * Φ k x
  --> ⊢ (long)
  replace p := congrArg conj p; replace q := congrArg conj q; simp [lf_perp, lt_perp, map_ofNat] at p q
  --> p : -(lt (ξ i) x * (starRingEnd ℂ) A) = ↑L / 2 * lf (ξ i) x * (starRingEnd ℂ) (Φ i x) + ∑ x_1 ∈ range 6, lf (M i x_1) x * (starRingEnd ℂ) (Φ x_1 x)
  --> q : lf (ξ i) x * (starRingEnd ℂ) B = -(↑L / 2 * lt (ξ i) x * (starRingEnd ℂ) (Φ i x)) + ∑ x_1 ∈ range 6, lt (M i x_1) x * (starRingEnd ℂ) (Φ x_1 x)
  --> ⊢ (long)
  exact ⟨conj B, conj A, j.star.congr_deriv (by simp [jet]; ring), by push_cast; linear_combination q, by push_cast; /-> ⊢ lt (ξ i) x * (starRingEnd ℂ) A = -↑L / 2 * lf (ξ i) x * (starRingEnd ℂ) (Φ i x) - ∑ x_1 ∈ range 6, lf (M i x_1) x * (starRingEnd ℂ) (Φ x_1 x) -/ linear_combination -p⟩
def pr (i : ℕ) : ℕ := nx (nx i)
lemma Ode.rot (h : Ode g L xi6 (MM a J ν) Φ (rot x) (rot w)) : Ode g L xi6 (MM a J ν) (fun i x => Φ (pr i) (rot x)) x w := fun j hj => by
  obtain ⟨i, hi, rfl, e⟩ : ∃ i < 6, nx i = j ∧ pr j = i := by revert j; /-> ⊢ ∀ j < 6, ∃ i < 6, nx i = j ∧ pr j = i -/ decide
  obtain ⟨A, B, d, p, q⟩ := h i hi
  --> A B : ℂ
  --> d : HasDerivAt (fun t => Φ i (Anyon.rot x + t • Anyon.rot w)) (jet g L (Anyon.rot x) (Anyon.rot w) A B (Φ i (Anyon.rot x))) 0
  --> p : lf (xi6 i) (Anyon.rot x) * A = ↑L / 2 * lt (xi6 i) (Anyon.rot x) * Φ i (Anyon.rot x) + ∑ k ∈ range 6, lt (MM a J ν i k) (Anyon.rot x) * Φ k (Anyon.rot x)
  --> q : lt (xi6 i) (Anyon.rot x) * B = ↑L / 2 * lf (xi6 i) (Anyon.rot x) * Φ i (Anyon.rot x) - ∑ k ∈ range 6, lf (MM a J ν i k) (Anyon.rot x) * Φ k (Anyon.rot x)
  --> ⊢ (long)
  have o : om * conj om = 1 := by rw [← nsq_coe, om_norm]; simp
  have z : ze (Anyon.rot x) (Anyon.rot w) = ze x w := by rw [ze, ze, R2_rot]; congr 1; simp only [Anyon.rot]; /-> ⊢ (starRingEnd ℂ) om * x.2 * (om * w.1) - om * x.1 * ((starRingEnd ℂ) om * w.2) = x.2 * w.1 - x.1 * w.2 -/ linear_combination (x.2 * w.1 - x.1 * w.2) * o
  have t : ta (Anyon.rot x) (Anyon.rot w) = ta x w := by rw [ta, ta, R2_rot]; congr 1; simp [Anyon.rot]; /-> ⊢ (starRingEnd ℂ) om * (starRingEnd ℂ) x.1 * (om * w.1) + om * (starRingEnd ℂ) x.2 * ((starRingEnd ℂ) om * w.2) = (starRingEnd ℂ) x.1 * w.1 + (starRingEnd ℂ) x.2 * w.2 -/ linear_combination (conj x.1 * w.1 + conj x.2 * w.2) * o
  have r (t : ℝ) : Anyon.rot (x + t • w) = Anyon.rot x + t • Anyon.rot w := by simp [Anyon.rot, mul_add, mul_left_comm]
  refine ⟨A, B, by simpa only [e, r, jet, z, t, Ag_rot] using d, ?_⟩
  --> ⊢ lf (xi6 (nx i)) x * A = ↑L / 2 * lt (xi6 (nx i)) x * (fun i x => Φ (pr i) (Anyon.rot x)) (nx i) x + ∑ k ∈ range 6, lt (MM a J ν (nx i) k) x * (fun i x => Φ (pr i) (Anyon.rot x)) k x ∧ lt (xi6 (nx i)) x * B = ↑L / 2 * lf (xi6 (nx i)) x * (fun i x => Φ (pr i) (Anyon.rot x)) (nx i) x - ∑ k ∈ range 6, lf (MM a J ν (nx i) k) x * (fun i x => Φ (pr i) (Anyon.rot x)) k x
  simp (disch := omega) only [lf_rot, lt_rot, Finset.sum_range_succ, Finset.sum_range_zero, MM_nx, xi6_nx, e] at p q ⊢
  --> p : lf (xi6 (nx i)) x * A = ↑L / 2 * lt (xi6 (nx i)) x * Φ i (Anyon.rot x) + (0 + lt (MM a J ν (nx i) (nx 0)) x * Φ 0 (Anyon.rot x) + lt (MM a J ν (nx i) (nx 1)) x * Φ 1 (Anyon.rot x) + lt (MM a J ν (nx i) (nx 2)) x * Φ 2 (Anyon.rot x) + lt (MM a J ν (nx i) (nx 3)) x * Φ 3 (Anyon.rot x) + lt (MM a J ν (nx i) (nx 4)) x * Φ 4 (Anyon.rot x) + lt (MM a J ν (nx i) (nx 5)) x * Φ 5 (Anyon.rot x))
  --> q : lt (xi6 (nx i)) x * B = ↑L / 2 * lf (xi6 (nx i)) x * Φ i (Anyon.rot x) - (0 + lf (MM a J ν (nx i) (nx 0)) x * Φ 0 (Anyon.rot x) + lf (MM a J ν (nx i) (nx 1)) x * Φ 1 (Anyon.rot x) + lf (MM a J ν (nx i) (nx 2)) x * Φ 2 (Anyon.rot x) + lf (MM a J ν (nx i) (nx 3)) x * Φ 3 (Anyon.rot x) + lf (MM a J ν (nx i) (nx 4)) x * Φ 4 (Anyon.rot x) + lf (MM a J ν (nx i) (nx 5)) x * Φ 5 (Anyon.rot x))
  --> ⊢ (long)
  generalize nx i = j at p q; simp only [pr, nx, Nat.reduceDiv, Nat.reduceMul, Nat.reduceAdd, Nat.reduceMod] at p q ⊢
  --> p : lf (xi6 j) x * A = ↑L / 2 * lt (xi6 j) x * Φ i (Anyon.rot x) + (0 + lt (MM a J ν j 1) x * Φ 0 (Anyon.rot x) + lt (MM a J ν j 2) x * Φ 1 (Anyon.rot x) + lt (MM a J ν j 0) x * Φ 2 (Anyon.rot x) + lt (MM a J ν j 4) x * Φ 3 (Anyon.rot x) + lt (MM a J ν j 5) x * Φ 4 (Anyon.rot x) + lt (MM a J ν j 3) x * Φ 5 (Anyon.rot x))
  --> q : lt (xi6 j) x * B = ↑L / 2 * lf (xi6 j) x * Φ i (Anyon.rot x) - (0 + lf (MM a J ν j 1) x * Φ 0 (Anyon.rot x) + lf (MM a J ν j 2) x * Φ 1 (Anyon.rot x) + lf (MM a J ν j 0) x * Φ 2 (Anyon.rot x) + lf (MM a J ν j 4) x * Φ 3 (Anyon.rot x) + lf (MM a J ν j 5) x * Φ 4 (Anyon.rot x) + lf (MM a J ν j 3) x * Φ 5 (Anyon.rot x))
  --> ⊢ (long)
  exact ⟨by linear_combination p, by linear_combination q⟩

def sl (z : ℂ) : V := (I * kap * (z - I), I * kap * (-z - I))
@[simp] lemma ca_sl (z : ℂ) : ca (sl z) = z := by have := kap_sq; have := I_sq; simp only [ca, sl]; /-> this✝ : kap ^ 2 = -I / 2;  this : I ^ 2 = -1  ⊢ kap * (I * kap * (z - I) - I * kap * (-z - I)) = z -/ grind
@[simp] lemma cb_sl (z : ℂ) : cb (sl z) = 1 := by have := kap_sq; have := I_sq; simp only [cb, sl]; /-> this✝ : kap ^ 2 = -I / 2;  this : I ^ 2 = -1  ⊢ I * kap * (I * kap * (z - I) + I * kap * (-z - I)) = 1 -/ grind
lemma R2_sl (z : ℂ) : (R2 (sl z) : ℂ) = zR z := by simp [R2_ab, zR, nsq_coe, add_comm]
lemma rot_sl (z : ℂ) : ca (rot (sl z)) = (√3 - z) / 2 ∧ cb (rot (sl z)) = (-1 - √3 * z) / 2 := by
  have p := lf_rot (1, 0) (sl z); have q := lf_rot (0, 1) (sl z); simp [lf, turn] at p q; /-> p : ca (rot (sl z)) = -1 / 2 * z + ↑√3 / 2;  q : cb (rot (sl z)) = -(↑√3 / 2 * z) + -2⁻¹ -/ exact ⟨by linear_combination p, by linear_combination q⟩
lemma chart_sl {z : ℂ} (h : z ∈ Om) : Chart (sl z) ∧ Chart (rot (sl z)) := by
  have z0 := (Om_ne h 0).1; have n := pow_pos (norm_pos_iff.2 z0) 2; rw [nsq] at n
  --> z0 : z ≠ 0;  n : 0 < z.re * z.re + z.im * z.im
  obtain ⟨_, _, _, _, _⟩ := h; have q : 1 ≤ √3 := by simp
  --> left✝³ : 0 ≤ z.re;  left✝² : z.re ≤ 1 / 10;  left✝¹ : 0 ≤ z.im;  left✝ : z.im ≤ 1
  --> right✝ : 0 < z.re + z.im
  refine ⟨⟨by simpa, by simp [nsq]; nlinarith⟩, lt_of_lt_of_le ?_ (re_le_norm _), ?_⟩ <;> simp only [rot_sl, nsq] <;> simp
  --> ⊢ z.re < √3
  · linarith
  --> ⊢ (√3 - z.re) / 2 * ((√3 - z.re) / 2) + -z.im / 2 * (-z.im / 2) < 3 * ((-1 - √3 * z.re) / 2 * ((-1 - √3 * z.re) / 2) + -(√3 * z.im) / 2 * (-(√3 * z.im) / 2))
  · ring_nf; simp; /-> ⊢ √3 * z.re * (-1 / 2) + 3 * 4⁻¹ + z.re ^ 2 * 4⁻¹ + z.im ^ 2 * 4⁻¹ < 3 / 4 + √3 * z.re * (3 / 2) + 3 * z.re ^ 2 * (3 / 4) + 3 * z.im ^ 2 * (3 / 4) -/ nlinarith
lemma Ode.slice (h : ∀ z ∈ Om, ∀ w, Ode (1 - 2 * a) (-6 * a) xi6 (MM a J ν) Φ (sl z) w) : SolOn a J ν Om fun z i => Φ i (sl z) := fun y hy z' hz' t ht i => by
  --> ⊢ HasDerivAt (fun t => (fun z i => Φ (↑i) (sl z)) (y + ↑t * (z' - y)) i) (rhs a J ν (y + ↑t * (z' - y)) (z' - y) ((fun z i => Φ (↑i) (sl z)) (y + ↑t * (z' - y))) i) t
  have hz := seg convex_Om hy hz' ht; generalize z' - y = w at hz
  --> w : ℂ;  hz : y + ↑t * w ∈ Om
  --> ⊢ HasDerivAt (fun t => (fun z i => Φ (↑i) (sl z)) (y + ↑t * w) i) (rhs a J ν (y + ↑t * w) w ((fun z i => Φ (↑i) (sl z)) (y + ↑t * w)) i) t
  obtain ⟨A, B, d, p, q⟩ := h _ hz (sl w - sl 0) i i.2
  --> A B : ℂ
  --> d : HasDerivAt (fun t_1 => Φ (↑i) (sl (y + ↑t * w) + t_1 • (sl w - sl 0))) (jet (1 - 2 * a) (-6 * a) (sl (y + ↑t * w)) (sl w - sl 0) A B (Φ (↑i) (sl (y + ↑t * w)))) 0
  --> p : lf (xi6 ↑i) (sl (y + ↑t * w)) * A = ↑(-6 * a) / 2 * lt (xi6 ↑i) (sl (y + ↑t * w)) * Φ (↑i) (sl (y + ↑t * w)) + ∑ k ∈ range 6, lt (MM a J ν (↑i) k) (sl (y + ↑t * w)) * Φ k (sl (y + ↑t * w))
  --> q : lt (xi6 ↑i) (sl (y + ↑t * w)) * B = ↑(-6 * a) / 2 * lf (xi6 ↑i) (sl (y + ↑t * w)) * Φ (↑i) (sl (y + ↑t * w)) - ∑ k ∈ range 6, lf (MM a J ν (↑i) k) (sl (y + ↑t * w)) * Φ k (sl (y + ↑t * w))
  refine ((HasDerivAt.comp_sub_const t t (by rwa [sub_self])).congr_of_eventuallyEq (Eventually.of_forall fun s => congrArg (Φ i) ?_)).congr_deriv ?_
  --> s : ℝ  ⊢ sl (y + ↑s * w) = sl (y + ↑t * w) + (s - t) • (sl w - sl 0)
  · ext <;> simp [sl] <;> ring
  --> ⊢ jet (1 - 2 * a) (-6 * a) (sl (y + ↑t * w)) (sl w - sl 0) A B (Φ (↑i) (sl (y + ↑t * w))) = rhs a J ν (y + ↑t * w) w … i
  generalize y + t * w = z at hz p q
  --> z : ℂ;  hz : z ∈ Om
  --> p : lf (xi6 ↑i) (sl z) * A = ↑(-6 * a) / 2 * lt (xi6 ↑i) (sl z) * Φ (↑i) (sl z) + ∑ k ∈ range 6, lt (MM a J ν (↑i) k) (sl z) * Φ k (sl z)
  --> q : lt (xi6 ↑i) (sl z) * B = ↑(-6 * a) / 2 * lf (xi6 ↑i) (sl z) * Φ (↑i) (sl z) - ∑ k ∈ range 6, lf (MM a J ν (↑i) k) (sl z) * Φ k (sl z)
  --> ⊢ jet (1 - 2 * a) (-6 * a) (sl z) (sl w - sl 0) A B (Φ (↑i) (sl z)) = rhs a J ν z w ((fun z i => Φ (↑i) (sl z)) z) i
  obtain ⟨n0, n1, n2, n3⟩ := Om_ne hz i; have := zR_ne z
  --> n0 : z ≠ 0;  n1 : z ^ 2 - 3 ≠ 0;  n2 : zf (xi6 ↑i) z ≠ 0;  n3 : zt (xi6 ↑i) z ≠ 0;  this : zR z ≠ 0
  have e1 (ξ) : lf ξ (sl z) = zf ξ z := by simp [lf, zf]
  have e2 (ξ) : lt ξ (sl z) = zt ξ z := by simp [lt, zt]
  have c1 : ca (sl w - sl 0) = w := by clear * -; have := kap_sq; have := I_sq; simp [ca, sl]; /-> this✝ : kap ^ 2 = -I / 2;  this : I ^ 2 = -1  ⊢ kap * (I * kap * (w - I) - I * kap * (-w - I)) = w -/ grind
  have c2 : cb (sl w - sl 0) = 0 := by simp only [cb, sl, Prod.mk_sub_mk]; /-> ⊢ I * kap * (I * kap * (w - I) - I * kap * (0 - I) + (I * kap * (-w - I) - I * kap * (-0 - I))) = 0 -/ ring
  have c3 : Ag (sl z) (sl w - sl 0) = (w / z).im + (2 * z * w / (z ^ 2 - 3)).im := by
    have k : kap ≠ 0 := by simp [kap, Complex.ext_iff]
    rw [Ag, Del_ab, ← add_im]; congr 1; simp only [ca_sl, cb_sl, one_pow, mul_one]; field_simp; clear * -; have := kap_sq; have := I_sq; simp only [sl, Prod.mk_sub_mk]; /-> this✝ : kap ^ 2 = -I / 2;  this : I ^ 2 = -1  ⊢ -(3 * ((I * kap * (z - I)) ^ 2 * (I * kap * (w - I) - I * kap * (0 - I)) - (I * kap * (-z - I)) ^ 2 * (I * kap * (-w - I) - I * kap * (-0 - I)))) = kap * w * (z ^ 2 - 3 + z ^ 2 * 2) -/ grind
  simp only [e1, e2, Finset.sum_range] at p q; push_cast at p q
  --> p : zf (xi6 ↑i) z * A = -6 * ↑a / 2 * zt (xi6 ↑i) z * Φ (↑i) (sl z) + ∑ i_1, zt (MM a J ν ↑i ↑i_1) z * Φ (↑i_1) (sl z)
  --> q : zt (xi6 ↑i) z * B = -6 * ↑a / 2 * zf (xi6 ↑i) z * Φ (↑i) (sl z) - ∑ i_1, zf (MM a J ν ↑i ↑i_1) z * Φ (↑i_1) (sl z)
  rw [rhs_eq hz]; simp only [jet, c3, ze_ab, ta_ab, c1, c2, R2_sl, ca_sl, cb_sl, cleared, zm]; push_cast
  have u := sub_conj (w * zg a z); have v := sub_conj (2 * z * w / (z ^ 2 - 3)); push_cast at u v
  --> u : w * zg a z - (starRingEnd ℂ) (w * zg a z) = 2 * ↑(w * zg a z).im * I
  --> v : 2 * z * w / (z ^ 2 - 3) - (starRingEnd ℂ) (2 * z * w / (z ^ 2 - 3)) = 2 * ↑(2 * z * w / (z ^ 2 - 3)).im * I
  --> ⊢ (long)
  generalize (w * zg a z).im = s1 at u ⊢; generalize (2 * z * w / (z ^ 2 - 3)).im = s2 at v ⊢
  --> s1 : ℝ;  u : w * zg a z - (starRingEnd ℂ) (w * zg a z) = 2 * ↑s1 * I;  s2 : ℝ
  --> v : 2 * z * w / (z ^ 2 - 3) - (starRingEnd ℂ) (2 * z * w / (z ^ 2 - 3)) = 2 * ↑s2 * I  ⊢ (long)
  simp only [zg, map_div₀, map_mul, map_sub, map_add, map_neg, map_one, map_zero, map_ofNat, conj_conj, conj_zR, conj_ofReal] at u v ⊢
  --> u : w * (-3 * ↑a * (starRingEnd ℂ) z / zR z - (1 - 2 * ↑a) * z / (z ^ 2 - 3)) - (starRingEnd ℂ) w * (-3 * ↑a * z / zR z - (1 - 2 * ↑a) * (starRingEnd ℂ) z / ((starRingEnd ℂ) (z ^ 2) - 3)) = 2 * ↑s1 * I
  --> v : 2 * z * w / (z ^ 2 - 3) - 2 * (starRingEnd ℂ) z * (starRingEnd ℂ) w / ((starRingEnd ℂ) (z ^ 2) - 3) = 2 * ↑s2 * I
  --> ⊢ (long)
  simp only [div_eq_mul_inv _ (_ - (3 : ℂ))] at u v; generalize (conj (z ^ 2) - 3)⁻¹ = k at u v
  --> k : ℂ
  --> u : w * (-3 * ↑a * (starRingEnd ℂ) z / zR z - (1 - 2 * ↑a) * z * (z ^ 2 - 3)⁻¹) - (starRingEnd ℂ) w * (-3 * ↑a * z / zR z - (1 - 2 * ↑a) * (starRingEnd ℂ) z * k) = 2 * ↑s1 * I
  --> v : 2 * z * w * (z ^ 2 - 3)⁻¹ - 2 * (starRingEnd ℂ) z * (starRingEnd ℂ) w * k = 2 * ↑s2 * I  ⊢ (long)
  linear_combination (norm := (field_simp; ring)) w / zf (xi6 i) z / zR z * p + conj w / zt (xi6 i) z / zR z * q + Φ i (sl z) * (u + (1 - 2 * a) / 2 * v)

lemma r_real (S : Side) (n : ℕ) {y : ℂ} (h : conj y = y) : conj (S.r n y) = S.r n y := by simp [Side.r, HF, conj_tsum, h]
lemma Side.Ok.real (o : S.Ok) (h : Chart x) (d : Dec v) (p : conj (ca x) = ca x) (q : conj (cb x) = cb x) : (S.fn x v).im = 0 := by
  have z : conj (cz x) = cz x := by simp [cz, p, q]
  have l : (Complex.log (3 - cz x ^ 2)).im = 0 := conj_eq_iff_im.1 (by rw [← log_conj _ (slitPlane_arg_ne_pi h.slit)]; /-> ⊢ log ((starRingEnd ℂ) (3 - cz x ^ 2)) = log (3 - cz x ^ 2) -/ simp [z, map_ofNat])
  refine conj_eq_iff_im.1 ((o.fn h d).star.unique ((o.fn h d).congr_fun fun n => ?_))
  --> n : ℕ  ⊢ star (↑(v ↑n) * S.F n x) = ↑(v ↑n) * S.F n x
  simp [Side.F, pref, ex, l, z, q, r_real S n (y := cy x) (by simp [cy, p]), ← Complex.exp_conj, map_ofNat]
lemma Side.Ok.lead (o : S.Ok) (d : Dec v) (k : ℕ) (z : ∀ n : ℤ, n < k → v n = 0) :
    ∃ u : ℂ → ℂ, ContinuousAt u 0 ∧ u 0 = v k ∧ ∀ z ∈ Om, S.fn (sl z) v = pref S.g S.j (sl z) * z ^ k * u z := by
  have cy0 : Continuous fun z => cy (sl z) := by simp only [cy, ca_sl, R2_sl]; /-> ⊢ Continuous fun z => z * (starRingEnd ℂ) z / zR z -/ exact .div (by fun_prop) cont_zR zR_ne
  have y {z : ℂ} (h : ‖z‖ ≤ 1) : ‖cy (sl z)‖ < 751 / 1000 := by
    by_cases e : z = 0; /-> e : z = 0 -/ · simp [cy, e]
    --> e : ¬z = 0
    exact Chart.y ⟨by simpa, by simp; /-> ⊢ ‖z‖ ^ 2 < 3 -/ nlinarith [norm_nonneg z]⟩
  refine ⟨fun z => ∑' n : ℕ, v (n + k) * z ^ n * S.r (n + k) (cy (sl z)), (continuousOn_tsum (fun n z hz => ContinuousAt.continuousWithinAt ?_)
    (((d.shift k).abs zero_le_one (by norm_num)).mul_right (10 ^ 26)) fun n z hz => ?_).continuousAt (Metric.closedBall_mem_nhds 0 one_pos), ?_, fun w hw => ?_⟩
  --> n : ℕ;  z : ℂ;  hz : z ∈ Metric.closedBall 0 1
  --> ⊢ ContinuousAt (fun z => ↑(v (↑n + ↑k)) * z ^ n * S.r (n + k) (cy (sl z))) z
  · exact ContinuousAt.mul (by fun_prop) (((o.t _).an (y (mem_closedBall_zero_iff.1 hz))).continuousAt.comp (f := fun z => cy (sl z)) cy0.continuousAt)
  --> n : ℕ;  z : ℂ;  hz : z ∈ Metric.closedBall 0 1
  --> ⊢ ‖↑(v (↑n + ↑k)) * z ^ n * S.r (n + k) (cy (sl z))‖ ≤ |v (↑n + ↑k)| * 1 ^ n * 10 ^ 26
  · rw [mem_closedBall_zero_iff] at hz; /-> hz : ‖z‖ ≤ 1 -/ exact norm_mul_le_of_le (by rw [norm_mul, norm_pow, norm_real]; grw [hz]; rfl) ((o.t _).bound (y hz))
  --> ⊢ (fun z => ∑' (n : ℕ), ↑(v (↑n + ↑k)) * z ^ n * S.r (n + k) (cy (sl z))) 0 = ↑(v ↑k)
  · beta_reduce; rw [tsum_eq_single 0 fun n h => by simp [h], Side.r, HF, tsum_eq_single 0 fun n h => by simp [cy, h]]; /-> ⊢ ↑(v (↑0 + ↑k)) * 0 ^ 0 * (↑(hc S.A S.B (S.c (0 + k)) 0) * cy (sl 0) ^ 0) = ↑(v ↑k) -/ simp [hc]
  --> w : ℂ;  hw : w ∈ Om
  --> ⊢ (S.fn (sl w)) v = pref S.g S.j (sl w) * w ^ k * (fun z => ∑' (n : ℕ), ↑(v (↑n + ↑k)) * z ^ n * S.r (n + k) (cy (sl z))) w
  · have := ((hasSum_nat_add_iff' k).2 (o.fn (chart_sl hw).1 d)).tsum_eq
    --> this : ∑' (b : ℕ), ↑(v ↑(b + k)) * S.F (b + k) (sl w) = (S.fn (sl w)) v - ∑ i ∈ range k, ↑(v ↑i) * S.F i (sl w)
    rw [Finset.sum_eq_zero fun n h => by simp [z n (by simpa using h)], sub_zero] at this
    --> this : ∑' (b : ℕ), ↑(v ↑(b + k)) * S.F (b + k) (sl w) = (S.fn (sl w)) v
    rw [← this, ← tsum_mul_left]; congr 1; ext n; simp [Side.F, cz]; /-> n : ℕ  ⊢ ↑(v (↑n + ↑k)) * (pref S.g S.j (sl w) * w ^ (n + k) * S.r (n + k) (cy (sl w))) = pref S.g S.j (sl w) * w ^ k * (↑(v (↑n + ↑k)) * w ^ n * S.r (n + k) (cy (sl w))) -/ ring
lemma F_sl (S : Side) (n : ℕ) : S.F n (sl I) = -Real.exp (-S.L / 2 * Real.log 2) * I ^ n * S.r n (1 / 2) := by
  have e : ex S.g (3 * S.g + S.j) (sl I) = (-S.L / 2 * Real.log 2 : ℝ) := by norm_num [ex, cz, R2_ab, log_im, Side.L]; ring
  simp only [Side.F, pref, e, ← ofReal_exp]; generalize Real.exp _ = c
  --> c : ℝ
  --> ⊢ ↑c * cb (sl I) ^ S.j / cz (sl I) ^ 2 * cz (sl I) ^ n * S.r n (cy (sl I)) = -↑c * I ^ n * S.r n (1 / 2)
  norm_num [cz, cy, R2_ab]; /-> ⊢ ↑c / -1 * I ^ n * S.r n (1 / 2) = -(↑c * I ^ n * S.r n (1 / 2)) -/ ring
lemma Side.Ok.lrel' (o : S.Ok) (hJ : S.J = J) (d : Dec v) (z0 : v 0 = 0) (z1 : v (-1) = 0) :
    S.fn (sl I) ((o.rep hJ).M v) + S.fn (sl I) ((o.rep hJ).P v) = -S.L * I * S.fn (sl I) v := by
  have h := (chart_sl I_mem.1).1
  --> h : Chart (sl I)
  obtain ⟨sf, sp, -, sm⟩ := o.sums hJ h d z0 z1
  --> sf : HasSum (fun n => ↑(v (↑n + 1)) * S.F (n + 1) (sl I)) ((S.fn (sl I)) v)
  --> sp : HasSum (fun n => ↑(v (↑n + 1)) * (↑(S.k (n + 1)) * S.F (n + 2) (sl I))) ((S.fn (sl I)) ((o.rep hJ).P v))
  --> sm : HasSum (fun n => ↑(v (↑n + 1)) * (↑(S.c n) * S.F n (sl I))) ((S.fn (sl I)) ((o.rep hJ).M v))
  refine (sm.add sp).unique ((sf.mul_left _).congr_fun fun n => ?_)
  --> n : ℕ
  --> ⊢ ↑(v (↑n + 1)) * (↑(S.c n) * S.F n (sl I)) + ↑(v (↑n + 1)) * (↑(S.k (n + 1)) * S.F (n + 2) (sl I)) = -↑S.L * I * (↑(v (↑n + 1)) * S.F (n + 1) (sl I))
  obtain ⟨A, -, -, p, q, -⟩ := o.kill n h; simp only [ca_sl, cb_sl, map_one, conj_I] at p q; clear * - p q; have := I_sq; /-> A : ℂ;  p : I * A = 1 * (↑(S.h (n + 1)) * S.F (n + 1) (sl I) + ↑S.L / 2 * S.F (n + 1) (sl I)) + -I * (↑(S.k (n + 1)) * S.F (n + 2) (sl I));  q : 1 * A = 1 * (↑(S.c n) * S.F n (sl I)) + -I * (↑(S.h (n + 1)) * S.F (n + 1) (sl I) - ↑S.L / 2 * S.F (n + 1) (sl I));  this : I ^ 2 = -1 -/ grind

def Mom (S : Side) (m : ℕ) (s : ℝ) (p T : ℕ → ℝ) : Prop := ∀ e, HasSum (fun j => (-1) ^ j * ((hk s j ^ e * p j : ℝ) * S.Rk m j)) (T e)
lemma Start.exact {m : ℕ} {s b : ℝ} {x : ℕ → ℝ} (H : Start S m s J) (D : Dom s J b) (cf : CF (ak s J b) x 1) (fz : Fk s J b (x 1) = 0) : ∃ (c : Sn) (T : ℕ → ℝ),
    (∀ n : ℤ, n < 2 * m ∨ n % 2 = 1 → c n = 0) ∧ c (2 * m) = -(-1) ^ m * Real.exp (S.L / 2 * Real.log 2) ∧ Dec c ∧ (H.o.rep H.hJ).K s b c = 0 ∧
    Mom S m s (pk s J b x) T ∧ ∀ e, S.fn (sl I) ((H.o.rep H.hJ).X^[e] c) = T e := by
  generalize hB : -(-1) ^ m * Real.exp (S.L / 2 * Real.log 2) = B
  --> B : ℝ;  hB : -(-1) ^ m * Real.exp (S.L / 2 * Real.log 2) = B  ⊢ ∃ c T, … ∧ c (2 * ↑m) = B ∧ …
  obtain ⟨c, z, ev⟩ : ∃ c : Sn, (∀ n : ℤ, n < 2 * m ∨ n % 2 = 1 → c n = 0) ∧ ∀ (k : ℕ) (n : ℤ), n = 2 * m + 2 * k → c n = B * S.phi m k * pk s J b x k :=
    ⟨fun n => if n < 2 * m ∨ n % 2 = 1 then 0 else B * S.phi m (n / 2 - m).toNat * pk s J b x (n / 2 - m).toNat, fun n h => if_pos h, fun k n h => by
      --> k : ℕ;  n : ℤ;  h : n = 2 * ↑m + 2 * ↑k
      --> ⊢ (fun n => if n < 2 * ↑m ∨ n % 2 = 1 then 0 else B * S.phi m (n / 2 - ↑m).toNat * pk s J b x (n / 2 - ↑m).toNat) n = B * S.phi m k * pk s J b x k
      beta_reduce; /-> ⊢ (if n < 2 * ↑m ∨ n % 2 = 1 then 0 else …) = B * S.phi m k * pk s J b x k -/ rw [if_neg (by omega), show (n / 2 - m).toNat = k by omega]⟩
  have inj : Function.Injective fun k : ℕ => 2 * m + 2 * k := fun _ _ h => by simpa using h
  have out (n : ℕ) (hn : n ∉ Set.range fun k : ℕ => 2 * m + 2 * k) : c n = 0 := z n (by by_contra! k; /-> n : ℕ;  hn : n ∉ Set.range fun k => 2 * m + 2 * k;  k : 2 * ↑m ≤ ↑n ∧ ↑n % 2 ≠ 1  ⊢ False -/ exact hn ⟨n / 2 - m, by beta_reduce; /-> ⊢ 2 * m + 2 * (n / 2 - m) = n -/ omega⟩)
  have dec : Dec c := .of fun ρ p q => (inj.summable_iff fun n hn => by simp [out n hn]).1 (by
    --> ρ : ℝ;  p : 0 < ρ;  q : ρ ^ 2 < 3  ⊢ Summable ((fun n => c ↑n * ρ ^ n) ∘ fun k => 2 * m + 2 * k)
    refine ((summable_of_ratio_norm_eventually_le (f := fun k => B * pk s J b x k * ρ ^ (2 * m + 2 * k)) (r := (ρ ^ 2 + 3) / 6) (by linarith) ?_).abs).of_norm_bounded fun k => ?_
    --> ⊢ ∀ᶠ (n : ℕ) in atTop, ‖B * pk s J b x (n + 1) * ρ ^ (2 * m + 2 * (n + 1))‖ ≤ (ρ ^ 2 + 3) / 6 * ‖B * pk s J b x n * ρ ^ (2 * m + 2 * n)‖
    · filter_upwards [(((tendsto_one_div_add_atTop_nhds_zero_nat (𝕜 := ℝ)).const_add (1 / 3)).mul_const (ρ ^ 2)).eventually (ge_mem_nhds (a := (ρ ^ 2 + 3) / 6) (by linarith))] with k hk
      --> k : ℕ;  hk : (1 / 3 + 1 / (↑k + 1)) * ρ ^ 2 ≤ (ρ ^ 2 + 3) / 6
      --> ⊢ ‖B * pk s J b x (k + 1) * ρ ^ (2 * m + 2 * (k + 1))‖ ≤ (ρ ^ 2 + 3) / 6 * ‖B * pk s J b x k * ρ ^ (2 * m + 2 * k)‖
      exact (Ab.mul (((D.ratio cf k).2.mul (.pos (sq_nonneg ρ))).le hk) .self).to (by rw [pk_succ]; ring) le_rfl
    --> k : ℕ
    --> ⊢ ‖((fun n => c ↑n * ρ ^ n) ∘ fun k => 2 * m + 2 * k) k‖ ≤ |B * pk s J b x k * ρ ^ (2 * m + 2 * k)|
    · exact ((H.phi k).mul .self).to (by simp only [Function.comp, ev k (2 * m + 2 * k : ℕ) (by omega)]; ring) (one_mul _).le)
  have mom (e) : HasSum (fun j => (-1) ^ j * ((hk s j ^ e * pk s J b x j : ℝ) * S.Rk m j)) (S.fn (sl I) ((H.o.rep H.hJ).X^[e] c)) := by
    have y (e : ℕ) (n) : ((H.o.rep H.hJ).X^[e] c) n = S.hZ n ^ e * c n := by
      induction e with
      --> ⊢ (⇑(⋯.rep ⋯).X)^[0] c n = S.hZ n ^ 0 * c n
      | zero => simp
      --> ih : (⇑(⋯.rep ⋯).X)^[e] c n = S.hZ n ^ e * c n  ⊢ (⇑(⋯.rep ⋯).X)^[e + 1] c n = S.hZ n ^ (e + 1) * c n
      | succ e ih => rw [Function.iterate_succ_apply', pow_succ', mul_assoc, ← ih]; rfl
    refine ((inj.hasSum_iff fun n hn => by simp [y, out n hn]).2 (H.o.fn (chart_sl I_mem.1).1 (Function.Iterate.rec Dec dec (H.o.keeps H.hJ).1 e))).congr_fun fun k => ?_
    --> k : ℕ
    --> ⊢ (-1) ^ k * (↑(hk s k ^ e * pk s J b x k) * S.Rk m k) = ((fun n => ↑((⇑(⋯.rep ⋯).X)^[e] c ↑n) * S.F n (sl I)) ∘ fun k => 2 * m + 2 * k) k
    simp only [Function.comp, y, ev k (2 * m + 2 * k : ℕ) (by omega), show S.hZ (2 * m + 2 * k : ℕ) = hk s k by rw [H.h, hk]; push_cast; ring,
      F_sl, pow_add, pow_mul, I_sq, Side.Rk, ← hB, neg_div, neg_mul, Real.exp_neg]; push_cast
    --> ⊢ (-1) ^ k * (↑(hk s k) ^ e * ↑(pk s J b x k) * (↑(S.phi m k) * S.r (2 * m + 2 * k) (1 / 2))) = ↑(hk s k) ^ e * -((-1) ^ m * cexp (↑S.L / 2 * ↑(Real.log 2)) * ↑(S.phi m k) * ↑(pk s J b x k)) * -((cexp (↑S.L / 2 * ↑(Real.log 2)))⁻¹ * ((-1) ^ m * (-1) ^ k) * S.r (2 * m + 2 * k) (1 / 2))
    rcases neg_one_pow_eq_or ℂ m with h | h <;> rw [h] <;> field_simp
  have re (e) := conj_eq_iff_re.1 ((mom e).star.unique ((mom e).congr_fun fun k => by simp [Side.Rk, r_real S _ (y := 2⁻¹) (by simp [map_ofNat])]))
  --> re : ∀ (e : ℕ), ↑((S.fn (sl I)) ((⇑(⋯.rep ⋯).X)^[e] c)).re = (S.fn (sl I)) ((⇑(⋯.rep ⋯).X)^[e] c)
  refine ⟨c, _, z, by simp [ev 0 (2 * m) (by omega), Side.phi, pk], dec, funext fun n => ?_, fun e => by rw [re]; exact mom e, fun e => (re e).symm⟩
  --> n : ℤ  ⊢ (⋯.rep ⋯).K s b c n = 0 n
  by_cases h : n < 2 * m ∨ n % 2 = 1
  --> h : n < 2 * ↑m ∨ n % 2 = 1
  · by_cases k : n = 2 * m - 2 <;> simp (disch := omega) only [Rep.K, Side.Ok.rep, shiftOp_apply, Pi.add_apply, Pi.smul_apply, smul_eq_mul, id, z _, mul_zero, add_zero, Pi.zero_apply]
    --> k : n = 2 * ↑m - 2
    --> ⊢ 0 + 3 * (s - 1) / 4 * (S.cZ n * (S.cZ (n + 1) * c (n + 1 + 1))) + -3 / 4 * (S.hZ n * (S.cZ n * (S.cZ (n + 1) * c (n + 1 + 1)))) = 0
    rw [H.h, k]; push_cast; ring
  --> h : ¬(n < 2 * ↑m ∨ n % 2 = 1)
  obtain ⟨k, h⟩ : ∃ k : ℕ, n = 2 * m + 2 * k := ⟨(n / 2 - m).toNat, by omega⟩
  have r := D.res cf fz k; generalize pk s J b x = p at r ev
  --> p : ℕ → ℝ;  r : res s J b p k = 0
  --> ev : ∀ (k : ℕ) (n : ℤ), n = 2 * ↑m + 2 * ↑k → c n = B * S.phi m k * p k
  have up : S.cZ n * (S.cZ (n + 1) * c (n + 1 + 1)) = B * S.phi m k * (Uk s J k / sk k) * p (k + 1) := by
    have := H.o.ne n; have := H.o.ne (n + 1)
    --> this✝ : S.cZ n ≠ 0;  this : S.cZ (n + 1) ≠ 0
    rw [ev (k + 1) _ (by omega), phi_succ, ← h, H.k, H.k]; field_simp; simp only [h, Uk, uu, hk]; push_cast; ring
  have dn : k * (S.kZ (n - 1) * (S.kZ (n - 1 - 1) * c (n - 1 - 1))) = B * S.phi m k * k * (2 * k + 1) ^ 2 * p (k - 1) := by
    rcases k with _ | k; /-> h : n = 2 * ↑m + 2 * ↑0;  r : res s J b p 0 = 0;  up : S.cZ n * (S.cZ (n + 1) * c (n + 1 + 1)) = B * S.phi m 0 * (Uk s J 0 / sk 0) * p (0 + 1)  ⊢ ↑0 * (S.kZ (n - 1) * (S.kZ (n - 1 - 1) * c (n - 1 - 1))) = B * S.phi m 0 * ↑0 * (2 * ↑0 + 1) ^ 2 * p (0 - 1) -/ · simp
    --> h : n = 2 * ↑m + 2 * ↑(k + 1);  r : res s J b p (k + 1) = 0
    --> up : S.cZ n * (S.cZ (n + 1) * c (n + 1 + 1)) = B * S.phi m (k + 1) * (Uk s J (k + 1) / sk (k + 1)) * p (k + 1 + 1)
    --> ⊢ ↑(k + 1) * … = B * S.phi m (k + 1) * ↑(k + 1) * (2 * ↑(k + 1) + 1) ^ 2 * p (k + 1 - 1)
    rw [ev k _ (by omega), phi_succ, show n - 1 = 2 * m + 2 * k + 1 by omega]; simp [sk]; field_simp; ring
  simp only [Rep.K, Side.Ok.rep, shiftOp_apply, Pi.add_apply, Pi.smul_apply, smul_eq_mul, id, up, ev k n h, res, dk,
    show S.hZ n = hk s k by rw [H.h, h, hk]; push_cast; ring, hk, Pi.zero_apply] at r ⊢
  --> r : (5 / 2 * (1 + s + 2 * ↑k) ^ 3 + 3 * s / 2 * (1 + s + 2 * ↑k) ^ 2 + (1 + s + 2 * ↑k) / 2 - 3 / 2 * J * (1 + s + 2 * ↑k) - b) * p k - 3 * (↑k + 1) / 2 * (Uk s J k / sk k) * p (k + 1) - 3 * ↑k / 2 * (2 * ↑k + 1) ^ 2 * p (k - 1) = 0
  --> ⊢ (long)
  linear_combination -3 / 2 * dn + B * S.phi m k * r

lemma Rep.Eval.four {R : Rep J} {f : Sn →ₗ[ℝ] ℂ} {t : ℕ → ℝ} (E : R.Eval a f v) (K : R.K a (bOf a J ν) v = 0) (T : ∀ e < 5, f (R.X^[e] v) = t e) (a0 : a ≠ 0)
    (z : (f (R.v0 a ν v)).re = 0) : ∃ p q : ℝ, (fun i : Fin 6 => conj (f (R.six a ν v i))) = four fun k => (![p, (Dv0 a J ν t / 3 + Dv1 a J ν t) / a,
      (Dv0 a J ν t / 3 - Dv1 a J ν t) / a, q, (Dv2 a J ν t / 3 - Dv3 a J ν t) / a, (Dv2 a J ν t / 3 + Dv3 a J ν t) / a] k : ℝ) := by
  have d0 := (E.d0 K T).symm; have d1 := (E.d1 K T).symm; have d2 := (E.d2 K T).symm; have d3 := (E.d3 K T).symm
  --> d0 : ↑(Dv0 a J ν t) = 1 * ↑a * f (R.u0 a ν v - R.e1 a ν v)
  --> d1 : ↑(Dv1 a J ν t) = I * ↑a * f (R.e2 a ν v)
  --> d2 : ↑(Dv2 a J ν t) = I * ↑a * f (R.v0 a ν v - R.f1 a ν v)
  --> d3 : ↑(Dv3 a J ν t) = 1 * ↑a * f (R.f2 a ν v)
  simp [Complex.ext_iff, a0, z, sub_eq_zero] at d0 d1 d2 d3
  --> d0 : Dv0 a J ν t = a * ((f (R.u0 a ν v)).re - (f (R.e1 a ν v)).re) ∧ (f (R.u0 a ν v)).im = (f (R.e1 a ν v)).im
  --> d1 : Dv1 a J ν t = -(a * (f (R.e2 a ν v)).im) ∧ (f (R.e2 a ν v)).re = 0
  --> d2 : Dv2 a J ν t = -(a * ((f (R.v0 a ν v)).im - (f (R.f1 a ν v)).im)) ∧ (f (R.f1 a ν v)).re = 0
  --> d3 : Dv3 a J ν t = a * (f (R.f2 a ν v)).re ∧ (f (R.f2 a ν v)).im = 0
  have s := congrArg (fun v => (f v).im) (show R.u0 a ν v + (2 : ℝ) • R.e1 a ν v = (3 * (9 * a ^ 2 + 15 * a + 6 - J)) • R.X^[0] v by simp only [u0, e1, Function.iterate_zero, id]; /-> ⊢ (3 * (-J + 3 * a ^ 2 + 5 * a + 2)) • v + (6 * (2 * a + 1)) • R.X v + 6 • R.X (R.X v) + -2 • R.P (R.P v) + 2 • ((3 * (a + 1) * (3 * a + 2)) • v + (-3 * (2 * a + 1)) • R.X v + -3 • R.X (R.X v) + 1 • R.P (R.P v)) = (3 * (9 * a ^ 2 + 15 * a + 6 - J)) • v -/ module)
  --> s : (f (R.u0 a ν v + 2 • R.e1 a ν v)).im = (f ((3 * (9 * a ^ 2 + 15 * a + 6 - J)) • (⇑R.X)^[0] v)).im
  simp only [map_add, map_smul, T 0 (by omega), add_im, smul_im, ofReal_im, smul_eq_mul] at s
  --> s : (f (R.u0 a ν v)).im + 2 * (f (R.e1 a ν v)).im = 3 * (9 * a ^ 2 + 15 * a + 6 - J) * 0
  have e : (f (R.e1 a ν v)).im = 0 := by linarith [d0.2]
  refine ⟨((f (R.u0 a ν v)).re + 2 * (f (R.e1 a ν v)).re) / 3, -((f (R.v0 a ν v)).im + 2 * (f (R.f1 a ν v)).im) / 3, funext fun i => ?_⟩
  --> i : Fin 6
  --> ⊢ … = Anyon.four (fun k => ↑(![((f (R.u0 a ν v)).re + 2 * (f (R.e1 a ν v)).re) / 3, (Dv0 a J ν t / 3 + Dv1 a J ν t) / a, (Dv0 a J ν t / 3 - Dv1 a J ν t) / a, -((f (R.v0 a ν v)).im + 2 * (f (R.f1 a ν v)).im) / 3, (Dv2 a J ν t / 3 - Dv3 a J ν t) / a, (Dv2 a J ν t / 3 + Dv3 a J ν t) / a] k)) i
  rw [d0.1, d1.1, d2.1, d3.1]
  --> ⊢ … = Anyon.four (fun k => ↑(![…, (a * ((f (R.u0 a ν v)).re - (f (R.e1 a ν v)).re) / 3 + -(a * (f (R.e2 a ν v)).im)) / a, (a * ((f (R.u0 a ν v)).re - (f (R.e1 a ν v)).re) / 3 - -(a * (f (R.e2 a ν v)).im)) / a, …, (-(a * ((f (R.v0 a ν v)).im - (f (R.f1 a ν v)).im)) / 3 - a * (f (R.f2 a ν v)).re) / a, (-(a * ((f (R.v0 a ν v)).im - (f (R.f1 a ν v)).im)) / 3 + a * (f (R.f2 a ν v)).re) / a] k)) i
  fin_cases i <;> apply Complex.ext <;> simp [Anyon.four, six, om, d0.2, d1.2, d2.2, d3.2, e, z, -ofReal_div] <;> field_simp <;> ring

set_option maxHeartbeats 2000000 in
/-- Where both continued fractions vanish, the moments agree exactly, unless a certain equation holds. -/
theorem moments_fit {α μ : ℝ} {x y : ℕ → ℝ} (H : Start (S0 α μ) 1 a J) (G : Start (S1 α μ) 2 (-a) J) (box : Box a J ν)
    (D : Dom a J (bOf a J ν)) (D' : Dom (-a) J (-bOf a J ν)) (cx : CF (ak a J (bOf a J ν)) x 1) (cy : CF (ak (-a) J (-bOf a J ν)) y 1)
    (fx : Fk a J (bOf a J ν) (x 1) = 0) (fy : Fk (-a) J (-bOf a J ν) (y 1) = 0) :
    ∃ T U, Mom (S0 α μ) 1 a (pk a J (bOf a J ν) x) T ∧ Mom (S1 α μ) 2 (-a) (pk (-a) J (-bOf a J ν) y) U ∧ ∀ W : ℕ → ℝ, (∀ e, W e = (-1) ^ e * U e) →
      (Dv0 a J ν T / 3 + Dv1 a J ν T) * (Dv2 a J ν W / 3 - Dv3 a J ν W) - (Dv2 a J ν T / 3 - Dv3 a J ν T) * (Dv0 a J ν W / 3 + Dv1 a J ν W) ≠
        8 * a ^ 3 * (9 * a ^ 2 + 15 * a + 6 - J) * (4 * a ^ 2 - 1) →
      ∃ p q : ℝ, (p ≠ 0 ∨ q ≠ 0) ∧ ∀ t : ℕ → ℝ, (∀ e, t e = p * T e + q * W e) →
        t 1 = 0 ∧ t 2 = m2 a J * t 0 ∧ t 3 = m3 a J (bOf a J ν) * t 0 ∧ t 4 = m4 a J (bOf a J ν) * t 0 := by
  obtain ⟨c, T, cz, c2, cd, ck, mT, cT⟩ := H.exact D cx fx
  --> c : Sn;  T : ℕ → ℝ;  cz : ∀ (n : ℤ), n < 2 * ↑1 ∨ n % 2 = 1 → c n = 0
  --> c2 : c (2 * ↑1) = -(-1) ^ 1 * Real.exp ((S0 α μ).L / 2 * Real.log 2);  cd : Dec c
  --> ck : (⋯.rep ⋯).K a (bOf a J ν) c = 0;  mT : Mom (S0 α μ) 1 a (pk a J (bOf a J ν) x) T
  --> cT : ∀ (e : ℕ), ((S0 α μ).fn (sl I)) ((⇑(⋯.rep ⋯).X)^[e] c) = ↑(T e)
  obtain ⟨d, U, dz, d4, dd, dk, mU, dU⟩ := G.exact D' cy fy
  --> d : Sn;  U : ℕ → ℝ;  dz : ∀ (n : ℤ), n < 2 * ↑2 ∨ n % 2 = 1 → d n = 0
  --> d4 : d (2 * ↑2) = -(-1) ^ 2 * Real.exp ((S1 α μ).L / 2 * Real.log 2);  dd : Dec d
  --> dk : (⋯.rep ⋯).K (-a) (-bOf a J ν) d = 0;  mU : Mom (S1 α μ) 2 (-a) (pk (-a) J (-bOf a J ν) y) U
  --> dU : ∀ (e : ℕ), ((S1 α μ).fn (sl I)) ((⇑(⋯.rep ⋯).X)^[e] d) = ↑(U e)
  refine ⟨T, U, mT, mU, fun W hW ne => ?_⟩
  --> W : ℕ → ℝ;  hW : ∀ (e : ℕ), W e = (-1) ^ e * U e
  --> ne : (Dv0 a J ν T / 3 + Dv1 a J ν T) * (Dv2 a J ν W / 3 - Dv3 a J ν W) - (Dv2 a J ν T / 3 - Dv3 a J ν T) * (Dv0 a J ν W / 3 + Dv1 a J ν W) ≠ 8 * a ^ 3 * (9 * a ^ 2 + 15 * a + 6 - J) * (4 * a ^ 2 - 1)
  have a0 : 0 < a := by linarith only [box.1]
  have n0 : 0 < 9 * a ^ 2 + 15 * a + 6 - J := by linarith only [box.2.2.2.1, a0, sq_nonneg a]
  let R := H.o.rep H.hJ; let Q := (G.o.rep G.hJ).flip
  have kR := H.o.keeps H.hJ; have kQ := (G.o.keeps G.hJ).flip
  --> kR : (⋯.rep ⋯).Keeps;  kQ : (⋯.rep ⋯).flip.Keeps
  replace dk : Q.K a (bOf a J ν) d = 0 := by simp [Q, Rep.flip_K, dk]
  have zc (i) (hi : i < 6) (n : ℤ) (hn : n < (if i = 0 then 2 else 3 : ℕ)) : R.six a ν c i n = 0 := by
    have k := congrFun ck 2
    --> k : (⋯.rep ⋯).K a (bOf a J ν) c 2 = 0 2
    simp (disch := omega) only [Rep.K, Side.Ok.rep, shiftOp_apply, Pi.add_apply, Pi.smul_apply, smul_eq_mul, id, cz _, Pi.zero_apply, H.h, bOf] at k; push_cast at k
    have : n < 3 := by split_ifs at hn <;> omega
    have : (n < 2 → R.u0 a ν c n = 0) ∧ R.e1 a ν c n = 0 ∧ R.e2 a ν c n = 0 ∧ R.v0 a ν c n = 0 ∧ R.f1 a ν c n = 0 ∧ R.f2 a ν c n = 0 := by
      clear hn hi
      rcases (by omega : n < 0 ∨ n = 0 ∨ n = 1 ∨ n = 2) with h | rfl | rfl | rfl <;> refine ⟨fun _ => ?_, ?_, ?_, ?_, ?_, ?_⟩ <;>
        simp (disch := omega) only [Rep.u0, Rep.e1, Rep.e2, Rep.v0, Rep.f1, Rep.f2, R, Side.Ok.rep, shiftOp_apply, Pi.add_apply, Pi.smul_apply, smul_eq_mul, id, cz _, mul_zero, add_zero, H.h] <;>
        push_cast <;> first | ring1 | linear_combination -8 * k
    interval_cases i <;> simp [Rep.six, this.2]; /-> hi : 0 < 6;  hn : n < ↑(if 0 = 0 then 2 else 3)  ⊢ R.u0 a ν c n = 0 -/ exact this.1 hn
  have zd (i) (hi : i < 6) (n : ℤ) (hn : n < (if i = 3 then 1 else 2 : ℕ)) : Q.six a ν d i n = 0 := by
    interval_cases i <;> norm_num at hn <;> simp (disch := omega) only [Rep.six, Pi.sub_apply, Rep.u0, Rep.e1, Rep.e2, Rep.v0, Rep.f1, Rep.f2, Q, Rep.flip, Side.Ok.rep,
      shiftOp_apply, Pi.add_apply, Pi.smul_apply, LinearMap.neg_apply, Pi.neg_apply, smul_eq_mul, id, dz _, mul_zero, add_zero, neg_zero, sub_zero]
  have eg : (S0 α μ).g = 1 - 2 * a := by rw [H.g]; push_cast; /-> ⊢ 3 - 2 * a - 2 * 1 = 1 - 2 * a -/ ring
  have oc {x} (h : Chart x) (w) : Ode (1 - 2 * a) (-6 * a) xi6 (MM a J ν) (fun i x => (S0 α μ).fn x (R.six a ν c i)) x w := eg ▸ H.L ▸ H.o.ode H.hJ h fun i hi =>
    ⟨kR.six cd hi, zc i hi _ (by split_ifs <;> omega), zc i hi _ (by omega), R.closed_of box (· = 0) (fun _ _ _ _ _ e _ _ _ _ => by simp [e, R, ck]) hi⟩
  have od {x} (h : Chart x) (w) : Ode (1 - 2 * a) (-6 * a) xi6 (MM a J ν) (fun i x => conj ((S1 α μ).fn x (Q.six a ν d i))) x w := by
    rw [show 1 - 2 * a = -(S1 α μ).g by rw [G.g]; push_cast; ring, show -6 * a = -(S1 α μ).L by rw [G.L]; /-> ⊢ -6 * a = -(-6 * -a) -/ ring]
    --> ⊢ Ode (-(S1 α μ).g) (-(S1 α μ).L) xi6 (MM a J ν) … x w
    refine Ode.cj (G.o.ode G.hJ h fun i hi => ⟨kQ.six dd hi, zd i hi _ (by split_ifs <;> omega), zd i hi _ (by omega), ?_⟩)
    --> i : ℕ;  hi : i < 6
    --> ⊢ (perp (xi6 i)).1 • (⋯.rep ⋯).X (Q.six a ν d i) + (perp (xi6 i)).2 • (⋯.rep ⋯).M (Q.six a ν d i) - ∑ k ∈ range 6, (perp (MM a J ν i k)).1 • Q.six a ν d k = 0 ∧ (perp (xi6 i)).1 • (⋯.rep ⋯).P (Q.six a ν d i) + (perp (xi6 i)).2 • (⋯.rep ⋯).X (Q.six a ν d i) + ∑ k ∈ range 6, (perp (MM a J ν i k)).2 • Q.six a ν d k = 0
    obtain ⟨p, q⟩ := Q.closed_of (c := d) box (· = 0) (fun _ _ _ _ _ e _ _ _ _ => by simp [e, dk]) hi
    --> p : (xi6 i).1 • Q.X (Q.six a ν d i) + (xi6 i).2 • Q.M (Q.six a ν d i) - ∑ k ∈ range 6, (MM a J ν i k).1 • Q.six a ν d k = 0
    --> q : (xi6 i).1 • Q.P (Q.six a ν d i) + (xi6 i).2 • Q.X (Q.six a ν d i) + ∑ k ∈ range 6, (MM a J ν i k).2 • Q.six a ν d k = 0
    generalize Q.six a ν d = C at p q
    --> C : ℕ → Sn
    --> p : (xi6 i).1 • Q.X (C i) + (xi6 i).2 • Q.M (C i) - ∑ k ∈ range 6, (MM a J ν i k).1 • C k = 0
    --> q : (xi6 i).1 • Q.P (C i) + (xi6 i).2 • Q.X (C i) + ∑ k ∈ range 6, (MM a J ν i k).2 • C k = 0
    --> ⊢ (perp (xi6 i)).1 • (⋯.rep ⋯).X (C i) + (perp (xi6 i)).2 • (⋯.rep ⋯).M (C i) - ∑ k ∈ range 6, (perp (MM a J ν i k)).1 • C k = 0 ∧ (perp (xi6 i)).1 • (⋯.rep ⋯).P (C i) + (perp (xi6 i)).2 • (⋯.rep ⋯).X (C i) + ∑ k ∈ range 6, (perp (MM a J ν i k)).2 • C k = 0
    simp only [Q, Rep.flip, LinearMap.neg_apply, perp, neg_smul, Finset.sum_neg_distrib] at p q ⊢
    --> p : (xi6 i).1 • -(⋯.rep ⋯).X (C i) + (xi6 i).2 • (⋯.rep ⋯).P (C i) - ∑ k ∈ range 6, (MM a J ν i k).1 • C k = 0
    --> q : (xi6 i).1 • (⋯.rep ⋯).M (C i) + (xi6 i).2 • -(⋯.rep ⋯).X (C i) + ∑ k ∈ range 6, (MM a J ν i k).2 • C k = 0
    --> ⊢ (xi6 i).2 • (⋯.rep ⋯).X (C i) + -((xi6 i).1 • (⋯.rep ⋯).M (C i)) - ∑ k ∈ range 6, (MM a J ν i k).2 • C k = 0 ∧ (xi6 i).2 • (⋯.rep ⋯).P (C i) + -((xi6 i).1 • (⋯.rep ⋯).X (C i)) + -∑ x ∈ range 6, (MM a J ν i x).1 • C x = 0
    exact ⟨by linear_combination (norm := module) -q, by linear_combination (norm := module) p⟩
  have ch := (chart_sl I_mem.1).1
  --> ch : Chart (sl I)
  have odd {S : Side} (o : S.Ok) {v} (d : Dec v) (z : ∀ n : ℤ, n % 2 = 0 → v n = 0) : (S.fn (sl I) v).re = 0 :=
    (hasSum_re (o.fn ch d)).unique (hasSum_zero.congr_fun fun n => by
      --> dz : ∀ (n : ℤ), n < 2 * ↑2 ∨ n % 2 = 1 → d✝ n = 0
      --> d4 : d✝ (2 * ↑2) = -(-1) ^ 2 * Real.exp ((S1 α μ).L / 2 * Real.log 2);  dd : Dec d✝
      --> dU : ∀ (e : ℕ), ((S1 α μ).fn (sl I)) ((⇑(⋯.rep ⋯).X)^[e] d✝) = ↑(U e);  dk : Q.K a (bOf a J ν) d✝ = 0
      --> zd : ∀ i < 6, ∀ n < ↑(if i = 3 then 1 else 2), Q.six a ν d✝ i n = 0
      --> od : ∀ {x : V}, Chart x → ∀ (w : V), Ode (1 - 2 * a) (-6 * a) xi6 (MM a J ν) (fun i x => (starRingEnd ℂ) (((S1 α μ).fn x) (Q.six a ν d✝ i))) x w
      --> S : Side;  o : S.Ok;  v : Sn;  d : Dec v;  z : ∀ (n : ℤ), n % 2 = 0 → v n = 0;  n : ℕ
      --> ⊢ (↑(v ↑n) * S.F n (sl I)).re = 0
      obtain ⟨k, rfl | rfl⟩ := n.even_or_odd'; /-> k : ℕ  ⊢ (↑(v ↑(2 * k)) * S.F (2 * k) (sl I)).re = 0 -/ · simp [z (2 * k) (by omega)]
      --> k : ℕ  ⊢ (↑(v ↑(2 * k + 1)) * S.F (2 * k + 1) (sl I)).re = 0
      rw [F_sl, ← conj_eq_iff_re.1 (r_real S _ (by simp [map_ofNat])), pow_succ, pow_mul, I_sq]
      --> ⊢ (↑(v ↑(2 * k + 1)) * (-↑(Real.exp (-S.L / 2 * Real.log 2)) * ((-1) ^ k * I) * ↑(S.r (2 * k + 1) (1 / 2)).re)).re = 0
      rcases neg_one_pow_eq_or ℂ k with h | h <;> simp [h, -ofReal_exp])
  obtain ⟨u0, u3, eu⟩ := Rep.Eval.four (R := R) (t := T) (f := conjAe.toLinearMap ∘ₗ (S0 α μ).fn (sl I)) (fun v hv e => by
    --> v : Sn;  hv : v ∈ [c, R.P c, R.M c, R.P (R.P c)];  e : ℕ
    --> ⊢ (conjAe.toLinearMap ∘ₗ (S0 α μ).fn (sl I)) (R.M ((⇑R.X)^[e] v)) + (conjAe.toLinearMap ∘ₗ (S0 α μ).fn (sl I)) (R.P ((⇑R.X)^[e] v)) = -6 * ↑a * I * (conjAe.toLinearMap ∘ₗ (S0 α μ).fn (sl I)) ((⇑R.X)^[e] v)
    obtain ⟨p, q, r⟩ := Function.Iterate.rec (f := R.X) (a := v) (fun v => Dec v ∧ v 0 = 0 ∧ v (-1) = 0) (by
      --> ⊢ Dec v ∧ v 0 = 0 ∧ v (-1) = 0
      simp only [List.mem_cons, List.not_mem_nil, or_false] at hv; obtain ⟨-, p, q⟩ := kR
      --> hv : v = c ∨ v = R.P c ∨ v = R.M c ∨ v = R.P (R.P c);  p : ∀ (v : Sn), Dec v → Dec ((⋯.rep ⋯).P v)
      --> q : ∀ (v : Sn), Dec v → Dec ((⋯.rep ⋯).M v)
      rcases hv with h | h | h | h <;> rw [h] <;> refine ⟨by apply_rules only [p, q, cd], ?_⟩ <;> simp (disch := omega) only [R, Side.Ok.rep, shiftOp_apply, cz _, mul_zero, and_self])
      (fun v h => ⟨kR.1 v h.1, by simp [R, Side.Ok.rep, h.2]⟩) e
    --> p : Dec ((⇑R.X)^[e] v);  q : (⇑R.X)^[e] v 0 = 0;  r : (⇑R.X)^[e] v (-1) = 0
    simpa [H.L, map_ofNat] using congrArg conj (H.o.lrel' H.hJ p q r)) ck (fun e _ => by simp [R, cT]) a0.ne'
    (odd H.o (kR.six (i := 3) cd (by omega)) fun n h => by
      --> n : ℤ;  h : n % 2 = 0  ⊢ R.v0 a ν c n = 0
      simp (disch := omega) only [Rep.six, Rep.v0, R, Side.Ok.rep, shiftOp_apply, Pi.add_apply, Pi.smul_apply, smul_eq_mul, id, cz _, mul_zero, add_zero])
  --> u0 u3 : ℝ
  --> eu : (fun i => (starRingEnd ℂ) ((conjAe.toLinearMap ∘ₗ (S0 α μ).fn (sl I)) (R.six a ν c ↑i))) = four fun k => ↑(![u0, (Dv0 a J ν T / 3 + Dv1 a J ν T) / a, (Dv0 a J ν T / 3 - Dv1 a J ν T) / a, u3, (Dv2 a J ν T / 3 - Dv3 a J ν T) / a, (Dv2 a J ν T / 3 + Dv3 a J ν T) / a] k)
  obtain ⟨v0, v3, ev⟩ := Rep.Eval.four (R := Q) (t := W) (f := (S1 α μ).fn (sl I)) (fun v hv e => by
    --> v : Sn;  hv : v ∈ [d, Q.P d, Q.M d, Q.P (Q.P d)];  e : ℕ
    --> ⊢ ((S1 α μ).fn (sl I)) (Q.M ((⇑Q.X)^[e] v)) + ((S1 α μ).fn (sl I)) (Q.P ((⇑Q.X)^[e] v)) = -6 * ↑a * I * ((S1 α μ).fn (sl I)) ((⇑Q.X)^[e] v)
    obtain ⟨p, q, r⟩ := Function.Iterate.rec (f := Q.X) (a := v) (fun v => Dec v ∧ v 0 = 0 ∧ v (-1) = 0) (by
      --> ⊢ Dec v ∧ v 0 = 0 ∧ v (-1) = 0
      simp only [List.mem_cons, List.not_mem_nil, or_false] at hv; obtain ⟨-, p, q⟩ := kQ
      --> hv : v = d ∨ v = Q.P d ∨ v = Q.M d ∨ v = Q.P (Q.P d)
      --> p : ∀ (v : Sn), Dec v → Dec ((⋯.rep ⋯).flip.P v);  q : ∀ (v : Sn), Dec v → Dec ((⋯.rep ⋯).flip.M v)
      rcases hv with h | h | h | h <;> rw [h] <;> refine ⟨by apply_rules only [p, q, dd], ?_⟩ <;> simp (disch := omega) only [Q, Rep.flip, Side.Ok.rep, shiftOp_apply, dz _, mul_zero, and_self])
      (fun v h => ⟨kQ.1 v h.1, by simp [Q, Rep.flip, Side.Ok.rep, h.2]⟩) e
    --> p : Dec ((⇑Q.X)^[e] v);  q : (⇑Q.X)^[e] v 0 = 0;  r : (⇑Q.X)^[e] v (-1) = 0
    exact (add_comm _ _).trans ((G.o.lrel' G.hJ p q r).trans (by simp [G.L]))) dk
    (fun e he => by rw [hW]; push_cast; rw [← dU]; interval_cases e <;> norm_num [Q, Rep.flip]) a0.ne'
    (odd G.o (kQ.six (i := 3) dd (by omega)) fun n h => by
      --> n : ℤ;  h : n % 2 = 0  ⊢ Q.v0 a ν d n = 0
      simp (disch := omega) only [Rep.six, Rep.v0, Q, Rep.flip, Side.Ok.rep, shiftOp_apply, Pi.add_apply, Pi.smul_apply, smul_eq_mul, id, dz _, mul_zero, add_zero,
        LinearMap.neg_apply, Pi.neg_apply, neg_zero])
  --> v0 v3 : ℝ
  --> ev : (fun i => (starRingEnd ℂ) (((S1 α μ).fn (sl I)) (Q.six a ν d ↑i))) = four fun k => ↑(![v0, (Dv0 a J ν W / 3 + Dv1 a J ν W) / a, (Dv0 a J ν W / 3 - Dv1 a J ν W) / a, v3, (Dv2 a J ν W / 3 - Dv3 a J ν W) / a, (Dv2 a J ν W / 3 + Dv3 a J ν W) / a] k)
  simp only [LinearMap.comp_apply, AlgEquiv.toLinearMap_apply, conjAe_coe, conj_conj] at eu
  --> eu : (fun i => ((S0 α μ).fn (sl I)) (R.six a ν c ↑i)) = …
  have ro {S : Side} (j : S.j = -3 ∨ S.j = 3) : S.fn (rot (sl I)) = S.fn (sl I) := by
    have e : (S.F · (rot (sl I))) = (S.F · (sl I)) := funext fun n => by
      --> n : ℕ  ⊢ S.F n (rot (sl I)) = S.F n (sl I)
      rw [show rot (sl I) = conj om • sl I by simp [rot, sl], F_scale S n ch.a ch.b (norm_pos_iff.1 (by simp [om_norm]))]
      --> ⊢ ((starRingEnd ℂ) om / ↑‖(starRingEnd ℂ) om‖) ^ S.j * S.F n (sl I) = S.F n (sl I)
      rcases j with j | j <;> simp [j, om_norm, zpow_ofNat, ← map_pow, om_cube]
    exact congrArg (fun F => (ser_ex F).choose) e
  obtain ⟨p, q, n, h1, h2, h4, h5⟩ := fit (B := 36 * a * (9 * a ^ 2 + 15 * a + 6 - J) * (4 * a ^ 2 - 1)) a0 box.2.1 (by
      --> ⊢ Lead (fun z i => ((S0 α μ).fn (sl z)) (R.six a ν c ↑i)) (fun z i => (starRingEnd ℂ) (((S1 α μ).fn (sl z)) (Q.six a ν d ↑i))) (36 * a * (9 * a ^ 2 + 15 * a + 6 - J) * (4 * a ^ 2 - 1))
      choose u cu u0 eu using fun i : Fin 6 => H.o.lead (kR.six cd i.2) _ (zc i i.2)
      --> eu✝ : (fun i => ((S0 α μ).fn (sl I)) (R.six a ν c ↑i)) = four fun k => ↑(![u0✝, (Dv0 a J ν T / 3 + Dv1 a J ν T) / a, (Dv0 a J ν T / 3 - Dv1 a J ν T) / a, u3, (Dv2 a J ν T / 3 - Dv3 a J ν T) / a, (Dv2 a J ν T / 3 + Dv3 a J ν T) / a] k)
      --> u : Fin 6 → ℂ → ℂ;  cu : ∀ (i : Fin 6), ContinuousAt (u i) 0
      --> u0 : ∀ (i : Fin 6), u i 0 = ↑((⋯.rep ⋯).six a ν c ↑i ↑(if ↑i = 0 then 2 else 3))
      --> eu : ∀ (i : Fin 6), ∀ z ∈ Om, ((S0 α μ).fn (sl z)) ((⋯.rep ⋯).six a ν c ↑i) = (pref (S0 α μ).g (S0 α μ).j (sl z) * z ^ if ↑i = 0 then 2 else 3) * u i z
      choose v cv v0 ev using fun i : Fin 6 => G.o.lead (kQ.six dd i.2) _ (zd i i.2)
      --> ev✝ : (fun i => (starRingEnd ℂ) (((S1 α μ).fn (sl I)) (Q.six a ν d ↑i))) = four fun k => ↑(![v0✝, (Dv0 a J ν W / 3 + Dv1 a J ν W) / a, (Dv0 a J ν W / 3 - Dv1 a J ν W) / a, v3, (Dv2 a J ν W / 3 - Dv3 a J ν W) / a, (Dv2 a J ν W / 3 + Dv3 a J ν W) / a] k)
      --> v : Fin 6 → ℂ → ℂ;  cv : ∀ (i : Fin 6), ContinuousAt (v i) 0
      --> v0 : ∀ (i : Fin 6), v i 0 = ↑((⋯.rep ⋯).flip.six a ν d ↑i ↑(if ↑i = 3 then 1 else 2))
      --> ev : ∀ (i : Fin 6), ∀ z ∈ Om, ((S1 α μ).fn (sl z)) ((⋯.rep ⋯).flip.six a ν d ↑i) = (pref (S1 α μ).g (S1 α μ).j (sl z) * z ^ if ↑i = 3 then 1 else 2) * v i z
      refine ⟨fun z => cexp (ex α (3 * α + (-3 : ℤ)) (sl z)), u, v, cu, cv, ?_, fun z hz => ⟨Complex.exp_ne_zero _, fun k => ?_⟩⟩
      --> ⊢ u 0 0 * v 3 0 = ↑(36 * a * (9 * a ^ 2 + 15 * a + 6 - J) * (4 * a ^ 2 - 1))
      · rw [u0, v0, ← ofReal_mul]; congr 1; change R.u0 a ν c 2 * Q.v0 a ν d 1 = _
        --> ⊢ R.u0 a ν c 2 * Q.v0 a ν d 1 = 36 * a * (9 * a ^ 2 + 15 * a + 6 - J) * (4 * a ^ 2 - 1)
        simp (disch := omega) only [Rep.u0, Rep.v0, R, Q, Rep.flip, Side.Ok.rep, shiftOp_apply, Pi.add_apply, Pi.smul_apply, LinearMap.neg_apply, Pi.neg_apply, smul_eq_mul, id, cz _, dz _, H.h, Side.cZ, G.g]
        push_cast at c2 d4 ⊢; rw [c2, d4, H.L, G.L, show -6 * -a / 2 * Real.log 2 = -(-6 * a / 2 * Real.log 2) by ring, Real.exp_neg]; field_simp; /-> d4 : d 4 = -(-1) ^ 2 * Real.exp ((S1 α μ).L / 2 * Real.log 2);  c2 : c 2 = -(-1) ^ 1 * Real.exp ((S0 α μ).L / 2 * Real.log 2)  ⊢ (long) -/ ring
      --> z : ℂ;  hz : z ∈ Om;  k : Fin 6
      --> ⊢ … z k = ((fun z => cexp (ex α (3 * α + ↑(-3)) (sl z))) z * if k = 0 then 1 else z) * u k z ∧ … z k = (starRingEnd ℂ) ((((fun z => cexp (ex α (3 * α + ↑(-3)) (sl z))) z * z)⁻¹ * if k = 3 then 1 else z) * v k z)
      have e : ex (-α) (3 * -α + (3 : ℤ)) (sl z) = -ex α (3 * α + (-3 : ℤ)) (sl z) := by unfold ex; push_cast; /-> ⊢ -↑α * (1 / 2 * ↑(Real.log (‖ca (sl z)‖ ^ 2)) + ↑(Real.log (‖cb (sl z)‖ ^ 2))) - (3 * -↑α + 3) / 2 * ↑(Real.log (R2 (sl z))) - I * -↑α * ↑(log (3 - Anyon.cz (sl z) ^ 2)).im = -(↑α * (1 / 2 * ↑(Real.log (‖ca (sl z)‖ ^ 2)) + ↑(Real.log (‖cb (sl z)‖ ^ 2))) - (3 * ↑α + -3) / 2 * ↑(Real.log (R2 (sl z))) - I * ↑α * ↑(log (3 - Anyon.cz (sl z) ^ 2)).im) -/ ring
      have := (Om_ne hz 0).1
      --> this : z ≠ 0
      refine ⟨(eu k z hz).trans ?_, congrArg conj ((ev k z hz).trans ?_)⟩ <;> simp only [S0, S1, pref, e, Complex.exp_neg, Anyon.cz, ca_sl, cb_sl, one_zpow, Fin.ext_iff, Fin.val_zero,
        show ((3 : Fin 6) : ℕ) = 3 from rfl] <;> split_ifs <;> field_simp)
    (mul_ne_zero (by positivity) (by nlinarith only [a0, box.2.1] : 4 * a ^ 2 - 1 < 0).ne) (Ode.slice fun z h => oc (chart_sl h).1) (Ode.slice fun z h => od (chart_sl h).1)
    (Ode.slice fun z h w => (oc (chart_sl h).2 _).rot) (Ode.slice fun z h w => (od (chart_sl h).2 _).rot) (fun r h k => by
      --> r : ℝ;  h : ↑r ∈ Om;  k : Fin 6
      --> ⊢ (((S0 α μ).fn (sl ↑r)) (R.six a ν c ↑k)).im = 0 ∧ ((starRingEnd ℂ) (((S1 α μ).fn (sl ↑r)) (Q.six a ν d ↑k))).im = 0 ∧ (((S0 α μ).fn (rot (sl ↑r))) (R.six a ν c (pr ↑k))).im = 0 ∧ ((starRingEnd ℂ) (((S1 α μ).fn (rot (sl ↑r))) (Q.six a ν d (pr ↑k)))).im = 0
      have p : pr k < 6 := by unfold pr nx; /-> ⊢ 3 * ((3 * (↑k / 3) + (↑k + 1) % 3) / 3) + (3 * (↑k / 3) + (↑k + 1) % 3 + 1) % 3 < 6 -/ omega
      simp only [conj_im, neg_eq_zero]
      --> ⊢ … ∧ ….im = 0 ∧ … ∧ ….im = 0
      refine ⟨H.o.real (chart_sl h).1 (kR.six cd k.2) ?_ ?_, G.o.real (chart_sl h).1 (kQ.six dd k.2) ?_ ?_, H.o.real (chart_sl h).2 (kR.six cd p) ?_ ?_,
        G.o.real (chart_sl h).2 (kQ.six dd p) ?_ ?_⟩ <;> simp [rot_sl, map_ofNat]) eu ev
    (by ext i; simp only [ro (S := S0 α μ) (.inl rfl)]; fin_cases i <;> rfl) (by ext i; simp only [ro (S := S1 α μ) (.inr rfl)]; /-> i : Fin 6  ⊢ (starRingEnd ℂ) (((S1 α μ).fn (sl I)) (Q.six a ν d (pr ↑i))) = ((fun i => (starRingEnd ℂ) (((S1 α μ).fn (sl I)) (Q.six a ν d ↑i))) ∘ pre) i -/ fin_cases i <;> rfl)
    (fun h => ne (by simp at h; linear_combination (norm := (field_simp; ring)) 2 / 9 * a ^ 2 * h))
  --> p q : ℝ;  n : p ≠ 0 ∨ q ≠ 0
  --> h1 : p * ![u0, (Dv0 a J ν T / 3 + Dv1 a J ν T) / a, (Dv0 a J ν T / 3 - Dv1 a J ν T) / a, u3, (Dv2 a J ν T / 3 - Dv3 a J ν T) / a, (Dv2 a J ν T / 3 + Dv3 a J ν T) / a] 1 + q * ![v0, (Dv0 a J ν W / 3 + Dv1 a J ν W) / a, (Dv0 a J ν W / 3 - Dv1 a J ν W) / a, v3, (Dv2 a J ν W / 3 - Dv3 a J ν W) / a, (Dv2 a J ν W / 3 + Dv3 a J ν W) / a] 1 = 0
  --> h2 : p * ![u0, (Dv0 a J ν T / 3 + Dv1 a J ν T) / a, (Dv0 a J ν T / 3 - Dv1 a J ν T) / a, u3, (Dv2 a J ν T / 3 - Dv3 a J ν T) / a, (Dv2 a J ν T / 3 + Dv3 a J ν T) / a] 2 + q * ![v0, (Dv0 a J ν W / 3 + Dv1 a J ν W) / a, (Dv0 a J ν W / 3 - Dv1 a J ν W) / a, v3, (Dv2 a J ν W / 3 - Dv3 a J ν W) / a, (Dv2 a J ν W / 3 + Dv3 a J ν W) / a] 2 = 0
  --> h4 : p * ![u0, (Dv0 a J ν T / 3 + Dv1 a J ν T) / a, (Dv0 a J ν T / 3 - Dv1 a J ν T) / a, u3, (Dv2 a J ν T / 3 - Dv3 a J ν T) / a, (Dv2 a J ν T / 3 + Dv3 a J ν T) / a] 4 + q * ![v0, (Dv0 a J ν W / 3 + Dv1 a J ν W) / a, (Dv0 a J ν W / 3 - Dv1 a J ν W) / a, v3, (Dv2 a J ν W / 3 - Dv3 a J ν W) / a, (Dv2 a J ν W / 3 + Dv3 a J ν W) / a] 4 = 0
  --> h5 : p * ![u0, (Dv0 a J ν T / 3 + Dv1 a J ν T) / a, (Dv0 a J ν T / 3 - Dv1 a J ν T) / a, u3, (Dv2 a J ν T / 3 - Dv3 a J ν T) / a, (Dv2 a J ν T / 3 + Dv3 a J ν T) / a] 5 + q * ![v0, (Dv0 a J ν W / 3 + Dv1 a J ν W) / a, (Dv0 a J ν W / 3 - Dv1 a J ν W) / a, v3, (Dv2 a J ν W / 3 - Dv3 a J ν W) / a, (Dv2 a J ν W / 3 + Dv3 a J ν W) / a] 5 = 0
  refine ⟨p, q, n, fun t ht => ?_⟩
  --> t : ℕ → ℝ;  ht : ∀ (e : ℕ), t e = p * T e + q * W e
  simp only [Matrix.cons_val, ← mul_div_assoc _ _ a, ← add_div, div_eq_iff a0.ne'] at h1 h2 h4 h5
  --> h1 : p * (Dv0 a J ν T / 3 + Dv1 a J ν T) + q * (Dv0 a J ν W / 3 + Dv1 a J ν W) = 0 * a
  --> h2 : p * (Dv0 a J ν T / 3 - Dv1 a J ν T) + q * (Dv0 a J ν W / 3 - Dv1 a J ν W) = 0 * a
  --> h4 : p * (Dv2 a J ν T / 3 - Dv3 a J ν T) + q * (Dv2 a J ν W / 3 - Dv3 a J ν W) = 0 * a
  --> h5 : p * (Dv2 a J ν T / 3 + Dv3 a J ν T) + q * (Dv2 a J ν W / 3 + Dv3 a J ν W) = 0 * a
  apply moments_of (by positivity) <;> [linear_combination (norm := skip) 3 / 2 * (h1 + h2); linear_combination (norm := skip) (h1 - h2) / 2;
    linear_combination (norm := skip) 3 / 2 * (h4 + h5); linear_combination (norm := skip) (h5 - h4) / 2] <;> (simp only [Dv0, Dv1, Dv2, Dv3, ht]; ring)

end Anyon
end

/-! ## The continued fractions in blocks of `2 ^ l` steps, whose matrices are polynomials that are tabulated by finite differences -/
namespace Anyon
def degOf (l : ℕ) (r c : Bool) : ℕ := 3 * 2 ^ l + cond c 3 0 - cond r 3 0
@[irreducible] def bitsOfLevel (l : ℕ) : ℕ := 104 * (2 ^ l + 1)
def sizeOfLevel (l : ℕ) : ℕ := 2 ^ bitsOfLevel l
@[irreducible] def errStep (m l e : ℕ) : ℕ := (2 * m + 2) ^ (3 * 2 ^ (l + 1) + 4) * ((4 ^ (3 * 2 ^ (l + 1) + 4) + 1) * (8 * sizeOfLevel l * e + 2))
def upTo (f : ℕ → ℕ → ℕ) (a : ℕ) : ℕ → ℕ
  | 0 => a
  | l + 1 => f l (upTo f a l)
@[irreducible] def errOf (m l : ℕ) : ℕ := upTo (errStep m) (10 ^ 60) l

noncomputable section
def hd (l : List ℕ) : ℕ := List.rec (nat_lit 0) (fun a _ _ => a) l
def tl (l : List ℕ) : List ℕ := List.rec [] (fun _ r _ => r) l
def nth (l : List ℕ) (j : ℕ) : ℕ := hd (Nat.rec l (fun _ r => tl r) j)
def table (v : ℕ → ℕ) (n : ℕ) : ℕ → List ℕ := Nat.rec (fun _ => []) (fun _ ih j => v j :: ih (j +' nat_lit 1)) n
def diffs (l : List ℕ) : ℕ → List ℕ := List.rec (fun _ => []) (fun x _ ih a => Nat.sub x a :: ih x) l
def sums (l : List ℕ) : ℕ → List ℕ := List.rec (fun _ => []) (fun x _ ih a => a :: ih (a +' x)) l
def sums12 (l : List ℕ) : ℕ → ℕ → ℕ → ℕ → ℕ → ℕ → ℕ → ℕ → ℕ → ℕ → ℕ → ℕ → List ℕ := List.rec (fun _ _ _ _ _ _ _ _ _ _ _ _ => [])
  (fun x _ ih a b c d e f g h i j k l => a :: ih (a +' b) (b +' c) (c +' d) (d +' e) (e +' f) (f +' g) (g +' h) (h +' i) (i +' j) (j +' k) (k +' l) (l +' x)) l
def delta (l : List ℕ) : List ℕ := diffs (tl l) (hd l)
def extend1 (m n : ℕ) : List ℕ → List ℕ := Nat.rec (fun _ => table (fun _ => nat_lit 0) m (nat_lit 0)) (fun _ ih l => sums (ih (delta l)) (hd l)) n
/-- The first `m` values of a polynomial of degree below `n` that starts like the list. -/
def extend (m n : ℕ) : List ℕ → List ℕ :=
  Nat.rec (extend1 m (n % 12)) (fun _ ih l0 =>
    let l1 := delta l0; let l2 := delta l1; let l3 := delta l2; let l4 := delta l3; let l5 := delta l4; let l6 := delta l5
    let l7 := delta l6; let l8 := delta l7; let l9 := delta l8; let l10 := delta l9; let l11 := delta l10
    sums12 (ih (delta l11)) (hd l0) (hd l1) (hd l2) (hd l3) (hd l4) (hd l5) (hd l6) (hd l7) (hd l8) (hd l9) (hd l10) (hd l11)) (n / 12)
def doubled (p n : ℕ) (v : Bool → Bool → ℕ → ℤ) (r c : Bool) : List ℕ := table (fun j => Int.toNat
  (comb p (v r false (nat_lit 2 *' j)) (v false c (nat_lit 2 *' j +' nat_lit 1)) (v r true (nat_lit 2 *' j)) (v true c (nat_lit 2 *' j +' nat_lit 1)) (nat_lit 1))) n (nat_lit 0)
def every (f : ℕ → Bool) (n : ℕ) : Bool := Nat.rec true (fun j r => provided (f j) r) n

def entry (r c : Bool) (H n t Z J1 J2 B : ℤ) : ℤ :=
  let G : ℤ := (H + 20000) * (H + 20000)
  cond r (cond c 0 Z) (cond c (n * n * 3600000000 * (G * (G - 400000000) * Z + J2 * 160000000000000000 - G * 800000000 * J1))
    ((((H * 5 + t * 3 - 30000) * H + 400000000) * H + 64000000000000) * Z - (H * 1200000000 * J1 + B * 16000000000000)))

namespace Ctx
variable (C : Ctx) (k m : ℕ)
def base (r c : Bool) (j : ℕ) : ℤ := entry r c (C.H (k + j)) (k + j + 1 : ℕ) C.t C.Z C.J1 C.J2 C.B
def levelOk (l : ℕ) (v : Bool → Bool → ℕ → ℤ) (r c : Bool) : Bool := every (fun j =>
  let B := sizeOfLevel l * C.Z; let w := doubled C.Pc (degOf (l + 1) r c + 1) v r c
  chk (v r false (2 * j)) B <| chk (v false c (2 * j + 1)) B <| chk (v r true (2 * j)) B <| chk (v true c (2 * j + 1)) B <|
  chk (ksub (.ofNat (nth (extend m (degOf (l + 1) r c + 1) w) j)) (.ofNat (nth w j))) (4 ^ (3 * 2 ^ (l + 1) + 4) * (8 * sizeOfLevel l * errOf m l + 2)) <|
  Nat.ble 1 (nth w j)) (degOf (l + 1) r c + 1)
/-- Builds the tables up to the level `l`, checks them, and passes them on. -/
def levels (l : ℕ) : ((Bool → Bool → ℕ → ℤ) → Bool) → Bool := Nat.rec (fun cont => cont (C.base k)) (fun l ih cont => ih fun v =>
  Nat.ble (errOf m l) C.Z && Nat.ble (12 * 2 ^ l + 8) m && C.levelOk m l v false false && C.levelOk m l v false true && C.levelOk m l v true false && C.levelOk m l v true true &&
    cont fun r c j => .ofNat (nth (extend m (degOf (l + 1) r c + 1) (doubled C.Pc (degOf (l + 1) r c + 1) v r c)) j)) l
end Ctx

def descend (p k b Y : ℕ) (v : Bool → Bool → ℕ → ℤ) (top : ℤ → ℤ → Bool) (n : ℕ) : ℤ → ℤ → Bool := Nat.rec top (fun j ih y0 y1 =>
  let d := Nat.pow (nat_lit 32000000000000 *' Nat.pow (k +' j *' b +' b +' nat_lit 1) (nat_lit 3)) b
  chk y0 Y <| chk y1 Y <| ih (comb p (v false false j) y0 (v false true j) y1 d) (comb p (v true false j) y0 (v true true j) y1 d)) n
def Pm.jump (Q : Pm) (a b : St) : Bool :=
  let C := Q.ctx b.sh; let m := max b.g (6 * 2 ^ b.m + 8)
  decide (a.k = b.k + b.g * 2 ^ b.m ∧ 1 ≤ b.k ∧ a.k ≤ 300000 ∧ m ≤ 100000 ∧ b.sh ≤ Q.P) && C.levels b.k m b.m fun v =>
    every (fun j => Nat.ble (nat_lit 0) (Nat.sub (Nat.sub (Nat.sub (Nat.sub (nat_lit 0) (v false false j).toNat) (v false true j).toNat) (v true false j).toNat) (v true true j).toNat)) b.g &&
    descend C.Pc b.k (2 ^ b.m) (C.Z / errOf m b.m) v (fun y0 y1 => decide (b.r0 = y0 ∧ b.r1 = y1)) b.g a.r0 a.r1
/-- From the checkpoints `a` and `z`, the defect is at most `10 ^ -E`. -/
def Pm.small (Q : Pm) (E : ℕ) (a z : St) : Bool := decide (a.k ≤ 300000 ∧ a.r0 = 1 ∧ a.r1 = 0 ∧ z.k = 1 ∧ (10 ^ 62 * 10 ^ E : ℕ) ≤ z.r1) &&
  (chk z.r0 (Q.ctx 0).Z <| chk z.r1 (Q.ctx 0).Z <| chk (comb (Q.ctx 0).Pc ((Q.ctx 0).base 0 false false 0) z.r0 ((Q.ctx 0).base 0 false true 0) z.r1 1) (10 ^ 60) true)
end

/-- Finds the checkpoints, for a plan that gives the level and the number of blocks in each stretch, from the outside in. -/
def Pm.findJumps (Q : Pm) (plan : List (ℕ × ℕ)) : Array St := Id.run do
  let mut a : St := ⟨1 + (plan.map fun (l, g) => g * 2 ^ l).sum, 0, 0, 0, 1, 0⟩
  let mut out := #[a]
  for (top, g) in plan do
    let b := 2 ^ top; let k := a.k - g * b; let m := max g (6 * b + 8)
    let p := min Q.P (a.r0.natAbs.log2 + g * b * 317 / 100 + 200 + (errOf m top).log2); let sh := Q.P - p
    let Z : ℤ := (2 ^ p : ℕ); let J1 := Q.J >>> sh; let J2 := (Q.J * Q.J) >>> (Q.P + sh); let B := Q.B >>> sh
    let mut v : Array (Array ℤ) := (Array.range 4).map fun i => (Array.range (if top = 0 then g else 20)).map fun j : ℕ =>
      let H : ℤ := 10000 + Q.t + 40000 * (k + j); let G := (H + 20000) * (H + 20000)
      match i with
      | 0 => (((5 * H + 3 * Q.t - 30000) * H + 400000000) * H + 64000000000000) * Z - (1200000000 * H * J1 + 16000000000000 * B)
      | 1 => 3600000000 * (k + j + 1) * (k + j + 1) * (G * (G - 400000000) * Z + 160000000000000000 * J2 - 800000000 * G * J1)
      | 2 => Z
      | _ => 0
    for l in [0:top] do
      let w := v
      v := (Array.range 4).map fun i => Id.run do
        let n := degOf (l + 1) (i / 2 == 1) (i % 2 == 1) + 1
        let mut d : Array ℕ := (Array.range n).map fun j =>
          Int.toNat (Int.shiftRight ((w[i / 2 * 2]!)[2 * j]! * (w[i % 2]!)[2 * j + 1]! - (w[i / 2 * 2 + 1]!)[2 * j]! * (w[2 + i % 2]!)[2 * j + 1]!) p)
        for s in [1:n] do
          for t in [0:n - s] do d := d.set! (n - 1 - t) (d[n - 1 - t]! - d[n - 2 - t]!)
        let mut values : Array ℤ := #[]
        for _ in [0:if l + 1 = top then g else 12 * 2 ^ (l + 1) + 8] do
          values := values.push (Int.ofNat d[0]!)
          for t in [0:n - 1] do d := d.set! t (d[t]! + d[t + 1]!)
        return values
    let mut y0 := a.r0; let mut y1 := a.r1
    for i in [0:g] do
      let j := g - 1 - i; let d : ℤ := ((32000000000000 * (k + j * b + b + 1) ^ 3) ^ b : ℕ)
      (y0, y1) := (Int.shiftRight ((v[0]!)[j]! * y0 - (v[1]!)[j]! * y1) p / d, Int.shiftRight ((v[2]!)[j]! * y0 - (v[3]!)[j]! * y1) p / d)
    a := ⟨k, g, top, sh, y0, y1⟩
    out := out.push a
  return out

open Lean in
def declareJumps (name : Name) (Q : Pm) (plan : List (ℕ × ℕ)) : CoreM Unit :=
  declareChain (name.str "C") (.app (mkConst ``Pm.jump) (mkConst name)) (Q.findJumps plan)

end Anyon

/-! ## The errors in the tables, and in the continued fractions -/
noncomputable section
namespace Anyon

lemma nth_eq (l : List ℕ) (j : ℕ) : nth l j = l.getD j 0 := by
  have t (l) : tl l = l.tail := by cases l <;> rfl
  have h (l) : hd l = l.getD 0 0 := by cases l <;> rfl
  have : Nat.rec l (fun _ r => tl r) j = l.drop j := by induction j with | zero => rfl | succ j ih => exact (congrArg tl ih).trans (by simp [t])
  --> this : Nat.rec l (fun x r => tl r) j = List.drop j l
  rw [nth, this, h]; /-> ⊢ (List.drop j l).getD 0 0 = l.getD j 0 -/ simp
lemma table_eq (v : ℕ → ℕ) (n i : ℕ) : table v n i = (List.range' i n).map v := by
  induction n generalizing i with | zero => rfl | succ n ih => exact congrArg (v i :: ·) (ih (i + 1))
lemma nth_table (v : ℕ → ℕ) {n j : ℕ} (h : j < n) : nth (table v n (nat_lit 0)) j = v j := by simp [nth_eq, table_eq, h]
lemma every_eq {f : ℕ → Bool} {n : ℕ} : every f n = true ↔ ∀ j < n, f j = true := by
  induction n with
  --> ⊢ every f 0 = true ↔ ∀ j < 0, f j = true
  | zero => simp [every]
  --> ih : every f n = true ↔ ∀ j < n, f j = true  ⊢ every f (n + 1) = true ↔ ∀ j < n + 1, f j = true
  | succ n ih => rw [Nat.forall_lt_succ_right, ← ih]; change provided _ (every f n) = _ ↔ _; /-> ⊢ provided (f n) (every f n) = true ↔ every f n = true ∧ f n = true -/ cases every f n <;> simp [provided]

def Deg : ℕ → (ℕ → ℝ) → Prop
  | 0, f => ∀ j, f j = 0
  | n + 1, f => Deg n fun j => f (j + 1) - f j
lemma Deg.sub {n : ℕ} {f g : ℕ → ℝ} (a : Deg n f) (b : Deg n g) (c : ℝ) : Deg n fun j => f j - c * g j := by
  induction n generalizing f g with
  --> a : Deg 0 f;  b : Deg 0 g  ⊢ Deg 0 fun j => f j - c * g j
  | zero => intro j; /-> j : ℕ  ⊢ (fun j => f j - c * g j) j = 0 -/ simp [a j, b j]
  --> ih : ∀ {f g : ℕ → ℝ}, Deg n f → Deg n g → Deg n fun j => f j - c * g j;  a : Deg (n + 1) f
  --> b : Deg (n + 1) g  ⊢ Deg (n + 1) fun j => f j - c * g j
  | succ n ih => rw [Deg]; convert! ih a b using 2; /-> ⊢ f (x✝ + 1) - c * g (x✝ + 1) - (f x✝ - c * g x✝) = f (x✝ + 1) - f x✝ - c * (g (x✝ + 1) - g x✝) -/ ring
lemma Deg.bound {n m : ℕ} {f : ℕ → ℝ} {e : ℝ} (d : Deg n f) (e0 : 0 ≤ e) (h : ∀ j < n, Ab (f j) e) : ∀ j ≤ m, Ab (f j) ((2 * m + 2) ^ n * e) := by
  induction n generalizing f e with
  --> d : Deg 0 f;  h : ∀ j < 0, Ab (f j) e  ⊢ ∀ j ≤ m, Ab (f j) ((2 * ↑m + 2) ^ 0 * e)
  | zero => intro j _; /-> j : ℕ;  a✝ : j ≤ m -/ simpa [Ab, d j]
  | succ n ih =>
    --> ih : ∀ {f : ℕ → ℝ} {e : ℝ}, Deg n f → 0 ≤ e → (∀ j < n, Ab (f j) e) → ∀ j ≤ m, Ab (f j) ((2 * ↑m + 2) ^ n * e)
    --> d : Deg (n + 1) f;  h : ∀ j < n + 1, Ab (f j) e  ⊢ ∀ j ≤ m, Ab (f j) ((2 * ↑m + 2) ^ (n + 1) * e)
    intro j hj
    --> j : ℕ;  hj : j ≤ m
    have b := ih d (add_nonneg e0 e0) fun j hj => (h _ (by omega)).sub (h j (by omega))
    --> b : ∀ j ≤ m, Ab (f (j + 1) - f j) ((2 * ↑m + 2) ^ n * (e + e))
    refine ((h 0 (by omega)).add (norm_sum_le_of_le (E := ℝ) (Finset.range j) fun i hi => b i (by rw [Finset.mem_range] at hi; omega))).to (by rw [Finset.sum_range_sub]; ring) ?_
    --> ⊢ e + ∑ b ∈ Finset.range j, (2 * ↑m + 2) ^ n * (e + e) ≤ (2 * ↑m + 2) ^ (n + 1) * e
    rw [Finset.sum_const, Finset.card_range, nsmul_eq_mul, pow_succ]; grw [hj]
    --> ⊢ e + ↑m * ((2 * ↑m + 2) ^ n * (e + e)) ≤ (2 * ↑m + 2) ^ n * (2 * ↑m + 2) * e
    nlinarith [one_le_pow₀ (n := n) (show (1 : ℝ) ≤ 2 * m + 2 by norm_cast; /-> ⊢ 1 ≤ 2 * m + 2 -/ omega)]
lemma sums12_eq (w : List ℕ) : ∀ a b c d e f g h i j k l, sums12 w a b c d e f g h i j k l =
    sums (sums (sums (sums (sums (sums (sums (sums (sums (sums (sums (sums w l) k) j) i) h) g) f) e) d) c) b) a := by
  induction w with
  --> ⊢ ∀ (a b c d e f g h i j k l : ℕ), sums12 [] a b c d e f g h i j k l = sums (sums (sums (sums (sums (sums (sums (sums (sums (sums (sums (sums [] l) k) j) i) h) g) f) e) d) c) b) a
  | nil => intros; /-> a✝ b✝ c✝ d✝ e✝ f✝ g✝ h✝ i✝ j✝ k✝ l✝ : ℕ  ⊢ sums12 [] a✝ b✝ c✝ d✝ e✝ f✝ g✝ h✝ i✝ j✝ k✝ l✝ = sums (sums (sums (sums (sums (sums (sums (sums (sums (sums (sums (sums [] l✝) k✝) j✝) i✝) h✝) g✝) f✝) e✝) d✝) c✝) b✝) a✝ -/ rfl
  --> x : ℕ
  --> ih : ∀ (a b c d e f g h i j k l : ℕ), sums12 w a b c d e f g h i j k l = sums (sums (sums (sums (sums (sums (sums (sums (sums (sums (sums (sums w l) k) j) i) h) g) f) e) d) c) b) a
  --> ⊢ ∀ (a b c d e f g h i j k l : ℕ), sums12 (x :: w) a b c d e f g h i j k l = sums (sums (sums (sums (sums (sums (sums (sums (sums (sums (sums (sums (x :: w) l) k) j) i) h) g) f) e) d) c) b) a
  | cons x w ih => exact fun a b c d e f g h i j k l => congrArg (a :: ·) (ih (a + b) (b + c) (c + d) (d + e) (e + f) (f + g) (g + h) (h + i) (i + j) (j + k) (k + l) (l + x))
lemma extend_one (m n : ℕ) (l : List ℕ) : extend m n l = extend1 m n l := by
  conv_rhs => rw [← Nat.mod_add_div n 12]
  --> ⊢ extend m n l = extend1 m (n % 12 + 12 * (n / 12)) l
  unfold extend; generalize n / 12 = q; generalize n % 12 = r
  --> q r : ℕ  ⊢ (long)
  induction q generalizing l with
  | zero => rfl
  | succ q ih => simp only at ih ⊢; rw [ih, sums12_eq]; rfl
lemma extend_eq (m n : ℕ) (l : List ℕ) : ∃ g : ℕ → ℕ, Deg n (fun j => g j) ∧ extend m n l = table g m (nat_lit 0) := by
  rw [extend_one]
  --> ⊢ ∃ g, (Deg n fun j => ↑(g j)) ∧ extend1 m n l = table g m 0
  induction n generalizing l with
  --> ⊢ ∃ g, (Deg 0 fun j => ↑(g j)) ∧ extend1 m 0 l = table g m 0
  | zero => exact ⟨_, fun _ => Nat.cast_zero, rfl⟩
  | succ n ih =>
    --> ih : ∀ (l : List ℕ), ∃ g, (Deg n fun j => ↑(g j)) ∧ extend1 m n l = table g m 0
    --> ⊢ ∃ g, (Deg (n + 1) fun j => ↑(g j)) ∧ extend1 m (n + 1) l = table g m 0
    obtain ⟨g, d, e⟩ := ih (diffs (tl l) (hd l))
    --> g : ℕ → ℕ;  d : Deg n fun j => ↑(g j);  e : extend1 m n (diffs (tl l) (hd l)) = table g m 0
    let G (j : ℕ) : ℕ := Nat.rec (hd l) (fun i a => a + g i) j
    have s (n i : ℕ) : sums (table g n i) (G i) = table G n i := by
      induction n generalizing i with
      --> ih : ∀ (l : List ℕ), ∃ g, (Deg n fun j => ↑(g j)) ∧ extend1 m n l = table g m 0
      --> d : Deg n fun j => ↑(g j);  e : extend1 m n (diffs (tl l) (hd l)) = table g m 0
      --> ⊢ sums (table g 0 i) (G i) = table G 0 i
      | zero => rfl
      --> ih : ∀ (i : ℕ), sums (table g n i) (G i) = table G n i
      --> ⊢ sums (table g (n + 1) i) (G i) = table G (n + 1) i
      | succ n ih => exact congrArg (G i :: ·) (ih (i + 1))
    exact ⟨G, by simpa [Deg, G] using d, (congrArg (sums · (hd l)) e).trans (s m 0)⟩
def Pol (n : ℕ) (f : ℕ → ℝ) : Prop := ∃ p : Polynomial ℝ, p.natDegree ≤ n ∧ ∀ j : ℕ, f j = p.eval (j : ℝ)
lemma Pol.comp {n f} (h : Pol n f) (k b : ℕ) : Pol n fun j => f (k + j * b) := by
  obtain ⟨p, d, e⟩ := h
  --> p : Polynomial ℝ;  d : p.natDegree ≤ n;  e : ∀ (j : ℕ), f j = Polynomial.eval (↑j) p
  exact ⟨p.comp (Polynomial.C (b : ℝ) * Polynomial.X + Polynomial.C (k : ℝ)), Polynomial.natDegree_comp_le.trans ((Nat.mul_le_mul d Polynomial.natDegree_linear_le).trans_eq (mul_one _)),
    fun j => by simp only [e, Polynomial.eval_comp]; congr 1; simp; /-> j : ℕ  ⊢ ↑k + ↑j * ↑b = ↑b * ↑j + ↑k -/ ring⟩
lemma Pol.deg {n f} (h : Pol n f) : Deg (n + 1) f := by
  have (n) (F : ℝ → ℝ) (h : (fwdDiff 1)^[n] F = 0) : Deg n fun j => F j := by
    induction n generalizing F with | zero => exact fun j => congrFun h j | succ n ih => simpa [Deg, fwdDiff] using ih (fwdDiff 1 F) h
  obtain ⟨p, d, e⟩ := h
  --> p : Polynomial ℝ;  d : p.natDegree ≤ n;  e : ∀ (j : ℕ), f j = Polynomial.eval (↑j) p
  rw [funext e]; /-> ⊢ Deg (n + 1) fun x => Polynomial.eval (↑x) p -/ exact this (n + 1) p.eval (Polynomial.fwdDiff_iter_eq_zero_of_degree_lt (Nat.lt_succ_of_le d))

def Mat (s J b : ℝ) : ℕ → Bool → Bool → ℕ → ℝ
  | 0, r, c, k => cond r (cond c 0 1) (cond c (16000000000000 ^ 2 * (9 / 4 * (k + 1) ^ 2 * Uk s J k)) (16000000000000 * dk s J b k))
  | l + 1, r, c, k => Mat s J b l r false k * Mat s J b l false c (k + 2 ^ l) - Mat s J b l r true k * Mat s J b l true c (k + 2 ^ l)
variable {s J b δ : ℝ} {C : Ctx} {x : ℕ → ℝ} {Q : Pm}
open Polynomial in
lemma Mat_pol (s J b : ℝ) (l : ℕ) (r c : Bool) : Pol (degOf l r c) (Mat s J b l r c) := by
  induction l generalizing r c with
  | zero =>
    --> ⊢ Pol (degOf 0 r c) (Mat s J b 0 r c)
    cases r <;> cases c
    --> ⊢ Pol (degOf 0 false false) (Mat s J b 0 false false)
    · exact ⟨Polynomial.C 16000000000000 * (((Polynomial.C 5 * X + Polynomial.C (5 / 2 + 4 * s)) * (Polynomial.C 2 * X + Polynomial.C (1 + s)) + Polynomial.C (1 / 2 - 3 / 2 * J)) * (Polynomial.C 2 * X + Polynomial.C (1 + s)) - Polynomial.C b),
        show _ ≤ 3 by compute_degree, fun j => by simp [Mat, dk, hk]; /-> j : ℕ  ⊢ 5 / 2 * (1 + s + 2 * ↑j) ^ 3 + 3 * s / 2 * (1 + s + 2 * ↑j) ^ 2 + (1 + s + 2 * ↑j) / 2 - 3 / 2 * J * (1 + s + 2 * ↑j) = ((5 * ↑j + (5 / 2 + 4 * s)) * (2 * ↑j + (1 + s)) + (2⁻¹ - 3 / 2 * J)) * (2 * ↑j + (1 + s)) -/ ring⟩
    --> ⊢ Pol (degOf 0 false true) (Mat s J b 0 false true)
    · exact ⟨Polynomial.C (16000000000000 ^ 2 * 9 / 4) * (X + Polynomial.C 1) ^ 2 * (((Polynomial.C 2 * X + Polynomial.C (2 + s)) ^ 2 - Polynomial.C J) ^ 2 - (Polynomial.C 2 * X + Polynomial.C (2 + s)) ^ 2),
        show _ ≤ 6 by compute_degree, fun j => by simp [Mat, Uk, uu, hk]; /-> j : ℕ  ⊢ 16000000000000 ^ 2 * (9 / 4 * (↑j + 1) ^ 2 * (((1 + s + 2 * ↑j) * (1 + s + 2 * ↑j + 1) - J) * ((1 + s + 2 * ↑j + 1) * (1 + s + 2 * ↑j + 1 + 1) - J))) = 16000000000000 ^ 2 * 9 / 4 * (↑j + 1) ^ 2 * (((2 * ↑j + (2 + s)) ^ 2 - J) ^ 2 - (2 * ↑j + (2 + s)) ^ 2) -/ ring⟩
    --> ⊢ Pol (degOf 0 true false) (Mat s J b 0 true false)
    exacts [⟨1, by simp [Mat]⟩, ⟨0, by simp [Mat]⟩]
  | succ l ih =>
    --> ih : ∀ (r c : Bool), Pol (degOf l r c) (Mat s J b l r c)
    --> ⊢ Pol (degOf (l + 1) r c) (Mat s J b (l + 1) r c)
    choose p dp ep using ih r
    --> p : Bool → ℝ[X];  dp : ∀ (c : Bool), (p c).natDegree ≤ degOf l r c
    --> ep : ∀ (c : Bool) (j : ℕ), Mat s J b l r c j = eval (↑j) (p c)
    choose q dq eq using fun m => (ih m c).comp (2 ^ l) 1
    --> q : Bool → ℝ[X];  dq : ∀ (m : Bool), (q m).natDegree ≤ degOf l m c
    --> eq : ∀ (m : Bool) (j : ℕ), (fun j => Mat s J b l m c (2 ^ l + j * 1)) j = eval (↑j) (q m)
    have d (m) : (p m * q m).natDegree ≤ degOf (l + 1) r c := (natDegree_mul_le_of_le (dp m) (dq m)).trans (by
      --> m : Bool  ⊢ degOf l r m + degOf l m c ≤ degOf (l + 1) r c
      have := Nat.two_pow_pos l; /-> this : 0 < 2 ^ l -/ cases r <;> cases c <;> cases m <;> simp only [degOf, cond_true, cond_false] <;> omega)
    exact ⟨_, (natDegree_sub_le_of_le (d false) (d true)).trans_eq (max_self _), fun j => by simp [Mat, ← ep, ← eq, add_comm]⟩

lemma errOf_zero (m : ℕ) : errOf m 0 = 10 ^ 60 := by rw [errOf, upTo]
lemma errOf_succ (m l : ℕ) : errOf m (l + 1) = errStep m l (errOf m l) := by rw [errOf, errOf, upTo]
lemma entry_eq (r c : Bool) (H n t Z J1 J2 B : ℤ) : (entry r c H n t Z J1 J2 B : ℝ) = if r then if c then (0 : ℝ) else Z else
    if c then n * n * 3600000000 * ((H + 20000) * (H + 20000) * ((H + 20000) * (H + 20000) - 400000000) * Z + J2 * 160000000000000000 - (H + 20000) * (H + 20000) * 800000000 * J1)
    else (((H * 5 + t * 3 - 30000) * H + 400000000) * H + 64000000000000) * Z - (H * 1200000000 * J1 + B * 16000000000000) := by cases r <;> cases c <;> simp [entry]
def Near (C : Ctx) (s J b : ℝ) (k m l : ℕ) (v : Bool → Bool → ℕ → ℤ) : Prop := ∀ r c, ∀ j < m, Ab (v r c j - 2 ^ C.Pc * Mat s J b l r c (k + j * 2 ^ l)) (errOf m l)
lemma Ctx.Ok.base (o : C.Ok s J b) {k m : ℕ} (h : k + m ≤ 400000) : Near C s J b k m 0 (C.base k) := fun r c j hj => by
  --> ⊢ Ab (↑(C.base k r c j) - 2 ^ C.Pc * Mat s J b 0 r c (k + j * 2 ^ 0)) ↑(errOf m 0)
  have : Ab k 400000 := .nat (by norm_cast; /-> ⊢ k ≤ 400000 -/ omega)
  have : Ab j 400000 := .nat (by norm_cast; /-> ⊢ j ≤ 400000 -/ omega)
  have : Ab s 1 := abs_le.2 ⟨by linarith [o.t, C.t.cast_nonneg (α := ℝ)], o.s⟩
  have := o.J1; have := o.J2; have := o.B
  --> this✝¹ : Ab (↑C.J1 - 2 ^ C.Pc * J) 1;  this✝ : Ab (↑C.J2 - 2 ^ C.Pc * J ^ 2) 1
  --> this : Ab (↑C.B - 2 ^ C.Pc * (b + 4)) 1
  rw [Ctx.base, entry_eq, show (errOf m 0 : ℝ) = 10 ^ 60 by norm_num [errOf_zero]]
  cases r <;> cases c
  · refine le_of_eq_of_le (b := |-16000000000000 * (3 / 2 * (1 + s + 2 * (k + j)) * (C.J1 - 2 ^ C.Pc * J) + (C.B - 2 ^ C.Pc * (b + 4)))|) (congrArg _ ?_) (by apply Ab.le; crude; /-> ⊢ |16000000000000| * (|3| / |2| * (|1| + 1 + |2| * (400000 + 400000)) * 1 + 1) ≤ 10 ^ 60 -/ norm_num [errOf_zero])
    simp [Mat, o.H, o.Z, o.t, dk, hk]; ring
  · refine le_of_eq_of_le (b := |9 * 20000 ^ 6 * (k + j + 1) ^ 2 * ((C.J2 - 2 ^ C.Pc * J ^ 2) - 2 * (2 + s + 2 * (k + j)) ^ 2 * (C.J1 - 2 ^ C.Pc * J))|) (congrArg _ ?_) (by apply Ab.le; crude; /-> ⊢ |9| * |20000| ^ 6 * (400000 + 400000 + |1|) ^ 2 * (1 + |2| * (|2| + 1 + |2| * (400000 + 400000)) ^ 2 * 1) ≤ 10 ^ 60 -/ norm_num [errOf_zero])
    simp [Mat, o.H, o.Z, Uk, uu, hk]; ring
  all_goals simp [Mat, Ab, o.Z]
lemma levels_succ (C : Ctx) (k m l : ℕ) (cont) : C.levels k m (l + 1) cont = C.levels k m l fun v =>
    Nat.ble (errOf m l) C.Z && Nat.ble (12 * 2 ^ l + 8) m && C.levelOk m l v false false && C.levelOk m l v false true && C.levelOk m l v true false && C.levelOk m l v true true &&
    cont fun r c j => .ofNat (nth (extend m (degOf (l + 1) r c + 1) (doubled C.Pc (degOf (l + 1) r c + 1) v r c)) j) := rfl
lemma Ctx.Ok.levels (o : C.Ok s J b) {k m : ℕ} (hk : k + m ≤ 400000) (l : ℕ) : ∀ cont, C.levels k m l cont = true → ∃ v, cont v = true ∧ Near C s J b k m l v := by
  induction l with
  --> ⊢ ∀ (cont : (Bool → Bool → ℕ → ℤ) → Bool), C.levels k m 0 cont = true → ∃ v, cont v = true ∧ Near C s J b k m 0 v
  | zero => exact fun cont h => ⟨_, h, o.base hk⟩
  | succ l ih =>
  --> ih : ∀ (cont : (Bool → Bool → ℕ → ℤ) → Bool), C.levels k m l cont = true → ∃ v, cont v = true ∧ Near C s J b k m l v
  --> ⊢ ∀ (cont : (Bool → Bool → ℕ → ℤ) → Bool), C.levels k m (l + 1) cont = true → ∃ v, cont v = true ∧ Near C s J b k m (l + 1) v
  intro cont h
  --> cont : (Bool → Bool → ℕ → ℤ) → Bool;  h : C.levels k m (l + 1) cont = true
  rw [levels_succ] at h
  --> h : (C.levels k m l fun v => (errOf m l).ble C.Z && (12 * 2 ^ l + 8).ble m && C.levelOk m l v false false && C.levelOk m l v false true && C.levelOk m l v true false && C.levelOk m l v true true && cont fun r c j => Int.ofNat (nth (extend m (degOf (l + 1) r c + 1) (doubled C.Pc (degOf (l + 1) r c + 1) v r c)) j)) = true
  obtain ⟨v, h, near⟩ := ih _ h
  --> v : Bool → Bool → ℕ → ℤ;  h : (… && …) = true;  near : Near C s J b k m l v
  simp only [Bool.and_eq_true, Nat.ble_eq, and_assoc] at h
  --> h : errOf m l ≤ C.Z ∧ 12 * 2 ^ l + 8 ≤ m ∧ C.levelOk m l v false false = true ∧ C.levelOk m l v false true = true ∧ C.levelOk m l v true false = true ∧ C.levelOk m l v true true = true ∧ (cont …) = true
  obtain ⟨eZ, hm, h1, h2, h3, h4, h⟩ := h
  --> eZ : errOf m l ≤ C.Z;  hm : 12 * 2 ^ l + 8 ≤ m;  h1 : C.levelOk m l v false false = true
  --> h2 : C.levelOk m l v false true = true;  h3 : C.levelOk m l v true false = true
  --> h4 : C.levelOk m l v true true = true
  --> h : (cont fun r c j => Int.ofNat (nth (extend m (degOf (l + 1) r c + 1) (doubled C.Pc (degOf (l + 1) r c + 1) v r c)) j)) = true
  refine ⟨_, h, fun r c j hj => ?_⟩
  --> r c : Bool;  j : ℕ;  hj : j < m
  --> ⊢ Ab (↑(Int.ofNat (nth (extend m (degOf (l + 1) r c + 1) (doubled C.Pc (degOf (l + 1) r c + 1) v r c)) j)) - 2 ^ C.Pc * Mat s J b (l + 1) r c (k + j * 2 ^ (l + 1))) ↑(errOf m (l + 1))
  have ok : C.levelOk m l v r c = true := by cases r <;> cases c; /-> ⊢ C.levelOk m l v false false = true -/ exacts [h1, h2, h3, h4]
  clear h h1 h2 h3 h4 ih
  --> h : (C.levels k m l fun v => (errOf m l).ble C.Z && (12 * 2 ^ l + 8).ble m && C.levelOk m l v false false && C.levelOk m l v false true && C.levelOk m l v true false && C.levelOk m l v true true && cont …) = true
  have dg : degOf (l + 1) r c + 1 ≤ 3 * 2 ^ (l + 1) + 4 := by cases c <;> simp only [degOf, cond_true, cond_false] <;> omega
  obtain ⟨g, d, e⟩ := extend_eq m (degOf (l + 1) r c + 1) (doubled C.Pc (degOf (l + 1) r c + 1) v r c)
  --> g : ℕ → ℕ;  d : Deg (degOf (l + 1) r c + 1) fun j => ↑(g j)
  --> e : extend m (degOf (l + 1) r c + 1) (doubled C.Pc (degOf (l + 1) r c + 1) v r c) = table g m 0
  simp only [Ctx.levelOk, every_eq, chk_eq, e, Nat.ble_eq] at ok
  simp only [e, nth_table g hj]
  --> ⊢ Ab (↑(Int.ofNat (g j)) - 2 ^ C.Pc * Mat s J b (l + 1) r c (k + j * 2 ^ (l + 1))) ↑(errOf m (l + 1))
  refine ((d.sub ((Mat_pol s J b (l + 1) r c).comp k (2 ^ (l + 1))).deg (2 ^ C.Pc)).bound (e := (4 ^ (3 * 2 ^ (l + 1) + 4) + 1) * (8 * sizeOfLevel l * errOf m l + 2))
    (by clear * -; generalize errOf m l = u; generalize sizeOfLevel l = w; generalize 3 * 2 ^ (l + 1) + 4 = n; positivity) (fun i hi => ?_) j hj.le).le (by
      --> ⊢ (2 * ↑m + 2) ^ (degOf (l + 1) r c + 1) * ((4 ^ (3 * 2 ^ (l + 1) + 4) + 1) * (8 * ↑(sizeOfLevel l) * ↑(errOf m l) + 2)) ≤ ↑(errOf m (l + 1))
      clear * - dg; rw [errOf_succ, errStep]; generalize 3 * 2 ^ (l + 1) + 4 = n at dg ⊢
      --> n : ℕ;  dg : degOf (l + 1) r c + 1 ≤ n
      --> ⊢ … * ((4 ^ n + 1) * …) ≤ ↑((2 * m + 2) ^ n * ((4 ^ n + 1) * (8 * sizeOfLevel l * errOf m l + 2)))
      exact_mod_cast Nat.mul_le_mul_right ((4 ^ n + 1) * (8 * sizeOfLevel l * errOf m l + 2)) (Nat.pow_le_pow_right (n := 2 * m + 2) (by omega) dg))
  --> i : ℕ;  hi : i < degOf (l + 1) r c + 1
  --> ⊢ Ab (↑(g i) - 2 ^ C.Pc * Mat s J b (l + 1) r c (k + i * 2 ^ (l + 1))) ((4 ^ (3 * 2 ^ (l + 1) + 4) + 1) * (8 * ↑(sizeOfLevel l) * ↑(errOf m l) + 2))
  obtain ⟨b1, b2, b3, b4, df, pos⟩ := ok i hi
  --> b1 : Ab ↑(v r false (2 * i)) ↑(sizeOfLevel l * C.Z)
  --> b2 : Ab ↑(v false c (2 * i + 1)) ↑(sizeOfLevel l * C.Z)
  --> b3 : Ab ↑(v r true (2 * i)) ↑(sizeOfLevel l * C.Z)
  --> b4 : Ab ↑(v true c (2 * i + 1)) ↑(sizeOfLevel l * C.Z)
  --> df : Ab ↑(ksub (Int.ofNat (nth (table g m 0) i)) (Int.ofNat (nth (doubled C.Pc (degOf (l + 1) r c + 1) v r c) i))) ↑(4 ^ (3 * 2 ^ (l + 1) + 4) * (8 * sizeOfLevel l * errOf m l + 2))
  --> pos : 1 ≤ nth (doubled C.Pc (degOf (l + 1) r c + 1) v r c) i
  rw [doubled, nth_table _ hi] at df pos; rw [nth_table g (by omega), ksub_eq, Int.ofNat_eq_natCast, Int.ofNat_eq_natCast, Int.toNat_of_nonneg (by omega)] at df
  --> df : Ab ↑(↑(g i) - comb C.Pc (v r false (2 *' i)) (v false c (2 *' i +' 1)) (v r true (2 *' i)) (v true c (2 *' i +' 1)) 1) …
  --> pos : 1 ≤ (comb C.Pc (v r false (2 *' i)) (v false c (2 *' i +' 1)) (v r true (2 *' i)) (v true c (2 *' i +' 1)) 1).toNat
  have B1 : (1 : ℝ) ≤ sizeOfLevel l := by rw [sizeOfLevel]; /-> ⊢ 1 ≤ ↑(2 ^ bitsOfLevel l) -/ exact Nat.one_le_cast.2 Nat.one_le_two_pow
  have sz {y : ℤ} (h : Ab y (sizeOfLevel l * C.Z : ℕ)) : Ab (y / 2 ^ C.Pc) (sizeOfLevel l) := h.div.le (by simp [o.Z])
  have tr {t : Bool} (h : Ab (v r t (2 * i)) (sizeOfLevel l * C.Z : ℕ)) : Ab (Mat s J b l r t (k + 2 * i * 2 ^ l)) (sizeOfLevel l + 1) :=
    ((sz h).sub ((near r t (2 * i) (by omega)).div (y := 2 ^ C.Pc))).to (by field_simp; ring) (by grw [eZ]; /-> t : Bool;  h : Ab ↑(v r t (2 * i)) ↑(sizeOfLevel l * C.Z)  ⊢ ↑(sizeOfLevel l) + ↑C.Z / |2 ^ C.Pc| ≤ ↑(sizeOfLevel l) + 1 -/ simp [o.Z])
  refine (((df.add (comb_err (d := 1) (near r false (2 * i) (by omega)) (near r true (2 * i) (by omega)) (sz b2) (sz b4))).add
    ((tr b1).mul (near false c (2 * i + 1) (by omega)))).sub ((tr b3).mul (near true c (2 * i + 1) (by omega)))).to ?_ ?_
  · simp only [Mat, Nat.mul_eq, Nat.add_eq]; push_cast; ring_nf
  --> ⊢ ↑(4 ^ (3 * 2 ^ (l + 1) + 4) * (8 * sizeOfLevel l * errOf m l + 2)) + (2 * ↑(errOf m l) * ↑(sizeOfLevel l) + 2) + (↑(sizeOfLevel l) + 1) * ↑(errOf m l) + (↑(sizeOfLevel l) + 1) * ↑(errOf m l) ≤ (4 ^ (3 * 2 ^ (l + 1) + 4) + 1) * …
  · push_cast; /-> ⊢ 4 ^ (3 * 2 ^ (l + 1) + 4) * … + (2 * ↑(errOf m l) * ↑(sizeOfLevel l) + 2) + (↑(sizeOfLevel l) + 1) * ↑(errOf m l) + (↑(sizeOfLevel l) + 1) * ↑(errOf m l) ≤ (4 ^ (3 * 2 ^ (l + 1) + 4) + 1) * (8 * ↑(sizeOfLevel l) * ↑(errOf m l) + 2) -/ linarith [mul_le_mul_of_nonneg_right B1 (errOf m l).cast_nonneg, (errOf m l).cast_nonneg (α := ℝ)]

def defect (s J b : ℝ) (x : ℕ → ℝ) (k : ℕ) (y0 y1 : ℝ) : ℝ := y0 - 16000000000000 * (dk s J b k * (1 - x k)) * y1
lemma Dom.block (D : Dom s J b) (cf : CF (Anyon.ak s J b) x 1) (K l : ℕ) : ∀ k y0 y1 E, 1 ≤ k → k + 2 ^ l ≤ K → Ab (defect s J b x (k + 2 ^ l) y0 y1) E →
    Ab (defect s J b x k (Mat s J b l false false k * y0 - Mat s J b l false true k * y1) (Mat s J b l true false k * y0 - Mat s J b l true true k * y1))
      ((32000000000000 * (K + 1) ^ 3) ^ 2 ^ l * E) := by
  induction l with
  | zero =>
    --> ⊢ ∀ (k : ℕ) (y0 y1 E : ℝ), 1 ≤ k → k + 2 ^ 0 ≤ K → Ab (defect s J b x (k + 2 ^ 0) y0 y1) E → Ab (defect s J b x k (Mat s J b 0 false false k * y0 - Mat s J b 0 false true k * y1) (Mat s J b 0 true false k * y0 - Mat s J b 0 true true k * y1)) ((32000000000000 * (↑K + 1) ^ 3) ^ 2 ^ 0 * E)
    intro k y0 y1 E h1 h2 h
    --> k : ℕ;  y0 y1 E : ℝ;  h1 : 1 ≤ k;  h2 : k + 2 ^ 0 ≤ K;  h : Ab (defect s J b x (k + 2 ^ 0) y0 y1) E
    obtain ⟨x0, -, e⟩ := cf k h1; rw [Anyon.ak, eq_div_iff (mul_pos (D.pos h1) (D.pos (by omega))).ne'] at e
    --> x0 : 0 ≤ x k
    --> e : x k * (1 - x (k + 1)) * (dk s J b k * dk s J b (k + 1)) = 9 / 4 * (↑k + 1) ^ 2 * Uk s J k
    refine (Ab.mul (B := (32000000000000 * (K + 1) ^ 3) ^ 2 ^ 0) ((Ab.pos (x := 16000000000000 * (dk s J b k * x k)) (by have := D.pos h1; positivity)).le ?_) h).to (by simp [defect, Mat, ← e]; ring) le_rfl
    --> ⊢ 16000000000000 * (dk s J b k * x k) ≤ (32000000000000 * (↑K + 1) ^ 3) ^ 2 ^ 0
    grw [D.tail cf h1, ← h2]; apply le_of_eq; push_cast; /-> ⊢ 16000000000000 * (2 * (↑k + 2) ^ 3) = (32000000000000 * (↑k + 1 + 1) ^ 3) ^ 1 -/ ring
  | succ l ih =>
    --> ih : ∀ (k : ℕ) (y0 y1 E : ℝ), 1 ≤ k → k + 2 ^ l ≤ K → Ab (defect s J b x (k + 2 ^ l) y0 y1) E → Ab (defect s J b x k (Mat s J b l false false k * y0 - Mat s J b l false true k * y1) (Mat s J b l true false k * y0 - Mat s J b l true true k * y1)) ((32000000000000 * (↑K + 1) ^ 3) ^ 2 ^ l * E)
    --> ⊢ ∀ (k : ℕ) (y0 y1 E : ℝ), 1 ≤ k → k + 2 ^ (l + 1) ≤ K → Ab (defect s J b x (k + 2 ^ (l + 1)) y0 y1) E → Ab (defect s J b x k (Mat s J b (l + 1) false false k * y0 - Mat s J b (l + 1) false true k * y1) (Mat s J b (l + 1) true false k * y0 - Mat s J b (l + 1) true true k * y1)) ((32000000000000 * (↑K + 1) ^ 3) ^ 2 ^ (l + 1) * E)
    intro k y0 y1 E h1 h2 h
    --> k : ℕ;  y0 y1 E : ℝ;  h1 : 1 ≤ k;  h2 : k + 2 ^ (l + 1) ≤ K
    --> h : Ab (defect s J b x (k + 2 ^ (l + 1)) y0 y1) E
    have := Nat.two_pow_pos l
    --> this : 0 < 2 ^ l
    exact (ih k _ _ _ h1 (by omega) (ih (k + 2 ^ l) y0 y1 E (by omega) (by omega) (by rwa [add_assoc, ← mul_two]))).to (by simp only [Mat, defect]; ring)
      (by rw [← mul_assoc, ← pow_add, ← mul_two]; /-> ⊢ (32000000000000 * (↑K + 1) ^ 3) ^ (2 ^ l * 2) * E ≤ (32000000000000 * (↑K + 1) ^ 3) ^ 2 ^ (l + 1) * E -/ rfl)
lemma errOf_pos (m l : ℕ) : 0 < errOf m l := by
  cases l <;> [rw [errOf_zero]; rw [errOf_succ, errStep]]; /-> ⊢ 0 < 10 ^ 60 -/ exacts [by norm_num, Nat.mul_pos (Nat.pow_pos (by omega)) (Nat.mul_pos (Nat.succ_pos _) (Nat.succ_pos _))]
def DI (s J b : ℝ) (x : ℕ → ℝ) (k : ℕ) (y0 y1 : ℤ) : Prop := Ab (defect s J b x k y0 y1) ((400000 - k) * 10 ^ 33)
lemma Pm.Ok.ctx' (o : Q.Ok s J b δ) (D : Dom s J b) {sh : ℕ} (h : sh ≤ Q.P) : (Q.ctx sh).Ok s J b := by
  refine ⟨by simp [Pm.ctx], o.t, by simp [Pm.ctx, o.t, mul_pow], by linarith [D.2.1], (shr_err Q.J sh).to ?_ le_rfl, (shr_err (Q.J * Q.J) (Q.P + sh)).to ?_ le_rfl,
    (shr_err Q.B sh).to ?_ le_rfl⟩ <;> simp only [Pm.ctx, kmul_eq, Int.cast_mul, o.J, o.B, pow_sub₀ (2 : ℝ) two_ne_zero h, pow_add] <;> field_simp
lemma Pm.Ok.jump (o : Q.Ok s J b δ) (D : Dom s J b) (cf : CF (ak s J b) x 1) {a z : St} (h : Q.jump a z = true) (I : DI s J b x a.k a.r0 a.r1) : DI s J b x z.k z.r0 z.r1 := by
  simp only [Pm.jump, Bool.and_eq_true, decide_eq_true_eq] at h
  obtain ⟨⟨h1, h2, h3, h4, h5⟩, h⟩ := h
  --> h : ((Q.ctx z.sh).levels z.k (max z.g (6 * 2 ^ z.m + 8)) z.m fun v => every (fun j => Nat.ble 0 ((((Nat.sub 0 (v false false j).toNat).sub (v false true j).toNat).sub (v true false j).toNat).sub (v true true j).toNat)) z.g && descend (Q.ctx z.sh).Pc z.k (2 ^ z.m) ((Q.ctx z.sh).Z / errOf (max z.g (6 * 2 ^ z.m + 8)) z.m) v (fun y0 y1 => decide (z.r0 = y0 ∧ z.r1 = y1)) z.g a.r0 a.r1) = true
  --> h1 : a.k = z.k + z.g * 2 ^ z.m;  h2 : 1 ≤ z.k;  h3 : a.k ≤ 300000
  --> h4 : max z.g (6 * 2 ^ z.m + 8) ≤ 100000;  h5 : z.sh ≤ Q.P
  have c := o.ctx' D h5
  --> c : (Q.ctx z.sh).Ok s J b
  obtain ⟨v, h, near⟩ := c.levels (by omega) _ _ h
  --> v : Bool → Bool → ℕ → ℤ;  h : (… && …) = true
  --> near : Near (Q.ctx z.sh) s J b z.k (max z.g (6 * 2 ^ z.m + 8)) z.m v
  replace h := (Bool.and_eq_true_iff.1 h).2
  --> h : descend (Q.ctx z.sh).Pc z.k (2 ^ z.m) ((Q.ctx z.sh).Z / errOf (max z.g (6 * 2 ^ z.m + 8)) z.m) v (fun y0 y1 => decide (z.r0 = y0 ∧ z.r1 = y1)) z.g a.r0 a.r1 = true
  rw [h1] at I h3; have hm := le_max_left z.g (6 * 2 ^ z.m + 8)
  --> I : DI s J b x (z.k + z.g * 2 ^ z.m) a.r0 a.r1;  h3 : z.k + z.g * 2 ^ z.m ≤ 300000
  --> hm : z.g ≤ max z.g (6 * 2 ^ z.m + 8)
  clear * - h near I h3 hm h2 c cf D
  generalize max z.g _ = m at *; generalize Q.ctx z.sh = C at *; generalize z.g = n at *; generalize a.r0 = y0 at *; generalize a.r1 = y1 at *
  --> m : ℕ;  C : Ctx;  c : C.Ok s J b;  near : Near C s J b z.k m z.m v;  n : ℕ
  --> h3 : z.k + n * 2 ^ z.m ≤ 300000;  hm : n ≤ m;  y0 y1 : ℤ;  I : DI s J b x (z.k + n * 2 ^ z.m) y0 y1
  --> h : descend C.Pc z.k (2 ^ z.m) (C.Z / errOf m z.m) v (fun y0 y1 => decide (z.r0 = y0 ∧ z.r1 = y1)) n y0 y1 = true
  induction n generalizing y0 y1 with
  --> h3 : z.k + 0 * 2 ^ z.m ≤ 300000;  hm : 0 ≤ m;  I : DI s J b x (z.k + 0 * 2 ^ z.m) y0 y1
  --> h : descend C.Pc z.k (2 ^ z.m) (C.Z / errOf m z.m) v (fun y0 y1 => decide (z.r0 = y0 ∧ z.r1 = y1)) 0 y0 y1 = true
  | zero => obtain ⟨rfl, rfl⟩ := of_decide_eq_true h; /-> I : DI s J b x (z.k + 0 * 2 ^ z.m) z.r0 z.r1;  h : descend C.Pc z.k (2 ^ z.m) (C.Z / errOf m z.m) v … 0 z.r0 z.r1 = true -/ simpa using I
  | succ n ih =>
  --> ih : z.k + n * 2 ^ z.m ≤ 300000 → n ≤ m → ∀ (y0 y1 : ℤ), DI s J b x (z.k + n * 2 ^ z.m) y0 y1 → descend C.Pc z.k (2 ^ z.m) (C.Z / errOf m z.m) v (fun y0 y1 => decide (z.r0 = y0 ∧ z.r1 = y1)) n y0 y1 = true → DI s J b x z.k z.r0 z.r1
  --> h3 : z.k + (n + 1) * 2 ^ z.m ≤ 300000;  hm : n + 1 ≤ m
  --> I : DI s J b x (z.k + (n + 1) * 2 ^ z.m) y0 y1
  --> h : descend C.Pc z.k (2 ^ z.m) (C.Z / errOf m z.m) v … (n + 1) y0 y1 = true
  obtain ⟨b0, h⟩ := (chk_eq _ _ _).1 h; obtain ⟨b1, h⟩ := (chk_eq _ _ _).1 h
  --> b0 : Ab ↑y0 ↑(C.Z / errOf m z.m);  b1 : Ab ↑y1 ↑(C.Z / errOf m z.m)
  have p := Nat.two_pow_pos z.m
  --> p : 0 < 2 ^ z.m
  rw [Nat.succ_mul, ← add_assoc] at I h3
  --> h3 : z.k + n * 2 ^ z.m + 2 ^ z.m ≤ 300000;  I : DI s J b x (z.k + n * 2 ^ z.m + 2 ^ z.m) y0 y1
  refine ih (by omega) (by omega) _ _ ?_ h
  --> ⊢ DI s J b x (z.k + n * 2 ^ z.m) (comb C.Pc (v false false n) y0 (v false true n) y1 ((32000000000000 *' (z.k +' n *' 2 ^ z.m +' 2 ^ z.m +' 1).pow 3).pow (2 ^ z.m))) (comb C.Pc (v true false n) y0 (v true true n) y1 ((32000000000000 *' (z.k +' n *' 2 ^ z.m +' 2 ^ z.m +' 1).pow 3).pow (2 ^ z.m)))
  have e0 : (0 : ℝ) < errOf m z.m := Nat.cast_pos.2 (errOf_pos _ _)
  have sz {y : ℤ} (h : Ab y (C.Z / errOf m z.m : ℕ)) : Ab (y / 2 ^ C.Pc) (errOf m z.m : ℝ)⁻¹ := h.div.le (by grw [Nat.cast_div_le]; simp [c.Z]; field_simp; /-> y : ℤ;  h : Ab ↑y ↑(C.Z / errOf m z.m)  ⊢ 1 ≤ 1 -/ rfl)
  have w (r d) := (comb_err (d := d) (near r false n hm) (near r true n hm) (sz b0) (sz b1)).le (C := 4) (by field_simp; /-> r : Bool;  d : ℕ  ⊢ 2 * (1 + 1) ≤ 4 -/ norm_num)
  --> w : ∀ (r : Bool) (d : ℕ), |↑(comb C.Pc (v r false n) y0 (v r true n) y1 d) - (Mat s J b z.m r false (z.k + n * 2 ^ z.m) * ↑y0 - Mat s J b z.m r true (z.k + n * 2 ^ z.m) * ↑y1) / ↑d| ≤ 4
  simp only [Nat.mul_eq, Nat.add_eq, Nat.pow_eq]
  --> ⊢ DI s J b x (z.k + n * 2 ^ z.m) (comb C.Pc (v false false n) y0 (v false true n) y1 ((32000000000000 * (z.k + n * 2 ^ z.m + 2 ^ z.m + 1) ^ 3) ^ 2 ^ z.m)) (comb C.Pc (v true false n) y0 (v true true n) y1 ((32000000000000 * (z.k + n * 2 ^ z.m + 2 ^ z.m + 1) ^ 3) ^ 2 ^ z.m))
  have k1 : 1 ≤ z.k + n * 2 ^ z.m := by omega
  generalize z.k + n * 2 ^ z.m = k at *
  --> k : ℕ;  ih : k ≤ 300000 → n ≤ m → ∀ (y0 y1 : ℤ), DI s J b x k y0 y1 → …;  h3 : k + 2 ^ z.m ≤ 300000
  --> I : DI s J b x (k + 2 ^ z.m) y0 y1
  --> w : ∀ (r : Bool) (d : ℕ), |… - (Mat s J b z.m r false k * ↑y0 - Mat s J b z.m r true k * ↑y1) / ↑d| ≤ 4
  --> k1 : 1 ≤ k
  --> ⊢ DI s J b x k (comb C.Pc (v false false n) y0 (v false true n) y1 ((32000000000000 * (k + 2 ^ z.m + 1) ^ 3) ^ 2 ^ z.m)) (comb C.Pc (v true false n) y0 (v true true n) y1 ((32000000000000 * (k + 2 ^ z.m + 1) ^ 3) ^ 2 ^ z.m))
  have d : Ab (16000000000000 * (dk s J b k * (1 - x k))) (10 ^ 32) := (Ab.self.mul (Ab.mul ((Ab.pos (D.pos k1).le).le (C := 10 ^ 18) ((D.est k1).2.2.1.trans
    (by grw [show k ≤ 300000 by omega]; norm_num))) ((Ab.pos (by linarith [cf k k1])).le (sub_le_self _ (cf k k1).1)))).le (by norm_num)
  refine ((((D.block cf _ z.m k _ _ _ k1 le_rfl I).div (y := (32000000000000 * ((k + 2 ^ z.m : ℕ) + 1) ^ 3) ^ 2 ^ z.m)).add
    (w false ((32000000000000 * (k + 2 ^ z.m + 1) ^ 3) ^ 2 ^ z.m))).sub (d.mul (w true ((32000000000000 * (k + 2 ^ z.m + 1) ^ 3) ^ 2 ^ z.m)))).to ?_ ?_
  · unfold defect; push_cast; generalize (_ : ℝ) ^ 2 ^ z.m = t; /-> t : ℝ  ⊢ (long) -/ ring
  --> ⊢ (32000000000000 * (↑(k + 2 ^ z.m) + 1) ^ 3) ^ 2 ^ z.m * ((400000 - ↑(k + 2 ^ z.m)) * 10 ^ 33) / |(32000000000000 * (↑(k + 2 ^ z.m) + 1) ^ 3) ^ 2 ^ z.m| + 4 + 10 ^ 32 * 4 ≤ (400000 - ↑k) * 10 ^ 33
  · rw [abs_of_pos (by positivity), mul_div_cancel_left₀ _ (by positivity)]; push_cast; /-> ⊢ (400000 - (↑k + 2 ^ z.m)) * 10 ^ 33 + 4 + 10 ^ 32 * 4 ≤ (400000 - ↑k) * 10 ^ 33 -/ linarith [one_le_pow₀ (n := z.m) (one_le_two (α := ℝ))]

theorem Pm.Ok.small (o : Q.Ok s J b δ) (D : Dom s J b) {E : ℕ} {a z : St} (ch : Chain Q.jump a z) (h : Q.small E a z = true) (x : ℕ → ℝ) (cf : CF (ak s J b) x 1) :
    Ab (Fk s J b (x 1)) (10 ^ E)⁻¹ := by
  simp only [Pm.small, Bool.and_eq_true, decide_eq_true_eq, chk_eq] at h
  --> h : (a.k ≤ 300000 ∧ a.r0 = 1 ∧ a.r1 = 0 ∧ z.k = 1 ∧ ↑(10 ^ 62 * 10 ^ E) ≤ z.r1) ∧ Ab ↑z.r0 ↑(Q.ctx 0).Z ∧ Ab ↑z.r1 ↑(Q.ctx 0).Z ∧ Ab ↑(comb (Q.ctx 0).Pc ((Q.ctx 0).base 0 false false 0) z.r0 ((Q.ctx 0).base 0 false true 0) z.r1 1) ↑(10 ^ 60) ∧ True
  obtain ⟨⟨h1, h2, h3, h4, h5⟩, b0, b1, b2, -⟩ := h
  --> h1 : a.k ≤ 300000;  h2 : a.r0 = 1;  h3 : a.r1 = 0;  h4 : z.k = 1;  h5 : ↑(10 ^ 62 * 10 ^ E) ≤ z.r1
  --> b0 : Ab ↑z.r0 ↑(Q.ctx 0).Z;  b1 : Ab ↑z.r1 ↑(Q.ctx 0).Z
  --> b2 : Ab ↑(comb (Q.ctx 0).Pc ((Q.ctx 0).base 0 false false 0) z.r0 ((Q.ctx 0).base 0 false true 0) z.r1 1) ↑(10 ^ 60)
  have I {z} (ch : Chain Q.jump a z) : DI s J b x z.k z.r0 z.r1 := by
    induction ch with
    --> ch : Chain Q.jump a z✝  ⊢ DI s J b x a.k a.r0 a.r1
    | nil => rify at h1; simp [DI, defect, h2, h3, Ab]; /-> h1 : ↑a.k ≤ 300000  ⊢ 1 ≤ (400000 - ↑a.k) * 10 ^ 33 -/ linarith
    --> ch : Chain Q.jump a z✝;  a✝ : Chain Q.jump a b✝;  h : Q.jump b✝ c✝ = true
    --> ih : DI s J b x b✝.k b✝.r0 b✝.r1  ⊢ DI s J b x c✝.k c✝.r0 c✝.r1
    | snoc _ _ _ h ih => exact o.jump D cf h ih
  specialize I ch; rw [h4] at I
  --> I : DI s J b x 1 z.r0 z.r1
  have c := o.ctx' D (Nat.zero_le _)
  --> c : (Q.ctx 0).Ok s J b
  have n := c.base (k := 0) (m := 1) (by omega)
  --> n : Near (Q.ctx 0) s J b 0 1 0 ((Q.ctx 0).base 0)
  have w := comb_err (d := 1) (X := 1) (n false false 0 one_pos) (n false true 0 one_pos) (b0.div.le (by simp [c.Z])) (b1.div.le (by simp [c.Z]))
  --> w : Ab (↑(comb (Q.ctx 0).Pc ((Q.ctx 0).base 0 false false 0) z.r0 ((Q.ctx 0).base 0 false true 0) z.r1 1) - (Mat s J b 0 false false (0 + 0 * 2 ^ 0) * ↑z.r0 - Mat s J b 0 false true (0 + 0 * 2 ^ 0) * ↑z.r1) / ↑1) (2 * ↑(errOf 1 0) * 1 + 2)
  have y : 1 ≤ 16000000000000 ^ 2 * (dk s J b 1 * (1 - x 1)) := by obtain ⟨p, -, -, q, -⟩ := D.est le_rfl; /-> p : 2.85 ≤ hk s 1;  q : 12 * hk s 1 + 12 ≤ dk s J b 1 -/ nlinarith only [p, q, (cf 1 le_rfl).2.1]
  have d : Ab (16000000000000 * dk s J b 0) (10 ^ 16) := by
    obtain ⟨_, _, _, _, _, _⟩ := D
    --> left✝⁴ : -0.15 ≤ s;  left✝³ : s ≤ 0.15;  left✝² : 2 ≤ J;  left✝¹ : J ≤ 2.31;  left✝ : -1 ≤ b
    --> right✝ : b ≤ 1
    obtain ⟨_, _, _⟩ : Ab s 1 ∧ Ab J 3 ∧ Ab b 1 := by refine ⟨?_, ?_, ?_⟩ <;> exact abs_le.2 ⟨by linarith, by linarith⟩
    unfold dk hk; apply Ab.le; crude; /-> ⊢ |16000000000000| * (|5| / |2| * (|1| + 1 + |2| * |↑0|) ^ 3 + |3| * 1 / |2| * (|1| + 1 + |2| * |↑0|) ^ 2 + (|1| + 1 + |2| * |↑0|) / |2| + |3| / |2| * 3 * (|1| + 1 + |2| * |↑0|) + 1) ≤ 10 ^ 16 -/ norm_num
  have f : Ab (Fk s J b (x 1) * (16000000000000 ^ 2 * (dk s J b 1 * (1 - x 1))) * z.r1) (10 ^ 62) := ((b2.sub w).sub (d.mul I)).to (by
    have : dk s J b 1 * (1 - x 1) ≠ 0 := by linarith only [y]
    simp only [Fk, Mat, defect]; generalize dk s J b 1 * (1 - x 1) = t at this; simp; field_simp; ring) (by norm_num [errOf_zero])
  rify at h5; have : (0 : ℝ) ≤ z.r1 := le_trans (by positivity) h5
  --> h5 : 10 ^ 62 * 10 ^ E ≤ ↑z.r1
  rw [Ab, abs_mul, abs_mul] at f; grw [← le_abs_self (z.r1 : ℝ), ← le_abs_self (_ * _), ← y, ← h5] at f
  --> f : |Fk s J b (x 1)| * 1 * (10 ^ 62 * 10 ^ E) ≤ 10 ^ 62
  rw [Ab, ← one_div, le_div_iff₀ (by positivity)]; /-> ⊢ |Fk s J b (x 1)| * 10 ^ E ≤ 1 -/ linarith only [f]

end Anyon
end

/-! ## Rough values of the moments exclude the exception, and the exact solution gives a certificate -/
noncomputable section
namespace Anyon
open Finset (range)

/-- A centre and a radius, in units of `10 ^ -100`, or nothing. -/
abbrev Ball := Option (ℤ × ℕ)
def In (x : ℝ) (B : Ball) : Prop := ∀ m r, B = some (m, r) → Ab (x * 10 ^ 100 - m) r
def lift2 (f : ℤ → ℕ → ℤ → ℕ → Ball) (A B : Ball) : Ball :=
  Option.rec none (Prod.rec fun m r => Option.rec none (Prod.rec fun m' r' => f m r m' r') B) A
def ball (m : ℤ) (r : ℕ) : Ball := Bool.rec none (some (m, r)) (Nat.ble (nat_lit 0) (m.natAbs +' r))
def unit : ℕ := 10 ^ 100
def natB (n : ℕ) : Ball := some (.ofNat (n *' unit), nat_lit 0)
def addB := lift2 fun m r m' r' => ball (kadd m m') (r +' r')
def subB := lift2 fun m r m' r' => ball (ksub m m') (r +' r')
def mulB := lift2 fun m r m' r' => ball (kdiv (kmul m m') unit) (Nat.div (m.natAbs *' r' +' r *' (m'.natAbs +' r')) unit +' nat_lit 2)
def divB := lift2 fun m r m' r' => Bool.rec none (ball (kdiv (ksc unit m) m'.toNat)
  (Nat.div (unit *' (r *' m'.toNat +' m.natAbs *' r')) (m'.toNat *' Nat.sub m'.toNat r') +' nat_lit 2)) (Nat.ble (r' +' nat_lit 1) m'.toNat)
def widen := lift2 fun m r m' r' => ball m (r +' m'.natAbs +' r')
def foldB (f : ℕ → Ball → Ball) (B : Ball) (n : ℕ) : Ball := Nat.rec B f n

section
variable {x y e : ℝ} {A B : Ball} {n : ℕ}
lemma In.ball {m r} (h : Ab (x * 10 ^ 100 - (m : ℤ)) (r : ℕ)) : In x (ball m r) := by
  rw [Anyon.ball, show Nat.ble (nat_lit 0) _ = true from Nat.ble_eq_true_of_le (Nat.zero_le _)]; rintro _ _ ⟨⟩; /-> ⊢ Ab (x * 10 ^ 100 - ↑m) ↑r -/ exact h
lemma In.lift {f} (a : In x A) (b : In y B) (h : ∀ (m m' : ℤ) (r r' : ℕ), Ab (x * 10 ^ 100 - m) r → Ab (y * 10 ^ 100 - m') r' → In e (f m r m' r')) : In e (lift2 f A B) := by
  rcases A with _ | ⟨m, r⟩; /-> a : In x none  ⊢ In e (lift2 f none B) -/ · rintro _ _ ⟨⟩
  --> m : ℤ;  r : ℕ;  a : In x (some (m, r))  ⊢ In e (lift2 f (some (m, r)) B)
  rcases B with _ | ⟨m', r'⟩; /-> b : In y none  ⊢ In e (lift2 f (some (m, r)) none) -/ · rintro _ _ ⟨⟩
  --> m' : ℤ;  r' : ℕ;  b : In y (some (m', r'))  ⊢ In e (lift2 f (some (m, r)) (some (m', r')))
  exact h _ _ _ _ (a _ _ rfl) (b _ _ rfl)
lemma unit_eq : (unit : ℝ) = 10 ^ 100 := by norm_num [unit]
lemma In.round {m : ℤ} {d u v : ℕ} (h : Ab (x * 10 ^ 100 - m / d) (u / v)) : In x (Anyon.ball (kdiv m d) (Nat.div u v +' nat_lit 2)) :=
  .ball ((h.sub (div_err m d)).to (by simp) (by
    --> ⊢ ↑u / ↑v + 1 ≤ ↑(u.div v +' 2)
    have := Nat.lt_floor_add_one (u / v : ℝ); rw [Nat.floor_div_eq_div] at this; change _ ≤ ((u / v + 2 : ℕ) : ℝ); push_cast; /-> this : ↑u / ↑v < ↑(u / v) + 1  ⊢ ↑u / ↑v + 1 ≤ ↑(u / v) + 2 -/ linarith))
lemma In.nat : In n (natB n) := by rintro _ _ ⟨⟩; /-> ⊢ Ab (↑n * 10 ^ 100 - ↑(Int.ofNat (n *' unit))) ↑0 -/ simp [Ab, unit_eq]
lemma In.ofNat [n.AtLeastTwo] : In (OfNat.ofNat n) (natB n) := In.nat
lemma In.one : In 1 (natB 1) := by simpa using In.nat (n := 1)
lemma In.add (a : In x A) (b : In y B) : In (x + y) (addB A B) := a.lift b fun _ _ _ _ p q => .ball ((p.add q).to (by simp; ring) (by simp))
lemma In.sub (a : In x A) (b : In y B) : In (x - y) (subB A B) := a.lift b fun _ _ _ _ p q => .ball ((p.sub q).to (by simp; ring) (by simp))
lemma In.mul (a : In x A) (b : In y B) : In (x * y) (mulB A B) := a.lift b fun m m' _ _ p q =>
  .round ((((Ab.self (x := m)).mul q).add (p.mul ((Ab.self (x := m')).add q))).div (y := 10 ^ 100) |>.to (by simp [unit_eq]; ring) (by simp [unit_eq]))
lemma In.div (a : In x A) (b : In y B) : In (x / y) (divB A B) := a.lift b fun m m' r r' p q => by
  --> ⊢ In (x / y) (Bool.rec none (Anyon.ball (kdiv (ksc unit m) m'.toNat) ((unit *' (r *' m'.toNat +' m.natAbs *' r')).div (m'.toNat *' m'.toNat.sub r') +' 2)) ((r' +' 1).ble m'.toNat))
  cases h : Nat.ble _ _; /-> h : (r' +' 1).ble m'.toNat = false  ⊢ In (x / y) (Bool.rec none … false) -/ · rintro _ _ ⟨⟩
  --> h : (r' +' 1).ble m'.toNat = true  ⊢ In (x / y) (Bool.rec none … true)
  replace h : r' < m'.toNat := Nat.le_of_ble_eq_true h
  lift m' to ℕ using by omega
  --> m' : ℕ;  q : Ab (y * 10 ^ 100 - ↑↑m') ↑r';  h : r' < (↑m').toNat
  --> ⊢ In (x / y) (Bool.rec none (Anyon.ball (kdiv (ksc unit m) (↑m').toNat) ((unit *' (r *' (↑m').toNat +' m.natAbs *' r')).div ((↑m').toNat *' (↑m').toNat.sub r') +' 2)) true)
  rw [Int.toNat_natCast] at h ⊢; rw [Int.cast_natCast] at q
  --> q : Ab (y * 10 ^ 100 - ↑m') ↑r';  h : r' < m'
  --> ⊢ In (x / y) (Bool.rec none (Anyon.ball (kdiv (ksc unit m) m') ((unit *' (r *' m' +' m.natAbs *' r')).div (m' *' m'.sub r') +' 2)) true)
  have l : (0 : ℝ) < m' - r' := by simpa
  have k : m' - r' ≤ y * 10 ^ 100 := by linarith [(abs_le.1 q).1]
  have : 0 < y := by linarith
  have : (0 : ℝ) < m' := by norm_cast; /-> ⊢ 0 < m' -/ omega
  refine .round ((((Ab.pos (x := 10 ^ 100) (by positivity)).mul ((p.mul (.nat (n := m') le_rfl)).sub ((Ab.self (x := m)).mul q))).div (y := m' * (y * 10 ^ 100))).to
    (by simp [unit_eq]; field_simp; ring) ?_)
  --> ⊢ 10 ^ 100 * (↑r * ↑m' + |↑m| * ↑r') / |↑m' * (y * 10 ^ 100)| ≤ ↑… / ↑(m' *' m'.sub r')
  rw [abs_of_pos (a := (m' : ℝ) * _) (by positivity)]; grw [← k]; /-> ⊢ 10 ^ 100 * (↑r * ↑m' + |↑m| * ↑r') / (↑m' * (↑m' - ↑r')) ≤ … -/ simp [unit_eq, Nat.cast_sub h.le]
lemma In.widen (h : Ab (x - y) e) (a : In y A) (b : In e B) : In x (widen A B) := a.lift b fun m m' _ _ p q =>
  .ball ((p.add (h.mul (.pos (x := 10 ^ 100) (by positivity)))).to (by ring) (by simp; /-> ⊢ ↑x✝¹ + e * 10 ^ 100 ≤ ↑x✝¹ + |↑m'| + ↑x✝ -/ linarith [(abs_le.1 q).2, le_abs_self (m' : ℝ)]))
lemma In.fold (f : ℕ → ℝ) {F} (z : In (f 0) B) (h : ∀ j B, j < n → In (f j) B → In (f (j + 1)) (F j B)) : In (f n) (foldB F B n) := by
  induction n with | zero => exact z | succ n ih => exact h n _ (by omega) (ih fun j B hj => h j B (by omega))
lemma In.pow (a : In x A) : In (x ^ n) (foldB (fun _ B => mulB B A) (natB 1) n) := In.fold (x ^ ·) (by simpa using In.one) fun _ _ _ b => b.mul a
lemma In.sum {f : ℕ → ℝ} {F : ℕ → Ball} (h : ∀ j < n, In (f j) (F j)) : In (∑ j ∈ range n, f j) (foldB (fun j B => addB B (F j)) (natB 0) n) :=
  In.fold (∑ j ∈ range ·, f j) (by simpa using In.nat (n := 0)) fun j _ k b => Finset.sum_range_succ f j ▸ b.add (h j k)
lemma In.prod {f : ℕ → ℝ} {F : ℕ → Ball} (h : ∀ j < n, In (f j) (F j)) : In (∏ j ∈ range n, f j) (foldB (fun j B => mulB B (F j)) (natB 1) n) :=
  In.fold (∏ j ∈ range ·, f j) In.one fun j _ k b => Finset.prod_range_succ f j ▸ b.mul (h j k)
def moderate : Ball → Bool | none => false | some (m, r) => decide (r < m.natAbs ∧ m.natAbs + r ≤ 10 ^ 109)
lemma In.moderate (a : In x A) (h : moderate A = true) : x ≠ 0 ∧ Ab x (10 ^ 9) := by
  rcases A with _ | ⟨m, r⟩; /-> a : In x none;  h : Anyon.moderate none = true -/ · cases h
  --> m : ℤ;  r : ℕ;  a : In x (some (m, r));  h : Anyon.moderate (some (m, r)) = true
  obtain ⟨p, q⟩ := of_decide_eq_true h; specialize a _ _ rfl; rify at p q
  --> a : Ab (x * 10 ^ 100 - ↑m) ↑r;  p : ↑r < |↑m|;  q : |↑m| + ↑r ≤ 10 ^ 109
  exact ⟨fun z => p.not_ge (by simpa [z, Ab] using a), ((a.add (.self (x := m))).div (y := 10 ^ 100)).to (by ring) (by norm_num; linarith)⟩
end
macro "balls" : tactic => `(tactic| repeat with_reducible first
  | assumption | apply In.add | apply In.sub | apply In.mul | apply In.div | apply In.pow | apply In.nat | apply In.one | apply In.ofNat)

variable {s J b : ℝ} {x T : ℕ → ℝ} {S : Side} {m : ℕ}
def stepB (s J b : Ball) (k : ℕ) (B : Ball) : {C : Ball // ∀ s' J' b' y, In s' s → In J' J → In b' b → In y B → In (ak s' J' b' k / (1 - y)) C} :=
  ⟨_, by intros; unfold ak Uk uu dk hk; /-> a✝³ : In s'✝ s;  a✝² : In J'✝ J;  a✝¹ : In b'✝ b;  a✝ : In y✝ B  ⊢ (long) -/ balls⟩
def ratioB (s J b : Ball) (k : ℕ) (B : Ball) : {C : Ball // ∀ s' J' b' y, In s' s → In J' J → In b' b → In (y (k + 1)) B → In (ratio s' J' b' y k) C} :=
  ⟨_, by intros; unfold ratio sk dk hk; /-> a✝³ : In s'✝ s;  a✝² : In J'✝ J;  a✝¹ : In b'✝ b;  a✝ : In (y✝ (k + 1)) B  ⊢ In (3 * (↑k + 1) / 2 * (2 * ↑k + 3) ^ 2 / ((5 / 2 * (1 + s'✝ + 2 * ↑(k + 1)) ^ 3 + 3 * s'✝ / 2 * (1 + s'✝ + 2 * ↑(k + 1)) ^ 2 + (1 + s'✝ + 2 * ↑(k + 1)) / 2 - 3 / 2 * J'✝ * (1 + s'✝ + 2 * ↑(k + 1)) - b'✝) * (1 - y✝ (k + 1)))) ?m.18 -/ balls⟩
def factorB (s J : Ball) (n j : ℕ) : {C : Ball // ∀ s' J', In s' s → In J' J → In (((j - 3 * s') * (j + 1 - 3 * s') - J') / (2 * (j + 1) * (2 - 2 * s' + n + j))) C} :=
  ⟨_, by intros; /-> a✝¹ : In s'✝ s;  a✝ : In J'✝ J  ⊢ In (((↑j - 3 * s'✝) * (↑j + 1 - 3 * s'✝) - J'✝) / (2 * (↑j + 1) * (2 - 2 * s'✝ + ↑n + ↑j))) ?m.94 -/ balls⟩
def radB (s J : Ball) (n : ℕ) : {C : Ball // ∀ S m s' J', Start S m s' J' → In s' s → In J' J → In (S.r (2 * m + n) (1 / 2)).re C} :=
  ⟨_, fun S m s' J' H p q => In.widen (e := 1 / 10 ^ 14) (by
    --> ⊢ Ab ((S.r (2 * m + n) (1 / 2)).re - ∑ j ∈ range 200, ∏ j ∈ range j, ((↑j - 3 * s') * (↑j + 1 - 3 * s') - J') / (2 * (↑j + 1) * (2 - 2 * s' + ↑n + ↑j))) (1 / 10 ^ 14)
    refine le_of_eq_of_le (congrArg _ ?_) ((Complex.abs_re_le_norm _).trans (((H.o.t (2 * m + n)).half 200).trans (by norm_num)))
    --> ⊢ (S.r (2 * m + n) (1 / 2)).re - … = (HF S.A S.B (S.c (2 * m + n)) (1 / 2) - ↑(∑ k ∈ range 200, hc S.A S.B (S.c (2 * m + n)) k / 2 ^ k)).re
    rw [Complex.sub_re, Complex.ofReal_re]; refine congrArg _ (Finset.sum_congr rfl fun k _ => ?_)
    --> k : ℕ;  x✝ : k ∈ range 200  ⊢ ∏ j ∈ range k, … = …
    rw [hc, Finset.pow_eq_prod_const, ← Finset.prod_div_distrib]; refine Finset.prod_congr rfl fun j _ => ?_
    --> j : ℕ;  x✝ : j ∈ range k  ⊢ … = (S.A + ↑j) * (S.B + ↑j) / ((↑j + 1) * (S.c (2 * m + n) + ↑j)) / 2
    rw [div_div]; simp only [Side.A, Side.B, Side.c, ← H.hJ, Side.J, H.L, H.g]; push_cast; /-> ⊢ ((↑j - 3 * s') * (↑j + 1 - 3 * s') - S.μ / 2 * (S.μ / 2 + 1)) / … = ((S.μ + -6 * s') / 2 + 1 + ↑j) * ((-6 * s' - S.μ) / 2 + ↑j) / ((↑j + 1) * (3 - 2 * s' - 2 * ↑m - 1 + (2 * ↑m + ↑n) + ↑j) * 2) -/ congr 1 <;> ring)
    (In.sum (n := 200) fun k _ => In.prod (n := k) fun j _ => (factorB s J n j).2 s' J' p q) (In.one.div In.ofNat.pow)⟩
def firstB (s J B : Ball) : {C : Ball // ∀ s' J' y, In s' s → In J' J → In y B → In (uu J' (1 + s') / (2 - 2 * s') * (uu J' (2 + s') / (3 - 2 * s')) / 9 * y) C} :=
  ⟨_, by intros; unfold uu; /-> a✝² : In s'✝ s;  a✝¹ : In J'✝ J;  a✝ : In y✝ B  ⊢ In (((1 + s'✝) * (1 + s'✝ + 1) - J'✝) / (2 - 2 * s'✝) * (((2 + s'✝) * (2 + s'✝ + 1) - J'✝) / (3 - 2 * s'✝)) / 9 * y✝) ?m.75 -/ balls⟩
def nextB (s J : Ball) (k : ℕ) (A B : Ball) : {C : Ball // ∀ s' J' y z, In s' s → In J' J → In y A → In z B →
    In (Vk s' J' k / sk (k + 1) * z - Uk s' J' k / (sk k * sk (k + 1)) * y) C} := ⟨_, by intros; unfold Vk Uk uu sk hk; /-> a✝³ : In s'✝ s;  a✝² : In J'✝ J;  a✝¹ : In y✝ A;  a✝ : In z✝ B  ⊢ In ((2 * (1 + s'✝ + 2 * ↑k + 2) ^ 2 + 36 * s'✝ ^ 2 - 2 * J'✝) / (2 * ↑(k + 1) + 3) ^ 2 * z✝ - ((1 + s'✝ + 2 * ↑k) * (1 + s'✝ + 2 * ↑k + 1) - J'✝) * ((1 + s'✝ + 2 * ↑k + 1) * (1 + s'✝ + 2 * ↑k + 1 + 1) - J'✝) / ((2 * ↑k + 3) ^ 2 * (2 * ↑(k + 1) + 3) ^ 2) * y✝) ?m.44 -/ balls⟩
def radsB (s J : Ball) (n : ℕ) : Ball × Ball := Nat.rec (radB s J 0, firstB s J (radB s J 2)) (fun k p => (p.2, nextB s J k p.1 p.2)) n
def momB (s J b : Ball) (e : ℕ) : {C : Ball // ∀ S m s' J' b' x T, Start S m s' J' → Dom s' J' b' → CF (ak s' J' b') x 1 → Mom S m s' (pk s' J' b' x) T →
    In s' s → In J' J → In b' b → e < 5 → In (T e) C} := ⟨_, by
  --> ⊢ ∀ (S : Side) (m : ℕ) (s' J' b' : ℝ) (x T : ℕ → ℝ), Start S m s' J' → Dom s' J' b' → CF (ak s' J' b') x 1 → Mom S m s' (pk s' J' b' x) T → In s' s → In J' J → In b' b → e < 5 → In (T e) ?m.17
  intro S m s' J' b' x T H D cf M p q r he
  --> s' J' b' : ℝ;  H : Start S m s' J';  D : Dom s' J' b';  cf : CF (ak s' J' b') x 1
  --> M : Mom S m s' (pk s' J' b' x) T;  p : In s' s;  q : In J' J;  r : In b' b;  he : e < 5
  have X (n) (hn : n < 180) : In (x (180 - n)) (foldB (fun j B => stepB s J b (179 - j) B) (widen (natB 0) (divB (natB 1) (natB 5))) n) :=
    In.fold (fun n => x (180 - n)) (In.widen (by simpa [Ab] using (Ab.pos (cf 180 (by omega)).1).le (cf 180 (by omega)).2.1) In.nat (In.one.div In.ofNat)) fun j B hj h => by
      --> n : ℕ;  hn : n < 180;  j : ℕ;  B : Ball;  hj : j < n;  h : In (x (180 - j)) B
      --> ⊢ In (x (180 - (j + 1))) ↑(stepB s J b (179 - j) B)
      convert! (stepB s J b (179 - j) B).2 _ _ _ _ p q r h using 1
      --> ⊢ x (180 - (j + 1)) = ak s' J' b' (179 - j) / (1 - x (180 - j))
      rw [← (cf (179 - j) (by omega)).2.2, show 179 - j + 1 = 180 - j by omega, mul_div_cancel_right₀ _ (by linarith [cf (180 - j) (by omega)])]; congr 1; /-> ⊢ 180 - (j + 1) = 179 - j -/ omega
  have R (k) : In (S.Rk m k).re (radsB s J k).1 ∧ In (S.Rk m (k + 1)).re (radsB s J k).2 := by
    induction k with
    | zero =>
      --> ⊢ In (S.Rk m 0).re (radsB s J 0).1 ∧ In (S.Rk m (0 + 1)).re (radsB s J 0).2
      refine ⟨by simpa [Side.Rk, Side.phi] using! (radB s J 0).2 _ _ _ _ H p q, Eq.subst (motive := (In · _)) ?_ ((firstB s J _).2 _ _ _ p q ((radB s J 2).2 _ _ _ _ H p q))⟩
      --> ⊢ uu J' (1 + s') / (2 - 2 * s') * (uu J' (2 + s') / (3 - 2 * s')) / 9 * (S.r (2 * m + 2) (1 / 2)).re = (S.Rk m (0 + 1)).re
      simp only [zero_add, Side.Rk, Complex.re_ofReal_mul, Side.phi, Finset.prod_range_one, H.k, Side.cZ, H.g, sk]; push_cast; /-> ⊢ … = uu J' (1 + s' + (2 * ↑m + 0) - 2 * ↑m) / (3 - 2 * s' - 2 * ↑m - 1 + (2 * ↑m + 0)) * (uu J' (1 + s' + (2 * ↑m + 0 + 1) - 2 * ↑m) / (3 - 2 * s' - 2 * ↑m - 1 + (2 * ↑m + 0 + 1))) / (2 * 0 + 3) ^ 2 * (S.r (2 * m + 2) (1 / 2)).re -/ ring_nf
    --> ih : In (S.Rk m k).re (radsB s J k).1 ∧ In (S.Rk m (k + 1)).re (radsB s J k).2
    --> ⊢ In (S.Rk m (k + 1)).re (radsB s J (k + 1)).1 ∧ In (S.Rk m (k + 1 + 1)).re (radsB s J (k + 1)).2
    | succ k ih => exact ⟨ih.2, by rw [H.recur, Complex.sub_re, Complex.re_ofReal_mul, Complex.re_ofReal_mul]; /-> ⊢ In (Vk s' J' k / sk (k + 1) * (S.Rk m (k + 1)).re - Uk s' J' k / (sk k * sk (k + 1)) * (S.Rk m k).re) (radsB s J (k + 1)).2 -/ exact (nextB s J k _ _).2 _ _ _ _ p q ih.1 ih.2⟩
  refine In.widen (e := 1 / 10 ^ 6) ?_ (In.sum (n := 165) fun k hk => (In.pow (n := k) ((In.nat (n := 0)).sub In.one)).mul
    (((In.pow (n := e) ((In.one.add p).add ((In.ofNat (n := 2)).mul (In.nat (n := k))))).mul (In.prod (n := k) fun j hj => (ratioB s J b j _).2 _ _ _ x p q r
      (Eq.subst (motive := fun i => In (x i) _) (show 180 - (179 - j) = j + 1 by omega) (X (179 - j) (by omega))))).mul (R k).1)) (In.one.div In.ofNat.pow)
  --> ⊢ Ab (T e - ∑ j ∈ range 165, (↑0 - 1) ^ j * (((1 + s' + OfNat.ofNat 2 * ↑j) ^ e * ∏ j ∈ range j, ratio s' J' b' x j) * (S.Rk m j).re)) (1 / 10 ^ 6)
  have t : HasSum (fun k => (-1) ^ k * (hk s' k ^ e * pk s' J' b' x k * (S.Rk m k).re)) (T e) := (Complex.hasSum_re (M e)).congr_fun fun k => by
    --> k : ℕ
    --> ⊢ (-1) ^ k * (hk s' k ^ e * pk s' J' b' x k * (S.Rk m k).re) = ((-1) ^ k * (↑(hk s' k ^ e * pk s' J' b' x k) * S.Rk m k)).re
    rw [← Complex.re_ofReal_mul, ← Complex.re_ofReal_mul]; push_cast; /-> ⊢ ((-1) ^ k * (↑(hk s' k) ^ e * ↑(pk s' J' b' x k) * S.Rk m k)).re = ((-1) ^ k * (↑(hk s' k) ^ e * ↑(pk s' J' b' x k) * S.Rk m k)).re -/ rfl
  rw [Nat.cast_zero, zero_sub]
  --> ⊢ Ab (T e - ∑ j ∈ range 165, (-1) ^ j * …) (1 / 10 ^ 6)
  refine (((hasSum_nat_add_iff' 165).2 t).norm_le_of_bounded ((hasSum_geometric_of_lt_one (r := 1.1 ^ 4 * (2 / 5)) (by norm_num) (by norm_num)).mul_right
    ((1.1 ^ 4 * (2 / 5)) ^ 165 * (20 ^ 4 * 10 ^ 26))) fun k => ?_).trans (by norm_num)
  --> k : ℕ
  --> ⊢ ‖(-1) ^ (k + 165) * (hk s' (k + 165) ^ e * pk s' J' b' x (k + 165) * (S.Rk m (k + 165)).re)‖ ≤ (1.1 ^ 4 * (2 / 5)) ^ k * ((1.1 ^ 4 * (2 / 5)) ^ 165 * (20 ^ 4 * 10 ^ 26))
  rw [← mul_assoc (_ ^ k), ← pow_add]; generalize k + 165 = n
  --> n : ℕ
  --> ⊢ ‖(-1) ^ n * (hk s' n ^ e * pk s' J' b' x n * (S.Rk m n).re)‖ ≤ (1.1 ^ 4 * (2 / 5)) ^ n * (20 ^ 4 * 10 ^ 26)
  have g := one_add_mul_le_pow (a := (0.1 : ℝ)) (by norm_num) n; rw [show (1 + 0.1 : ℝ) = 1.1 by norm_num] at g
  --> g : 1 + ↑n * 0.1 ≤ 1.1 ^ n
  have n0 := n.cast_nonneg (α := ℝ)
  --> n0 : 0 ≤ ↑n
  have u : Ab (hk s' n ^ e) ((20 * 1.1 ^ n) ^ 4) := (Ab.pow (B := 20 * 1.1 ^ n) (abs_le.2 (by unfold hk; constructor <;> linarith [D.1, D.2.1]))).le (pow_le_pow_right₀ (by linarith) (by omega))
  have v : Ab (S.Rk m n).re (1 * 10 ^ 26) := (Complex.abs_re_le_norm _).trans (norm_mul_le_of_le (H.phi n).coe ((H.o.t _).bound (by norm_num)))
  exact (Ab.mul (B := 1) (by simp [Ab]) ((u.mul (D.pk cf n)).mul v)).le (by simp only [mul_pow, pow_right_comm _ 4]; apply le_of_eq; /-> ⊢ 1 * (20 ^ 4 * (1.1 ^ n) ^ 4 * (2 / 5) ^ n * (1 * 10 ^ 26)) = (1.1 ^ n) ^ 4 * (2 / 5) ^ n * (20 ^ 4 * 10 ^ 26) -/ ring)⟩

def Fine (a J ν : ℝ) (T U W : ℕ → ℝ) : Prop :=
  (Dv0 a J ν T / 3 + Dv1 a J ν T) * (Dv2 a J ν W / 3 - Dv3 a J ν W) - (Dv2 a J ν T / 3 - Dv3 a J ν T) * (Dv0 a J ν W / 3 + Dv1 a J ν W) -
    8 * a ^ 3 * (9 * a ^ 2 + 15 * a + 6 - J) * (4 * a ^ 2 - 1) ≠ 0 ∧ U 1 * T 0 + T 1 * U 0 ≠ 0 ∧
    Ab (U 1 * (U 1 * T 0 + T 1 * U 0) / (U 1 * T 0 + T 1 * U 0) ^ 2) (10 ^ 9) ∧ Ab (T 1 * (U 1 * T 0 + T 1 * U 0) / (U 1 * T 0 + T 1 * U 0) ^ 2) (10 ^ 9)
lemma In.neg {x A} (a : In x A) : In (-x) (subB (natB 0) A) := by simpa using (In.nat (n := 0)).sub a
def fineB (a J ν : Ball) (T U : ℕ → Ball) : {C : Ball × Ball × Ball × Ball // ∀ a' J' ν' T' U', In a' a → In J' J → In ν' ν → (∀ e < 5, In (T' e) (T e) ∧ In (U' e) (U e)) →
    moderate C.1 ∧ moderate C.2.1 ∧ moderate C.2.2.1 ∧ moderate C.2.2.2 → Fine a' J' ν' T' U' fun e => (-1) ^ e * U' e} := ⟨(_, _, _, _), by
  --> ⊢ ∀ (a' J' ν' : ℝ) (T' U' : ℕ → ℝ), In a' a → In J' J → In ν' ν → (∀ e < 5, In (T' e) (T e) ∧ In (U' e) (U e)) → moderate (?m.63, ?m.66, ?m.69, ?m.70).1 = true ∧ moderate (?m.63, ?m.66, ?m.69, ?m.70).2.1 = true ∧ moderate (?m.63, ?m.66, ?m.69, ?m.70).2.2.1 = true ∧ moderate (?m.63, ?m.66, ?m.69, ?m.70).2.2.2 = true → Fine a' J' ν' T' U' fun e => (-1) ^ e * U' e
  rintro a' J' ν' T' U' _ _ _ h ⟨h1, h2, h3, h4⟩; dsimp only at h1 h2 h3 h4
  --> a' J' ν' : ℝ;  T' U' : ℕ → ℝ;  a✝² : In a' a;  a✝¹ : In J' J;  a✝ : In ν' ν
  --> h : ∀ e < 5, In (T' e) (T e) ∧ In (U' e) (U e);  h1 : moderate ?m.63 = true
  --> h2 : moderate ?m.66 = true;  h3 : moderate ?m.69 = true;  h4 : moderate ?m.70 = true
  obtain ⟨_, _⟩ := h 0 (by omega); obtain ⟨_, _⟩ := h 1 (by omega); obtain ⟨_, _⟩ := h 2 (by omega); obtain ⟨_, _⟩ := h 3 (by omega); obtain ⟨_, _⟩ := h 4 (by omega)
  --> left✝⁴ : In (T' 0) (T 0);  right✝⁴ : In (U' 0) (U 0);  left✝³ : In (T' 1) (T 1)
  --> right✝³ : In (U' 1) (U 1);  left✝² : In (T' 2) (T 2);  right✝² : In (U' 2) (U 2)
  --> left✝¹ : In (T' 3) (T 3);  right✝¹ : In (U' 3) (U 3);  left✝ : In (T' 4) (T 4)
  --> right✝ : In (U' 4) (U 4)
  simp only [Fine, Dv0, Dv1, Dv2, Dv3]
  refine ⟨(In.moderate ?_ h1).1, (In.moderate ?_ h2).1, (In.moderate ?_ h3).2, (In.moderate ?_ h4).2⟩
  balls; /-> h1 : moderate (subB (subB (mulB (addB (divB (addB (addB (addB (mulB (divB (mulB a (addB (subB (addB (subB (addB (subB (addB (subB (addB (mulB (mulB ?m.413 ?m.414) ?m.406) ?m.398) ?m.390) ?m.382) ?m.374) ?m.366) ?m.358) ?m.350) ?m.342) ?m.334)) ?m.318) ?m.310) ?m.302) ?m.294) ?m.286) ?m.278) ?m.270) ?m.262) ?m.254) ?m.246) = true  ⊢ In (-27) ?m.413 -/ repeat (with_reducible apply In.neg); balls⟩
def nuB (a J b : Ball) : {C : Ball // ∀ s J' b', In s a → In J' J → In b' b →
    In ((27 * s ^ 3 + 72 * s ^ 2 + 63 * s + 18 - 15 * J' * s - 11 * J' - 8 * b') / (9 * s ^ 2 + 15 * s + 6 - J')) C} := ⟨_, by intros; /-> a✝² : In s✝ a;  a✝¹ : In J'✝ J;  a✝ : In b'✝ b  ⊢ In ((27 * s✝ ^ 3 + 72 * s✝ ^ 2 + 63 * s✝ + 18 - 15 * J'✝ * s✝ - 11 * J'✝ - 8 * b'✝) / (9 * s✝ ^ 2 + 15 * s✝ + 6 - J'✝)) ?m.245 -/ balls⟩
def within (lo hi : ℤ) : Ball → Bool | none => false | some (m, r) => decide (lo * 10 ^ 98 + r ≤ m ∧ m + r ≤ hi * 10 ^ 98)
lemma In.within {x A lo hi} (a : In x A) (h : within lo hi A = true) : lo / 100 ≤ x ∧ x ≤ hi / 100 := by
  rcases A with _ | ⟨m, r⟩; /-> a : In x none;  h : Anyon.within lo hi none = true -/ · cases h
  --> m : ℤ;  r : ℕ;  a : In x (some (m, r));  h : Anyon.within lo hi (some (m, r)) = true
  obtain ⟨p, q⟩ := of_decide_eq_true h; have := abs_le.1 (a _ _ rfl); rify at p q; /-> this : -↑r ≤ x * 10 ^ 100 - ↑m ∧ x * 10 ^ 100 - ↑m ≤ ↑r;  p : ↑lo * 10 ^ 98 + ↑r ≤ ↑m;  q : ↑m + ↑r ≤ ↑hi * 10 ^ 98 -/ constructor <;> linarith

lemma Start.cut (H : Start S m s J) (D : Dom s J b) (cf : CF (ak s J b) x 1) (z : Fk s J b (x 1) = 0) (M : Mom S m s (pk s J b x) T) {K : ℕ} (hK : K ≤ 400000) {η : ℝ}
    (e : 10 ^ 60 * (2 / 5) ^ K ≤ η) : Summ s J b η (S.Rk m) T := by
  have p0 : (0 : ℝ) ≤ (2 / 5) ^ K := by positivity
  have pb {i j} (h : i ≤ j) : Ab (pk s J b x j) ((2 / 5) ^ i) := (D.pk cf j).le (pow_le_pow_of_le_one (by norm_num) (by norm_num) h)
  obtain ⟨_, _, _⟩ : Ab s 1 ∧ Ab J 3 ∧ Ab b 1 := by obtain ⟨_, _, _, _, _, _⟩ := D; /-> left✝⁴ : -0.15 ≤ s;  left✝³ : s ≤ 0.15;  left✝² : 2 ≤ J;  left✝¹ : J ≤ 2.31;  left✝ : -1 ≤ b;  right✝ : b ≤ 1 -/ refine ⟨?_, ?_, ?_⟩ <;> exact abs_le.2 ⟨by linarith, by linarith⟩
  obtain ⟨q, q0, q1, qb⟩ : ∃ q : ℕ → ℝ, (∀ j < K, q j = 0) ∧ (∀ j, K ≤ j → q j = pk s J b x j) ∧ ∀ j, Ab (q j) ((2 / 5) ^ K) :=
    ⟨fun j => if K ≤ j then pk s J b x j else 0, fun j h => if_neg h.not_ge, fun j h => if_pos h, fun j => by beta_reduce; split_ifs with h; /-> j : ℕ;  h : K ≤ j  ⊢ Ab (pk s J b x j) ((2 / 5) ^ K) -/ exacts [pb h, abs_zero.trans_le p0]⟩
  refine ⟨fun j => pk s J b x j - q j, fun j h => by simp [q1 j (by omega)], fun j => ⟨?_, ?_⟩, fun n hn => ?_⟩
  --> j : ℕ  ⊢ |(fun j => pk s J b x j - q j) j| ≤ 10 ^ 20
  · exact ((pb j.zero_le).sub (qb j)).le (by grw [pow_le_one₀ (n := K) (by norm_num) (by norm_num)]; /-> ⊢ (2 / 5) ^ 0 + 1 ≤ 10 ^ 20 -/ norm_num)
  --> j : ℕ  ⊢ |res s J b (fun j => pk s J b x j - q j) j| ≤ η
  · by_cases! h : K < j
    --> h : K < j
    · simp (disch := omega) only [res, q1, sub_self, mul_zero, abs_zero]; /-> ⊢ 0 ≤ η -/ linarith
    --> h : j ≤ K
    have : Ab j 400000 := .nat (by norm_cast; omega)
    have : Ab (sk j)⁻¹ 1 := (Ab.pos (inv_pos.2 (sk_pos j)).le).le (inv_le_one_of_one_le₀ (one_le_pow₀ (by norm_cast; /-> ⊢ 1 ≤ 2 * j + 3 -/ omega)))
    have := qb j; have := qb (j + 1); have := qb (j - 1)
    --> this✝¹ : Ab (q j) ((2 / 5) ^ K);  this✝ : Ab (q (j + 1)) ((2 / 5) ^ K)
    --> this : Ab (q (j - 1)) ((2 / 5) ^ K)
    rw [show res s J b (fun j => pk s J b x j - q j) j = -res s J b q j by have := D.res cf z j; unfold res at this ⊢; linear_combination this, res, div_eq_mul_inv _ (sk j)]
    --> ⊢ |(-(dk s J b j * q j - 3 * (↑j + 1) / 2 * (Uk s J j * (sk j)⁻¹) * q (j + 1) - 3 * ↑j / 2 * (2 * ↑j + 1) ^ 2 * q (j - 1)))| ≤ η
    unfold dk Uk uu hk; apply Ab.le; crude; norm_num; /-> ⊢ 1280010560032800037 * (2 / 5) ^ K + 491528601663744245760493200405 / 2 * (2 / 5) ^ K + 384000960000600000 * (2 / 5) ^ K ≤ η -/ linarith
  --> n : ℕ;  hn : n < 5
  --> ⊢ ∃ t, HasSum (fun j => (-1) ^ j * (↑(hk s j ^ n * (fun j => pk s J b x j - q j) j) * S.Rk m j)) t ∧ ‖t - ↑(T n)‖ ≤ η
  · have t := (hasSum_nat_add_iff' K).2 (M n)
    --> t : HasSum (fun n_1 => (-1) ^ (n_1 + K) * (↑(hk s (n_1 + K) ^ n * pk s J b x (n_1 + K)) * S.Rk m (n_1 + K))) (↑(T n) - ∑ i ∈ range K, (-1) ^ i * (↑(hk s i ^ n * pk s J b x i) * S.Rk m i))
    refine ⟨_, hasSum_sum_of_ne_finset_zero (s := range K) fun j h => by simp [q1 j (by simpa using h)], ?_⟩
    --> ⊢ ‖∑ b_1 ∈ range K, (-1) ^ b_1 * (↑(hk s b_1 ^ n * (fun j => pk s J b x j - q j) b_1) * S.Rk m b_1) - ↑(T n)‖ ≤ η
    rw [norm_sub_rev, Finset.sum_congr rfl fun j h => by beta_reduce; /-> j : ℕ;  h : j ∈ range K  ⊢ (-1) ^ j * (↑(hk s j ^ n * (pk s J b x j - q j)) * S.Rk m j) = ?m.1190 j -/ rw [q0 j (Finset.mem_range.1 h), sub_zero]]
    --> ⊢ ‖↑(T n) - ∑ j ∈ range K, (-1) ^ j * (↑(hk s j ^ n * pk s J b x j) * S.Rk m j)‖ ≤ η
    refine (t.norm_le_of_bounded ((hasSum_geometric_of_lt_one (r := 1.1 ^ 4 * (2 / 5)) (by norm_num) (by norm_num)).mul_right (10 ^ 50 * (2 / 5) ^ K)) fun k => ?_).trans (by norm_num; /-> ⊢ 25000 / 10359 * (100000000000000000000000000000000000000000000000000 * (2 / 5) ^ K) ≤ η -/ linarith)
    --> k : ℕ
    --> ⊢ ‖(-1) ^ (k + K) * (↑(hk s (k + K) ^ n * pk s J b x (k + K)) * S.Rk m (k + K))‖ ≤ (1.1 ^ 4 * (2 / 5)) ^ k * (10 ^ 50 * (2 / 5) ^ K)
    have g := one_add_mul_le_pow (a := (0.1 : ℝ)) (by norm_num) k; rw [show (1 + 0.1 : ℝ) = 1.1 by norm_num] at g
    --> g : 1 + ↑k * 0.1 ≤ 1.1 ^ k
    have n0 := k.cast_nonneg (α := ℝ); have K0 := K.cast_nonneg (α := ℝ); rify at hK
    --> n0 : 0 ≤ ↑k;  K0 : 0 ≤ ↑K;  hK : ↑K ≤ 400000
    have u : Ab (hk s (k + K) ^ n) ((10 ^ 6 * 1.1 ^ k) ^ 4) :=
      (Ab.pow (B := 10 ^ 6 * 1.1 ^ k) (abs_le.2 (by unfold hk; push_cast; constructor <;> linarith [D.1, D.2.1]))).le (pow_le_pow_right₀ (by linarith) (by omega))
    exact (norm_mul_le_of_le (r₁ := 1) (by simp) (norm_mul_le_of_le (u.mul (D.pk cf _)).coe (norm_mul_le_of_le (H.phi _).coe ((H.o.t _).bound (by norm_num))))).trans_eq
      (by simp only [mul_pow, pow_right_comm _ 4]; /-> ⊢ 1 * ((10 ^ 6) ^ 4 * (1.1 ^ k) ^ 4 * (2 / 5) ^ (k + K) * (1 * 10 ^ 26)) = (1.1 ^ k) ^ 4 * (2 / 5) ^ k * (10 ^ 50 * (2 / 5) ^ K) -/ ring)

/-- The rough checks, and that the decimals `lo / 10 ^ D` and `hi / 10 ^ D` enclose the energy. -/
def closing (Q Q' : Pm) (K ln ld D lo hi : ℕ) : Bool :=
  let W : ℤ := (2 ^ Q.P : ℕ); let T : ℤ := (10 ^ D : ℕ)
  let a := ball ((Q.t - 10000) * 5 * 10 ^ 95) 0; let J := ball (kshr (Q.J * 10 ^ 100) Q.P) 2; let b := ball (kshr ((Q.B - 4 * W) * 10 ^ 100) Q.P) 2
  let C := (fineB a J (nuB a J b) (momB a J b ·) (momB (subB (natB 0) a) J (subB (natB 0) b) ·)).1
  decide (Q'.P = Q.P ∧ Q'.J = Q.J ∧ Q'.B = 8 * W - Q.B ∧ Q'.t + Q.t = 20000 ∧ 10001 ≤ Q.t ∧ Q.t ≤ 13000) &&
  within 200 231 J && within (-100) 100 b && within (-110) (-90) (nuB a J b) && decide (K ≤ 400000 ∧ 10 ^ 60 * 2 ^ K * 10 ^ (D + 575) ≤ 5 ^ K) &&
  decide (0 < ld ∧ (4 * Q.J * T + 3 * W) * ld ≤ ln * W * T ∧ ln ≤ 10 * ld) && decide (3 * T ≤ lo ∧ 3 * T ≤ hi ∧ hi ≤ 7 * T ∧
    ((lo + 1 - 3 * T) * (lo + 1 - T) + T) * W ≤ 4 * Q.J * T * T ∧ 4 * Q.J * T * T ≤ ((hi - 1 - 3 * T) * (hi - 1 - T) - T) * W) &&
  moderate C.1 && moderate C.2.1 && moderate C.2.2.1 && moderate C.2.2.2

set_option maxHeartbeats 2000000 in
theorem of_fractions {Q Q' : Pm} {a z a' z' : St} (K ln ld : ℕ) {D lo hi : ℕ} (gap : Gap statistics (ln / ld))
    (c1 : Chain Q.jump a z) (c2 : Q.small (D + 575) a z = true) (d1 : Chain Q'.jump a' z') (d2 : Q'.small (D + 575) a' z' = true)
    (hα : (Q.t : ℝ) = 20000 - 10000 * statistics) (h : closing Q Q' K ln ld D lo hi = true) :
    Claim (OfScientific.ofScientific lo true D) ∧ ¬Claim (OfScientific.ofScientific hi true D) := by
  have dec (n : ℕ) : (OfScientific.ofScientific n true D : ℝ) = n / 10 ^ D := by
    rw [← Rat.cast_ofScientific, show (OfScientific.ofScientific n true D : ℚ) = Rat.ofScientific n true D from rfl, Rat.ofScientific_true_def, Rat.mkRat_eq_div]; /-> ⊢ ↑(↑↑n / ↑(10 ^ D)) = ↑n / 10 ^ D -/ simp
  simp only [closing, Bool.and_eq_true, decide_eq_true_eq, and_assoc] at h
  obtain ⟨q1, q2, q3, q4, q5, q6, w1, w2, w3, k1, k2, g2, g3, g4, l1, l2, l3, l4, l5, fine⟩ := h
  --> q1 : Q'.P = Q.P;  q2 : Q'.J = Q.J;  q3 : Q'.B = 8 * ↑(2 ^ Q.P) - Q.B;  q4 : Q'.t + Q.t = 20000
  --> q5 : 10001 ≤ Q.t;  q6 : Q.t ≤ 13000;  w1 : within 200 231 (ball (kshr (Q.J * 10 ^ 100) Q.P) 2) = true
  --> w2 : within (-100) 100 (ball (kshr ((Q.B - 4 * ↑(2 ^ Q.P)) * 10 ^ 100) Q.P) 2) = true
  --> w3 : within (-110) (-90) ↑(nuB (ball ((↑Q.t - 10000) * 5 * 10 ^ 95) 0) (ball (kshr (Q.J * 10 ^ 100) Q.P) 2) (ball (kshr ((Q.B - 4 * ↑(2 ^ Q.P)) * 10 ^ 100) Q.P) 2)) = true
  --> k1 : K ≤ 400000;  k2 : 10 ^ 60 * 2 ^ K * 10 ^ (D + 575) ≤ 5 ^ K;  g2 : 0 < ld
  --> g3 : (4 * Q.J * ↑(10 ^ D) + 3 * ↑(2 ^ Q.P)) * ↑ld ≤ ↑ln * ↑(2 ^ Q.P) * ↑(10 ^ D);  g4 : ln ≤ 10 * ld
  --> l1 : 3 * ↑(10 ^ D) ≤ ↑lo;  l2 : 3 * ↑(10 ^ D) ≤ ↑hi;  l3 : ↑hi ≤ 7 * ↑(10 ^ D)
  --> l4 : ((↑lo + 1 - 3 * ↑(10 ^ D)) * (↑lo + 1 - ↑(10 ^ D)) + ↑(10 ^ D)) * ↑(2 ^ Q.P) ≤ 4 * Q.J * ↑(10 ^ D) * ↑(10 ^ D)
  --> l5 : 4 * Q.J * ↑(10 ^ D) * ↑(10 ^ D) ≤ ((↑hi - 1 - 3 * ↑(10 ^ D)) * (↑hi - 1 - ↑(10 ^ D)) - ↑(10 ^ D)) * ↑(2 ^ Q.P)
  have tol : 10 ^ 255 * 10 ^ 255 * (10 ^ 65 * (10 ^ (D + 575))⁻¹) = (1 / 10 ^ D : ℝ) := by
    rw [show D + 575 = D + 255 + 255 + 65 from rfl]; generalize 255 = u; generalize 65 = v; simp only [pow_add]; /-> u v : ℕ  ⊢ 10 ^ u * 10 ^ u * (10 ^ v * (10 ^ D * 10 ^ u * 10 ^ u * 10 ^ v)⁻¹) = 1 / 10 ^ D -/ field_simp
  generalize D + 575 = E at *
  --> E : ℕ;  c2 : Q.small E a z = true;  d2 : Q'.small E a' z' = true
  --> k2 : 10 ^ 60 * 2 ^ K * 10 ^ E ≤ 5 ^ K
  --> tol : 10 ^ 255 * 10 ^ 255 * (10 ^ 65 * (10 ^ E)⁻¹) = 1 / 10 ^ D
  have cut : 10 ^ 60 * (2 / 5 : ℝ) ^ K ≤ (10 ^ E)⁻¹ := by rify at k2; rw [div_pow]; field_simp; /-> ⊢ 10 ^ 60 * 2 ^ K * 10 ^ E ≤ 5 ^ K -/ linarith only [k2]
  have W0 : (0 : ℝ) < 2 ^ Q.P := by positivity
  have T1 : (1 : ℝ) ≤ 10 ^ D := one_le_pow₀ (by norm_num)
  have e0 : (0 : ℝ) < (10 ^ E)⁻¹ := by positivity
  have T2 := (div_le_one (by positivity)).2 T1
  --> T2 : 1 / 10 ^ D ≤ 1
  obtain ⟨J0, eJ⟩ : ∃ J : ℝ, Q.J = 2 ^ Q.P * J := ⟨Q.J / 2 ^ Q.P, by field_simp⟩
  obtain ⟨b0, eb⟩ : ∃ b : ℝ, Q.B = 2 ^ Q.P * (b + 4) := ⟨Q.B / 2 ^ Q.P - 4, by field_simp; /-> ⊢ ↑Q.B = ↑Q.B - 2 ^ Q.P * 4 + 2 ^ Q.P * 4 -/ ring⟩
  obtain ⟨s, es⟩ : ∃ s : ℝ, Q.t = 10000 + 20000 * s := ⟨(Q.t - 10000) / 20000, by ring⟩
  have eα : statistics = 1 - 2 * s := by linarith only [hα, es]
  rify at q3 q4 q5 q6 g2 g3 g4 l1 l2 l3 l4 l5
  --> q3 : ↑Q'.B = 8 * 2 ^ Q.P - ↑Q.B;  q4 : ↑Q'.t + ↑Q.t = 20000;  q5 : 10001 ≤ ↑Q.t;  q6 : ↑Q.t ≤ 13000
  --> g2 : 0 < ↑ld;  g3 : (4 * ↑Q.J * 10 ^ D + 3 * 2 ^ Q.P) * ↑ld ≤ ↑ln * 2 ^ Q.P * 10 ^ D
  --> g4 : ↑ln ≤ 10 * ↑ld;  l1 : 3 * 10 ^ D ≤ ↑lo;  l2 : 3 * 10 ^ D ≤ ↑hi;  l3 : ↑hi ≤ 7 * 10 ^ D
  --> l4 : ((↑lo + 1 - 3 * 10 ^ D) * (↑lo + 1 - 10 ^ D) + 10 ^ D) * 2 ^ Q.P ≤ 4 * ↑Q.J * 10 ^ D * 10 ^ D
  --> l5 : 4 * ↑Q.J * 10 ^ D * 10 ^ D ≤ ((↑hi - 1 - 3 * 10 ^ D) * (↑hi - 1 - 10 ^ D) - 10 ^ D) * 2 ^ Q.P
  simp only [eJ, eb, es] at q3 q4 q5 q6 g3 l4 l5
  --> q3 : ↑Q'.B = 8 * 2 ^ Q.P - 2 ^ Q.P * (b0 + 4);  q4 : ↑Q'.t + (10000 + 20000 * s) = 20000
  --> q5 : 10001 ≤ 10000 + 20000 * s;  q6 : 10000 + 20000 * s ≤ 13000
  --> g3 : (4 * (2 ^ Q.P * J0) * 10 ^ D + 3 * 2 ^ Q.P) * ↑ld ≤ ↑ln * 2 ^ Q.P * 10 ^ D
  --> l4 : ((↑lo + 1 - 3 * 10 ^ D) * (↑lo + 1 - 10 ^ D) + 10 ^ D) * 2 ^ Q.P ≤ 4 * (2 ^ Q.P * J0) * 10 ^ D * 10 ^ D
  --> l5 : 4 * (2 ^ Q.P * J0) * 10 ^ D * 10 ^ D ≤ ((↑hi - 1 - 3 * 10 ^ D) * (↑hi - 1 - 10 ^ D) - 10 ^ D) * 2 ^ Q.P
  have o : Q.Ok s J0 b0 _ := ⟨es, eJ, eb, rfl⟩
  --> o : Q.Ok s J0 b0 (2 ^ Q.P)⁻¹
  have o' : Q'.Ok (-s) J0 (-b0) _ := ⟨by linarith only [q4], by rw [q1, q2, eJ], by rw [q1, q3]; ring, rfl⟩
  --> o' : Q'.Ok (-s) J0 (-b0) (2 ^ Q'.P)⁻¹
  have s0 : 1 / 20000 ≤ s := by linarith only [q5]
  have s1 : s ≤ 0.15 := by linarith only [q6]
  have near {x y : ℝ} {n : ℤ} (e : n = 2 ^ Q.P * y) (h : Ab (x - y) (2 * (10 ^ E)⁻¹)) : In x (ball (kshr (n * 10 ^ 100) Q.P) 2) :=
    .ball (((h.mul (.pos (x := 10 ^ 100) (by positivity))).sub (shr_err (n * 10 ^ 100) Q.P)).to (by rw [Int.cast_mul, e]; push_cast; field_simp; ring) (by push_cast; /-> x y : ℝ;  n : ℤ;  e : ↑n = 2 ^ Q.P * y;  h : Ab (x - y) (2 * (10 ^ E)⁻¹)  ⊢ 2 * (10 ^ E)⁻¹ * 10 ^ 100 + 1 ≤ 2 -/ linarith only [tol, T2]))
  have eb' : ((Q.B - 4 * (2 ^ Q.P : ℕ) : ℤ) : ℝ) = 2 ^ Q.P * b0 := by push_cast; rw [eb]; /-> ⊢ 2 ^ Q.P * (b0 + 4) - 4 * 2 ^ Q.P = 2 ^ Q.P * b0 -/ ring
  have dom (J b) (p : |J - J0| ≤ 2 * (10 ^ E)⁻¹) (q : |b - b0| ≤ 2 * (10 ^ E)⁻¹) : Dom s J b ∧ Dom (-s) J (-b) := by
    have u := (near eJ p).within w1; have v := (near eb' q).within w2; push_cast at u v
    --> u : 200 / 100 ≤ J ∧ J ≤ 231 / 100;  v : -100 / 100 ≤ b ∧ b ≤ 100 / 100
    unfold Dom; /-> ⊢ (-0.15 ≤ s ∧ s ≤ 0.15 ∧ 2 ≤ J ∧ J ≤ 2.31 ∧ -1 ≤ b ∧ b ≤ 1) ∧ -0.15 ≤ -s ∧ -s ≤ 0.15 ∧ 2 ≤ J ∧ J ≤ 2.31 ∧ -1 ≤ -b ∧ -b ≤ 1 -/ and_intros <;> linarith only [u, v, s0, s1]
  have D0 := dom J0 b0 (by simp) (by simp)
  --> D0 : Dom s J0 b0 ∧ Dom (-s) J0 (-b0)
  obtain ⟨J, b, x, y, nJ, nb, cx, cy, fx, fy⟩ := exact_root e0.le (fun J b p q => (dom J b p q).1) (o.small D0.1 c1 c2) (o'.small D0.2 d1 d2)
  --> J b : ℝ;  x y : ℕ → ℝ;  nJ : |J - J0| ≤ 2 * (10 ^ E)⁻¹;  nb : |b - b0| ≤ 2 * (10 ^ E)⁻¹
  --> cx : CF (ak s J b) x 1;  cy : CF (ak (-s) J (-b)) y 1;  fx : Fk s J b (x 1) = 0
  --> fy : Fk (-s) J (-b) (y 1) = 0
  obtain ⟨D1, D2⟩ := dom J b nJ nb
  --> D1 : Dom s J b;  D2 : Dom (-s) J (-b)
  have iJ := near eJ nJ; have ib := near eb' nb
  --> iJ : In J (ball (kshr (Q.J * 10 ^ 100) Q.P) 2)
  --> ib : In b (ball (kshr ((Q.B - 4 * ↑(2 ^ Q.P)) * 10 ^ 100) Q.P) 2)
  have ia : In s (ball ((Q.t - 10000) * 5 * 10 ^ 95) 0) := .ball ((Ab.self (x := 0)).to (by push_cast; rw [es]; ring) (by simp))
  obtain ⟨-, -, Jl, Ju, -⟩ := id D1
  --> Jl : 2 ≤ J;  Ju : J ≤ 2.31
  obtain ⟨ν, iν, rfl⟩ : ∃ ν, In ν _ ∧ b = bOf s J ν := ⟨_, (nuB _ _ _).2 _ _ _ ia iJ ib, by rw [bOf, div_mul_cancel₀ _ (by linarith only [s0, Ju, sq_nonneg s])]; /-> ⊢ b = (-15 * J * s - 11 * J + 27 * s ^ 3 + 72 * s ^ 2 + 63 * s + 18 - (27 * s ^ 3 + 72 * s ^ 2 + 63 * s + 18 - 15 * J * s - 11 * J - 8 * b)) / 8 -/ ring⟩
  --> ν : ℝ
  --> iν : In ν ↑(nuB (ball ((↑Q.t - 10000) * 5 * 10 ^ 95) 0) (ball (kshr (Q.J * 10 ^ 100) Q.P) 2) (ball (kshr ((Q.B - 4 * ↑(2 ^ Q.P)) * 10 ^ 100) Q.P) 2))
  --> nb : |bOf s J ν - b0| ≤ 2 * (10 ^ E)⁻¹;  cx : CF (ak s J (bOf s J ν)) x 1
  --> cy : CF (ak (-s) J (-bOf s J ν)) y 1;  fx : Fk s J (bOf s J ν) (x 1) = 0
  --> fy : Fk (-s) J (-bOf s J ν) (y 1) = 0;  D1 : Dom s J (bOf s J ν);  D2 : Dom (-s) J (-bOf s J ν)
  --> ib : In (bOf s J ν) (ball (kshr ((Q.B - 4 * ↑(2 ^ Q.P)) * 10 ^ 100) Q.P) 2)
  have box : Box s J ν := by have u := iν.within w3; push_cast at u; /-> u : -110 / 100 ≤ ν ∧ ν ≤ -90 / 100 -/ exact ⟨s0, s1, Jl, Ju, by linarith only [u], by linarith only [u]⟩
  obtain ⟨μ, eμ, m0, m1⟩ : ∃ μ : ℝ, μ / 2 * (μ / 2 + 1) = J ∧ 2 ≤ μ ∧ μ ≤ 2.2 := by
    have x := Real.sq_sqrt (x := 1 + 4 * J) (by positivity); have y := Real.sqrt_nonneg (1 + 4 * J)
    --> cx : CF (ak s J (bOf s J ν)) x✝ 1;  cy : CF (ak (-s) J (-bOf s J ν)) y✝ 1
    --> fx : Fk s J (bOf s J ν) (x✝ 1) = 0;  fy : Fk (-s) J (-bOf s J ν) (y✝ 1) = 0
    --> x : √(1 + 4 * J) ^ 2 = 1 + 4 * J;  y : 0 ≤ √(1 + 4 * J)
    refine ⟨√(1 + 4 * J) - 1, ?_, ?_, ?_⟩ <;> nlinarith only [x, y, Jl, Ju]
  have par : Par statistics μ := ⟨by linarith only [eα, s1], by linarith only [eα, s0], m0, m1⟩
  have H : Start (S0 statistics μ) 1 s J := ⟨par.ok.1, eμ, by simp [S0, eα]; ring, by simp [S0, Side.L, eα]; ring, by norm_num, D1.1, s1, Jl, Ju⟩
  have G : Start (S1 statistics μ) 2 (-s) J := ⟨par.ok.2, eμ, by simp [S1, eα]; ring, by simp [S1, Side.L, eα]; ring, le_rfl, D2.1, D2.2.1, Jl, Ju⟩
  obtain ⟨T, U, mT, mU, fit⟩ := moments_fit H G box D1 D2 cx cy fx fy
  --> T U : ℕ → ℝ;  mT : Mom (S0 statistics μ) 1 s (pk s J (bOf s J ν) x) T
  --> mU : Mom (S1 statistics μ) 2 (-s) (pk (-s) J (-bOf s J ν) y) U
  obtain ⟨f1, f2, f3, f4⟩ := (fineB _ _ _ _ _).2 s J ν T U ia iJ iν (fun e he => ⟨(momB _ _ _ e).2 _ _ _ _ _ _ _ H D1 cx mT ia iJ ib he,
    (momB _ _ _ e).2 _ _ _ _ _ _ _ G D2 cy mU ia.neg iJ ib.neg he⟩) fine
  --> f1 : (Dv0 s J ν T / 3 + Dv1 s J ν T) * ((Dv2 s J ν fun e => (-1) ^ e * U e) / 3 - Dv3 s J ν fun e => (-1) ^ e * U e) - (Dv2 s J ν T / 3 - Dv3 s J ν T) * ((Dv0 s J ν fun e => (-1) ^ e * U e) / 3 + Dv1 s J ν fun e => (-1) ^ e * U e) - 8 * s ^ 3 * (9 * s ^ 2 + 15 * s + 6 - J) * (4 * s ^ 2 - 1) ≠ 0
  --> f2 : U 1 * T 0 + T 1 * U 0 ≠ 0
  --> f3 : Ab (U 1 * (U 1 * T 0 + T 1 * U 0) / (U 1 * T 0 + T 1 * U 0) ^ 2) (10 ^ 9)
  --> f4 : Ab (T 1 * (U 1 * T 0 + T 1 * U 0) / (U 1 * T 0 + T 1 * U 0) ^ 2) (10 ^ 9)
  clear fine w1 w2 w3 ia iJ ib iν near dom
  obtain ⟨p, q, n, fit⟩ := fit _ (fun _ => rfl) (sub_ne_zero.1 f1)
  --> p q : ℝ;  n : p ≠ 0 ∨ q ≠ 0
  --> fit : ∀ (t : ℕ → ℝ), (∀ (e : ℕ), t e = p * T e + q * ((-1) ^ e * U e)) → t 1 = 0 ∧ t 2 = m2 s J * t 0 ∧ t 3 = m3 s J (bOf s J ν) * t 0 ∧ t 4 = m4 s J (bOf s J ν) * t 0
  obtain ⟨t1, t2, t3, t4⟩ := fit _ fun _ => rfl
  --> t1 : p * T 1 + q * ((-1) ^ 1 * U 1) = 0
  --> t2 : p * T 2 + q * ((-1) ^ 2 * U 2) = m2 s J * (p * T 0 + q * ((-1) ^ 0 * U 0))
  --> t3 : p * T 3 + q * ((-1) ^ 3 * U 3) = m3 s J (bOf s J ν) * (p * T 0 + q * ((-1) ^ 0 * U 0))
  --> t4 : p * T 4 + q * ((-1) ^ 4 * U 4) = m4 s J (bOf s J ν) * (p * T 0 + q * ((-1) ^ 0 * U 0))
  have ep : p * (U 1 * T 0 + T 1 * U 0) = U 1 * (p * T 0 + q * U 0) := by linear_combination U 0 * t1
  have eq : q * (U 1 * T 0 + T 1 * U 0) = T 1 * (p * T 0 + q * U 0) := by linear_combination -T 0 * t1
  generalize U 1 * T 0 + T 1 * U 0 = d at *
  --> d : ℝ;  f2 : d ≠ 0;  f3 : Ab (U 1 * d / d ^ 2) (10 ^ 9);  f4 : Ab (T 1 * d / d ^ 2) (10 ^ 9)
  --> ep : p * d = U 1 * (p * T 0 + q * U 0);  eq : q * d = T 1 * (p * T 0 + q * U 0)
  have t0 : p * T 0 + q * U 0 ≠ 0 := fun h => by simp [h, f2] at ep eq; /-> h : p * T 0 + q * U 0 = 0;  ep : p = 0;  eq : q = 0  ⊢ False -/ simp [ep, eq] at n
  obtain ⟨N, C, E', cert⟩ := cert_of_summ (t := fun e => (p * T e + q * ((-1) ^ e * U e)) / (p * T 0 + q * U 0)) H G box (H.cut D1 cx fx mT k1 cut) (G.cut D2 cy fy mU k1 cut) f3 f4
    (fun e => by generalize p * T 0 + q * U 0 = t at *; field_simp; linear_combination T e * ep + (-1) ^ e * U e * eq) (by linarith only [tol, T2]) (by norm_num [t0])
    (by simp only [t1]; simp) (by simp only [t2, mul_div_assoc, sub_self]; simp) (by simp only [t3, mul_div_assoc, sub_self]; simp) (by simp only [t4, mul_div_assoc, sub_self]; /-> ⊢ |0| ≤ (10 ^ E)⁻¹ -/ simp)
  --> N : ℕ;  C E' : ℕ → ℕ → ℝ;  cert : Cert statistics μ (10 ^ 65 * (10 ^ E)⁻¹) N xi6 (MM s J ν) C E'
  rw [dec, dec]; generalize (2 : ℝ) ^ Q.P = W at *; generalize (10 : ℝ) ^ D = T at *
  --> mT : Mom (S0 statistics μ) 1 s (pk s J (bOf s J ν) x) T✝
  --> f1 : (Dv0 s J ν T✝ / 3 + Dv1 s J ν T✝) * … - (Dv2 s J ν T✝ / 3 - Dv3 s J ν T✝) * … - … ≠ 0
  --> fit : ∀ (t : ℕ → ℝ), (∀ (e : ℕ), t e = p * T✝ e + q * ((-1) ^ e * U e)) → …
  --> t1 : p * T✝ 1 + q * ((-1) ^ 1 * U 1) = 0
  --> t2 : p * T✝ 2 + q * ((-1) ^ 2 * U 2) = m2 s J * (p * T✝ 0 + q * ((-1) ^ 0 * U 0))
  --> t3 : p * T✝ 3 + q * ((-1) ^ 3 * U 3) = m3 s J (bOf s J ν) * (p * T✝ 0 + q * ((-1) ^ 0 * U 0))
  --> t4 : p * T✝ 4 + q * ((-1) ^ 4 * U 4) = m4 s J (bOf s J ν) * (p * T✝ 0 + q * ((-1) ^ 0 * U 0))
  --> f4 : Ab (T✝ 1 * d / d ^ 2) (10 ^ 9);  ep : p * d = U 1 * (p * T✝ 0 + q * U 0)
  --> eq : q * d = T✝ 1 * (p * T✝ 0 + q * U 0);  t0 : p * T✝ 0 + q * U 0 ≠ 0;  W : ℝ;  W0 : 0 < W
  --> eJ : ↑Q.J = W * J0;  eb : ↑Q.B = W * (b0 + 4);  q3 : ↑Q'.B = 8 * W - W * (b0 + 4)
  --> o : Q.Ok s J0 b0 W⁻¹;  eb' : ↑(Q.B - 4 * ↑(2 ^ Q.P)) = W * b0;  T : ℝ
  --> dec : ∀ (n : ℕ), OfScientific.ofScientific n true D = ↑n / T
  --> tol : 10 ^ 255 * 10 ^ 255 * (10 ^ 65 * (10 ^ E)⁻¹) = 1 / T;  T1 : 1 ≤ T;  T2 : 1 / T ≤ 1
  --> l1 : 3 * T ≤ ↑lo;  l2 : 3 * T ≤ ↑hi;  l3 : ↑hi ≤ 7 * T
  --> g3 : (4 * (W * J0) * T + 3 * W) * ↑ld ≤ ↑ln * W * T
  --> l4 : ((↑lo + 1 - 3 * T) * (↑lo + 1 - T) + T) * W ≤ 4 * (W * J0) * T * T
  --> l5 : 4 * (W * J0) * T * T ≤ ((↑hi - 1 - 3 * T) * (↑hi - 1 - T) - T) * W
  --> ⊢ Claim (↑lo / T) ∧ ¬Claim (↑hi / T)
  have T0 : 0 < T := by positivity
  obtain ⟨j0, j1⟩ := abs_le.1 nJ
  --> j0 : -(2 * (10 ^ E)⁻¹) ≤ J - J0;  j1 : J - J0 ≤ 2 * (10 ^ E)⁻¹
  have x : ((lo + 1) / T - 2) ^ 2 + 1 / T ≤ 1 + 4 * J0 := by field_simp; /-> ⊢ (↑lo + 1 - T * 2) ^ 2 + T ≤ T ^ 2 * (1 + 4 * J0) -/ exact le_of_mul_le_mul_left (by linarith only [l4]) W0
  have y : 1 + 4 * J0 + 1 / T ≤ ((hi - 1) / T - 2) ^ 2 := by field_simp; /-> ⊢ T * ((1 + 4 * J0) * T + 1) ≤ (↑hi - 1 - T * 2) ^ 2 -/ exact le_of_mul_le_mul_left (by linarith only [l5]) W0
  have g : 4 * J0 + 3 * (1 / T) ≤ ln / ld := by field_simp; /-> ⊢ (4 * J0 * T + 3) * ↑ld ≤ T * ↑ln -/ exact le_of_mul_le_mul_left (by linarith only [g3]) W0
  replace x : (lo + 1) / T - 2 ≤ μ + 1 := le_of_sq_le_sq (by linarith only [x, eμ, j0, tol, e0]) (by positivity)
  replace y : μ + 1 ≤ (hi - 1) / T - 2 := le_of_sq_le_sq (by linarith only [y, eμ, j1, tol, e0]) (by rw [sub_nonneg, le_div_iff₀ T0]; /-> ⊢ 2 * T ≤ ↑hi - 1 -/ linarith only [l2, T1])
  rw [add_div] at x; rw [sub_div] at y
  --> x : ↑lo / T + 1 / T - 2 ≤ μ + 1;  y : μ + 1 ≤ ↑hi / T - 1 / T - 2
  exact cert.claim par gap ⟨by positivity, by linarith only [g, eμ, j1, tol, e0], (div_le_iff₀ g2).2 g4, (le_div_iff₀ T0).2 l1, by linarith only [x, tol], by linarith only [y, tol], (div_le_iff₀ T0).2 l3⟩

end Anyon
end

theorem Anyon.the_gap : Anyon.Gap statistics (2081 / 250) := by
  rw [show statistics = (4 / 5) by norm_num [statistics]]
  --> ⊢ Gap (4 / 5) (2081 / 250)
  refine Anyon.gap_of_cert (κ := (3969 / 40000)) (by norm_num) (Anyon.gapCert_of (23 / 100) (-661427 / 2000000) (-818481 / 4000000) (751181 / 400000) (529077 / 4000000) (1007129 / 800000)
    (by norm_num) (-624999919 / 225000) ?_ ?_ ?_ ?_ ?_ ?_ ?_ ?_ ?_)
  --> ⊢ Ric (-(3 - 3 * (4 / 5))) 0 (2081 / 250) (-624999919 / 225000)
  · refine Anyon.ric_of (50000 / 25009) (0 / 1) (-624774919 / 156306250) (624324919 / 156306250) (72 / 25009) (by norm_num) (by norm_num) fun y h => ?_
    --> y : ℝ;  h : ∀ (i : ℕ), 0 ≤ y ^ i * (1 / 2 - y) ^ (6 - i)  ⊢ (long)
    linarith [h 0, h 1, h 2, h 3, h 4, h 5, h 6]
  --> ⊢ Ric (1 - (3 - 3 * (4 / 5))) 1 (2081 / 250) (-661427 / 2000000 + 2 * (23 / 100) * (3969 / 40000))
  · refine Anyon.ric_of (1 / 1) (1 / 1) (-3299 / 1000) (32512 / 15625) (-13227 / 125000) (by norm_num) (by norm_num) fun y h => ?_
    --> y : ℝ;  h : ∀ (i : ℕ), 0 ≤ y ^ i * (1 / 2 - y) ^ (6 - i)
    --> ⊢ 2 * y * (1 - y) * ((-3299 / 1000 + 2 * (32512 / 15625) * y + 3 * (-13227 / 125000) * y ^ 2) * (1 - 1 / 1 * y) + 1 / 1 * (1 / 1 + -3299 / 1000 * y + 32512 / 15625 * y ^ 2 + -13227 / 125000 * y ^ 3)) + (1 / 1 + -3299 / 1000 * y + 32512 / 15625 * y ^ 2 + -13227 / 125000 * y ^ 3) ^ 2 ≤ ((1 - (3 - 3 * (4 / 5))) ^ 2 * y + 1 ^ 2 * (1 - y) - 2081 / 250 * y * (1 - y)) * (1 - 1 / 1 * y) ^ 2
    linarith [h 0, h 1, h 2, h 3, h 4, h 5, h 6]
  --> ⊢ Ric (3 - (3 - 3 * (4 / 5))) 0 (2081 / 250) (-818481 / 4000000 + 2 * (23 / 100) * (3969 / 40000))
  · refine Anyon.ric_of (1 / 1) (0 / 1) (-6413 / 5000) (1155967 / 500000) (-207 / 1600) (by norm_num) (by norm_num) fun y h => ?_
    --> y : ℝ;  h : ∀ (i : ℕ), 0 ≤ y ^ i * (1 / 2 - y) ^ (6 - i)
    --> ⊢ 2 * y * (1 - y) * ((-6413 / 5000 + 2 * (1155967 / 500000) * y + 3 * (-207 / 1600) * y ^ 2) * (1 - 1 / 1 * y) + 1 / 1 * (0 / 1 + -6413 / 5000 * y + 1155967 / 500000 * y ^ 2 + -207 / 1600 * y ^ 3)) + (0 / 1 + -6413 / 5000 * y + 1155967 / 500000 * y ^ 2 + -207 / 1600 * y ^ 3) ^ 2 ≤ ((3 - (3 - 3 * (4 / 5))) ^ 2 * y + 0 ^ 2 * (1 - y) - 2081 / 250 * y * (1 - y)) * (1 - 1 / 1 * y) ^ 2
    linarith [h 0, h 1, h 2, h 3, h 4, h 5, h 6]
  --> ⊢ Ric (-(3 - 3 * (4 / 5))) 3 (2081 / 250) (751181 / 400000 + 2 * (23 / 100) * (3969 / 40000))
  · refine Anyon.ric_of (1 / 2) (3 / 1) (-452967 / 125000) (1035109 / 1000000) (-16849 / 500000) (by norm_num) (by norm_num) fun y h => ?_
    --> y : ℝ;  h : ∀ (i : ℕ), 0 ≤ y ^ i * (1 / 2 - y) ^ (6 - i)
    --> ⊢ 2 * y * (1 - y) * ((-452967 / 125000 + 2 * (1035109 / 1000000) * y + 3 * (-16849 / 500000) * y ^ 2) * (1 - 1 / 2 * y) + 1 / 2 * (3 / 1 + -452967 / 125000 * y + 1035109 / 1000000 * y ^ 2 + -16849 / 500000 * y ^ 3)) + (3 / 1 + -452967 / 125000 * y + 1035109 / 1000000 * y ^ 2 + -16849 / 500000 * y ^ 3) ^ 2 ≤ ((-(3 - 3 * (4 / 5))) ^ 2 * y + 3 ^ 2 * (1 - y) - 2081 / 250 * y * (1 - y)) * (1 - 1 / 2 * y) ^ 2
    linarith [h 0, h 1, h 2, h 3, h 4, h 5, h 6]
  --> ⊢ Ric (2 - (3 - 3 * (4 / 5))) (-1) (2081 / 250) (529077 / 4000000 + 2 * (23 / 100) * (3969 / 40000))
  · refine Anyon.ric_of (1 / 1) (1 / 1) (-2844333 / 1000000) (2066739 / 1000000) (-8899 / 200000) (by norm_num) (by norm_num) fun y h => ?_
    --> y : ℝ;  h : ∀ (i : ℕ), 0 ≤ y ^ i * (1 / 2 - y) ^ (6 - i)
    --> ⊢ 2 * y * (1 - y) * ((-2844333 / 1000000 + 2 * (2066739 / 1000000) * y + 3 * (-8899 / 200000) * y ^ 2) * (1 - 1 / 1 * y) + 1 / 1 * (1 / 1 + -2844333 / 1000000 * y + 2066739 / 1000000 * y ^ 2 + -8899 / 200000 * y ^ 3)) + (1 / 1 + -2844333 / 1000000 * y + 2066739 / 1000000 * y ^ 2 + -8899 / 200000 * y ^ 3) ^ 2 ≤ ((2 - (3 - 3 * (4 / 5))) ^ 2 * y + (-1) ^ 2 * (1 - y) - 2081 / 250 * y * (1 - y)) * (1 - 1 / 1 * y) ^ 2
    linarith [h 0, h 1, h 2, h 3, h 4, h 5, h 6]
  --> ⊢ Ric (-1 - (3 - 3 * (4 / 5))) 2 (2081 / 250) (1007129 / 800000 + 2 * (23 / 100) * (3969 / 40000))
  · refine Anyon.ric_of (1 / 1) (2 / 1) (-1828869 / 500000) (1036959 / 500000) (-59733 / 200000) (by norm_num) (by norm_num) fun y h => ?_
    --> y : ℝ;  h : ∀ (i : ℕ), 0 ≤ y ^ i * (1 / 2 - y) ^ (6 - i)
    --> ⊢ 2 * y * (1 - y) * ((-1828869 / 500000 + 2 * (1036959 / 500000) * y + 3 * (-59733 / 200000) * y ^ 2) * (1 - 1 / 1 * y) + 1 / 1 * (2 / 1 + -1828869 / 500000 * y + 1036959 / 500000 * y ^ 2 + -59733 / 200000 * y ^ 3)) + (2 / 1 + -1828869 / 500000 * y + 1036959 / 500000 * y ^ 2 + -59733 / 200000 * y ^ 3) ^ 2 ≤ ((-1 - (3 - 3 * (4 / 5))) ^ 2 * y + 2 ^ 2 * (1 - y) - 2081 / 250 * y * (1 - y)) * (1 - 1 / 1 * y) ^ 2
    linarith [h 0, h 1, h 2, h 3, h 4, h 5, h 6]
  --> ⊢ Ric 3 0 (2081 / 250) (2 * (23 / 100) * (3969 / 40000))
  · refine Anyon.ric_of (0 / 1) (0 / 1) (152723 / 500000) (592917 / 250000) (455459 / 500000) (by norm_num) (by norm_num) fun y h => ?_
    --> y : ℝ;  h : ∀ (i : ℕ), 0 ≤ y ^ i * (1 / 2 - y) ^ (6 - i)
    --> ⊢ 2 * y * (1 - y) * ((152723 / 500000 + 2 * (592917 / 250000) * y + 3 * (455459 / 500000) * y ^ 2) * (1 - 0 / 1 * y) + 0 / 1 * (0 / 1 + 152723 / 500000 * y + 592917 / 250000 * y ^ 2 + 455459 / 500000 * y ^ 3)) + (0 / 1 + 152723 / 500000 * y + 592917 / 250000 * y ^ 2 + 455459 / 500000 * y ^ 3) ^ 2 ≤ (3 ^ 2 * y + 0 ^ 2 * (1 - y) - 2081 / 250 * y * (1 - y)) * (1 - 0 / 1 * y) ^ 2
    linarith [h 0, h 1, h 2, h 3, h 4, h 5, h 6]
  --> ⊢ Ric (1 + (3 - 3 * (4 / 5))) 1 (2081 / 250) (2 * (23 / 100) * (3969 / 40000))
  · refine Anyon.ric_of (1 / 1) (1 / 1) (-1349753 / 500000) (2083317 / 1000000) (-24831 / 200000) (by norm_num) (by norm_num) fun y h => ?_
    --> y : ℝ;  h : ∀ (i : ℕ), 0 ≤ y ^ i * (1 / 2 - y) ^ (6 - i)
    --> ⊢ 2 * y * (1 - y) * ((-1349753 / 500000 + 2 * (2083317 / 1000000) * y + 3 * (-24831 / 200000) * y ^ 2) * (1 - 1 / 1 * y) + 1 / 1 * (1 / 1 + -1349753 / 500000 * y + 2083317 / 1000000 * y ^ 2 + -24831 / 200000 * y ^ 3)) + (1 / 1 + -1349753 / 500000 * y + 2083317 / 1000000 * y ^ 2 + -24831 / 200000 * y ^ 3) ^ 2 ≤ ((1 + (3 - 3 * (4 / 5))) ^ 2 * y + 1 ^ 2 * (1 - y) - 2081 / 250 * y * (1 - y)) * (1 - 1 / 1 * y) ^ 2
    linarith [h 0, h 1, h 2, h 3, h 4, h 5, h 6]
  --> ⊢ Ric 0 2 (2081 / 250) (2 * (23 / 100) * (3969 / 40000))
  · refine Anyon.ric_of (0 / 1) (2 / 1) (-32098 / 15625) (491 / 1000000) (-369 / 250000) (by norm_num) (by norm_num) fun y h => ?_
    --> y : ℝ;  h : ∀ (i : ℕ), 0 ≤ y ^ i * (1 / 2 - y) ^ (6 - i)
    --> ⊢ 2 * y * (1 - y) * ((-32098 / 15625 + 2 * (491 / 1000000) * y + 3 * (-369 / 250000) * y ^ 2) * (1 - 0 / 1 * y) + 0 / 1 * (2 / 1 + -32098 / 15625 * y + 491 / 1000000 * y ^ 2 + -369 / 250000 * y ^ 3)) + (2 / 1 + -32098 / 15625 * y + 491 / 1000000 * y ^ 2 + -369 / 250000 * y ^ 3) ^ 2 ≤ (0 ^ 2 * y + 2 ^ 2 * (1 - y) - 2081 / 250 * y * (1 - y)) * (1 - 0 / 1 * y) ^ 2
    linarith [h 0, h 1, h 2, h 3, h 4, h 5, h 6]

open Anyon
def Q0 : Pm := ⟨299490, 12000, .ofNat (nat_lit 0x84f4de2cd07d70ca1896b3ef9ae1967452a774c78881d89a5fb5f39a9a52096c84f0f28770969153983f69f9c85… (a table of numbers)
set_option maxHeartbeats 0 in
set_option Elab.async false in
run_meta declareJumps `Q0 Q0 [(5, 500), (5, 500), (5, 500), (5, 394), (5, 323), (5, 281), (5, 315), (0, 8)]
theorem Q0.E : Q0.small (nat_lit 85000 + 575) Q0.C.first Q0.C.last = true := by decide +kernel
def Q1 : Pm := ⟨299490, 8000, .ofNat (nat_lit 0x84f4de2cd07d70ca1896b3ef9ae1967452a774c78881d89a5fb5f39a9a52096c84f0f28770969153983f69f9c850… (a table of numbers)
set_option maxHeartbeats 0 in
set_option Elab.async false in
run_meta declareJumps `Q1 Q1 [(5, 500), (5, 500), (5, 500), (5, 394), (5, 323), (5, 281), (5, 315), (0, 8)]
theorem Q1.E : Q1.small (nat_lit 85000 + 575) Q1.C.first Q1.C.last = true := by decide +kernel
theorem last_step : closing Q0 Q1 215229 2081 250 (nat_lit 85000)
    (nat_lit 0x4ac9210103745d69a8fef6…(70594 characters))
    (nat_lit 0x4ac9210103745d69a8fef6…(70594 characters)) = true := by decide +kernel

theorem main : Facts → Claim (5.051193568940676723084155…(85000 characters)) ∧ ¬Claim (5.051193568940676723084155…(85000 characters)) :=
  fun _ => of_fractions 215229 2081 250 (by push_cast; exact the_gap) Q0.C Q0.E Q1.C Q1.E
    (by rw [show Q0.t = 12000 from rfl]; norm_num [statistics]) last_step
```
